# Energy of the nickel ion Ni¹⁶⁺: bounds proved in Lean

## Problem

I want rigorous lower and upper bounds on the ground-state energy of the nickel ion Ni¹⁶⁺, in hartree. It has 12 electrons, whose total spin is free. The Hamiltonian is the nonrelativistic Coulomb one, with a fixed point nucleus.

## Result

The exact value is between -1381.4161 and -1381.404522. The bounds differ by 0.00084% of the size of the lower one.

## The claim in Lean 4

```lean
import Mathlib

open MeasureTheory

abbrev Space := EuclideanSpace ℝ (Fin 3)

/-- `N` quantum particles: their masses, their potential energy, and a condition on their wave function. -/
structure Particles (N : ℕ) where
  mass : Fin N → ℝ
  potential : (Fin N → Space) → ℝ
  Allowed : ((Fin N → Space) → ℝ) → Prop

def Particles.IsState {N : ℕ} (S : Particles N) (ψ : (Fin N → Space) → ℝ) : Prop :=
  ContDiff ℝ (⊤ : ℕ∞) ψ ∧ HasCompactSupport ψ ∧ S.Allowed ψ ∧ ∫ x, ψ x ^ 2 = 1

noncomputable def kinetic {N : ℕ} (mass : Fin N → ℝ) (ψ : (Fin N → Space) → ℝ)
    (x : Fin N → Space) : ℝ :=
  ∑ i, ∑ k, fderiv ℝ ψ x (Pi.single i (EuclideanSpace.single k 1)) ^ 2 / (2 * mass i)

noncomputable def Particles.energy {N : ℕ} (S : Particles N) (ψ : (Fin N → Space) → ℝ) : ℝ :=
  ∫ x, (kinetic S.mass ψ x + S.potential x * ψ x ^ 2)

noncomputable def Particles.groundEnergy {N : ℕ} (S : Particles N) : ℝ :=
  sInf (S.energy '' {ψ | S.IsState ψ})

/-- The Pauli principle for electrons, of which the first `up` have spin up and the rest spin down. -/
def Pauli {N : ℕ} (up : ℕ) (ψ : (Fin N → Space) → ℝ) : Prop :=
  ∀ i j : Fin N, i ≠ j → (i.val < up ↔ j.val < up) → ∀ x, ψ (x ∘ Equiv.swap i j) = -ψ x

/-- The Coulomb energy of electrons at `x`, among nuclei given as (charge, position). -/
noncomputable def coulomb {N : ℕ} (nuclei : List (ℝ × Space)) (x : Fin N → Space) : ℝ :=
  ∑ i, ((∑ j ∈ Finset.Iio i, 1 / ‖x i - x j‖) - (nuclei.map fun n => n.1 / ‖x i - n.2‖).sum)

/-- The Coulomb repulsion of the nuclei, with each pair counted once. -/
noncomputable def nuclearRepulsion : List (ℝ × Space) → ℝ
  | [] => 0
  | n :: rest => (rest.map fun m => n.1 * m.1 / ‖n.2 - m.2‖).sum + nuclearRepulsion rest

/-- `N` electrons, `up` of them with spin up, among fixed nuclei. -/
noncomputable def molecule (N up : ℕ) (nuclei : List (ℝ × Space)) : Particles N where
  mass _ := 1
  potential x := coulomb nuclei x + nuclearRepulsion nuclei
  Allowed := Pauli up

/-- The same particles, with a further condition on their wave function. -/
def Particles.restrict {N : ℕ} (S : Particles N) (P : ((Fin N → Space) → ℝ) → Prop) : Particles N :=
  { S with Allowed := fun ψ => S.Allowed ψ ∧ P ψ }

/-- The same particles, with `V` added to their potential energy. -/
def Particles.perturb {N : ℕ} (S : Particles N) (V : (Fin N → Space) → ℝ) : Particles N :=
  { S with potential := fun x => S.potential x + V x }

/-- The energy levels, by the min-max principle. They are counted from 0, with multiplicity. -/
noncomputable def Particles.level {N : ℕ} (S : Particles N) (k : ℕ) : ℝ :=
  sInf {E | ∃ ψ : Fin (k + 1) → (Fin N → Space) → ℝ, ∀ c : Fin (k + 1) → ℝ, ∑ a, c a ^ 2 = 1 →
    S.IsState (∑ a, c a • ψ a) ∧ S.energy (∑ a, c a • ψ a) ≤ E}

noncomputable def mean {N : ℕ} (f ψ : (Fin N → Space) → ℝ) : ℝ :=
  ∫ x, f x * ψ x ^ 2

/-- The value of `A` in the ground state, or its least value if there are several: the lower limit of
`A ψ` as the energy of `ψ` tends to the lowest. -/
noncomputable def Particles.groundValue {N : ℕ} (S : Particles N) (A : ((Fin N → Space) → ℝ) → ℝ) : ℝ :=
  sSup {a | ∃ ε > 0, ∀ ψ, S.IsState ψ → S.energy ψ ≤ S.groundEnergy + ε → a ≤ A ψ}

noncomputable def nuclei : List (ℝ × Space) :=
  [(28, !₂[0, 0, 0])]

noncomputable def quantity : ℝ :=
  (molecule 12 6 nuclei).groundEnergy

def Claim (bound : ℝ) : Prop :=
  bound ≤ quantity
```

## Numerical facts

These assertions were checked in ball arithmetic. The proof assumes them, as the proposition `Facts` about exact real numbers, with their definitions in the namespace `Numerics`. A body of `...` stands for an array in the certificate.

```python
def qMax() -> Nat: ...
def qKmax() -> Nat: ...
def qDat(z: Nat) -> Nat: ...
qM = qMax()
qKm = qKmax()
aS = 0.7
@table(5)
def gsz(z: Nat) -> Nat:
    return 2 * qM if z == 0 else min(qDat(z), qM)
def qTh(z: Nat, g: Nat) -> Real:
    return (real(g) + 1) * pi / (real(gsz(z)) + 1)
@table(5, 2 * qM, 2 * qM)
def qSin(z: Nat, g: Nat, n: Nat) -> Real:
    return sin((real(n) + 1) * qTh(z, g))
@table(5, 2 * qM, 2 * qM)
def qCos(z: Nat, g: Nat, n: Nat) -> Real:
    return cos((real(n) + 1) * qTh(z, g))
@table(5, 2 * qM)
def qT(z: Nat, g: Nat) -> Real:
    return (1 + cos(qTh(z, g))) / 2
@table(5, 2 * qM)
def qR(z: Nat, g: Nat) -> Real:
    return aS * (1 - qT(z, g)) / qT(z, g) if g < gsz(z) else 1
@table(5, 2 * qM, 2 * qM)
def qSn(z: Nat, g: Nat, n: Nat) -> Real:
    return 2 / (real(gsz(z)) + 1) * qSin(z, g, 0) * qSin(z, g, n) / qT(z, g) ** 2
@table(5, 2 * qM, 2 * qM)
def qCn(z: Nat, g: Nat, n: Nat) -> Real:
    return aS * (1 - qCos(z, g, n)) / (2 * (real(n) + 1))
def qA(z: Nat, g: Nat, y: Nat, h: Nat) -> Real:
    return sum(qSn(z, g, n) * qCn(y, h, n) for n in range(gsz(z)))
@table(5, 2 * qM)
def qW(z: Nat, g: Nat) -> Real:
    return sum(qSn(z, g, n) * (aS * (1 - (-1) ** (n + 1)) / (2 * (real(n) + 1))) for n in range(gsz(z)))
@table(5, qM, 2 * qM)
def qA0(z: Nat, g: Nat, h: Nat) -> Real:
    return qW(0, h) * qA(z, g, 0, h) if 0 < z and g < gsz(z) else 0
@table(5, qM, 2 * qM)
def qI0(z: Nat, g: Nat, h: Nat) -> Real:
    return sum(qSn(z, g, n) * qSin(0, h, n) for n in range(gsz(z))) * (qT(0, h) ** 2 / qSin(0, h, 0)) * qR(z, g) / qR(0, h) if 0 < z and g < gsz(z) else 0
@table(5, qM, qM)
def qTW(z: Nat, g: Nat, h: Nat) -> Real:
    return sum(qA0(z, g, j) * qI0(z, h, j) for j in range(gsz(0)))
@table(5, qM, qM)
def qLo(z: Nat, g: Nat, h: Nat) -> Real:
    return qA(z, g, z, h) if 0 < z and g < gsz(z) and h < gsz(z) else 0
@table(5, 2 * qM, 2 * qM)
def qD(z: Nat, h: Nat, g: Nat) -> Real:
    return (sum(qSn(z, g, n) * (qCos(z, h, n) * (real(n) + 1)) for n in range(gsz(z))) - sum(qSn(z, g, n) * qSin(z, h, n) for n in range(gsz(z))) * (qSin(z, h, 0) / qT(z, h) + qCos(z, h, 0) / qSin(z, h, 0))) * (2 * qT(z, h) ** 4 / (aS * qSin(z, h, 0) ** 2)) if 0 < z and g < gsz(z) and h < gsz(z) else 0
@table(5, qM, qM)
def qD2(z: Nat, h: Nat, g: Nat) -> Real:
    return sum(qD(z, h, j) * qD(z, j, g) for j in range(gsz(z)))
@table(5, qM, qKm + 3)
def qPw(z: Nat, g: Nat, k: Nat) -> Real:
    return qR(z, g) ** k
def qKin(z: Nat, nu: Nat, k: Nat, g: Nat, h: Nat) -> Real:
    return qPw(z, g, k) / qPw(z, h, k + 1) * (1 if nu == 0 else qPw(z, g, 2) / (2 * real(k) + 3) - qPw(z, h, 2) / (2 * real(k) - 1))
@table(5, 2, qKm, qM, qM)
def qKM(z: Nat, nu: Nat, k: Nat, g: Nat, h: Nat) -> Real:
    return qTW(z, h, g) * qKin(z, nu, k, h, g) + qTW(z, g, h) * qKin(z, nu, k, g, h) if 0 < z and g < gsz(z) and h < gsz(z) else 0
@table(5, 2, qKm, qM, qM)
def qPM(z: Nat, nu: Nat, k: Nat, g: Nat, h: Nat) -> Real:
    return qLo(z, h, g) * qKin(z, nu, k, h, g) + (qW(z, h) - qLo(z, h, g)) * qKin(z, nu, k, g, h) if 0 < z and g < gsz(z) and h < gsz(z) else 0

bits = 448
def cgLA() -> Nat: ...
def cgLS() -> Nat: ...
def cgLB() -> Nat: ...
cgA = cgLA()
cgSm = cgLS()
cgBg = cgLB()
def tri(a: Nat, b: Nat, c: Nat) -> Nat:
    return 1 if c <= a + b and a <= b + c and b <= c + a else 0
def sgn(n: Nat) -> Real:
    return 1 if n % 2 == 0 else -1
@table(2 * cgA, 4 * cgA)
def cgN(l: Nat, i: Nat) -> Real:
    return sqrt(factorial(i) * factorial(2 * l - i))
def cgB(n: Nat, p: Nat, q: Nat) -> Real:
    return sgn(p - q) * choose(n, p - q) if q <= p else 0
@table(cgA, cgA, 2 * cgA, 2 * cgA, 2 * cgA)
def cgT(a: Nat, b: Nat, c: Nat, i: Nat, j: Nat) -> Real:
    return sum(cgB(a + b - c, p, 0) * cgB(b + c - a, j + p, a + b - c) * cgB(c + a - b, p + (c + a - b), i) for p in range(a + b - c + 1)) if tri(a, b, c) == 1 else 0
def cgT3(a: Nat, b: Nat, c: Nat, i: Nat, j: Nat, k: Nat) -> Real:
    return cgT(a, b, c, i, j) if i + j + k == a + b + c else 0
def cgSel(a: Nat, b: Nat, c: Nat, i: Nat, j: Nat, k: Nat) -> Nat:
    return 1 if i + j + k == a + b + c or i + j + c == a + b + k or i + b + k == a + j + c or a + j + k == i + b + c else 0
def cgW(a: Nat, b: Nat, c: Nat, i: Nat, j: Nat, k: Nat) -> Real:
    return cgN(a, i) * cgN(b, j) * cgN(c, k) * (cgT3(a, b, c, i, j, k) - sgn(i + a) * sgn(j + b) * cgT3(a, b, c, 2 * a - i, 2 * b - j, k) - sgn(i + a) * sgn(k + c) * cgT3(a, b, c, 2 * a - i, j, 2 * c - k) - sgn(j + b) * sgn(k + c) * cgT3(a, b, c, i, 2 * b - j, 2 * c - k)) if cgSel(a, b, c, i, j, k) == 1 else 0
def cgSign(J: Nat) -> Real:
    return sgn(J // 2 + 1)
@table(cgA, cgA, 2 * cgA)
def cgS(a: Nat, b: Nat, c: Nat) -> Real:
    return cgSign(a + b + c) / sqrt(sum(cgW(a, b, c, i, j, c) * cgW(a, b, c, i, j, c) for i in range(2 * a + 1) for j in range(2 * b + 1))) if tri(a, b, c) == 1 else 0
def cgC(a: Nat, b: Nat, c: Nat, i: Nat, j: Nat, k: Nat) -> Real:
    return cgS(a, b, c) * cgW(a, b, c, i, j, k)
def cgApp(a: Nat, b: Nat, c: Nat, d: Nat, k: Nat, L: Nat, i: Nat, j: Nat) -> Real:
    return sum((sum((cgC(a, c, k, i, u, q) * cgC(b, d, k, j, v, q) if cgSel(a, c, k, i, u, q) == 1 else 0) for q in range(2 * k + 1)) * cgC(c, d, L, u, v, L) if cgSel(c, d, L, u, v, L) == 1 else 0) for u in range(2 * c + 1) for v in range(2 * d + 1))
def cgOm1(a: Nat, b: Nat, c: Nat, d: Nat, k: Nat, L: Nat, i: Nat, j: Nat) -> Real:
    return cgApp(a, b, c, d, k, L, i, j) / cgC(a, b, L, i, j, L) if 0 < abs(cgC(a, b, L, i, j, L)) else sum(cgC(a, b, L, u, v, L) * cgApp(a, b, c, d, k, L, u, v) for u in range(2 * a + 1) for v in range(2 * b + 1))
def cgOm0(a: Nat, b: Nat, c: Nat, d: Nat, k: Nat, L: Nat) -> Real:
    return cgOm1(a, b, c, d, k, L, a + min(a, b), b + min(a, b) if (a + b + L) % 2 == 0 else b - min(a, b)) if tri(a, b, L) == 1 and tri(c, d, L) == 1 and tri(a, c, k) == 1 and tri(b, d, k) == 1 else 0
@table(2 * cgSm, 2 * cgSm, cgSm, cgSm, cgSm, cgSm)
def cgOmS(k: Nat, L: Nat, a: Nat, b: Nat, c: Nat, d: Nat) -> Real:
    return cgOm0(a, b, c, d, k, L)
@table(cgA, cgA, 2 * cgA)
def cgGh(a: Nat, b: Nat, k: Nat) -> Real:
    return cgC(a, b, k, a, b, k) * sqrt(2 * a + 1) * sqrt(2 * b + 1) / sqrt(2 * k + 1)
def cgOk(a: Nat, b: Nat, k: Nat) -> Nat:
    return 1 if tri(a, b, k) == 1 and (a + b + k) % 2 == 0 else 0
def cgAng0(a: Nat, b: Nat, c: Nat, d: Nat, k: Nat, L: Nat) -> Real:
    return cgGh(a, c, k) * cgGh(b, d, k) * cgOm0(a, b, c, d, k, L) / (2 * k + 1) if cgOk(a, c, k) == 1 and cgOk(b, d, k) == 1 else 0
@table(2 * cgA, 2 * cgSm, cgSm, cgSm, cgSm, cgSm)
def cgAngS(k: Nat, L: Nat, a: Nat, b: Nat, c: Nat, d: Nat) -> Real:
    return cgAng0(a, b, c, d, k, L)
@table(2 * cgA, cgBg, cgA, cgA, cgA, cgA)
def cgAngB(k: Nat, L: Nat, a: Nat, b: Nat, c: Nat, d: Nat) -> Real:
    return cgAng0(a, b, c, d, k, L)
def cgAng(a: Nat, b: Nat, c: Nat, d: Nat, k: Nat, L: Nat) -> Real:
    return cgAngB(k, L, a, b, c, d) if L < cgBg else cgAngS(k, L, a, b, c, d)

def nSh(z: Nat) -> Nat: ...
def lS(a: Nat) -> Nat: ...
def lM(a: Nat) -> Nat: ...
def piM(a: Nat) -> Nat: ...
def nLd() -> Nat: ...
def inA(a: Nat) -> Nat: ...
def hTd(a: Nat, b: Nat) -> Real: ...
def tTd() -> Real: ...
def prN(z: Nat, B: Nat) -> Nat: ...
def prA(z: Nat, B: Nat, i: Nat) -> Nat: ...
def prB(z: Nat, B: Nat, i: Nat) -> Nat: ...
def prP(z: Nat, L: Nat, a: Nat, b: Nat) -> Nat: ...
nS = nSh(0)
nM = nSh(1)
nL = nLd()
tT = abs(tTd())
def bigE(k: Nat) -> Real: ...
def rnd(k: Nat, x: Real) -> Real:
    return x + bigE(k) - bigE(k)
def hT(a: Nat, b: Nat) -> Real:
    return hTd(max(a, b), min(a, b)) if lS(a) == lS(b) else 0
def pin(a: Nat, p: Nat, b: Nat, B: Nat) -> Nat:
    return 1 if tri(a, b, B // 2) == 1 and (p + b + B) % 2 == 0 else 0
assert all(2 * lS(a) < nL for a in range(nS))
assert all(prA(0, B, i) < nS and prB(0, B, i) < nS and pin(lS(prA(0, B, i)), lS(prA(0, B, i)), lS(prB(0, B, i)), B) == 1 and prP(0, B // 2, prA(0, B, i), prB(0, B, i)) == i for B in range(2 * nL) for i in range(prN(0, B)))
assert all(not (pin(lS(a), lS(a), lS(b), B) == 1) or (prP(0, B // 2, a, b) < prN(0, B) and prA(0, B, prP(0, B // 2, a, b)) == a and prB(0, B, prP(0, B // 2, a, b)) == b) for B in range(2 * nL) for a in range(nS) for b in range(nS))
assert all(prA(1, B, i) < nM and prB(1, B, i) < nS and pin(lM(prA(1, B, i)), piM(prA(1, B, i)), lS(prB(1, B, i)), B) == 1 and prP(1, B // 2, prA(1, B, i), prB(1, B, i)) == i for B in range(2 * nL) for i in range(prN(1, B)))
assert all(not (pin(lM(a), piM(a), lS(b), B) == 1) or (prP(1, B // 2, a, b) < prN(1, B) and prA(1, B, prP(1, B // 2, a, b)) == a and prB(1, B, prP(1, B // 2, a, b)) == b) for B in range(2 * nL) for a in range(nM) for b in range(nS))

def baDM() -> Nat: ...
def baMM() -> Nat: ...
def baCnt(w: Nat, l: Nat) -> Nat: ...
def baDeg(w: Nat) -> Nat: ...
def baX0(w: Nat, l: Nat, i: Nat, n: Nat) -> Real: ...
def baIx(a: Nat) -> Nat: ...
def baNg(k: Nat, a: Nat) -> Real: ...
baD = baDM()
baM = baMM()
def baAl(y: Nat, l: Nat) -> Nat:
    return l if y == 0 else l + 1
def baBe(y: Nat, l: Nat) -> Nat:
    return l + 4 if y == 2 else l + 2
def baN(y: Nat, l: Nat, d: Nat) -> Nat:
    return d + 1 - baAl(y, l) - baBe(y, l)
def baC0(A: Nat, B: Nat, n: Nat, j: Nat) -> Real:
    return sqrt((2 * n + A + B + 1) / 0.7 * factorial(n) * factorial(n + A + B) / factorial(n + A) / factorial(n + B)) * choose(n + A, j) * choose(n + B, n - j) * sgn(n + j)
@table(3, cgA, baD, baD)
def baC(y: Nat, l: Nat, n: Nat, j: Nat) -> Real:
    return baC0(2 * baBe(y, l) - 2, 2 * baAl(y, l), n, j)
@table(4, qM, baD + cgA + 5)
def baSp(z: Nat, g: Nat, k: Nat) -> Real:
    return (qR(z, g) / (0.7 + qR(z, g))) ** k
@table(4, qM, baD + cgA + 5)
def baTp(z: Nat, g: Nat, k: Nat) -> Real:
    return (0.7 / (0.7 + qR(z, g))) ** k
@table(4, 3, cgA, baD, qM)
def baB(z: Nat, y: Nat, l: Nat, n: Nat, g: Nat) -> Real:
    return sum(baC(y, l, n, j) * (baSp(z, g, baAl(y, l) + j) * baTp(z, g, baBe(y, l) + (n - j))) for j in range(n + 1))
@table(4, cgA, qM, qM)
def baH(z: Nat, l: Nat, g: Nat, h: Nat) -> Real:
    return -qD2(z, g, h) / 2 + (real(l) * (real(l) + 1) / (2 * qR(z, g) ** 2) + 18 - 28 / qR(z, g) if g == h else 0)
@table(4, 2, cgA, baM, qM)
def baR0(z: Nat, w: Nat, l: Nat, i: Nat, g: Nat) -> Real:
    return sum(baX0(w, l, i, n) * baB(z, 1, l, n, g) for n in range(baN(1, l, baDeg(w))))
@table(2, cgA, baM, qM)
def baU0(w: Nat, l: Nat, i: Nat, g: Nat) -> Real:
    return sum(baH(w + 2, l, g, h) * baR0(w + 2, w, l, i, h) for h in range(gsz(w + 2))) if w == 0 else baR0(w + 2, w, l, i, g)
@table(2, cgA, baM, baM)
def baS0(w: Nat, l: Nat, a: Nat, b: Nat) -> Real:
    return sum(qW(w + 2, g) * (baU0(w, l, a, g) * baU0(w, l, b, g)) for g in range(gsz(w + 2)))
@table(baM + 1, 2, cgA, baM, baM)
def baS(k: Nat, w: Nat, l: Nat, a: Nat, b: Nat) -> Real:
    return baS0(w, l, a, b) if k == 0 else (1 if a == b else 0) if a == k - 1 or b == k - 1 else baS(k - 1, w, l, a, b) - baS(k - 1, w, l, a, k - 1) * baS(k - 1, w, l, b, k - 1) / baS(k - 1, w, l, k - 1, k - 1)
@table(baM + 1, 2, cgA, baM, baM)
def baX(k: Nat, w: Nat, l: Nat, a: Nat, i: Nat) -> Real:
    return (1 if a == i else 0) if k == 0 else baX(k - 1, w, l, a, i) / sqrt(baS(k - 1, w, l, a, a)) if a == k - 1 else baX(k - 1, w, l, a, i) - baS(k - 1, w, l, a, k - 1) / baS(k - 1, w, l, k - 1, k - 1) * baX(k - 1, w, l, k - 1, i)
assert all(0 < baS(k, w, l, k, k) for w in range(2) for l in range(cgA) for k in range(baCnt(w, l)))
@table(4, 2, cgA, baM, qM)
def baF(z: Nat, w: Nat, l: Nat, a: Nat, g: Nat) -> Real:
    return sum(baX(baCnt(w, l), w, l, a, i) * baR0(z, w, l, i, g) for i in range(baCnt(w, l)))
@table(4, 2, cgA, baM, qM)
def baHF(z: Nat, w: Nat, l: Nat, a: Nat, g: Nat) -> Real:
    return sum(baH(z, l, g, h) * baF(z, w, l, a, h) for h in range(gsz(z))) if 0 < z else 0
@table(3, nS, qM)
def baP(z: Nat, a: Nat, g: Nat) -> Real:
    return baHF(z, 0, lS(a), baIx(a), g)
assert 2 * baDeg(0) + 4 <= gsz(2) and 2 * baDeg(1) + 1 <= gsz(3)
assert all(lS(a) < cgA and baIx(a) < baCnt(0, lS(a)) for a in range(nS))
assert all(not (lS(a) == lS(b)) or not (baIx(a) == baIx(b)) or a == b for a in range(nS) for b in range(nS))
@table(nS, nS)
def baG(a: Nat, b: Nat) -> Real:
    return sum(qW(2, g) * (baP(2, a, g) * baF(2, 0, lS(b), baIx(b), g)) for g in range(gsz(2)))
@table(nS, nS)
def baTG(a: Nat, b: Nat) -> Real:
    return sum((hT(k, a) * baG(k, b) if lS(k) == lS(a) else 0) for k in range(nS))
assert psd(nS, lambda a, b: baG(a, b) - sum((baG(k, a) * baTG(k, b) if lS(k) == lS(a) else 0) for k in range(nS)) - (1e-30 if a == b else 0) if lS(a) == lS(b) else 0)
def baLK(k: Nat) -> Nat:
    return 0 if k < 4 else 1 if k < 7 else 2 if k < 9 else 3
@table(nS, 10)
def baGN(a: Nat, b: Nat) -> Real:
    return sum((baG(k, a) * baNg(b, k) if lS(k) == lS(a) else 0) for k in range(nS))
assert psd(10, lambda a, b: 0 - sum((baNg(a, k) * baGN(k, b) if lS(k) == baLK(a) else 0) for k in range(nS)) - (1e-30 if a == b else 0) if baLK(a) == baLK(b) else 0)

def tlDat(i: Nat) -> Nat: ...
def tlK(B: Nat) -> Nat: ...
def tlO(B: Nat) -> Nat: ...
def tlEta(k: Nat) -> Nat: ...
def tlFd(k: Nat, c: Nat, n: Nat, m: Nat) -> Real: ...
def tlEd(k: Nat, c: Nat, n: Nat, m: Nat) -> Real: ...
def tlBd(k: Nat, i: Nat) -> Real: ...
def tlYd(k: Nat, i: Nat) -> Real: ...
def tlDd(k: Nat, j: Nat) -> Real: ...
tlL = tlDat(0)
tlDx = tlDat(1)
tlDy = tlDat(2)
tlDe = tlDat(3)
tlDP = baDeg(0) + 2
tlD = tlDx + tlDy + tlDP
assert 2 * tlD + 2 <= gsz(1) and tlDe + 1 <= tlD and tlDx <= 2 * tlL + 2 and 0 < tlDx
assert all(lS(a) < tlL for a in range(nS))
assert all(prA(2, B, i) < tlL + B // 2 and prB(2, B, i) < tlL + B // 2 and (pin(prA(2, B, i), prA(2, B, i), prB(2, B, i), B) == 1 and min(prA(2, B, i), prB(2, B, i)) < tlL) and prP(2, B // 2, prA(2, B, i), prB(2, B, i)) == i for B in range(2 * nL) for i in range(prN(2, B)))
assert all(not (pin(a, a, b, B) == 1 and min(a, b) < tlL) or (prP(2, B // 2, a, b) < prN(2, B) and prA(2, B, prP(2, B // 2, a, b)) == a and prB(2, B, prP(2, B // 2, a, b)) == b) for B in range(2 * nL) for a in range(tlL + B // 2) for b in range(tlL + B // 2))
@table(3, 9, 9, tlDx, gsz(1))
def tlHJ(j: Nat, l: Nat, k: Nat, n: Nat, g: Nat) -> Real:
    return sum(baH(1, l, g, h) * (qR(1, h) ** j * baB(1, 2, k, n, h)) for h in range(gsz(1)))
@table(gsz(1), gsz(1))
def tlW(g: Nat, h: Nat) -> Real:
    return qW(1, g) * qW(1, h)
@table(nS, gsz(1))
def tlTP(a: Nat, g: Nat) -> Real:
    return sum((hT(b, a) * baP(1, b, g) if lS(b) == lS(a) else 0) for b in range(nS))
@table(nS, nS, gsz(2))
def tlPP(a: Nat, b: Nat, g: Nat) -> Real:
    return baP(2, a, g) * baP(2, b, g)
@table(2 * tlL, nS, nS, gsz(2))
def tlV(k: Nat, a: Nat, b: Nat, g: Nat) -> Real:
    return sum(qKM(2, 1, k, g, h) * tlPP(a, b, h) for h in range(gsz(2))) if cgOk(lS(a), lS(b), k) == 1 else 0
def tlR0(L: Nat, a: Nat, b: Nat, c: Nat, d: Nat) -> Real:
    return sum((cgAng(lS(a), lS(b), lS(c), lS(d), k, L) * sum(tlPP(a, c, g) * tlV(k, b, d, g) for g in range(gsz(2))) if cgOk(lS(a), lS(c), k) == 1 and cgOk(lS(b), lS(d), k) == 1 else 0) for k in range(lS(b) + lS(d) + 1))
def tlR1(B: Nat, i: Nat, j: Nat) -> Real:
    return tlR0(B // 2, prA(0, B, i), prB(0, B, i), prA(0, B, j), prB(0, B, j))
def tlSw(B: Nat, c: Nat) -> Nat:
    return prP(2, B // 2, prB(2, B, c), prA(2, B, c))
def tlSg(B: Nat, c: Nat) -> Real:
    return sgn(prA(2, B, c) + prB(2, B, c) + B // 2)
def tlEt(B: Nat, K: Nat) -> Nat:
    return tlEta(tlO(B) + K) % 2
def tlBF(B: Nat, K: Nat, a: Nat, b: Nat) -> Real:
    return tlBd(tlO(B) + K, prP(0, B // 2, a, b)) + sgn(tlEt(B, K)) * sgn(lS(a) + lS(b) + B // 2) * tlBd(tlO(B) + K, prP(0, B // 2, b, a))
def tlC2(B: Nat, K: Nat, J: Nat) -> Real:
    return sum(tlDd(tlO(B) + K, j) * tlDd(tlO(B) + J, j) for j in range(tlK(B)))
def tbKK(B: Nat, v: Nat, c: Nat, e: Nat, g: Nat, h: Nat) -> Real:
    return sum((cgAng(prA(2, B, c), prB(2, B, c), prA(2, B, e), prB(2, B, e), k, B // 2) * qKM(1, v, k, g, h) if cgOk(prA(2, B, c), prA(2, B, e), k) == 1 and cgOk(prB(2, B, c), prB(2, B, e), k) == 1 else 0) for k in range(prB(2, B, c) + prB(2, B, e) + 1))
def tbPK(B: Nat, c: Nat, e: Nat, g: Nat, h: Nat) -> Real:
    return sum((cgAng(prA(2, B, c), prB(2, B, c), prA(2, B, e), prB(2, B, e), k, B // 2) * qPM(1, 1, k, g, h) if cgOk(prA(2, B, c), prA(2, B, e), k) == 1 and cgOk(prB(2, B, c), prB(2, B, e), k) == 1 else 0) for k in range(prB(2, B, c) + prB(2, B, e) + 1))
def tbFy(B: Nat, K: Nat, c: Nat, n: Nat, h: Nat) -> Real:
    return sum(tlFd(tlO(B) + K, c, n, m) * baB(1, 2, prB(2, B, c), m, h) for m in range(baN(2, prB(2, B, c), tlDy)))
def tbEy(B: Nat, K: Nat, c: Nat, n: Nat, h: Nat) -> Real:
    return sum(tlEd(tlO(B) + K, c, n, m) * baB(1, 0, prB(2, B, c), m, h) for m in range(baN(0, prB(2, B, c), tlDP)))
def tbF(B: Nat, K: Nat, c: Nat, g: Nat, h: Nat) -> Real:
    return sum(baB(1, 2, prA(2, B, c), n, g) * tbFy(B, K, c, n, h) for n in range(baN(2, prA(2, B, c), tlDx)))
def tbE(B: Nat, K: Nat, c: Nat, g: Nat, h: Nat) -> Real:
    return sum(baB(1, 1, prA(2, B, c), n, g) * tbEy(B, K, c, n, h) for n in range(baN(1, prA(2, B, c), tlDe)))
def tbHF(B: Nat, K: Nat, j: Nat, c: Nat, e: Nat, g: Nat, h: Nat) -> Real:
    return sum(tlHJ(j, prA(2, B, c), prA(2, B, e), n, g) * tbFy(B, K, e, n, h) for n in range(baN(2, prA(2, B, e), tlDx)))
def tbU(B: Nat, K: Nat, c: Nat, g: Nat, h: Nat) -> Real:
    return (tbF(B, K, c, g, h) + tbHF(B, K, 2, c, c, g, h) + (qPw(1, g, 2) + 2 * qPw(1, h, 2)) * tbHF(B, K, 0, c, c, g, h)) / 2 - qR(1, h) * sum((cgAng(prA(2, B, c), prB(2, B, c), prA(2, B, e), prB(2, B, e), 1, B // 2) * (tbHF(B, K, 1, c, e, g, h) + qR(1, g) * tbHF(B, K, 0, e, e, g, h)) if cgOk(prA(2, B, c), prA(2, B, e), 1) == 1 and cgOk(prB(2, B, c), prB(2, B, e), 1) == 1 else 0) for e in range(prN(2, B)))
def tbZ1(B: Nat, K: Nat, c: Nat, g: Nat, h: Nat) -> Real:
    return sum(tbPK(B, c, e, g, h) * tbF(B, K, e, g, h) for e in range(prN(2, B))) + qW(1, h) * tbE(B, K, c, g, h)
def tbX1(B: Nat, K: Nat, a: Nat, c: Nat, g: Nat) -> Real:
    return sum(baP(1, a, h) * tbZ1(B, K, c, g, h) for h in range(gsz(1))) if lS(a) == prB(2, B, c) else 0
def tbHX(B: Nat, K: Nat, a: Nat, c: Nat, g: Nat) -> Real:
    return sum(baH(1, prA(2, B, c), g, h) * tbX1(B, K, a, c, h) for h in range(gsz(1))) if lS(a) == prB(2, B, c) else 0
def tbHB(B: Nat, c: Nat, n: Nat, g: Nat) -> Real:
    return sum(baH(1, prA(2, B, c), g, h) * baB(1, 1, prA(2, B, c), n, h) for h in range(gsz(1)))
def tbE2(B: Nat, K: Nat, c: Nat, g: Nat, h: Nat) -> Real:
    return tbE(B, K, c, g, h) - sum((tbX1(B, K, a, c, g) * baP(1, a, h) if lS(a) == prB(2, B, c) and inA(a) == 1 else 0) for a in range(nS))
def tbHE(B: Nat, K: Nat, c: Nat, g: Nat, h: Nat) -> Real:
    return sum(tbHB(B, c, n, g) * tbEy(B, K, c, n, h) for n in range(baN(1, prA(2, B, c), tlDe))) - sum((tbHX(B, K, a, c, g) * baP(1, a, h) if lS(a) == prB(2, B, c) and inA(a) == 1 else 0) for a in range(nS))
def tbZ2(B: Nat, K: Nat, c: Nat, g: Nat, h: Nat) -> Real:
    return sum(tbPK(B, c, e, g, h) * (tlSg(B, e) * tbF(B, K, tlSw(B, e), h, g)) for e in range(prN(2, B))) + qW(1, h) * (tlSg(B, c) * tbE2(B, K, tlSw(B, c), h, g))
def tbX2(B: Nat, K: Nat, a: Nat, c: Nat, g: Nat) -> Real:
    return sum(baP(1, a, h) * tbZ2(B, K, c, g, h) for h in range(gsz(1))) if lS(a) == prB(2, B, c) else 0
def tbFi(B: Nat, K: Nat, c: Nat, g: Nat, h: Nat) -> Real:
    return tbHE(B, K, c, g, h) - tlSg(B, c) * sum((tbX2(B, K, a, tlSw(B, c), h) * tlTP(a, g) if lS(a) == prA(2, B, c) else 0) for a in range(nS))
def tbKU(B: Nat, K: Nat, c: Nat, g: Nat, h: Nat) -> Real:
    return sum(tbKK(B, 0, c, e, g, h) * tbU(B, K, e, g, h) for e in range(prN(2, B))) + tlW(g, h) * tbFi(B, K, c, g, h)
def tbKF(B: Nat, K: Nat, c: Nat, g: Nat, h: Nat) -> Real:
    return sum(tbKK(B, 1, c, e, g, h) * tbFi(B, K, e, g, h) for e in range(prN(2, B))) + tlW(g, h) * tbU(B, K, c, g, h)
def tbUs(B: Nat, K: Nat, c: Nat, g: Nat, h: Nat) -> Real:
    return tbU(B, K, c, g, h) + sgn(tlEt(B, K)) * (tlSg(B, c) * tbU(B, K, tlSw(B, c), h, g))
def tbFs(B: Nat, K: Nat, c: Nat, g: Nat, h: Nat) -> Real:
    return tbFi(B, K, c, g, h) + sgn(tlEt(B, K)) * (tlSg(B, c) * tbFi(B, K, tlSw(B, c), h, g))
def tbC0(B: Nat, K: Nat, J: Nat, c: Nat) -> Real:
    return sum(tbE2(B, J, c, g, h) * tbKU(B, K, c, g, h) + tbF(B, J, c, g, h) * tbKF(B, K, c, g, h) for g in range(gsz(1)) for h in range(gsz(1))) if tlEt(B, K) == tlEt(B, J) else 0
def tbG0(B: Nat, K: Nat, J: Nat, c: Nat) -> Real:
    return sum(tbUs(B, K, c, g, h) * tbKU(B, J, c, g, h) + tbFs(B, K, c, g, h) * tbKF(B, J, c, g, h) for g in range(gsz(1)) for h in range(gsz(1))) if tlEt(B, K) == tlEt(B, J) else 0
def tbC(B: Nat, K: Nat, J: Nat) -> Real:
    return sum(tbC0(B, K, J, c) for c in range(prN(2, B)))
def tbG(B: Nat, K: Nat, J: Nat) -> Real:
    return 2 * sum(tbG0(B, K, J, c) for c in range(prN(2, B)))
def tbX3(B: Nat, K: Nat, a: Nat, c: Nat, g: Nat) -> Real:
    return sum(baP(1, a, h) * tbKF(B, K, c, g, h) for h in range(gsz(1))) if lS(a) == prB(2, B, c) else 0
def tbRo(B: Nat, K: Nat, a: Nat, b: Nat) -> Real:
    return sum(baP(1, a, g) * tbX3(B, K, b, prP(2, B // 2, lS(a), lS(b)), g) for g in range(gsz(1)))
def tbRK(B: Nat, i: Nat, K: Nat) -> Real:
    return tbRo(B, K, prA(0, B, i), prB(0, B, i)) + sgn(tlEt(B, K)) * (sgn(lS(prB(0, B, i)) + lS(prA(0, B, i)) + B // 2) * tbRo(B, K, prB(0, B, i), prA(0, B, i)))
def tbRl(B: Nat, i: Nat, j: Nat) -> Real:
    return rnd(3, tlR1(B, i, j)) if j <= i else 0
def tbR(B: Nat, i: Nat, j: Nat) -> Real:
    return tbRl(B, i, j) if j <= i else tbRl(B, j, i)
def tbBs(B: Nat, K: Nat, i: Nat) -> Real:
    return tlBF(B, K, prA(0, B, i), prB(0, B, i))
def tbRY(B: Nat, K: Nat, i: Nat) -> Real:
    return sum(tbR(B, i, j) * tlYd(tlO(B) + K, j) for j in range(prN(0, B)))
def tbCm(B: Nat, K: Nat, J: Nat) -> Real:
    return tlC2(B, K, J) if tlEt(B, K) == tlEt(B, J) else 0
def tbT(B: Nat, K: Nat, J: Nat) -> Real:
    return tbG(B, K, J) + sum(tlYd(tlO(B) + K, i) * (tbRY(B, J, i) - 2 * tbRK(B, i, J)) for i in range(prN(0, B))) + 2 * (tbC(B, K, J) + 10 * tbCm(B, K, J))
def tbBR(B: Nat, K: Nat, i: Nat) -> Real:
    return sum(tbBs(B, K, j) * tbR(B, j, i) for j in range(prN(0, B)))
def tbTB(B: Nat, i: Nat, K: Nat) -> Real:
    return 2 * tbRK(B, i, K) + sum(tbBR(B, J, i) * tbT(B, J, K) for J in range(tlK(B)))
def tbCB(B: Nat, i: Nat, K: Nat) -> Real:
    return sum(tbBs(B, J, i) * (tbCm(B, J, K) - tbC(B, J, K)) for J in range(tlK(B)))

def soMx(k: Nat) -> Nat: ...
def soOff(B: Nat) -> Nat: ...
def soCd(k: Nat) -> Real: ...
def soCe(k: Nat) -> Nat: ...
def soPw(k: Nat) -> Real: ...
def soRk(w: Nat, B: Nat) -> Nat: ...
def soG(w: Nat, B: Nat, i: Nat, r: Nat) -> Real: ...
def soLd(w: Nat, k: Nat, a: Nat) -> Real: ...
def soKad() -> Real: ...
soKa = abs(soKad())
def soBk(L: Nat, c: Nat, d: Nat) -> Nat:
    return 2 * L + (lS(c) + lS(d)) % 2
def soDec(k: Nat) -> Real:
    return soCd(k) * soPw(soCe(k))
def soC(L: Nat, a: Nat, b: Nat, c: Nat, d: Nat) -> Real:
    return soDec(soOff(soBk(L, c, d)) + prP(1, L, a, b) * prN(0, soBk(L, c, d)) + prP(0, L, c, d))
def soXC(w: Nat, L: Nat, a: Nat, b: Nat, c: Nat, d: Nat) -> Real:
    return sum((cgOmS(k, L, lM(a), lS(b), lS(c), lS(d)) * (2 * (sgn(lS(b) + lS(d) + k) * soC(k, a, c, d, b)) - soC(k, a, c, b, d) if w == 1 else soC(k, a, c, b, d)) if tri(lM(a), lS(c), k) == 1 and tri(lS(b), lS(d), k) == 1 else 0) for k in range(nL))
def soVf(w: Nat, L: Nat, a: Nat, b: Nat, c: Nat, d: Nat) -> Real:
    return soC(L, a, b, c, d) if w == 0 else rnd(0, soXC(w, L, a, b, c, d))
@table(2 * nL, soMx(0), 3, soMx(1))
def soV(B: Nat, i: Nat, w: Nat, r: Nat) -> Real:
    return soVf(w, B // 2, prA(1, B, r), prB(1, B, r), prA(0, B, i), prB(0, B, i)) if i < prN(0, B) and r < prN(1, B) else 0
def soGr(w: Nat, B: Nat, i: Nat, j: Nat) -> Real:
    return sum(soG(w, B, i, r) * soG(w, B, j, r) for r in range(soRk(w, B)))
def soHd(B: Nat) -> Nat: ...
@table(2 * nL, soMx(0), 3)
def soLn(B: Nat, i: Nat, w: Nat) -> Nat:
    return soHd(B) if soHd(B) <= prN(1, B) and sum(abs(soV(B, i, w, soHd(B) + r)) for r in range(prN(1, B) - soHd(B))) <= 0 else prN(1, B)
@table(2 * nL, soMx(0), soMx(0), 3)
def soNt(B: Nat, i: Nat, j: Nat, w: Nat) -> Real:
    return sum(soV(B, i, w, r) * soV(B, j, w, r) for r in range(min(soLn(B, i, w), soLn(B, j, w)))) + soGr(w, B, i, j) if j <= i and i < prN(0, B) else 0
def soN(w: Nat, L: Nat, a: Nat, b: Nat, c: Nat, d: Nat) -> Real:
    return soNt(soBk(L, c, d), max(prP(0, L, a, b), prP(0, L, c, d)), min(prP(0, L, a, b), prP(0, L, c, d)), w)
def soGf(w: Nat, L: Nat, a: Nat, b: Nat, c: Nat, d: Nat) -> Real:
    return soGr(w, soBk(L, c, d), prP(0, L, a, b), prP(0, L, c, d))
def soL(w: Nat, k: Nat, a: Nat) -> Real:
    return soLd(w, k, a) if (piM(k) + lS(a)) % 2 == 0 else 0
def soD(w: Nat, L: Nat, a: Nat, b: Nat, c: Nat, d: Nat) -> Real:
    return sum((soL(w, k, a) * soC(L, k, b, c, d) if lM(k) == lS(a) and (piM(k) + lS(a)) % 2 == 0 else 0) for k in range(nM))
def soXS(w: Nat, L: Nat, a: Nat, b: Nat, c: Nat, d: Nat) -> Real:
    return sum((cgOmS(k, L, lS(a), lS(b), lS(c), lS(d)) * (sgn(lS(b) + lS(d) + k) * soN(w, k, a, c, d, b)) if tri(lS(a), lS(c), k) == 1 and tri(lS(b), lS(d), k) == 1 else 0) for k in range(nL))
def soU(w: Nat, L: Nat, a: Nat, b: Nat, c: Nat, d: Nat) -> Real:
    return 2 * soGf(0, L, a, b, c, d) - sgn(lS(c) + lS(d) + L) * soGf(0, L, a, b, d, c) + 2 * soGf(0, L, b, a, d, c) - sgn(lS(c) + lS(d) + L) * soGf(0, L, b, a, c, d) if w == 0 else 1 / 4 * (soN(1, L, a, b, c, d) + soGf(1, L, a, b, c, d)) + 3 / 4 * (soN(2, L, a, b, c, d) + soGf(2, L, a, b, c, d)) + 2 * (2 * (sgn(lS(c) + lS(d) + L) * soD(0, L, b, a, c, d)) - soD(0, L, b, a, d, c))
def soTr(w: Nat, a: Nat, c: Nat) -> Real:
    return sum(((2 * real(L) + 1) / (2 * real(lS(a)) + 1) * soU(w, L, a, b, c, b) if tri(lS(a), lS(b), L) == 1 else 0) for b in range(nS) for L in range(nL))
def soLL(a: Nat, b: Nat) -> Real:
    return sum(((soL(0, k, a) + soL(1, k, a)) * (soL(0, k, b) + soL(1, k, b)) if lM(k) == lS(a) else 0) for k in range(nM))
def soLP(a: Nat, b: Nat) -> Real:
    return sum((soL(0, k, a) * soL(0, k, b) if lM(k) == lS(a) else 0) for k in range(nM))
@table(nS, nS)
def soK(a: Nat, b: Nat) -> Real:
    return hT(a, b) + (soKa + (110 * tT if inA(a) == 1 else 0) if a == b else 0) - (soLL(a, b) - soLP(a, b) + soTr(1, a, b) - soTr(0, a, b)) if lS(a) == lS(b) else 0
def soR(L: Nat, a: Nat, b: Nat, c: Nat, d: Nat) -> Real:
    return soN(0, L, a, b, c, d) + 2 * (sgn(lS(c) + lS(d) + L) * soD(1, L, a, b, d, c)) + 1 / 2 * (soXS(1, L, a, b, c, d) - soXS(2, L, a, b, c, d)) - sgn(lS(c) + lS(d) + L) * soXS(2, L, a, b, d, c) - 1 / 11 * (soK(a, c) if lS(a) == lS(c) and b == d else 0)
def soSS(L: Nat, a: Nat, b: Nat, c: Nat, d: Nat) -> Real:
    return 1 / 2 * (soR(L, a, b, c, d) + soR(L, b, a, d, c))
soE = show(-216 - 12 * (soKa + 110 * tT) - (2 * sum((2 * real(lS(a)) + 1) * soLP(a, a) for a in range(nS)) + sum((2 * real(lS(a)) + 1) * soTr(0, a, a) for a in range(nS))))
assert psd(nS, lambda a, b: soK(a, b) + (soKa if a == b else 0) if lS(a) == lS(b) else 0)

def tlGd(k: Nat, j: Nat) -> Real: ...
def tlCd(k: Nat, j: Nat) -> Real: ...
def tlEp(k: Nat) -> Real: ...
def tlKM(k: Nat) -> Nat: ...
def tqC(B: Nat, K: Nat, J: Nat) -> Real:
    return tlCd(tlO(B) + K, J) + (tlEp(1) if K == J else 0)
@table(2 * nL, soMx(0), soMx(0))
def tqRl(B: Nat, i: Nat, j: Nat) -> Real:
    return (tbRl(B, i, j)) if i < prN(0, B) and j < prN(0, B) else 0
@table(2 * nL, soMx(0), soMx(0))
def tqR(B: Nat, i: Nat, j: Nat) -> Real:
    return ((tqRl(B, i, j) if j <= i else tqRl(B, j, i)) + (tlEp(0) if i == j else 0)) if i < prN(0, B) and j < prN(0, B) else 0
@table(2 * nL, tlKM(0), soMx(0))
def tqBs(B: Nat, K: Nat, i: Nat) -> Real:
    return (tbBs(B, K, i)) if K < tlK(B) and i < prN(0, B) else 0
@table(2 * nL, tlKM(0), soMx(0))
def tqRY(B: Nat, K: Nat, i: Nat) -> Real:
    return (sum(tqR(B, i, j) * tlYd(tlO(B) + K, j) for j in range(prN(0, B)))) if K < tlK(B) and i < prN(0, B) else 0
@table(2 * nL, tlKM(0), tlKM(0))
def tqT(B: Nat, K: Nat, J: Nat) -> Real:
    return (tlGd(tlO(B) + K, J) + (2 * tlEp(1) if K == J else 0) + sum(tlYd(tlO(B) + K, i) * (tqRY(B, J, i) - 2 * tqRY(B, J, i)) for i in range(prN(0, B))) + 2 * (tqC(B, K, J) + 10 * tbCm(B, K, J))) if K < tlK(B) and J < tlK(B) else 0
@table(2 * nL, tlKM(0), soMx(0))
def tqBR(B: Nat, K: Nat, i: Nat) -> Real:
    return (sum(tqBs(B, K, j) * tqR(B, j, i) for j in range(prN(0, B)))) if K < tlK(B) and i < prN(0, B) else 0
@table(2 * nL, soMx(0), tlKM(0))
def tqTB(B: Nat, i: Nat, K: Nat) -> Real:
    return (2 * tqRY(B, K, i) + sum(tqBR(B, J, i) * tqT(B, J, K) for J in range(tlK(B)))) if i < prN(0, B) and K < tlK(B) else 0
@table(2 * nL, tlKM(0), tlKM(0))
def tqCm(B: Nat, K: Nat, J: Nat) -> Real:
    return (tbCm(B, K, J) - tqC(B, K, J)) if K < tlK(B) and J < tlK(B) else 0
@table(2 * nL, soMx(0), tlKM(0))
def tqCB(B: Nat, i: Nat, K: Nat) -> Real:
    return (sum(tqBs(B, J, i) * tqCm(B, J, K) for J in range(tlK(B)))) if i < prN(0, B) and K < tlK(B) else 0
def tlHN(B: Nat) -> Nat: ...
def tlHI(B: Nat, m: Nat) -> Nat: ...
def tlHP(B: Nat, i: Nat) -> Nat: ...
def tlPi(B: Nat, i: Nat) -> Nat:
    return prP(0, B // 2, prB(0, B, i), prA(0, B, i))
def tlHW(B: Nat, m: Nat) -> Real:
    return 1 / 2 if tlPi(B, tlHI(B, m)) == tlHI(B, m) else 1
def tlHS(B: Nat, i: Nat) -> Real:
    return 1 if tlHI(B, tlHP(B, i)) == i else -1
def tqS(B: Nat, i: Nat, j: Nat) -> Real:
    return soSS(B // 2, prA(0, B, i), prB(0, B, i), prA(0, B, j), prB(0, B, j))
@table(2 * nL, 2, tlKM(1), tlKM(1))
def tqRh(B: Nat, s: Nat, x: Nat, m: Nat) -> Real:
    return tlHW(B, m) / 2 * (tqR(B, tlHI(B, x), tlHI(B, m)) + sgn(s) * tqR(B, tlHI(B, x), tlPi(B, tlHI(B, m)))) if x < tlHN(B) and m < tlHN(B) else 0
@table(2 * nL, 2, tlKM(1), tlKM(1))
def tqS0(B: Nat, s: Nat, x: Nat, m: Nat) -> Real:
    return tqS(B, tlHI(B, x), tlHI(B, m) if s == 0 else tlPi(B, tlHI(B, m))) if x < tlHN(B) and m < tlHN(B) else 0
@table(2 * nL, 2, tlKM(1), tlKM(1))
def tqSh(B: Nat, s: Nat, x: Nat, m: Nat) -> Real:
    return rnd(3, tqS0(B, 0, x, m) + sgn(s) * tqS0(B, 1, x, m)) if x < tlHN(B) and m < tlHN(B) else 0
@table(2 * nL, 2, tlKM(1), tlKM(1))
def tqP1(B: Nat, s: Nat, x: Nat, m: Nat) -> Real:
    return rnd(3, sum(tqSh(B, s, m, k) * tqRh(B, s, x, k) for k in range(tlHN(B)))) if x < tlHN(B) and m < tlHN(B) else 0
def tqSR(B: Nat, j: Nat, i: Nat) -> Real:
    return tqP1(B, 0, tlHP(B, j), tlHP(B, i)) + tlHS(B, i) * tlHS(B, j) * tqP1(B, 1, tlHP(B, j), tlHP(B, i))
@table(2 * nL, 2, tlKM(1), tlKM(1))
def tqTh(B: Nat, s: Nat, x: Nat, m: Nat) -> Real:
    return tqSR(B, tlHI(B, x), tlHI(B, m)) + sgn(s) * tqSR(B, tlHI(B, x), tlPi(B, tlHI(B, m))) if x < tlHN(B) and m < tlHN(B) else 0
@table(2 * nL, 2, tlKM(1), tlKM(1))
def tqP2(B: Nat, s: Nat, x: Nat, m: Nat) -> Real:
    return sum(tqTh(B, s, m, k) * tqRh(B, s, x, k) for k in range(tlHN(B))) if x < tlHN(B) and m < tlHN(B) else 0
def tqRSR(B: Nat, j: Nat, i: Nat) -> Real:
    return tqP2(B, 0, tlHP(B, j), tlHP(B, i)) + tlHS(B, i) * tlHS(B, j) * tqP2(B, 1, tlHP(B, j), tlHP(B, i))
def tlErr(B: Nat) -> Real:
    @table(2, min(prN(2, B), 99 * tlK(B)), prN(2, B), gsz(1), gsz(1))
    def iKK(v: Nat, c: Nat, e: Nat, g: Nat, h: Nat) -> Real:
        return sum((cgAng(prA(2, B, c), prB(2, B, c), prA(2, B, e), prB(2, B, e), k, B // 2) * qKM(1, v, k, g, h) if cgOk(prA(2, B, c), prA(2, B, e), k) == 1 and cgOk(prB(2, B, c), prB(2, B, e), k) == 1 else 0) for k in range(prB(2, B, c) + prB(2, B, e) + 1))
    @table(min(prN(2, B), 99 * tlK(B)), prN(2, B), gsz(1), gsz(1))
    def iPK(c: Nat, e: Nat, g: Nat, h: Nat) -> Real:
        return sum((cgAng(prA(2, B, c), prB(2, B, c), prA(2, B, e), prB(2, B, e), k, B // 2) * qPM(1, 1, k, g, h) if cgOk(prA(2, B, c), prA(2, B, e), k) == 1 and cgOk(prB(2, B, c), prB(2, B, e), k) == 1 else 0) for k in range(prB(2, B, c) + prB(2, B, e) + 1))
    @table(tlK(B), prN(2, B), tlDx, gsz(1))
    def iFy(K: Nat, c: Nat, n: Nat, h: Nat) -> Real:
        return sum(tlFd(tlO(B) + K, c, n, m) * baB(1, 2, prB(2, B, c), m, h) for m in range(baN(2, prB(2, B, c), tlDy)))
    @table(tlK(B), prN(2, B), tlDe, gsz(1))
    def iEy(K: Nat, c: Nat, n: Nat, h: Nat) -> Real:
        return sum(tlEd(tlO(B) + K, c, n, m) * baB(1, 0, prB(2, B, c), m, h) for m in range(baN(0, prB(2, B, c), tlDP)))
    @table(tlK(B), prN(2, B), gsz(1), gsz(1))
    def iF(K: Nat, c: Nat, g: Nat, h: Nat) -> Real:
        return sum(baB(1, 2, prA(2, B, c), n, g) * iFy(K, c, n, h) for n in range(baN(2, prA(2, B, c), tlDx)))
    @table(tlK(B), prN(2, B), gsz(1), gsz(1))
    def iE(K: Nat, c: Nat, g: Nat, h: Nat) -> Real:
        return sum(baB(1, 1, prA(2, B, c), n, g) * iEy(K, c, n, h) for n in range(baN(1, prA(2, B, c), tlDe)))
    def iHF(K: Nat, j: Nat, c: Nat, e: Nat, g: Nat, h: Nat) -> Real:
        return sum(tlHJ(j, prA(2, B, c), prA(2, B, e), n, g) * iFy(K, e, n, h) for n in range(baN(2, prA(2, B, e), tlDx)))
    @table(tlK(B), prN(2, B), gsz(1), gsz(1))
    def iU(K: Nat, c: Nat, g: Nat, h: Nat) -> Real:
        return (iF(K, c, g, h) + iHF(K, 2, c, c, g, h) + (qPw(1, g, 2) + 2 * qPw(1, h, 2)) * iHF(K, 0, c, c, g, h)) / 2 - qR(1, h) * sum((cgAng(prA(2, B, c), prB(2, B, c), prA(2, B, e), prB(2, B, e), 1, B // 2) * (iHF(K, 1, c, e, g, h) + qR(1, g) * iHF(K, 0, e, e, g, h)) if cgOk(prA(2, B, c), prA(2, B, e), 1) == 1 and cgOk(prB(2, B, c), prB(2, B, e), 1) == 1 else 0) for e in range(prN(2, B)))
    @table(tlK(B), prN(2, B), gsz(1), gsz(1))
    def iZ1(K: Nat, c: Nat, g: Nat, h: Nat) -> Real:
        return sum(iPK(c, e, g, h) * iF(K, e, g, h) for e in range(prN(2, B))) + qW(1, h) * iE(K, c, g, h)
    @table(tlK(B), nS, prN(2, B), gsz(1))
    def iX1(K: Nat, a: Nat, c: Nat, g: Nat) -> Real:
        return sum(baP(1, a, h) * iZ1(K, c, g, h) for h in range(gsz(1))) if lS(a) == prB(2, B, c) else 0
    @table(tlK(B), nS, prN(2, B), gsz(1))
    def iHX(K: Nat, a: Nat, c: Nat, g: Nat) -> Real:
        return sum(baH(1, prA(2, B, c), g, h) * iX1(K, a, c, h) for h in range(gsz(1))) if lS(a) == prB(2, B, c) else 0
    @table(min(prN(2, B), 99 * tlK(B)), tlDe, gsz(1))
    def iHB(c: Nat, n: Nat, g: Nat) -> Real:
        return sum(baH(1, prA(2, B, c), g, h) * baB(1, 1, prA(2, B, c), n, h) for h in range(gsz(1)))
    @table(tlK(B), prN(2, B), gsz(1), gsz(1))
    def iE2(K: Nat, c: Nat, g: Nat, h: Nat) -> Real:
        return iE(K, c, g, h) - sum((iX1(K, a, c, g) * baP(1, a, h) if lS(a) == prB(2, B, c) and inA(a) == 1 else 0) for a in range(nS))
    def iHE(K: Nat, c: Nat, g: Nat, h: Nat) -> Real:
        return sum(iHB(c, n, g) * iEy(K, c, n, h) for n in range(baN(1, prA(2, B, c), tlDe))) - sum((iHX(K, a, c, g) * baP(1, a, h) if lS(a) == prB(2, B, c) and inA(a) == 1 else 0) for a in range(nS))
    @table(tlK(B), prN(2, B), gsz(1), gsz(1))
    def iZ2(K: Nat, c: Nat, g: Nat, h: Nat) -> Real:
        return sum(iPK(c, e, g, h) * (tlSg(B, e) * iF(K, tlSw(B, e), h, g)) for e in range(prN(2, B))) + qW(1, h) * (tlSg(B, c) * iE2(K, tlSw(B, c), h, g))
    @table(tlK(B), nS, prN(2, B), gsz(1))
    def iX2(K: Nat, a: Nat, c: Nat, g: Nat) -> Real:
        return sum(baP(1, a, h) * iZ2(K, c, g, h) for h in range(gsz(1))) if lS(a) == prB(2, B, c) else 0
    @table(tlK(B), prN(2, B), gsz(1), gsz(1))
    def iFi(K: Nat, c: Nat, g: Nat, h: Nat) -> Real:
        return iHE(K, c, g, h) - tlSg(B, c) * sum((iX2(K, a, tlSw(B, c), h) * tlTP(a, g) if lS(a) == prA(2, B, c) else 0) for a in range(nS))
    @table(tlK(B), prN(2, B), gsz(1), gsz(1))
    def iKU(K: Nat, c: Nat, g: Nat, h: Nat) -> Real:
        return sum(iKK(0, c, e, g, h) * iU(K, e, g, h) for e in range(prN(2, B))) + tlW(g, h) * iFi(K, c, g, h)
    @table(tlK(B), prN(2, B), gsz(1), gsz(1))
    def iKF(K: Nat, c: Nat, g: Nat, h: Nat) -> Real:
        return sum(iKK(1, c, e, g, h) * iFi(K, e, g, h) for e in range(prN(2, B))) + tlW(g, h) * iU(K, c, g, h)
    @table(tlK(B), prN(2, B), gsz(1), gsz(1))
    def iUs(K: Nat, c: Nat, g: Nat, h: Nat) -> Real:
        return iU(K, c, g, h) + sgn(tlEt(B, K)) * (tlSg(B, c) * iU(K, tlSw(B, c), h, g))
    @table(tlK(B), prN(2, B), gsz(1), gsz(1))
    def iFs(K: Nat, c: Nat, g: Nat, h: Nat) -> Real:
        return iFi(K, c, g, h) + sgn(tlEt(B, K)) * (tlSg(B, c) * iFi(K, tlSw(B, c), h, g))
    @table(tlK(B), tlK(B), prN(2, B))
    def iC0(K: Nat, J: Nat, c: Nat) -> Real:
        return sum(iE2(J, c, g, h) * iKU(K, c, g, h) + iF(J, c, g, h) * iKF(K, c, g, h) for g in range(gsz(1)) for h in range(gsz(1))) if tlEt(B, K) == tlEt(B, J) else 0
    @table(tlK(B), tlK(B), prN(2, B))
    def iG0(K: Nat, J: Nat, c: Nat) -> Real:
        return sum(iUs(K, c, g, h) * iKU(J, c, g, h) + iFs(K, c, g, h) * iKF(J, c, g, h) for g in range(gsz(1)) for h in range(gsz(1))) if tlEt(B, K) == tlEt(B, J) else 0
    @table(tlK(B), tlK(B))
    def iC(K: Nat, J: Nat) -> Real:
        return sum(iC0(K, J, c) for c in range(prN(2, B)))
    @table(tlK(B), tlK(B))
    def iG(K: Nat, J: Nat) -> Real:
        return 2 * sum(iG0(K, J, c) for c in range(prN(2, B)))
    @table(tlK(B), nS, prN(2, B), gsz(1))
    def iX3(K: Nat, a: Nat, c: Nat, g: Nat) -> Real:
        return sum(baP(1, a, h) * iKF(K, c, g, h) for h in range(gsz(1))) if lS(a) == prB(2, B, c) else 0
    def iRo(K: Nat, a: Nat, b: Nat) -> Real:
        return sum(baP(1, a, g) * iX3(K, b, prP(2, B // 2, lS(a), lS(b)), g) for g in range(gsz(1)))
    @table(prN(0, B), tlK(B))
    def iRK(i: Nat, K: Nat) -> Real:
        return iRo(K, prA(0, B, i), prB(0, B, i)) + sgn(tlEt(B, K)) * (sgn(lS(prB(0, B, i)) + lS(prA(0, B, i)) + B // 2) * iRo(K, prB(0, B, i), prA(0, B, i)))
    return max(show(sum((iRK(i, K) - tqRY(B, K, i)) ** 2 for i in range(prN(0, B)) for K in range(tlK(B)))) - tlEp(0) * tlEp(1), max(show(sum((iG(i, K) - tlGd(tlO(B) + i, K)) ** 2 for i in range(tlK(B)) for K in range(tlK(B)))) - tlEp(1) * tlEp(1), show(sum((iC(i, K) - tlCd(tlO(B) + i, K)) ** 2 for i in range(tlK(B)) for K in range(tlK(B)))) - tlEp(1) * tlEp(1)))
assert nL <= 24 and 0 < tlEp(0) and 0 < tlEp(1)
assert all(2 * nL <= 7 * u + v or (psd(prN(0, 7 * u + v), lambda i, j: tqR(7 * u + v, i, j) - 2 * tqRSR(7 * u + v, i, j) - sum(tqTB(7 * u + v, i, K) * tqBR(7 * u + v, K, j) for K in range(tlK(7 * u + v))) - (1e-30 if i == j else 0)) and psd(prN(0, 7 * u + v), lambda i, j: (tT if i == j else 0) + sum(tqCB(7 * u + v, i, K) * tqBs(7 * u + v, K, j) for K in range(tlK(7 * u + v))))) for u in range(7) for v in range(7))
assert all(2 * nL <= 7 * u + v or tlErr(7 * u + v) <= 0 for u in range(7) for v in range(7))
assert all(all(tlHI(B, m) < prN(0, B) for m in range(tlHN(B))) and all(tlHP(B, i) < tlHN(B) and (tlHI(B, tlHP(B, i)) == i or tlPi(B, tlHI(B, tlHP(B, i))) == i) and sum((tlHW(B, m) if tlHI(B, m) == i else 0) + (tlHW(B, m) if tlPi(B, tlHI(B, m)) == i else 0) for m in range(tlHN(B))) == 1 for i in range(prN(0, B))) for B in range(2 * nL))

def upDat(k: Nat) -> Nat: ...
def upL(p: Nat) -> Nat: ...
def upN(p: Nat) -> Nat: ...
def upId(p: Nat) -> Nat: ...
def upPos(l: Nat, a: Nat, i: Nat) -> Nat: ...
def upKL(K: Nat) -> Nat: ...
def upKE(K: Nat) -> Nat: ...
def upUd(K: Nat, l: Nat, k: Nat, a: Nat, b: Nat) -> Real: ...
def upVo(u: Nat) -> Nat: ...
def upVm(t: Nat) -> Nat: ...
def upVc(t: Nat) -> Real: ...
def upDm(d: Nat) -> Nat: ...
def upIx(m: Nat) -> Nat: ...
def upEd() -> Real: ...
upR = upDat(0)
upO = upDat(1)
upZ = upDat(2)
upK = upDat(3)
upV = upDat(4)
upND = upDat(5)
upMM = upDat(6)
upE = upEd()
@table(upMM, 18)
def upBit(m: Nat, q: Nat) -> Nat:
    return m // 2 ** q % 2
@table(upMM, 18)
def upFl(m: Nat, q: Nat) -> Nat:
    return m - 2 ** q if upBit(m, q) == 1 else m + 2 ** q
@table(upMM, 18)
def upPh(m: Nat, q: Nat) -> Real:
    return prod(((-1 if k < q else 1) if upBit(m, k) == 1 else 1) for k in range(18))
def upVN(u: Nat) -> Nat:
    return upVo(u + 1) - upVo(u) if u < upV else 0
def upVM(u: Nat, t: Nat) -> Nat:
    return upVm(upVo(u) + t)
def upVC(u: Nat, t: Nat) -> Real:
    return upVc(upVo(u) + t)
def upB(p: Nat) -> Nat:
    return p if 18 <= p and p < 2 * upZ else upV
def upC(K: Nat, M: Nat, x: Nat, y: Nat) -> Nat:
    return 2 * upZ + 20 * K + 4 * M + 2 * x + y
def upCnt(m: Nat, s: Nat) -> Nat:
    return sum((1 if upBit(m, q) == 1 and q % 2 == s else 0) for q in range(18))
@table(upO)
def upI(p: Nat) -> Nat:
    return upId(p) % (2 * upL(p) + 1)
assert all(upFl(m, q) < upMM and all(upBit(upFl(m, q), k) == (1 - upBit(m, k) if k == q else upBit(m, k)) for k in range(18)) for m in range(upMM) for q in range(18))
assert all(m == sum((2 ** q if upBit(m, q) == 1 else 0) for q in range(18)) for m in range(upMM))
assert all(upVM(u, t) < upMM and upDm(upIx(upVM(u, t))) == upVM(u, t) for u in range(upV) for t in range(upVN(u)))
assert all(upCnt(upVM(0, t), s) == 6 for t in range(upVN(0)) for s in range(2))
assert all(upCnt(upVM(upB(p), t), s) + (1 if p % 2 == s else 0) == 6 for p in range(2 * upZ) for t in range(upVN(upB(p))) for s in range(2))
assert all(upVN(upC(K, M, y, x)) == upVN(upC(K, M, x, y)) and all(upVM(upC(K, M, y, x), t) == upVM(upC(K, M, x, y), t) and upVC(upC(K, M, y, x), t) == -sgn(upKE(K)) * upVC(upC(K, M, x, y), t) and all(upCnt(upVM(upC(K, M, x, y), t), s) + ((1 if x == s else 0) + (1 if y == s else 0)) == 6 for s in range(2)) for t in range(upVN(upC(K, M, x, y)))) for K in range(upK) for M in range(2 * upKL(K) + 1) for x in range(2) for y in range(2))
assert all(upL(p) < cgA and upN(p) < upR and upPos(upL(p), upN(p), upI(p)) == p for p in range(upO))
assert all(upPos(l, a, i) < upO and upL(upPos(l, a, i)) == l and upN(upPos(l, a, i)) == a and upI(upPos(l, a, i)) == i for l in range(cgA) for a in range(upR) for i in range(2 * l + 1))
assert 9 <= upZ and upZ <= upO and all(upL(p) < 2 and upL(p) + upN(p) < 3 for p in range(9)) and all(upR <= baCnt(1, l) for l in range(cgA)) and all(upKL(K) < 3 for K in range(upK))
@table(upV + 1, upND)
def upCo(u: Nat, d: Nat) -> Real:
    return sum((upVC(u, t) if upVM(u, t) == upDm(d) else 0) for t in range(upVN(u)))
def upV0(u: Nat, m: Nat) -> Real:
    return upCo(u, upIx(m)) if upDm(upIx(m)) == m else 0
def upV1(u: Nat, i: Nat, m: Nat) -> Real:
    return upV0(u, m) if i == 0 else upPh(m, i - 1) * upV0(u, upFl(m, i - 1)) if i - 1 < 18 and not upBit(m, i - 1) == 1 else 0
def upV2(u: Nat, i: Nat, j: Nat, m: Nat) -> Real:
    return upV1(u, i, m) if j == 0 else upPh(m, j - 1) * upV1(u, i, upFl(m, j - 1)) if j - 1 < 18 and not upBit(m, j - 1) == 1 else 0
def upV3(u: Nat, i: Nat, j: Nat, l: Nat, m: Nat) -> Real:
    return upV2(u, i, j, m) if l == 0 else upPh(m, l - 1) * upV2(u, i, j, upFl(m, l - 1)) if l - 1 < 18 and upBit(m, l - 1) == 1 else 0
def upV4(u: Nat, i: Nat, j: Nat, l: Nat, k: Nat, m: Nat) -> Real:
    return upV3(u, i, j, l, m) if k == 0 else upPh(m, k - 1) * upV3(u, i, j, l, upFl(m, k - 1)) if k - 1 < 18 and upBit(m, k - 1) == 1 else 0
def upRd(u: Nat, i: Nat, j: Nat, v: Nat, k: Nat, l: Nat) -> Real:
    return sum(upVC(v, t) * upV4(u, i, j, l, k, upVM(v, t)) for t in range(upVN(v)))
@table(cgA, upR, upR)
def upH(l: Nat, a: Nat, c: Nat) -> Real:
    return sum(qW(3, g) * (baHF(3, 1, l, c, g) * baF(3, 1, l, a, g)) for g in range(gsz(3))) - (18 + upE / 12) * (1 if a == c else 0)
@table(cgA + 1, cgA, upR, 2, 3, qM)
def upPt(k: Nat, l2: Nat, b: Nat, l4: Nat, d: Nat, g: Nat) -> Real:
    return sum(qKM(3, 0, k, g, h) * (baF(3, 1, l2, b, h) * baF(3, 1, l4, d, h)) for h in range(gsz(3))) if cgOk(l2, l4, k) == 1 else 0
@table(cgA, cgA, cgA, 2, cgA + 1, cgA + 1)
def upAn(l1: Nat, l2: Nat, l3: Nat, l4: Nat, k: Nat, L: Nat) -> Real:
    return cgAng0(l1, l2, l3, l4, k, L)
def upWr(L: Nat, l1: Nat, l2: Nat, a: Nat, b: Nat, l3: Nat, l4: Nat, c: Nat, d: Nat) -> Real:
    return (sum((upAn(l1, l2, l3, l4, k, L) * sum(baF(3, 1, l1, a, g) * baF(3, 1, l3, c, g) * upPt(k, l2, b, l4, d, g) for g in range(gsz(3))) if cgOk(l2, l4, k) == 1 and cgOk(l1, l3, k) == 1 else 0) for k in range(l2 + l4 + 1)) if tri(l3, l4, L) == 1 and tri(l1, l2, L) == 1 else 0) / 2 + (((upH(l1, a, c) if b == d else 0) + (upH(l2, b, d) if a == c else 0)) / 22 if l1 == l3 and l2 == l4 else 0)
def upCG(p: Nat, q: Nat, L: Nat, M: Nat) -> Real:
    return cgC(upL(p), upL(q), L, upI(p), upI(q), M)
def upW0(w: Real, p: Nat, q: Nat, r: Nat, s: Nat, L: Nat) -> Real:
    return w * upWr(L, upL(p), upL(q), upN(p), upN(q), upL(r), upL(s), upN(r), upN(s)) if 0 < abs(w) else 0
def upW(p: Nat, q: Nat, r: Nat, s: Nat) -> Real:
    return sum(upW0(upCG(p, q, L, M) * upCG(r, s, L, M), p, q, r, s, L) for L in range(min(upL(p) + upL(q), upL(r) + upL(s)) + 1) for M in range(2 * L + 1))
@table(9, 9, 9, upO)
def upWI(p: Nat, q: Nat, s: Nat, r: Nat) -> Real:
    return upW(p, q, r, s)
def upG(w: Real, p: Nat, q: Nat, r: Nat, s: Nat) -> Real:
    return upW(p, q, r, s) * w if 0 < abs(w) else 0
def upWA(p: Nat, q: Nat, r: Nat, s: Nat) -> Real:
    return sum(abs(upCG(p, q, L, M) * upCG(r, s, L, M)) for L in range(min(upL(p) + upL(q), upL(r) + upL(s)) + 1) for M in range(2 * L + 1))
@table(9, 9, 9, 9)
def upWB(p: Nat, q: Nat, r: Nat, s: Nat) -> Real:
    return upWA(p, q, s, r)
def upE22(u: Nat, v: Nat) -> Real:
    return sum((upWI(p, q, s, r) * sum(upRd(u, 2 * p + x + 1, 2 * q + y + 1, v, 2 * r + x + 1, 2 * s + y + 1) for x in range(2) for y in range(2)) if 0 < upWB(p, q, s, r) else 0) for p in range(9) for q in range(9) for r in range(9) for s in range(9))
upT2 = show(sum(upWI(p, q, s, r) * sum(upRd(0, 2 * p + x + 1, 2 * q + y + 1, upB(2 * r + x), 0, 2 * s + y + 1) for x in range(2) for y in range(2)) for p in range(9) for q in range(9) for r in range(upZ) for s in range(9)))
upT3 = show(sum((upG(sum(upRd(upB(2 * p + x), 0, 2 * q + y + 1, upB(2 * r + x), 0, 2 * s + y + 1) for x in range(2) for y in range(2)), p, q, r, s) if 0 < upWA(p, q, r, s) else 0) for p in range(upZ) for q in range(9) for r in range(upZ) for s in range(9)))
upT4 = show(sum((upG(sum(upRd(upB(2 * q + y), 0, 2 * p + x + 1, upB(2 * r + x), 0, 2 * s + y + 1) for x in range(2) for y in range(2)), p, q, r, s) if 0 < upWA(p, q, r, s) else 0) for q in range(upZ) for p in range(9) for r in range(upZ) for s in range(9)))
upT7 = show(sum(upE22(upB(z), upB(z)) for z in range(2 * upZ)))
@table(upK, cgA, cgA, upR, upR)
def upU(K: Nat, l: Nat, k: Nat, a: Nat, b: Nat) -> Real:
    return upUd(K, l, k, a, b) + sgn(upKE(K)) * sgn(l + k + upKL(K)) * upUd(K, k, l, b, a) if tri(l, k, upKL(K)) == 1 and (2 <= l or 3 <= l + a) and (2 <= k or 3 <= k + b) else 0
def upUm(K: Nat, M: Nat, p: Nat, q: Nat) -> Real:
    return upU(K, upL(p), upL(q), upN(p), upN(q)) * upCG(p, q, upKL(K), M)
def upE8(z: Nat, K: Nat, M: Nat) -> Real:
    @table(upO)
    def uu(r: Nat) -> Real:
        return upUm(K, M, z, r)
    def f(w: Real, p: Nat, q: Nat, s: Nat) -> Real:
        return sum(upWI(p, q, s, r) * uu(r) for r in range(upO)) * w if 0 < abs(w) else 0
    return sum(f(sum(upRd(upB(2 * z + o), 2 * p + x + 1, 2 * q + y + 1, upC(K, M, o, x), 0, 2 * s + y + 1) for o in range(2) for x in range(2) for y in range(2)), p, q, s) for p in range(9) for q in range(9) for s in range(9))
upT8 = show(sum(upE8(z, K, M) for z in range(upZ) for K in range(upK) for M in range(2 * upKL(K) + 1)))
@table(upK, upK)
def upS(K: Nat, J: Nat) -> Real:
    return sum(upU(K, l, k, a, b) * upU(J, l, k, a, b) for l in range(cgA) for k in range(cgA) for a in range(upR) for b in range(upR))
upT10 = show(sum((upS(K, J) * sum(upE22(upC(K, M, x, y), upC(J, N, x, y)) for x in range(2) for y in range(2)) if upKL(K) == upKL(J) and M == N else 0) for K in range(upK) for M in range(2 * upKL(K) + 1) for J in range(upK) for N in range(2 * upKL(J) + 1)))
@table(upK, upK)
def upNN(K: Nat, J: Nat) -> Real:
    return sum((sum(upRd(upC(J, N, x, y), 0, 0, upC(K, M, x, y), 0, 0) for x in range(2) for y in range(2)) if upKL(K) == upKL(J) and M == N else 0) for M in range(2 * upKL(K) + 1) for N in range(2 * upKL(J) + 1))
def upGa(K: Nat, M: Nat, p: Nat, q: Nat) -> Real:
    return sum(2 * upRd(0, 2 * p + x + 1, 2 * q + y + 1, upC(K, M, x, y), 0, 0) + 4 * upRd(upB(2 * p + x), 0, 2 * q + y + 1, upC(K, M, x, y), 0, 0) for x in range(2) for y in range(2))
def upYI(K: Nat, l: Nat, k: Nat, a: Nat, b: Nat) -> Real:
    return sum((sum((sum(upCG(p, q, upKL(K), M) * upGa(K, M, p, q) for M in range(2 * upKL(K) + 1)) if upL(q) == k and upN(q) == b else 0) for q in range(9)) if upL(p) == l and upN(p) == a else 0) for p in range(upZ))
@table(2, upK, cgA, cgA, upR, upR)
def upY(w: Nat, K: Nat, l: Nat, k: Nat, a: Nat, b: Nat) -> Real:
    return upU(K, l, k, a, b) if w == 0 else upYI(K, l, k, a, b) + sum(upU(J, l, k, a, b) * upNN(K, J) for J in range(upK))
@table(2, upK, cgA, cgA)
def upNz(w: Nat, K: Nat, l: Nat, k: Nat) -> Nat:
    return 1 if 0 < sum(abs(upY(w, K, l, k, a, b)) for a in range(upR) for b in range(upR)) else 0
def upE6(g: Nat) -> Real:
    @table(2, upK, cgA, cgA, upR)
    def y1(w: Nat, K: Nat, l: Nat, k: Nat, b: Nat) -> Real:
        return sum(upY(w, K, l, k, a, b) * baF(3, 1, l, a, g) for a in range(upR)) if upNz(w, K, l, k) == 1 else 0
    def f(h: Nat) -> Real:
        @table(2, upK, cgA, cgA)
        def y2(w: Nat, K: Nat, l: Nat, k: Nat) -> Real:
            return sum(y1(w, K, l, k, b) * baF(3, 1, k, b, h) for b in range(upR)) if upNz(w, K, l, k) == 1 else 0
        return sum((sum((sum(cgAngB(k, L, l1, l2, l3, l4) * qKM(3, 0, k, g, h) for k in range(l2 + l4 + 1)) * sum((y2(1, K, l1, l2) * y2(0, K, l3, l4) if upKL(K) == L else 0) for K in range(upK)) if (l1 + l2 + l3 + l4) % 2 == 0 and tri(l3, l4, L) == 1 else 0) for l3 in range(cgA) for l4 in range(cgA)) if tri(l1, l2, L) == 1 else 0) for L in range(3) for l1 in range(cgA) for l2 in range(cgA))
    return sum(f(h) for h in range(gsz(3)))
upT6 = show(sum(upE6(g) for g in range(gsz(3))))
upT5 = show(sum(upY(1, K, l, k, a, b) * (sum(upH(l, a, c) * upU(K, l, k, c, b) for c in range(upR)) + sum(upH(k, b, d) * upU(K, l, k, a, d) for d in range(upR))) for K in range(upK) for l in range(cgA) for k in range(cgA) for a in range(upR) for b in range(upR)))
@table(2, upK, upK, 9, 9, 5, 5)
def upGm(e: Nat, K: Nat, J: Nat, q: Nat, s: Nat, M: Nat, N: Nat) -> Real:
    return sum((upRd(upC(K, M, o, x), 0, 2 * q + y + 1, upC(J, N, o, x), 0, 2 * s + y + 1) if e == 0 else upRd(upC(K, M, o, y), 0, 2 * q + x + 1, upC(J, N, o, x), 0, 2 * s + y + 1)) for o in range(2) for x in range(2) for y in range(2))
@table(2, upK, upK, 9, 9)
def upGs(e: Nat, K: Nat, J: Nat, q: Nat, s: Nat) -> Real:
    return sum(abs(upGm(e, K, J, q, s, M, N)) for M in range(2 * upKL(K) + 1) for N in range(2 * upKL(J) + 1))
@table(cgA, cgA, 3, 5, 2 * cgA, 2 * cgA)
def upC1(l: Nat, k: Nat, L: Nat, M: Nat, i: Nat, j: Nat) -> Real:
    return cgC(l, k, L, i, j, M)
@table(cgA, 9, cgA + 1, 2 * cgA, 2 * cgA + 1)
def upC2(l: Nat, q: Nat, L: Nat, i: Nat, M: Nat) -> Real:
    return cgC(l, upL(q), L, i, upI(q), M)
def upAg(lp: Nat, lr: Nat, lz: Nat, K: Nat, J: Nat, q: Nat, s: Nat, L: Nat, M: Nat, N: Nat) -> Real:
    return sum((upC1(lz, lp, upKL(K), M, iz, ip) * sum((upC2(lp, q, L, ip, m) * sum(upC2(lr, s, L, ir, m) * upC1(lz, lr, upKL(J), N, iz, ir) for ir in range(2 * lr + 1)) if 0 < abs(upC2(lp, q, L, ip, m)) else 0) for m in range(2 * L + 1)) if 0 < abs(upC1(lz, lp, upKL(K), M, iz, ip)) else 0) for iz in range(2 * lz + 1) for ip in range(2 * lp + 1))
def upWx(e: Nat, lp: Nat, lr: Nat, L: Nat, lq: Nat, b: Nat, ls: Nat, d: Nat, a: Nat, c: Nat) -> Real:
    return upWr(L, lp, lq, a, b, lr, ls, c, d) if e == 0 else sgn(lp + lq + L) * upWr(L, lq, lp, b, a, lr, ls, c, d)
def upE9(e: Nat, lp: Nat, lr: Nat) -> Real:
    @table(cgA + 1, 2, 3, 2, 3, upR, upR)
    def wx(L: Nat, lq: Nat, b: Nat, ls: Nat, d: Nat, a: Nat, c: Nat) -> Real:
        return upWx(e, lp, lr, L, lq, b, ls, d, a, c)
    def f(lz: Nat, K: Nat, J: Nat) -> Real:
        @table(upR, upR)
        def dd(a: Nat, c: Nat) -> Real:
            return sum(upU(K, lz, lp, z, a) * upU(J, lz, lr, z, c) for z in range(upR))
        return sum((sum((sum(dd(a, c) * wx(L, upL(q), upN(q), upL(s), upN(s), a, c) for a in range(upR) for c in range(upR)) * sum((upGm(e, K, J, q, s, M, N) * upAg(lp, lr, lz, K, J, q, s, L, M, N) if 0 < abs(upGm(e, K, J, q, s, M, N)) else 0) for M in range(2 * upKL(K) + 1) for N in range(2 * upKL(J) + 1)) if tri(lp, upL(q), L) == 1 and tri(lr, upL(s), L) == 1 else 0) for L in range(cgA + 1)) if 0 < upGs(e, K, J, q, s) else 0) for q in range(9) for s in range(9))
    return sum((f(lz, K, J) if upNz(0, K, lz, lp) == 1 and upNz(0, J, lz, lr) == 1 else 0) for lz in range(cgA) for K in range(upK) for J in range(upK))
def upT9(e: Nat) -> Real:
    return sum(upE9(e, lp, lr) for lp in range(cgA) for lr in range(cgA))
assert show(upE22(0, 0) + 4 * upT2 + 2 * (upT3 - upT4) + (upT6 / 2 + upT5 / 22) + (upT7 + 4 * upT8 + 2 * (upT9(0) - upT9(1))) + upT10 / 2) < 0

assert -1381.4161 <= show(soE)
assert show(upE) <= -1381.404522
```

The certificate's arrays, by value or by size: nSh = [50, 65]; lS: 50; lM: 65; piM: 65; nLd = 11; inA: 50; hTd: 50 × 50; tTd = 0.0009008999999999998; prN: 3 × 22; prA: 3 × 22 × 1160; prB: 3 × 22 × 1160; prP: 3 × 11 × 65 × 50; baIx: 50; baNg: 10 × 50; soMx = [896, 1160]; soOff: 22; soCd: 6289676; soCe: 6289676; soPw: 61; soRk: 3 × 22; soKad = 11.165035575178383; soG: 3 × 22 × 896 × 20; soLd: 2 × 65 × 50; tlDat = [6, 11, 22, 34]; tlK = [12, 0, 3, 14, 7, 1, 0, 2, 0, 0, 0, 0, 0, 0, 0, 0, 0, 0, 0, 0, 0, 0]; tlO = [0, 12, 12, 15, 29, 36, 37, 37, 39, 39, 39, 39, 39, 39, 39, 39, 39, 39, 39, 39, 39, 39]; tlEta = [0, 0, 0, 0, 0, 0, 0, 0, 1, 1, 1, 1, 1, 1, 1, 0, 0, 0, 0, 0, 0, 0, 1, 1, 1, 1, 1, 1, 1, 0, 0, 0, 0, 0, 1, 1, 1, 0, 0]; tlFd: 39 × 22 × 11 × 22; tlEd: 39 × 22 × 34 × 28; tlBd: 39 × 896; tlYd: 39 × 896; tlGd: 39 × 14; tlCd: 39 × 14; tlKM = [14, 464]; tlEp = [3.725290298461914e-09, 7.450580596923828e-09]; tlDd: 39 × 14; upDat = [18, 3042, 95, 28, 750, 2162, 262144]; upL: 3042; upN: 3042; upId: 3042; upPos: 13 × 18 × 26; upKL = [0, 0, 0, 1, 1, 0, 0, 1, 1, 0, 1, 1, 0, 0, 1, 1, 0, 1, 2, 1, 1, 0, 0, 1, 1, 2, 2, 0]; upKE = [0, 0, 1, 0, 1, 0, 1, 0, 1, 0, 0, 1, 0, 1, 0, 1, 0, 1, 0, 0, 1, 0, 1, 0, 1, 0, 1, 0]; upUd: 28 × 13 × 13 × 18 × 18; upVo: 751; upVm: 13443; upVc: 13443; upDm: 2162; upIx: 262144; upEd = -1381.404522716287; bigE = [3.940200619639448e+115, 3.940200619639448e+115, 3.940200619639448e+115, 9.85050154909862e+114]; cgLA = 13; cgLS = 6; cgLB = 4; qMax = 124; qKmax = 25; qDat = [0, 124, 56, 109, 0]; baDM = 52; baMM = 18; baCnt = [[11, 11, 9, 8, 6, 5, 0, 0, 0, 0, 0, 0, 0], [18, 18, 18, 18, 18, 18, 18, 18, 18, 18, 18, 18, 18]]; baDeg = [26, 54]; baX0: 2 × 13 × 18 × 52; tlHN = [249, 0, 183, 370, 464, 249, 299, 448, 420, 261, 221, 316, 221, 123, 76, 123, 76, 30, 15, 30, 15, 0]; soHd = [229, 0, 193, 389, 439, 266, 258, 416, 327, 213, 140, 230, 117, 74, 27, 55, 16, 10, 0, 5, 0, 0]; tlHI: 22 × 896; tlHP: 22 × 896.

The calls to `show` printed:

```text
[-1381.415759496589047917247 +/- 3.13e-22]
[8.126748575671459589171753e-24 +/- 4.47e-49]
[6.342643998950128069224631e-24 +/- 3.78e-49]
[4.233957815089229302390303e-22 +/- 2.47e-28]
0
0
0
[1.003125202816614913346604e-24 +/- 4.03e-49]
[6.837233333546576511156448e-25 +/- 3.99e-51]
[7.999272643134581854453001e-23 +/- 7.06e-30]
[7.745092632239433325286644e-24 +/- 3.19e-49]
[8.342343957906654572246029e-24 +/- 4.10e-49]
[8.496344986426972287686588e-22 +/- 4.22e-28]
[1.308142561589200886392861e-24 +/- 3.88e-49]
[1.679571514627446807112676e-24 +/- 1.60e-44]
[5.156101277453202723184168e-22 +/- 3.79e-28]
[2.324902294459380368020718e-26 +/- 2.55e-51]
[2.402007944563056272324674e-25 +/- 4.91e-50]
[3.874030272033847173756423e-23 +/- 5.60e-30]
0
…
0
0
0
0
0
0
0
0
0
[-0.03103156895622101437125780 +/- 1.93e-27]
[0.03974742591769983247817498 +/- 1.09e-27]
[-0.0005425166862218308728804516 +/- 3.08e-30]
[-0.01950140127832544185857418 +/- 4.49e-27]
[0.0003029313131115687500153868 +/- 2.90e-29]
[-0.3387124970445341774418253 +/- 7.65e-27]
[-1.511057315392113123930458 +/- 8.78e-26]
[1.022866485532583590967415 +/- 3.26e-25]
[-1.896909502614836218187252e-5 +/- 2.65e-30]
[-1381.415759496589047917247 +/- 3.13e-22]
[-1381.404522716286919603590 +/- 7.79e-23]
```

## Proof

Comments that start with `-->` or `/->` are Lean's own output: what is new in the first goal and its hypotheses before the next tactic, apart from very long entries. In them, … is a subterm that hasn't changed since that goal or hypothesis was last shown.

```lean
-- Left out here: 1226 repetitive declarations (Config, unit, unitOf, …, overlap_wave).
section
namespace NI
open Finset MeasureTheory Real
noncomputable section
def ss (r : ℝ) : ℝ := r / (0.7 + r)
def tt (r : ℝ) : ℝ := 0.7 / (0.7 + r)
lemma ss_pos {r : ℝ} (h : 0 < r) : 0 < ss r := by unfold ss; /-> ⊢ 0 < r / (0.7 + r) -/ positivity
lemma tt_pos {r : ℝ} (h : 0 ≤ r) : 0 < tt r := by unfold tt; /-> ⊢ 0 < 0.7 / (0.7 + r) -/ positivity
lemma ss_eq {r : ℝ} (h : 0 ≤ r) : ss r = 1 - tt r := by unfold ss tt; field_simp; /-> ⊢ r = 0.7 + r - 0.7 -/ ring
lemma tt_le {r : ℝ} (h : 0 ≤ r) : tt r ≤ 1 := by unfold tt; /-> ⊢ 0.7 / (0.7 + r) ≤ 1 -/ rw [div_le_one] <;> linarith
lemma ss_le {r : ℝ} (h : 0 ≤ r) : ss r ≤ 1 := by linarith [ss_eq h, tt_pos h]
inductive Sp (S : ℤ → ℤ → Prop) : (ℝ → ℝ) → Prop
  | mon (i j : ℤ) : S i j → Sp S fun r => ss r ^ i * tt r ^ j
  | zero : Sp S fun _ => 0
  | lin (c : ℝ) {f g h : ℝ → ℝ} : Sp S f → Sp S g → (∀ r > 0, h r = c * f r + g r) → Sp S h
abbrev Cl (d al be : ℤ) := Sp fun i j => al ≤ i ∧ be ≤ j ∧ i + j ≤ d
variable {S T : ℤ → ℤ → Prop} {f g : ℝ → ℝ} {d al be d' al' be' : ℤ}
lemma Sp.congr (h : Sp S f) (e : ∀ r > 0, g r = f r) : Sp S g := h.lin 0 h (by simpa using e)
lemma Sp.add (h : Sp S f) (k : Sp S g) : Sp S fun r => f r + g r := h.lin 1 k (by simp)
lemma Sp.sub (h : Sp S f) (k : Sp S g) : Sp S fun r => f r - g r := k.lin (-1) h fun _ _ => by ring
lemma Sp.smul (h : Sp S f) (c : ℝ) : Sp S fun r => c * f r := h.lin c .zero (by simp)
lemma Sp.muls (h : Sp S f) (c : ℝ) : Sp S fun r => f r * c := h.lin c .zero (by simp [mul_comm])
lemma Sp.sum {ι : Type} {s : Finset ι} {f : ι → ℝ → ℝ} (h : ∀ i ∈ s, Sp S (f i)) : Sp S fun r => ∑ i ∈ s, f i r := by
  classical
  induction s using Finset.induction_on with
  --> h : ∀ i ∈ ∅, Sp S (f i)  ⊢ Sp S fun r => ∑ i ∈ ∅, f i r
  | empty => simpa using Sp.zero
  --> a : ι;  ha : a ∉ s;  ih : (∀ i ∈ s, Sp S (f i)) → Sp S fun r => ∑ i ∈ s, f i r
  --> h : ∀ i ∈ insert a s, Sp S (f i)  ⊢ Sp S fun r => ∑ i ∈ insert a s, f i r
  | insert a s ha ih => simp only [sum_insert ha]; /-> ⊢ Sp S fun r => f a r + ∑ i ∈ s, f i r -/ exact (h a (by simp)).add (ih fun i hi => h i (by simp [hi]))
lemma Sp.map (h : Sp S f) (g : ℝ → ℝ) (k : ∀ i j, S i j → Sp T fun r => ss r ^ i * tt r ^ j * g r) : Sp T fun r => f r * g r := by
  induction h with
  --> i j : ℤ;  h : S i j  ⊢ Sp T fun r => (fun r => ss r ^ i * tt r ^ j) r * g r
  | mon i j h => exact k i j h
  --> ⊢ Sp T fun r => (fun x => 0) r * g r
  | zero => simpa using Sp.zero
  --> c : ℝ;  a✝¹ : Sp S f✝;  a✝ : Sp S g✝;  e : ∀ r > 0, h✝ r = c * f✝ r + g✝ r
  --> a : Sp T fun r => f✝ r * g r;  b : Sp T fun r => g✝ r * g r  ⊢ Sp T fun r => h✝ r * g r
  | lin c _ _ e a b => exact a.lin c b fun r hr => by rw [e r hr]; /-> r : ℝ;  hr : r > 0  ⊢ (c * f✝ r + g✝ r) * g r = c * (f✝ r * g r) + g✝ r * g r -/ ring
lemma Sp.trans (h : Sp S f) (k : ∀ i j, S i j → Sp T fun r => ss r ^ i * tt r ^ j) : Sp T f := by
  simpa using h.map (T := T) (fun _ => 1) (by simpa using k)
lemma Sp.mono (h : Cl d al be f) (k : d ≤ d' ∧ al' ≤ al ∧ be' ≤ be) : Cl d' al' be' f :=
  h.trans fun i j h => .mon i j (by omega)
lemma Sp.mul (h : Cl d al be f) (k : Cl d' al' be' g) : Cl (d + d') (al + al') (be + be') fun r => f r * g r :=
  h.map g fun i j h => (k.map (fun r => ss r ^ i * tt r ^ j) fun i' j' h' =>
    (Sp.mon (i + i') (j + j') (by omega)).congr fun r hr => by
      --> ⊢ ss r ^ i' * tt r ^ j' * (ss r ^ i * tt r ^ j) = ss r ^ (i + i') * tt r ^ (j + j')
      rw [zpow_add₀ (ss_pos hr).ne', zpow_add₀ (tt_pos hr.le).ne']; ring).congr fun _ _ => mul_comm _ _
lemma cl_zpow (p : ℤ) : Cl 0 p (-p) fun r => r ^ p :=
  ((Sp.mon p (-p) (by omega)).smul (0.7 ^ p)).congr fun r hr => by
    --> ⊢ r ^ p = 0.7 ^ p * (ss r ^ p * tt r ^ (-p))
    rw [← inv_zpow', ← mul_zpow, ← mul_zpow]; congr 1; unfold ss tt; /-> ⊢ r = 0.7 * (r / (0.7 + r) * (0.7 / (0.7 + r))⁻¹) -/ field_simp
lemma cl_id : Cl 0 1 (-1) fun r => r := by simpa using cl_zpow 1
lemma cl_inv : Cl 0 (-1) 1 fun r => r⁻¹ := by simpa using cl_zpow (-1)
lemma cl_mon (i j : ℕ) : Cl (i + j) i j fun r => ss r ^ i * tt r ^ j :=
  (Sp.mon i j (by omega)).congr (by simp)
lemma Sp.in_s (h : Cl d al be f) : Sp (fun i j => al ≤ i ∧ j = be ∧ i + j ≤ d) f := by
  refine h.trans ?_; rintro i j ⟨h1, h2, h3⟩
  --> i j : ℤ;  h1 : al ≤ i;  h2 : be ≤ j;  h3 : i + j ≤ d
  --> ⊢ Sp (fun i j => al ≤ i ∧ j = be ∧ i + j ≤ d) fun r => ss r ^ i * tt r ^ j
  induction j, h2 using Int.le_induction generalizing i with
  --> h3 : i + be ≤ d  ⊢ Sp (fun i j => al ≤ i ∧ j = be ∧ i + j ≤ d) fun r => ss r ^ i * tt r ^ be
  | base => exact .mon _ _ (by omega)
  | succ j _ ih =>
    --> ih : ∀ (i : ℤ), al ≤ i → i + j ≤ d → Sp (fun i j => al ≤ i ∧ j = be ∧ i + j ≤ d) fun r => ss r ^ i * tt r ^ j
    --> h3 : i + (j + 1) ≤ d
    --> ⊢ Sp (fun i j => al ≤ i ∧ j = be ∧ i + j ≤ d) fun r => ss r ^ i * tt r ^ (j + 1)
    refine ((ih i h1 (by omega)).sub (ih (i + 1) (by omega) (by omega))).congr fun r hr => ?_
    --> r : ℝ;  hr : r > 0  ⊢ ss r ^ i * tt r ^ (j + 1) = ss r ^ i * tt r ^ j - ss r ^ (i + 1) * tt r ^ j
    rw [zpow_add_one₀ (ss_pos hr).ne', zpow_add_one₀ (tt_pos hr.le).ne', ss_eq hr.le]; /-> ⊢ (1 - tt r) ^ i * (tt r ^ j * tt r) = (1 - tt r) ^ i * tt r ^ j - (1 - tt r) ^ i * (1 - tt r) * tt r ^ j -/ ring
lemma Sp.in_t (h : Cl d al be f) : Sp (fun i j => i = al ∧ be ≤ j ∧ i + j ≤ d) f := by
  refine h.trans ?_; rintro i j ⟨h1, h2, h3⟩
  --> i j : ℤ;  h1 : al ≤ i;  h2 : be ≤ j;  h3 : i + j ≤ d
  --> ⊢ Sp (fun i j => i = al ∧ be ≤ j ∧ i + j ≤ d) fun r => ss r ^ i * tt r ^ j
  induction i, h1 using Int.le_induction generalizing j with
  --> h3 : al + j ≤ d  ⊢ Sp (fun i j => i = al ∧ be ≤ j ∧ i + j ≤ d) fun r => ss r ^ al * tt r ^ j
  | base => exact .mon _ _ (by omega)
  | succ i _ ih =>
    --> ih : ∀ (j : ℤ), be ≤ j → i + j ≤ d → Sp (fun i j => i = al ∧ be ≤ j ∧ i + j ≤ d) fun r => ss r ^ i * tt r ^ j
    --> h3 : i + 1 + j ≤ d  ⊢ Sp (fun i j => i = al ∧ be ≤ j ∧ i + j ≤ d) fun r => ss r ^ (i + 1) * tt r ^ j
    refine ((ih j h2 (by omega)).sub (ih (j + 1) (by omega) (by omega))).congr fun r hr => ?_
    --> r : ℝ;  hr : r > 0  ⊢ ss r ^ (i + 1) * tt r ^ j = ss r ^ i * tt r ^ j - ss r ^ i * tt r ^ (j + 1)
    rw [zpow_add_one₀ (ss_pos hr).ne', zpow_add_one₀ (tt_pos hr.le).ne', ss_eq hr.le]; /-> ⊢ (1 - tt r) ^ i * (1 - tt r) * tt r ^ j = (1 - tt r) ^ i * tt r ^ j - (1 - tt r) ^ i * (tt r ^ j * tt r) -/ ring
lemma ss_deriv {r : ℝ} (h : 0 ≤ r) : HasDerivAt ss (tt r ^ 2 / 0.7) r :=
  ((hasDerivAt_id' r).fun_div ((hasDerivAt_id' r).const_add 0.7) (by positivity)).congr_deriv (by unfold tt; field_simp; /-> ⊢ 0.7 + r - r = 0.7 -/ ring)
lemma tt_deriv {r : ℝ} (h : 0 ≤ r) : HasDerivAt tt (-(tt r ^ 2 / 0.7)) r :=
  ((hasDerivAt_const r (0.7:ℝ)).fun_div ((hasDerivAt_id' r).const_add 0.7) (by positivity)).congr_deriv (by unfold tt; field_simp; /-> ⊢ 0 * (0.7 + r) - 0.7 = -0.7 -/ ring)
lemma Sp.smooth (h : Sp S f) {r : ℝ} (hr : 0 < r) : ContDiffAt ℝ (⊤ : ℕ∞) f r := by
  induction h with
  | mon i j h =>
    --> i j : ℤ;  h : S i j  ⊢ ContDiffAt ℝ (↑⊤) (fun r => ss r ^ i * tt r ^ j) r
    have a : AnalyticAt ℝ ss r := by unfold ss; /-> ⊢ AnalyticAt ℝ (fun r => r / (0.7 + r)) r -/ fun_prop (disch := positivity)
    have b : AnalyticAt ℝ tt r := by unfold tt; /-> ⊢ AnalyticAt ℝ (fun r => 0.7 / (0.7 + r)) r -/ fun_prop (disch := positivity)
    exact ((a.zpow (ss_pos hr).ne').mul (b.zpow (tt_pos hr.le).ne')).contDiffAt
  --> ⊢ ContDiffAt ℝ (↑⊤) (fun x => 0) r
  | zero => exact contDiffAt_const
  --> c : ℝ;  a✝¹ : Sp S f✝;  a✝ : Sp S g✝;  e : ∀ r > 0, h✝ r = c * f✝ r + g✝ r
  --> a : ContDiffAt ℝ (↑⊤) f✝ r;  b : ContDiffAt ℝ (↑⊤) g✝ r  ⊢ ContDiffAt ℝ (↑⊤) h✝ r
  | lin c _ _ e a b => exact ((contDiffAt_const.mul a).add b).congr_of_eventuallyEq ((lt_mem_nhds hr).mono e)
lemma Sp.hasDeriv (h : Sp S f) {r : ℝ} (hr : 0 < r) : HasDerivAt f (deriv f r) r :=
  ((h.smooth hr).differentiableAt (by simp)).hasDerivAt
lemma Sp.cont (h : Sp S f) : ContinuousOn f (Set.Ioi 0) := fun _ hr => (h.smooth hr).continuousAt.continuousWithinAt
lemma Sp.der (h : Cl d al be f) (k : al' < al ∨ al' = 0 ∧ al = 0) : Cl (d + 1) al' (be + 1) (deriv f) := by
  induction h with
  | mon i j h =>
    --> i j : ℤ;  h : al ≤ i ∧ be ≤ j ∧ i + j ≤ d
    --> ⊢ Cl (d + 1) al' (be + 1) (deriv fun r => ss r ^ i * tt r ^ j)
    have h1 : Cl (d + 1) al' (be + 1) fun r => i / 0.7 * (ss r ^ (i - 1) * tt r ^ (j + 1 + 1)) := by
      by_cases h0 : i = 0
      --> h0 : i = 0
      · exact Sp.zero.congr (by simp [h0])
      --> h0 : ¬i = 0
      · exact (Sp.mon _ _ (by omega)).smul _
    refine (Sp.mon i (j + 1) (by omega)).lin (-j / 0.7) h1 fun r hr => ?_
    --> r : ℝ;  hr : r > 0
    --> ⊢ deriv (fun r => ss r ^ i * tt r ^ j) r = -↑j / 0.7 * (ss r ^ i * tt r ^ (j + 1)) + ↑i / 0.7 * (ss r ^ (i - 1) * tt r ^ (j + 1 + 1))
    have a := (ss_pos hr).ne'; have b := (tt_pos hr.le).ne'
    --> a : ss r ≠ 0;  b : tt r ≠ 0
    refine (((hasDerivAt_zpow i _ (.inl a)).comp r (ss_deriv hr.le)).mul ((hasDerivAt_zpow j _ (.inl b)).comp r (tt_deriv hr.le))).deriv.trans ?_
    --> ⊢ ↑i * ss r ^ (i - 1) * (tt r ^ 2 / 0.7) * ((fun x => x ^ j) ∘ tt) r + ((fun x => x ^ i) ∘ ss) r * (↑j * tt r ^ (j - 1) * -(tt r ^ 2 / 0.7)) = …
    simp only [zpow_add_one₀ b, zpow_sub_one₀ b, Function.comp]; field_simp; /-> ⊢ ↑i * ss r ^ (i - 1) * tt r + -(ss r ^ i * ↑j) = -(ss r ^ i * ↑j) + ↑i * ss r ^ (i - 1) * tt r -/ ring
  --> ⊢ Cl (d + 1) al' (be + 1) (deriv fun x => 0)
  | zero => exact Sp.zero.congr (by simp)
  --> c : ℝ;  u : Sp (fun i j => al ≤ i ∧ be ≤ j ∧ i + j ≤ d) f✝
  --> v : Sp (fun i j => al ≤ i ∧ be ≤ j ∧ i + j ≤ d) g✝;  e : ∀ r > 0, h✝ r = c * f✝ r + g✝ r
  --> a : Cl (d + 1) al' (be + 1) (deriv f✝);  b : Cl (d + 1) al' (be + 1) (deriv g✝)
  --> ⊢ Cl (d + 1) al' (be + 1) (deriv h✝)
  | lin c u v e a b => exact a.lin c b fun r hr =>
      ((((u.hasDeriv hr).const_mul c).fun_add (v.hasDeriv hr)).congr_of_eventuallyEq ((lt_mem_nhds hr).mono e)).deriv
lemma Sp.bound (h : Cl d al be f) : ∃ C ≥ 0, ∀ r > 0, |f r| ≤ C * (ss r ^ al * tt r ^ be) := by
  induction h with
  | mon i j h =>
    --> i j : ℤ;  h : al ≤ i ∧ be ≤ j ∧ i + j ≤ d
    --> ⊢ ∃ C ≥ 0, ∀ r > 0, |(fun r => ss r ^ i * tt r ^ j) r| ≤ C * (ss r ^ al * tt r ^ be)
    refine ⟨1, zero_le_one, fun r hr => ?_⟩
    --> r : ℝ;  hr : r > 0  ⊢ |(fun r => ss r ^ i * tt r ^ j) r| ≤ 1 * (ss r ^ al * tt r ^ be)
    have a := ss_pos hr; have b := tt_pos hr.le
    --> a : 0 < ss r;  b : 0 < tt r
    rw [abs_of_pos (by positivity), one_mul]
    --> ⊢ (fun r => ss r ^ i * tt r ^ j) r ≤ ss r ^ al * tt r ^ be
    exact mul_le_mul (zpow_le_zpow_right_of_le_one₀ a (ss_le hr.le) h.1) (zpow_le_zpow_right_of_le_one₀ b (tt_le hr.le) h.2.1) (by positivity) (by positivity)
  --> ⊢ ∃ C ≥ 0, ∀ r > 0, |(fun x => 0) r| ≤ C * (ss r ^ al * tt r ^ be)
  | zero => exact ⟨0, le_rfl, by simp⟩
  | lin c _ _ e a b =>
    --> c : ℝ;  a✝¹ : Sp (fun i j => al ≤ i ∧ be ≤ j ∧ i + j ≤ d) f✝
    --> a✝ : Sp (fun i j => al ≤ i ∧ be ≤ j ∧ i + j ≤ d) g✝;  e : ∀ r > 0, h✝ r = c * f✝ r + g✝ r
    --> a : ∃ C ≥ 0, ∀ r > 0, |f✝ r| ≤ C * (ss r ^ al * tt r ^ be)
    --> b : ∃ C ≥ 0, ∀ r > 0, |g✝ r| ≤ C * (ss r ^ al * tt r ^ be)
    --> ⊢ ∃ C ≥ 0, ∀ r > 0, |h✝ r| ≤ C * (ss r ^ al * tt r ^ be)
    obtain ⟨A, a0, a⟩ := a; obtain ⟨B, b0, b⟩ := b
    --> A : ℝ;  a0 : A ≥ 0;  a : ∀ r > 0, |f✝ r| ≤ A * (ss r ^ al * tt r ^ be);  B : ℝ;  b0 : B ≥ 0
    --> b : ∀ r > 0, |g✝ r| ≤ B * (ss r ^ al * tt r ^ be)
    refine ⟨|c| * A + B, by positivity, fun r hr => ?_⟩
    --> r : ℝ;  hr : r > 0  ⊢ |h✝ r| ≤ (|c| * A + B) * (ss r ^ al * tt r ^ be)
    rw [e r hr]; refine (abs_add_le _ _).trans ?_
    --> ⊢ |c * f✝ r| + |g✝ r| ≤ (|c| * A + B) * (ss r ^ al * tt r ^ be)
    rw [abs_mul]; /-> ⊢ |c| * |f✝ r| + |g✝ r| ≤ (|c| * A + B) * (ss r ^ al * tt r ^ be) -/ nlinarith [a r hr, b r hr, abs_nonneg c]
def Lo (f : ℝ → ℝ) (r : ℝ) : ℝ := ∫ x in Set.Ioo 0 r, f x
def Hi (f : ℝ → ℝ) (r : ℝ) : ℝ := ∫ x in Set.Ioi r, f x
lemma hi_mon (n : ℕ) {r : ℝ} (hr : 0 ≤ r) : IntegrableOn (fun r => tt r ^ (n + 2)) (Set.Ioi r) ∧
    Hi (fun r => tt r ^ (n + 2)) r = 0.7 / (n + 1) * tt r ^ (n + 1) := by
  have h1 : ∀ x ∈ Set.Ici r, HasDerivAt (fun r => -(0.7 / (n + 1)) * tt r ^ (n + 1)) (tt x ^ (n + 2)) x := fun x hx =>
    (((tt_deriv (hr.trans hx)).fun_pow (n + 1)).const_mul _).congr_deriv (by simp; field_simp; /-> x : ℝ;  hx : x ∈ Set.Ici r  ⊢ tt x ^ n * tt x ^ 2 = tt x ^ (n + 2) -/ ring)
  have h2 : ∀ x ∈ Set.Ioi r, 0 ≤ tt x ^ (n + 2) := fun x hx => pow_nonneg (tt_pos (hr.trans (le_of_lt hx))).le _
  have h3 : Filter.Tendsto tt Filter.atTop (nhds 0) := tendsto_const_nhds.div_atTop (Filter.tendsto_atTop_add_const_left _ _ Filter.tendsto_id)
  have h4 := (h3.pow (n + 1)).const_mul (-(0.7 / (n + 1) : ℝ))
  --> h4 : Filter.Tendsto (fun x => -(0.7 / (↑n + 1)) * tt x ^ (n + 1)) Filter.atTop (nhds (-(0.7 / (↑n + 1)) * 0 ^ (n + 1)))
  exact ⟨integrableOn_Ioi_deriv_of_nonneg' h1 h2 h4, (integral_Ioi_of_hasDerivAt_of_nonneg' h1 h2 h4).trans (by simp)⟩
lemma Sp.int (h : Cl d 0 2 f) : IntegrableOn f (Set.Ioi 0) := by
  obtain ⟨C, -, hC⟩ := h.bound
  --> C : ℝ;  hC : ∀ r > 0, |f r| ≤ C * (ss r ^ 0 * tt r ^ 2)
  exact ((hi_mon 0 le_rfl).1.const_mul C).mono' (h.cont.aestronglyMeasurable measurableSet_Ioi)
    (ae_restrict_of_forall_mem measurableSet_Ioi fun r hr => by simpa using hC r hr)
lemma Sp.intLo (h : Cl d 0 2 f) (r : ℝ) : IntegrableOn f (Set.Ioo 0 r) := h.int.mono_set Set.Ioo_subset_Ioi_self
lemma Sp.intHi (h : Cl d (-1) 3 f) {r : ℝ} (hr : 0 < r) : IntegrableOn f (Set.Ioi r) := by
  have h1 := (((cl_id.mul h).mono (d' := d) (by omega)).int.mono_set (Set.Ioi_subset_Ioi hr.le)).norm.div_const r
  --> h1 : Integrable (fun x => ‖x * f x‖ / r) (volume.restrict (Set.Ioi r))
  refine h1.mono' ((h.cont.mono (Set.Ioi_subset_Ioi hr.le)).aestronglyMeasurable measurableSet_Ioi)
    (ae_restrict_of_forall_mem measurableSet_Ioi fun x hx => ?_)
  --> x : ℝ;  hx : x ∈ Set.Ioi r  ⊢ ‖f x‖ ≤ ‖x * f x‖ / r
  rw [le_div_iff₀ hr, norm_mul, mul_comm]; gcongr; /-> ⊢ r ≤ ‖x‖ -/ exact (le_of_lt hx).trans (le_abs_self _)
lemma lo_mon (n : ℕ) {r : ℝ} (hr : 0 ≤ r) : Lo (fun r => ss r ^ n * tt r ^ 2) r = 0.7 / (n + 1) * ss r ^ (n + 1) := by
  rw [Lo, ← integral_Ioc_eq_integral_Ioo, ← intervalIntegral.integral_of_le hr,
    intervalIntegral.integral_eq_sub_of_hasDerivAt (f := fun r => 0.7 / (n + 1) * ss r ^ (n + 1))]
  --> ⊢ 0.7 / (↑n + 1) * ss r ^ (n + 1) - 0.7 / (↑n + 1) * ss 0 ^ (n + 1) = 0.7 / (↑n + 1) * ss r ^ (n + 1)
  · simp [ss]
  --> ⊢ ∀ x ∈ Set.uIcc 0 r, HasDerivAt (fun r => 0.7 / (↑n + 1) * ss r ^ (n + 1)) (ss x ^ n * tt x ^ 2) x
  · intro x hx; rw [Set.uIcc_of_le hr] at hx
    --> x : ℝ;  hx : x ∈ Set.Icc 0 r
    exact (((ss_deriv hx.1).fun_pow (n + 1)).const_mul _).congr_deriv (by simp; /-> ⊢ 0.7 / (↑n + 1) * ((↑n + 1) * ss x ^ n * (tt x ^ 2 / 0.7)) = ss x ^ n * tt x ^ 2 -/ field_simp)
  --> ⊢ IntervalIntegrable (fun x => ss x ^ n * tt x ^ 2) volume 0 r
  · rw [intervalIntegrable_iff_integrableOn_Ioo_of_le hr]
    --> ⊢ IntegrableOn (fun x => ss x ^ n * tt x ^ 2) (Set.Ioo 0 r) volume
    exact ((cl_mon n 2).mono (d' := n + 2) (by omega)).intLo r
lemma int_lin {s : Set ℝ} (hs : MeasurableSet s) (h0 : s ⊆ Set.Ioi 0) {h : ℝ → ℝ} {c : ℝ} (hf : Cl d 0 2 f) (hg : Cl d 0 2 g)
    (e : ∀ r > 0, h r = c * f r + g r) : ∫ x in s, h x = c * (∫ x in s, f x) + ∫ x in s, g x := by
  rw [setIntegral_congr_fun hs fun r hr => e r (h0 hr), integral_add ((hf.int.mono_set h0).const_mul c) (hg.int.mono_set h0), integral_const_mul]
lemma Sp.lo (h : Cl d al 2 f) (h0 : 0 ≤ al) : Cl (d - 1) (al + 1) 0 (Lo f) := by
  have k := h.in_s; clear h
  --> k : Sp (fun i j => al ≤ i ∧ j = 2 ∧ i + j ≤ d) f
  induction k with
  | mon i j h =>
    --> i j : ℤ;  h : al ≤ i ∧ j = 2 ∧ i + j ≤ d  ⊢ Cl (d - 1) (al + 1) 0 (Lo fun r => ss r ^ i * tt r ^ j)
    obtain ⟨h1, rfl, h2⟩ := h
    --> h1 : al ≤ i;  h2 : i + 2 ≤ d  ⊢ Cl (d - 1) (al + 1) 0 (Lo fun r => ss r ^ i * tt r ^ 2)
    lift i to ℕ using by omega
    --> i : ℕ;  h1 : al ≤ ↑i;  h2 : ↑i + 2 ≤ d  ⊢ Cl (d - 1) (al + 1) 0 (Lo fun r => ss r ^ ↑i * tt r ^ 2)
    exact (((cl_mon (i + 1) 0).mono (by omega)).smul (0.7 / (i + 1))).congr fun r hr => by simpa using lo_mon i hr.le
  --> ⊢ Cl (d - 1) (al + 1) 0 (Lo fun x => 0)
  | zero => exact Sp.zero.congr (by simp [Lo])
  --> c : ℝ;  u : Sp (fun i j => al ≤ i ∧ j = 2 ∧ i + j ≤ d) f✝
  --> v : Sp (fun i j => al ≤ i ∧ j = 2 ∧ i + j ≤ d) g✝;  e : ∀ r > 0, h✝ r = c * f✝ r + g✝ r
  --> a : Cl (d - 1) (al + 1) 0 (Lo f✝);  b : Cl (d - 1) (al + 1) 0 (Lo g✝)
  --> ⊢ Cl (d - 1) (al + 1) 0 (Lo h✝)
  | lin c u v e a b => exact a.lin c b fun r hr => int_lin (d := d) measurableSet_Ioo Set.Ioo_subset_Ioi_self (u.trans fun i j h => .mon i j (by omega)) (v.trans fun i j h => .mon i j (by omega)) e
lemma Sp.hi (h : Cl d 0 be f) (h0 : 2 ≤ be) : Cl (d - 1) 0 (be - 1) (Hi f) := by
  have k := h.in_t; clear h
  --> k : Sp (fun i j => i = 0 ∧ be ≤ j ∧ i + j ≤ d) f
  induction k with
  | mon i j h =>
    --> i j : ℤ;  h : i = 0 ∧ be ≤ j ∧ i + j ≤ d  ⊢ Cl (d - 1) 0 (be - 1) (Hi fun r => ss r ^ i * tt r ^ j)
    obtain ⟨rfl, h1, h2⟩ := h
    --> h1 : be ≤ j;  h2 : 0 + j ≤ d  ⊢ Cl (d - 1) 0 (be - 1) (Hi fun r => ss r ^ 0 * tt r ^ j)
    obtain ⟨n, rfl⟩ : ∃ n : ℕ, j = (n + 2 : ℕ) := ⟨(j - 2).toNat, by omega⟩
    --> ⊢ Cl (d - 1) 0 (be - 1) (Hi fun r => ss r ^ 0 * tt r ^ ↑(n + 2))
    exact (((cl_mon 0 (n + 1)).mono (by omega)).smul (0.7 / (n + 1))).congr fun r hr => by
      --> r : ℝ;  hr : r > 0
      --> ⊢ Hi (fun r => ss r ^ 0 * tt r ^ ↑(n + 2)) r = 0.7 / (↑n + 1) * (ss r ^ 0 * tt r ^ (n + 1))
      simpa only [zpow_natCast, zpow_zero, pow_zero, one_mul] using (hi_mon n hr.le).2
  --> ⊢ Cl (d - 1) 0 (be - 1) (Hi fun x => 0)
  | zero => exact Sp.zero.congr (by simp [Hi])
  --> c : ℝ;  u : Sp (fun i j => i = 0 ∧ be ≤ j ∧ i + j ≤ d) f✝
  --> v : Sp (fun i j => i = 0 ∧ be ≤ j ∧ i + j ≤ d) g✝;  e : ∀ r > 0, h✝ r = c * f✝ r + g✝ r
  --> a : Cl (d - 1) 0 (be - 1) (Hi f✝);  b : Cl (d - 1) 0 (be - 1) (Hi g✝)
  --> ⊢ Cl (d - 1) 0 (be - 1) (Hi h✝)
  | lin c u v e a b => exact a.lin c b fun r hr => int_lin (d := d) measurableSet_Ioi (Set.Ioi_subset_Ioi hr.le) (u.trans fun i j h => .mon i j (by omega)) (v.trans fun i j h => .mon i j (by omega)) e
lemma lo_ind (f : ℝ → ℝ) (r : ℝ) : ∫ x in Set.Ioi 0, (Set.Iio r).indicator f x = Lo f r := by
  rw [setIntegral_indicator measurableSet_Iio, Set.Ioi_inter_Iio, Lo]
lemma hi_ind (f : ℝ → ℝ) {r : ℝ} (hr : 0 < r) : ∫ x in Set.Ioi 0, (Set.Ioi r).indicator f x = Hi f r := by
  rw [setIntegral_indicator measurableSet_Ioi, Set.Ioi_inter_Ioi, max_eq_right hr.le, Hi]
lemma lo_hi {r : ℝ} (hr : 0 < r) (hf : IntegrableOn f (Set.Ioo 0 r)) (hg : IntegrableOn g (Set.Ioi r)) :
    ∫ x in Set.Ioi 0, (if x < r then f x else g x) = Lo f r + Hi g r := by
  have e1 : Set.EqOn f (fun x => if x < r then f x else g x) (Set.Ioo 0 r) := fun x hx => (if_pos hx.2).symm
  have e2 : Set.EqOn g (fun x => if x < r then f x else g x) (Set.Ici r) := fun x hx => (if_neg (not_lt.2 hx)).symm
  rw [← Set.Ioo_union_Ici_eq_Ioi hr, setIntegral_union (t := Set.Ici r) (Set.disjoint_left.2 fun x a b => not_lt.2 b a.2) measurableSet_Ici
    (hf.congr_fun e1 measurableSet_Ioo) (((integrableOn_Ici_iff_integrableOn_Ioi).2 hg).congr_fun e2 measurableSet_Ici),
    ← setIntegral_congr_fun measurableSet_Ioo e1, ← setIntegral_congr_fun measurableSet_Ici e2, integral_Ici_eq_integral_Ioi]; /-> ⊢ ∫ (x : ℝ) in Set.Ioo 0 r, f x ∂volume + ∫ (t : ℝ) in Set.Ioi r, g t ∂volume = Lo f r + Hi g r -/ rfl
lemma tri_swap (hf : Cl d 0 2 f) (hg : Cl d (-1) 3 g) : IntegrableOn (fun r => f r * Hi g r) (Set.Ioi 0) ∧
    ∫ r in Set.Ioi 0, f r * Hi g r = ∫ r in Set.Ioi 0, g r * Lo f r := by
  let W : ℝ → ℝ → ℝ := fun r x => g r * (Set.Iio r).indicator f x
  have hm : AEStronglyMeasurable (Function.uncurry W) ((volume.restrict (Set.Ioi 0)).prod (volume.restrict (Set.Ioi 0))) :=
    (hg.cont.aestronglyMeasurable measurableSet_Ioi).comp_fst.mul
      ((hf.cont.aestronglyMeasurable measurableSet_Ioi).comp_snd.indicator (measurableSet_lt measurable_snd measurable_fst))
  have hi : Integrable (Function.uncurry W) ((volume.restrict (Set.Ioi 0)).prod (volume.restrict (Set.Ioi 0))) := by
    refine (integrable_prod_iff hm).2 ⟨.of_forall fun r => (Integrable.indicator hf.int measurableSet_Iio).const_mul (g r), ?_⟩
    --> ⊢ Integrable (fun x => ∫ (y : ℝ) in Set.Ioi 0, ‖Function.uncurry W (x, y)‖) (volume.restrict (Set.Ioi 0))
    obtain ⟨C, -, hC⟩ := hf.bound
    --> C : ℝ;  hC : ∀ r > 0, |f r| ≤ C * (ss r ^ 0 * tt r ^ 2)
    have c0 : Cl 2 0 2 fun r => C * (ss r ^ 0 * tt r ^ 2) := (cl_mon 0 2).smul C
    refine ((hg.mul (c0.lo le_rfl)).mono (d' := d + 1) (by omega)).int.norm.mono' hm.norm.integral_prod_right' (.of_forall fun r => ?_)
    --> r : ℝ
    --> ⊢ ‖∫ (y : ℝ) in Set.Ioi 0, ‖Function.uncurry W (r, y)‖‖ ≤ ‖g r * Lo (fun r => C * (ss r ^ 0 * tt r ^ 2)) r‖
    rw [norm_of_nonneg (integral_nonneg fun _ => norm_nonneg _)]
    --> ⊢ ∫ (x : ℝ) in Set.Ioi 0, ‖Function.uncurry W (r, x)‖ ≤ ‖g r * Lo (fun r => C * (ss r ^ 0 * tt r ^ 2)) r‖
    simp only [Function.uncurry, W, norm_mul, integral_const_mul, norm_indicator_eq_indicator_norm, lo_ind]
    --> ⊢ ‖g r‖ * Lo (fun a => ‖f a‖) r ≤ ‖g r‖ * ‖Lo (fun r => C * (ss r ^ 0 * tt r ^ 2)) r‖
    gcongr
    --> ⊢ Lo (fun a => ‖f a‖) r ≤ ‖Lo (fun r => C * (ss r ^ 0 * tt r ^ 2)) r‖
    exact (setIntegral_mono_on (hf.intLo r).norm (c0.intLo r) measurableSet_Ioo fun x hx => by simpa using hC x hx.1).trans (le_abs_self _)
  have e : Set.EqOn (fun x => ∫ r in Set.Ioi 0, W r x) (fun r => f r * Hi g r) (Set.Ioi 0) := fun x hx => by
    --> x : ℝ;  hx : x ∈ Set.Ioi 0  ⊢ (fun x => ∫ (r : ℝ) in Set.Ioi 0, W r x) x = (fun r => f r * Hi g r) x
    simp only [← hi_ind g hx, ← integral_const_mul]; congr 1; ext r
    --> r : ℝ  ⊢ W r x = f x * (Set.Ioi x).indicator g r
    simp [W, Set.indicator, mul_comm]
  refine ⟨IntegrableOn.congr_fun hi.integral_prod_right e measurableSet_Ioi, ?_⟩
  --> ⊢ ∫ (r : ℝ) in Set.Ioi 0, f r * Hi g r = ∫ (r : ℝ) in Set.Ioi 0, g r * Lo f r
  rw [← setIntegral_congr_fun measurableSet_Ioi e, ← integral_integral_swap hi]
  --> ⊢ ∫ (x : ℝ) (y : ℝ) in Set.Ioi 0, W x y = ∫ (r : ℝ) in Set.Ioi 0, g r * Lo f r
  simp only [W, integral_const_mul, lo_ind]

lemma sum_cos_nodes (G : ℕ) {m : ℤ} (h0 : m ≠ 0) (h : |m| < 2 * (G + 1)) :
    ∑ g ∈ range G, cos (m * ((g + 1) * π / (G + 1))) = -(1 + cos (m * π)) / 2 := by
  set x := m * π / (G + 1) / 2 with hx
  have hs : sin x ≠ 0 := by
    have h1 : |(m:ℝ)| < 2 * (G + 1) := by exact_mod_cast h
    rw [abs_lt] at h1
    --> h1 : -(2 * (↑G + 1)) < ↑m ∧ ↑m < 2 * (↑G + 1)
    rw [Ne, sin_eq_zero_iff_of_lt_of_lt]
    --> ⊢ ¬x = 0
    · have : (m:ℝ) ≠ 0 := by exact_mod_cast h0
      positivity
    --> ⊢ -π < x
    · rw [hx, div_div, lt_div_iff₀ (by positivity)]; /-> ⊢ -π * ((↑G + 1) * 2) < ↑m * π -/ nlinarith [pi_pos]
    --> ⊢ x < π
    · rw [hx, div_div, div_lt_iff₀ (by positivity)]; /-> ⊢ ↑m * π < π * ((↑G + 1) * 2) -/ nlinarith [pi_pos]
  have := sum_range_sub (fun g : ℕ => sin ((2 * g + 1) * x)) G
  --> this : ∑ i ∈ range G, (sin ((2 * ↑(i + 1) + 1) * x) - sin ((2 * ↑i + 1) * x)) = sin ((2 * ↑G + 1) * x) - sin ((2 * ↑0 + 1) * x)
  have e : ∀ g : ℕ, sin ((2 * (g + 1 : ℕ) + 1) * x) - sin ((2 * g + 1) * x) = 2 * sin x * cos (m * ((g + 1) * π / (G + 1))) := fun g => by
    --> g : ℕ
    --> ⊢ sin ((2 * ↑(g + 1) + 1) * x) - sin ((2 * ↑g + 1) * x) = 2 * sin x * cos (↑m * ((↑g + 1) * π / (↑G + 1)))
    rw [sin_sub_sin]; congr 2
    --> ⊢ sin (((2 * ↑(g + 1) + 1) * x - (2 * ↑g + 1) * x) / 2) = sin x
    · congr 1; push_cast; /-> ⊢ ((2 * (↑g + 1) + 1) * x - (2 * ↑g + 1) * x) / 2 = x -/ ring
    --> ⊢ ((2 * ↑(g + 1) + 1) * x + (2 * ↑g + 1) * x) / 2 = ↑m * ((↑g + 1) * π / (↑G + 1))
    · rw [hx]; push_cast; /-> ⊢ ((2 * (↑g + 1) + 1) * (↑m * π / (↑G + 1) / 2) + (2 * ↑g + 1) * (↑m * π / (↑G + 1) / 2)) / 2 = ↑m * ((↑g + 1) * π / (↑G + 1)) -/ ring
  simp only [e, ← mul_sum] at this
  --> this : 2 * sin x * ∑ i ∈ range G, cos (↑m * ((↑i + 1) * π / (↑G + 1))) = …
  rw [show (2 * (G:ℝ) + 1) * x = m * π - x by rw [hx]; field_simp; ring, sin_sub, sin_int_mul_pi] at this
  --> this : … = 0 * cos x - cos (↑m * π) * sin x - sin ((2 * ↑0 + 1) * x)
  apply mul_left_cancel₀ hs; simp at this; /-> this : 2 * sin x * ∑ i ∈ range G, cos (↑m * ((↑i + 1) * π / (↑G + 1))) = -(cos (↑m * π) * sin x) - sin x  ⊢ sin x * ∑ g ∈ range G, cos (↑m * ((↑g + 1) * π / (↑G + 1))) = sin x * (-(1 + cos (↑m * π)) / 2) -/ linarith
lemma sin_orth {G k n : ℕ} (hk : k < G) (hn : n < G) :
    ∑ g ∈ range G, sin ((k + 1) * ((g + 1) * π / (G + 1))) * sin ((n + 1) * ((g + 1) * π / (G + 1))) = if k = n then (G + 1 : ℝ) / 2 else 0 := by
  have e : ∀ x : ℝ, sin ((k + 1) * x) * sin ((n + 1) * x) = (cos ((k - n : ℤ) * x) - cos ((k + n + 2 : ℤ) * x)) / 2 := fun x => by
    --> x : ℝ
    --> ⊢ sin ((↑k + 1) * x) * sin ((↑n + 1) * x) = (cos (↑(↑k - ↑n) * x) - cos (↑(↑k + ↑n + 2) * x)) / 2
    push_cast
    --> ⊢ sin ((↑k + 1) * x) * sin ((↑n + 1) * x) = (cos ((↑k - ↑n) * x) - cos ((↑k + ↑n + 2) * x)) / 2
    rw [show (k - n) * x = (k + 1) * x - (n + 1) * x by ring, show (k + n + 2) * x = (k + 1) * x + (n + 1) * x by ring, cos_sub, cos_add]; /-> ⊢ … = (cos ((↑k + 1) * x) * cos ((↑n + 1) * x) + sin ((↑k + 1) * x) * sin ((↑n + 1) * x) - (cos ((↑k + 1) * x) * cos ((↑n + 1) * x) - sin ((↑k + 1) * x) * sin ((↑n + 1) * x))) / 2 -/ ring
  have e2 : cos ((k + n + 2 : ℤ) * π) = cos ((k - n : ℤ) * π) := by
    rw [← cos_add_nat_mul_two_pi ((k - n : ℤ) * π) (n + 1)]; congr 1; push_cast; /-> ⊢ (↑k + ↑n + 2) * π = (↑k - ↑n) * π + (↑n + 1) * (2 * π) -/ ring
  simp only [e]; rw [← sum_div, sum_sub_distrib, sum_cos_nodes G (m := k + n + 2) (by omega) (by rw [abs_lt]; omega), e2]
  --> ⊢ (∑ x ∈ range G, cos (↑(↑k - ↑n) * ((↑x + 1) * π / (↑G + 1))) - -(1 + cos (↑(↑k - ↑n) * π)) / 2) / 2 = if k = n then (↑G + 1) / 2 else 0
  split_ifs with h
  --> h : k = n  ⊢ … = (↑G + 1) / 2
  · simp [h]
  --> h : ¬k = n
  --> ⊢ (∑ x ∈ range G, cos (↑(↑k - ↑n) * ((↑x + 1) * π / (↑G + 1))) - -(1 + cos (↑(↑k - ↑n) * π)) / 2) / 2 = 0
  · rw [sum_cos_nodes G (by omega) (by rw [abs_lt]; omega)]; /-> ⊢ (-(1 + cos (↑(↑k - ↑n) * π)) / 2 - -(1 + cos (↑(↑k - ↑n) * π)) / 2) / 2 = 0 -/ simp
end
end NI
end

-- Module CG0
section
namespace NI
open Finset
noncomputable section

def ms (l : ℕ) : Finset ℤ := Icc (-l) l
lemma mem_ms {l : ℕ} {m : ℤ} : m ∈ ms l ↔ -l ≤ m ∧ m ≤ l := by simp [ms]
lemma zero_ms (l : ℕ) : (0:ℤ) ∈ ms l := by simp [ms]
lemma card_ms (l : ℕ) : (ms l).card = 2 * l + 1 := by simp [ms]; omega
lemma sum_ms (l : ℕ) (f : ℤ → ℝ) : ∑ m ∈ ms l, f m = ∑ i ∈ range (2*l+1), f (i - l) := by
  refine sum_bij' (fun m _ => (m + l).toNat) (fun i _ => (i:ℤ) - l) ?_ ?_ ?_ ?_ ?_ <;>
    simp only [mem_ms, mem_range] <;> intro a ha <;> first | omega | (congr 1; omega)
lemma sum_ms_neg (l : ℕ) (f : ℤ → ℝ) : ∑ m ∈ ms l, f (-m) = ∑ m ∈ ms l, f m := by
  refine sum_equiv (Equiv.neg ℤ) (fun i => ?_) (fun i _ => rfl)
  --> i : ℤ  ⊢ i ∈ ms l ↔ (Equiv.neg ℤ) i ∈ ms l
  simp [mem_ms]; /-> ⊢ -↑l ≤ i ∧ i ≤ ↑l ↔ i ≤ ↑l ∧ -i ≤ ↑l -/ omega
def sg (m : ℤ) : ℝ := (-1) ^ m
lemma sg_add (m n : ℤ) : sg (m + n) = sg m * sg n := zpow_add₀ (by norm_num) _ _
lemma sg_sq (m : ℤ) : sg m * sg m = 1 := by simp [sg, ← mul_zpow]
@[simp] lemma sg_zero : sg 0 = 1 := by simp [sg]
@[simp] lemma sg_neg (m : ℤ) : sg (-m) = sg m := by simp [sg, ← inv_zpow]
@[simp] lemma sg_succ (m : ℤ) : sg (m + 1) = -sg m := by rw [sg_add]; simp [sg]
@[simp] lemma sg_pred (m : ℤ) : sg (m - 1) = -sg m := by rw [sub_eq_add_neg, sg_add]; simp [sg]
lemma sg_ne (m : ℤ) : sg m ≠ 0 := fun h => by simpa [h] using sg_sq m
def cc (l : ℕ) (m : ℤ) : ℝ := √(((l - m) * (l + m + 1) : ℤ))
lemma cc_zero {l : ℕ} {m : ℤ} (h : l ≤ m ∨ m < -l) : cc l m = 0 := by
  apply Real.sqrt_eq_zero_of_nonpos
  --> ⊢ ↑((↑l - m) * (↑l + m + 1)) ≤ 0
  have : (l - m) * (l + m + 1) ≤ 0 := by rcases h with h | h <;> nlinarith
  exact_mod_cast this
lemma cc_pos {l : ℕ} {m : ℤ} (h : m < l) (h2 : -l ≤ m) : 0 < cc l m := by
  apply Real.sqrt_pos.2
  --> ⊢ 0 < ↑((↑l - m) * (↑l + m + 1))
  have : 0 < (l - m) * (l + m + 1) := by nlinarith
  exact_mod_cast this
lemma cc_neg (l : ℕ) (m : ℤ) : cc l (-m) = cc l (m - 1) := by unfold cc; congr 2; /-> ⊢ (↑l - -m) * (↑l + -m + 1) = (↑l - (m - 1)) * (↑l + (m - 1) + 1) -/ ring
lemma cc_neg' (l : ℕ) (m : ℤ) : cc l (-m - 1) = cc l m := by unfold cc; congr 2; /-> ⊢ (↑l - (-m - 1)) * (↑l + (-m - 1) + 1) = (↑l - m) * (↑l + m + 1) -/ ring
/-- A generator of rotations. -/
def gen (u v : ℝ) (l : ℕ) (f : ℤ → ℝ) (m : ℤ) : ℝ :=
  u * (cc l m * f (m + 1) - cc l (m - 1) * f (m - 1)) + v * (m * sg m * f (-m))

lemma skew1 (u v : ℝ) (l : ℕ) (f g : ℤ → ℝ) :
    ∑ m ∈ ms l, (gen u v l f m * g m + f m * gen u v l g m) = 0 := by
  let F : ℤ → ℝ := fun m => cc l (m - 1) * (f m * g (m - 1) + f (m - 1) * g m)
  have h1 : ∑ m ∈ ms l, (F (m + 1) - F m) = 0 := by
    rw [sum_ms]
    --> ⊢ ∑ i ∈ range (2 * l + 1), (F (↑i - ↑l + 1) - F (↑i - ↑l)) = 0
    have := sum_range_sub (fun i : ℕ => F (i - l)) (2 * l + 1)
    --> this : ∑ i ∈ range (2 * l + 1), (F (↑(i + 1) - ↑l) - F (↑i - ↑l)) = F (↑(2 * l + 1) - ↑l) - F (↑0 - ↑l)
    have e : ∀ i : ℕ, ((i + 1 : ℕ) : ℤ) - l = i - l + 1 := fun i => by push_cast; /-> i : ℕ  ⊢ ↑i + 1 - ↑l = ↑i - ↑l + 1 -/ ring
    simp only [e] at this
    --> this : ∑ x ∈ range (2 * l + 1), (F (↑x - ↑l + 1) - F (↑x - ↑l)) = F (↑(2 * l) - ↑l + 1) - F (↑0 - ↑l)
    rw [this]; simp only [F]
    --> ⊢ cc l (↑(2 * l) - ↑l + 1 - 1) * (f (↑(2 * l) - ↑l + 1) * g (↑(2 * l) - ↑l + 1 - 1) + f (↑(2 * l) - ↑l + 1 - 1) * g (↑(2 * l) - ↑l + 1)) - cc l (↑0 - ↑l - 1) * (f (↑0 - ↑l) * g (↑0 - ↑l - 1) + f (↑0 - ↑l - 1) * g (↑0 - ↑l)) = 0
    rw [cc_zero (by omega), cc_zero (m := ((0:ℕ):ℤ) - l - 1) (by omega)]; /-> ⊢ 0 * … - 0 * … = 0 -/ simp
  let G : ℤ → ℝ := fun m => m * sg m * f (-m) * g m
  have h2 : ∑ m ∈ ms l, (G m - G (-m)) = 0 := by rw [sum_sub_distrib, sum_ms_neg, sub_self]
  have : ∀ m, gen u v l f m * g m + f m * gen u v l g m = u * (F (m + 1) - F m) + v * (G m - G (-m)) := by
    intro m; simp [gen, F, G]; /-> m : ℤ  ⊢ (u * (cc l m * f (m + 1) - cc l (m - 1) * f (m - 1)) + v * (↑m * sg m * f (-m))) * g m + f m * (u * (cc l m * g (m + 1) - cc l (m - 1) * g (m - 1)) + v * (↑m * sg m * g (-m))) = u * (cc l m * (f (m + 1) * g m + f m * g (m + 1)) - cc l (m - 1) * (f m * g (m - 1) + f (m - 1) * g m)) + v * (↑m * sg m * f (-m) * g m + ↑m * sg m * f m * g (-m)) -/ ring
  simp only [this]; rw [sum_add_distrib, ← mul_sum, ← mul_sum, h1, h2]; /-> ⊢ u * 0 + v * 0 = 0 -/ simp

lemma skew2 (u v : ℝ) (l k : ℕ) (f g : ℤ → ℤ → ℝ) :
    ∑ a ∈ ms l, ∑ b ∈ ms k, ((gen u v l (f · b) a * g a b + f a b * gen u v l (g · b) a) +
      (gen u v k (f a) b * g a b + f a b * gen u v k (g a) b)) = 0 := by
  rw [sum_congr rfl fun a _ => by rw [sum_add_distrib, skew1, add_zero], sum_comm]
  --> ⊢ ∑ y ∈ ms k, ∑ x ∈ ms l, (gen u v l (fun x => f x y) x * g x y + f x y * gen u v l (fun x => g x y) x) = 0
  exact sum_eq_zero fun b _ => skew1 u v l (f · b) (g · b)

def Inv2 (l k : ℕ) (S : ℤ → ℤ → ℝ) : Prop :=
  ∀ u v a b, gen u v l (S · b) a + gen u v k (S a) b = 0
def Inv3 (l k n : ℕ) (S : ℤ → ℤ → ℤ → ℝ) : Prop :=
  ∀ u v a b c, gen u v l (S · b c) a + gen u v k (S a · c) b + gen u v n (S a b) c = 0
def Inv4 (l k n p : ℕ) (S : ℤ → ℤ → ℤ → ℤ → ℝ) : Prop :=
  ∀ u v a b c d, gen u v l (S · b c d) a + gen u v k (S a · c d) b + gen u v n (S a b · d) c +
    gen u v p (S a b c) d = 0

lemma inv_i {l1 l2 l3 l4 k A B} (hA : Inv3 l1 l3 k A) (hB : Inv3 l2 l4 k B) :
    Inv4 l1 l2 l3 l4 fun a b c d => ∑ q ∈ ms k, A a c q * B b d q := by
  intro u v a b c d
  --> u v : ℝ;  a b c d : ℤ
  --> ⊢ gen u v l1 (fun x => (fun a b c d => ∑ q ∈ ms k, A a c q * B b d q) x b c d) a + gen u v l2 (fun x => (fun a b c d => ∑ q ∈ ms k, A a c q * B b d q) a x c d) b + gen u v l3 (fun x => (fun a b c d => ∑ q ∈ ms k, A a c q * B b d q) a b x d) c + gen u v l4 ((fun a b c d => ∑ q ∈ ms k, A a c q * B b d q) a b c) d = 0
  refine Eq.trans ?_ (neg_eq_zero.2 (skew1 u v k (A a c) (B b d)))
  --> ⊢ … = -∑ m ∈ ms k, (gen u v k (A a c) m * B b d m + A a c m * gen u v k (B b d) m)
  simp only [gen, mul_sum, ← sum_sub_distrib, ← sum_add_distrib, ← sum_neg_distrib]
  refine sum_congr rfl fun q _ => ?_
  --> q : ℤ;  x✝ : q ∈ ms k  ⊢ (long)
  have h1 := hA u v a c q; have h2 := hB u v b d q
  --> h1 : gen u v l1 (fun x => A x c q) a + gen u v l3 (fun x => A a x q) c + gen u v k (A a c) q = 0
  --> h2 : gen u v l2 (fun x => B x d q) b + gen u v l4 (fun x => B b x q) d + gen u v k (B b d) q = 0
  --> ⊢ (long)
  simp only [gen] at h1 h2
  --> h1 : u * (cc l1 a * A (a + 1) c q - cc l1 (a - 1) * A (a - 1) c q) + v * (↑a * sg a * A (-a) c q) + (u * (cc l3 c * A a (c + 1) q - cc l3 (c - 1) * A a (c - 1) q) + v * (↑c * sg c * A a (-c) q)) + (u * (cc k q * A a c (q + 1) - cc k (q - 1) * A a c (q - 1)) + v * (↑q * sg q * A a c (-q))) = 0
  --> h2 : u * (cc l2 b * B (b + 1) d q - cc l2 (b - 1) * B (b - 1) d q) + v * (↑b * sg b * B (-b) d q) + (u * (cc l4 d * B b (d + 1) q - cc l4 (d - 1) * B b (d - 1) q) + v * (↑d * sg d * B b (-d) q)) + (u * (cc k q * B b d (q + 1) - cc k (q - 1) * B b d (q - 1)) + v * (↑q * sg q * B b d (-q))) = 0
  --> ⊢ (long)
  linear_combination B b d q * h1 + A a c q * h2
lemma inv_ii {l1 l2 l3 l4 k A B} (hA : Inv4 l1 l2 l3 l4 A) (hB : Inv3 l3 l4 k B) :
    Inv3 l1 l2 k fun a b q => ∑ c ∈ ms l3, ∑ d ∈ ms l4, A a b c d * B c d q := by
  intro u v a b q
  --> u v : ℝ;  a b q : ℤ
  --> ⊢ gen u v l1 (fun x => (fun a b q => …) x b q) a + gen u v l2 (fun x => (fun a b q => ∑ c ∈ ms l3, ∑ d ∈ ms l4, A a b c d * B c d q) a x q) b + gen u v k ((fun a b q => ∑ c ∈ ms l3, ∑ d ∈ ms l4, A a b c d * B c d q) a b) q = 0
  refine Eq.trans ?_ (neg_eq_zero.2 (skew2 u v l3 l4 (A a b) (B · · q)))
  --> ⊢ … = -∑ a_1 ∈ ms l3, ∑ b_1 ∈ ms l4, (gen u v l3 (fun x => A a b x b_1) a_1 * B a_1 b_1 q + A a b a_1 b_1 * gen u v l3 (fun x => B x b_1 q) a_1 + (gen u v l4 (A a b a_1) b_1 * B a_1 b_1 q + A a b a_1 b_1 * gen u v l4 (fun x2 => B a_1 x2 q) b_1))
  simp only [gen, mul_sum, ← sum_sub_distrib, ← sum_add_distrib, ← sum_neg_distrib]
  refine sum_congr rfl fun c _ => sum_congr rfl fun d _ => ?_
  --> c : ℤ;  x✝¹ : c ∈ ms l3;  d : ℤ;  x✝ : d ∈ ms l4  ⊢ (long)
  have h1 := hA u v a b c d; have h2 := hB u v c d q
  --> h1 : gen u v l1 (fun x => A x b c d) a + gen u v l2 (fun x => A a x c d) b + gen u v l3 (fun x => A a b x d) c + gen u v l4 (A a b c) d = 0
  --> h2 : gen u v l3 (fun x => B x d q) c + gen u v l4 (fun x => B c x q) d + gen u v k (B c d) q = 0
  --> ⊢ (long)
  simp only [gen] at h1 h2
  --> h1 : u * (cc l1 a * A (a + 1) b c d - cc l1 (a - 1) * A (a - 1) b c d) + v * (↑a * sg a * A (-a) b c d) + (u * (cc l2 b * A a (b + 1) c d - cc l2 (b - 1) * A a (b - 1) c d) + v * (↑b * sg b * A a (-b) c d)) + (u * (cc l3 c * A a b (c + 1) d - cc l3 (c - 1) * A a b (c - 1) d) + v * (↑c * sg c * A a b (-c) d)) + (u * (cc l4 d * A a b c (d + 1) - cc l4 (d - 1) * A a b c (d - 1)) + v * (↑d * sg d * A a b c (-d))) = 0
  --> h2 : u * (cc l3 c * B (c + 1) d q - cc l3 (c - 1) * B (c - 1) d q) + v * (↑c * sg c * B (-c) d q) + (u * (cc l4 d * B c (d + 1) q - cc l4 (d - 1) * B c (d - 1) q) + v * (↑d * sg d * B c (-d) q)) + (u * (cc k q * B c d (q + 1) - cc k (q - 1) * B c d (q - 1)) + v * (↑q * sg q * B c d (-q))) = 0
  --> ⊢ (long)
  linear_combination B c d q * h1 + A a b c d * h2
lemma inv_iii {l1 l2 L k A B} (hA : Inv3 l1 l2 L A) (hB : Inv3 l1 l2 k B) :
    Inv2 L k fun p q => ∑ c ∈ ms l1, ∑ d ∈ ms l2, A c d p * B c d q := by
  intro u v p q
  --> u v : ℝ;  p q : ℤ
  --> ⊢ gen u v L (fun x => (fun p q => …) x q) p + gen u v k ((fun p q => ∑ c ∈ ms l1, ∑ d ∈ ms l2, A c d p * B c d q) p) q = 0
  refine Eq.trans ?_ (neg_eq_zero.2 (skew2 u v l1 l2 (A · · p) (B · · q)))
  --> ⊢ … = -∑ a ∈ ms l1, ∑ b ∈ ms l2, (gen u v l1 (fun x => A x b p) a * B a b q + A a b p * gen u v l1 (fun x => B x b q) a + (gen u v l2 (fun x2 => A a x2 p) b * B a b q + A a b p * gen u v l2 (fun x2 => B a x2 q) b))
  simp only [gen, mul_sum, ← sum_sub_distrib, ← sum_add_distrib, ← sum_neg_distrib]
  refine sum_congr rfl fun c _ => sum_congr rfl fun d _ => ?_
  --> c : ℤ;  x✝¹ : c ∈ ms l1;  d : ℤ;  x✝ : d ∈ ms l2  ⊢ (long)
  have h1 := hA u v c d p; have h2 := hB u v c d q
  --> h1 : gen u v l1 (fun x => A x d p) c + gen u v l2 (fun x => A c x p) d + gen u v L (A c d) p = 0
  --> h2 : gen u v l1 (fun x => B x d q) c + gen u v l2 (fun x => B c x q) d + gen u v k (B c d) q = 0
  --> ⊢ (long)
  simp only [gen] at h1 h2
  --> h1 : u * (cc l1 c * A (c + 1) d p - cc l1 (c - 1) * A (c - 1) d p) + v * (↑c * sg c * A (-c) d p) + (u * (cc l2 d * A c (d + 1) p - cc l2 (d - 1) * A c (d - 1) p) + v * (↑d * sg d * A c (-d) p)) + (u * (cc L p * A c d (p + 1) - cc L (p - 1) * A c d (p - 1)) + v * (↑p * sg p * A c d (-p))) = 0
  --> h2 : u * (cc l1 c * B (c + 1) d q - cc l1 (c - 1) * B (c - 1) d q) + v * (↑c * sg c * B (-c) d q) + (u * (cc l2 d * B c (d + 1) q - cc l2 (d - 1) * B c (d - 1) q) + v * (↑d * sg d * B c (-d) q)) + (u * (cc k q * B c d (q + 1) - cc k (q - 1) * B c d (q - 1)) + v * (↑q * sg q * B c d (-q))) = 0
  --> ⊢ (long)
  linear_combination B c d q * h1 + A c d p * h2

lemma Inv2.diag {l k S} (h : Inv2 l k S) {a b : ℤ} (h1 : a ≠ b) (h2 : a ≠ -b) : S a b = 0 := by
  have e1 := h 0 1 (-a) b; have e2 := h 0 1 a (-b)
  --> e1 : gen 0 1 l (fun x => S x b) (-a) + gen 0 1 k (S (-a)) b = 0
  --> e2 : gen 0 1 l (fun x => S x (-b)) a + gen 0 1 k (S a) (-b) = 0
  simp [gen] at e1 e2
  --> e1 : -(↑a * sg a * S a b) + ↑b * sg b * S (-a) (-b) = 0
  --> e2 : ↑a * sg a * S (-a) (-b) + -(↑b * sg b * S a b) = 0
  have : (((a - b) * (a + b) : ℤ) : ℝ) * S a b = 0 := by
    push_cast
    --> ⊢ (↑a - ↑b) * (↑a + ↑b) * S a b = 0
    linear_combination (-(a * sg a)) * e1 + b * sg b * e2 - a ^ 2 * S a b * sg_sq a + b ^ 2 * S a b * sg_sq b
  exact (mul_eq_zero.1 this).resolve_left (Int.cast_ne_zero.2 (mul_ne_zero (by omega) (by omega)))

lemma rows_zero {l k} {S : ℤ → ℤ → ℝ} (h : ∀ a b, gen 1 0 l (S · b) a + gen 1 0 k (S a) b = 0)
    (ht : ∀ b ∈ ms k, S l b = 0) : ∀ a ∈ ms l, ∀ b ∈ ms k, S a b = 0 := by
  have : ∀ n : ℕ, ∀ a ∈ ms l, l - n ≤ a → ∀ b ∈ ms k, S a b = 0 := by
    intro n
    --> n : ℕ
    induction n with
    --> ⊢ ∀ a ∈ ms l, ↑l - ↑0 ≤ a → ∀ b ∈ ms k, S a b = 0
    | zero => intro a ha h; rw [mem_ms] at ha; obtain rfl : a = l := by omega
              --> ⊢ ∀ b ∈ ms k, S (↑l) b = 0
              exact ht
    | succ n ih =>
      --> ih : ∀ a ∈ ms l, ↑l - ↑n ≤ a → ∀ b ∈ ms k, S a b = 0
      --> ⊢ ∀ a ∈ ms l, ↑l - ↑(n + 1) ≤ a → ∀ b ∈ ms k, S a b = 0
      intro a ha h' b hb
      --> a : ℤ;  ha : a ∈ ms l;  h' : ↑l - ↑(n + 1) ≤ a;  b : ℤ;  hb : b ∈ ms k
      by_cases h2 : l - n ≤ a
      --> h2 : ↑l - ↑n ≤ a
      · exact ih a ha h2 b hb
      --> h2 : ¬↑l - ↑n ≤ a
      simp only [mem_ms] at *
      --> ht : ∀ (b : ℤ), -↑k ≤ b ∧ b ≤ ↑k → S (↑l) b = 0
      --> ih : ∀ (a : ℤ), -↑l ≤ a ∧ a ≤ ↑l → ↑l - ↑n ≤ a → ∀ (b : ℤ), -↑k ≤ b ∧ b ≤ ↑k → S a b = 0
      --> ha : -↑l ≤ a ∧ a ≤ ↑l;  hb : -↑k ≤ b ∧ b ≤ ↑k
      have e := h (a + 1) b
      --> e : gen 1 0 l (fun x => S x b) (a + 1) + gen 1 0 k (S (a + 1)) b = 0
      have e1 : cc l (a + 1) * S (a + 1 + 1) b = 0 := by
        by_cases h3 : l ≤ a + 1
        --> h3 : ↑l ≤ a + 1
        · simp [cc_zero (Or.inl h3)]
        --> h3 : ¬↑l ≤ a + 1
        · rw [ih _ (by omega) (by omega) b hb, mul_zero]
      have e2 : cc k b * S (a + 1) (b + 1) = 0 := by
        by_cases h3 : k ≤ b
        --> h3 : ↑k ≤ b
        · simp [cc_zero (Or.inl h3)]
        --> h3 : ¬↑k ≤ b
        · rw [ih _ (by omega) (by omega) _ (by omega), mul_zero]
      have e3 : cc k (b - 1) * S (a + 1) (b - 1) = 0 := by
        by_cases h3 : b - 1 < -k
        --> h3 : b - 1 < -↑k
        · simp [cc_zero (Or.inr h3)]
        --> h3 : ¬b - 1 < -↑k
        · rw [ih _ (by omega) (by omega) _ (by omega), mul_zero]
      simp [gen, e1, e2, e3] at e
      --> e : cc l a = 0 ∨ S a b = 0
      exact e.resolve_left (cc_pos (by omega) ha.1).ne'
  intro a ha
  --> a : ℤ;  ha : a ∈ ms l
  exact this (2 * l) a ha (by rw [mem_ms] at ha; /-> ha : -↑l ≤ a ∧ a ≤ ↑l  ⊢ ↑l - ↑(2 * l) ≤ a -/ omega)

lemma Inv2.lt {l k S} (h : Inv2 l k S) (hl : k < l) : ∀ a ∈ ms l, ∀ b ∈ ms k, S a b = 0 :=
  rows_zero (h 1 0) fun b hb => by rw [mem_ms] at hb; /-> hb : -↑k ≤ b ∧ b ≤ ↑k  ⊢ S (↑l) b = 0 -/ exact h.diag (by omega) (by omega)

lemma schur {l k S} (h : Inv2 l k S) {a b} (ha : a ∈ ms l) (hb : b ∈ ms k) :
    S a b = if l = k ∧ a = b then S 0 0 else 0 := by
  rcases lt_trichotomy k l with hl | rfl | hl
  --> hl : k < l
  · rw [if_neg (by omega)]; /-> ⊢ S a b = 0 -/ exact h.lt hl a ha b hb
  swap
  --> hl : l < k
  · rw [if_neg (by omega)]
    --> ⊢ S a b = 0
    exact Inv2.lt (S := fun a b => S b a) (fun u v a b => by rw [add_comm]; exact h u v b a) hl b hb a ha
  --> h : Inv2 k k S;  ha : a ∈ ms k  ⊢ S a b = if k = k ∧ a = b then S 0 0 else 0
  by_cases h0 : k = 0
  --> h0 : k = 0
  · rw [mem_ms] at ha hb
    --> hb : -↑k ≤ b ∧ b ≤ ↑k;  ha : -↑k ≤ a ∧ a ≤ ↑k
    obtain rfl : a = 0 := by omega
    --> ⊢ S 0 b = if k = k ∧ 0 = b then S 0 0 else 0
    obtain rfl : b = 0 := by omega
    --> ⊢ S 0 0 = if k = k ∧ 0 = 0 then S 0 0 else 0
    simp
  --> h0 : ¬k = 0
  let I : ℤ → ℤ → ℝ := fun a b => if a = b then 1 else 0
  have hI : ∀ a b, cc k a * I (a+1) b - cc k (a-1) * I (a-1) b + (cc k b * I a (b+1) - cc k (b-1) * I a (b-1)) = 0 := by
    intro a b
    --> hb : b✝ ∈ ms k;  ha : a✝ ∈ ms k
    have e1 : cc k a * I (a+1) b = cc k (b-1) * I a (b-1) := by
      simp only [I, eq_sub_iff_add_eq]; /-> ⊢ (cc k a * if a + 1 = b then 1 else 0) = cc k (b - 1) * if a + 1 = b then 1 else 0 -/ split_ifs with h <;> [simp [← h]; simp]
    have e2 : cc k (a-1) * I (a-1) b = cc k b * I a (b+1) := by
      simp only [I, sub_eq_iff_eq_add]; /-> ⊢ (cc k (a - 1) * if a = b + 1 then 1 else 0) = cc k b * if a = b + 1 then 1 else 0 -/ split_ifs with h <;> simp [h]
    linarith
  have key := rows_zero (l := k) (k := k) (S := fun a b => S a b - S k k * I a b - S k (-k) * sg k * (sg b * I a (-b)))
    (fun a b => by
      --> hb : b✝ ∈ ms k;  ha : a✝ ∈ ms k
      --> ⊢ gen 1 0 k (fun x => S x b - S ↑k ↑k * I x b - S (↑k) (-↑k) * sg ↑k * (sg b * I x (-b))) a + gen 1 0 k (fun b => S a b - S ↑k ↑k * I a b - S (↑k) (-↑k) * sg ↑k * (sg b * I a (-b))) b = 0
      have e := h 1 0 a b
      --> e : gen 1 0 k (fun x => S x b) a + gen 1 0 k (S a) b = 0
      have e2 := hI a (-b)
      --> e2 : cc k a * I (a + 1) (-b) - cc k (a - 1) * I (a - 1) (-b) + (cc k (-b) * I a (-b + 1) - cc k (-b - 1) * I a (-b - 1)) = 0
      simp only [gen, sg_succ, sg_pred, cc_neg, cc_neg', show -(b+1) = -b-1 by ring, show -(b-1) = -b+1 by ring] at e e2 ⊢
      --> e : 1 * (cc k a * S (a + 1) b - cc k (a - 1) * S (a - 1) b) + 0 * (↑a * sg a * S (-a) b) + (1 * (cc k b * S a (b + 1) - cc k (b - 1) * S a (b - 1)) + 0 * (↑b * sg b * S a (-b))) = 0
      --> e2 : … + (cc k (b - 1) * I a (-b + 1) - cc k b * I a (-b - 1)) = 0  ⊢ (long)
      linear_combination e - S k k * hI a b - S k (-k) * sg k * sg b * e2)
    (fun b hb => by
      --> hb✝ : b✝ ∈ ms k  ⊢ S (↑k) b - S ↑k ↑k * I (↑k) b - S (↑k) (-↑k) * sg ↑k * (sg b * I (↑k) (-b)) = 0
      simp only [I]
      --> ⊢ (S (↑k) b - S ↑k ↑k * if ↑k = b then 1 else 0) - S (↑k) (-↑k) * sg ↑k * (sg b * if ↑k = -b then 1 else 0) = 0
      split_ifs with h1 h2 h2
      --> h1 : ↑k = b;  h2 : ↑k = -b  ⊢ S (↑k) b - S ↑k ↑k * 1 - S (↑k) (-↑k) * sg ↑k * (sg b * 1) = 0
      · omega
      --> h1 : ↑k = b;  h2 : ¬↑k = -b  ⊢ S (↑k) b - S ↑k ↑k * 1 - S (↑k) (-↑k) * sg ↑k * (sg b * 0) = 0
      · simp [← h1]
      --> h1 : ¬↑k = b;  h2 : ↑k = -b  ⊢ S (↑k) b - S ↑k ↑k * 0 - S (↑k) (-↑k) * sg ↑k * (sg b * 1) = 0
      · obtain rfl : b = -k := by omega
        --> ⊢ S (↑k) (-↑k) - S ↑k ↑k * 0 - S (↑k) (-↑k) * sg ↑k * (sg (-↑k) * 1) = 0
        simp [mul_assoc, sg_sq]
      --> h1 : ¬↑k = b;  h2 : ¬↑k = -b  ⊢ S (↑k) b - S ↑k ↑k * 0 - S (↑k) (-↑k) * sg ↑k * (sg b * 0) = 0
      · simp [h.diag h1 h2])
  --> key : ∀ a ∈ ms k, ∀ b ∈ ms k, S a b - S ↑k ↑k * I a b - S (↑k) (-↑k) * sg ↑k * (sg b * I a (-b)) = 0
  have m1 : (1:ℤ) ∈ ms k := by rw [mem_ms]; /-> ⊢ -↑k ≤ 1 ∧ 1 ≤ ↑k -/ omega
  have m2 : (-1:ℤ) ∈ ms k := by rw [mem_ms]; /-> ⊢ -↑k ≤ -1 ∧ -1 ≤ ↑k -/ omega
  have e := h 0 1 1 1
  --> e : gen 0 1 k (fun x => S x 1) 1 + gen 0 1 k (S 1) 1 = 0
  have e1 := key 1 m1 (-1) m2
  --> e1 : S 1 (-1) - S ↑k ↑k * I 1 (-1) - S (↑k) (-↑k) * sg ↑k * (sg (-1) * I 1 (- -1)) = 0
  have e2 := key (-1) m2 1 m1
  --> e2 : S (-1) 1 - S ↑k ↑k * I (-1) 1 - S (↑k) (-↑k) * sg ↑k * (sg 1 * I (-1) (-1)) = 0
  have s1 : sg 1 = -1 := by simp [sg]
  simp [gen, I, s1] at e e1 e2
  --> e : -S (-1) 1 + -S 1 (-1) = 0;  e1 : S 1 (-1) + S (↑k) (-↑k) * sg ↑k = 0
  --> e2 : S (-1) 1 + S (↑k) (-↑k) * sg ↑k = 0
  have z : S k (-k) * sg k = 0 := by linarith
  have e3 := key a ha b hb
  --> e3 : S a b - S ↑k ↑k * I a b - S (↑k) (-↑k) * sg ↑k * (sg b * I a (-b)) = 0
  have e4 := key 0 (zero_ms _) 0 (zero_ms _)
  --> e4 : S 0 0 - S ↑k ↑k * I 0 0 - S (↑k) (-↑k) * sg ↑k * (sg 0 * I 0 (-0)) = 0
  simp only [z, I] at e3 e4
  --> e3 : (S a b - S ↑k ↑k * if a = b then 1 else 0) - 0 * (sg b * if a = -b then 1 else 0) = 0
  --> e4 : (S 0 0 - S ↑k ↑k * if True then 1 else 0) - 0 * (sg 0 * if 0 = -0 then 1 else 0) = 0
  by_cases hab : a = b <;> simp [hab] at e3 e4 ⊢ <;> linarith

def Nn (l : ℕ) (m : ℤ) : ℝ := if m ∈ ms l then √((l + m).toNat.factorial * (l - m).toNat.factorial) else 0
@[simp] lemma Nn_neg (l : ℕ) (m : ℤ) : Nn l (-m) = Nn l m := by
  unfold Nn
  --> ⊢ (if -m ∈ ms l then √(↑(↑l + -m).toNat.factorial * ↑(↑l - -m).toNat.factorial) else 0) = if m ∈ ms l then √(↑(↑l + m).toNat.factorial * ↑(↑l - m).toNat.factorial) else 0
  rw [if_congr (show -m ∈ ms l ↔ m ∈ ms l by simp [mem_ms]; omega) rfl rfl, sub_neg_eq_add, ← sub_eq_add_neg, mul_comm]
lemma Nn_pos {l m} (h : m ∈ ms l) : 0 < Nn l m := by rw [Nn, if_pos h]; /-> ⊢ 0 < √(↑(↑l + m).toNat.factorial * ↑(↑l - m).toNat.factorial) -/ positivity
lemma Nn_zero {l m} (h : m ∉ ms l) : Nn l m = 0 := by rw [Nn, if_neg h]
lemma Nn_up {l m} (h : m + 1 ∈ ms l) : cc l m * Nn l (m + 1) = Nn l m * (l + m + 1) := by
  have h' := mem_ms.1 h
  --> h' : -↑l ≤ m + 1 ∧ m + 1 ≤ ↑l
  by_cases h2 : m ∈ ms l
  --> h2 : m ∈ ms l
  · rw [Nn, Nn, if_pos h, if_pos h2, cc]
    --> ⊢ √↑((↑l - m) * (↑l + m + 1)) * √(↑(↑l + (m + 1)).toNat.factorial * ↑(↑l - (m + 1)).toNat.factorial) = √(↑(↑l + m).toNat.factorial * ↑(↑l - m).toNat.factorial) * (↑l + ↑m + 1)
    rw [mem_ms] at h2
    --> h2 : -↑l ≤ m ∧ m ≤ ↑l
    obtain ⟨p, hp⟩ : ∃ p : ℕ, l + m = p := ⟨(l + m).toNat, by omega⟩
    obtain ⟨q, hq⟩ : ∃ q : ℕ, l - m = q + 1 := ⟨(l - m - 1).toNat, by omega⟩
    rw [show (l + (m + 1)).toNat = p + 1 by omega, show (l - (m + 1)).toNat = q by omega,
      show (l + m).toNat = p by omega, show (l - m).toNat = q + 1 by omega, hp, hq,
      show (l:ℝ) + m = p by exact_mod_cast hp]
    --> ⊢ √↑((↑q + 1) * (↑p + 1)) * √(↑(p + 1).factorial * ↑q.factorial) = √(↑p.factorial * ↑(q + 1).factorial) * (↑p + 1)
    push_cast [Nat.factorial_succ]
    --> ⊢ √((↑q + 1) * (↑p + 1)) * √((↑p + 1) * ↑p.factorial * ↑q.factorial) = √(↑p.factorial * ((↑q + 1) * ↑q.factorial)) * (↑p + 1)
    rw [← sq_eq_sq₀ (by positivity) (by positivity), mul_pow, mul_pow, Real.sq_sqrt (by positivity),
      Real.sq_sqrt (by positivity), Real.sq_sqrt (by positivity)]
    --> ⊢ (↑q + 1) * (↑p + 1) * … = ↑p.factorial * ((↑q + 1) * ↑q.factorial) * (↑p + 1) ^ 2
    ring
  --> h2 : m ∉ ms l
  · rw [Nn_zero h2, cc_zero (by rw [mem_ms] at h2; omega)]; /-> ⊢ 0 * Nn l (m + 1) = 0 * (↑l + ↑m + 1) -/ simp
def gen' (u v : ℝ) (l : ℕ) (f : ℤ → ℝ) (m : ℤ) : ℝ :=
  u * ((l + m + 1) * f (m + 1) - (l - m + 1) * f (m - 1)) + v * (m * sg m * f (-m))
lemma gen_Nn (u v : ℝ) {l : ℕ} {f : ℤ → ℝ} (hf : ∀ m ∉ ms l, f m = 0) (m : ℤ) :
    gen u v l (fun m => Nn l m * f m) m = Nn l m * gen' u v l f m := by
  have e1 : cc l m * Nn l (m + 1) * f (m + 1) = Nn l m * (l + m + 1) * f (m + 1) := by
    by_cases h : m + 1 ∈ ms l
    --> h : m + 1 ∈ ms l
    · rw [Nn_up h]
    --> h : m + 1 ∉ ms l
    · simp [hf _ h]
  have e2 : cc l (m - 1) * Nn l (m - 1) * f (m - 1) = Nn l m * (l - m + 1) * f (m - 1) := by
    by_cases h : m - 1 ∈ ms l
    --> h : m - 1 ∈ ms l
    · have := Nn_up (l := l) (m := -m) (by rw [mem_ms] at *; /-> h : -↑l ≤ m - 1 ∧ m - 1 ≤ ↑l  ⊢ -↑l ≤ -m + 1 ∧ -m + 1 ≤ ↑l -/ omega)
      --> this : cc l (-m) * Nn l (-m + 1) = Nn l (-m) * (↑l + ↑(-m) + 1)
      rw [cc_neg, show -m + 1 = -(m - 1) by ring, Nn_neg, Nn_neg] at this
      --> this : cc l (m - 1) * Nn l (m - 1) = Nn l m * (↑l + ↑(-m) + 1)
      rw [this]; push_cast; /-> ⊢ Nn l m * (↑l + -↑m + 1) * f (m - 1) = Nn l m * (↑l - ↑m + 1) * f (m - 1) -/ ring
    --> h : m - 1 ∉ ms l
    · simp [hf _ h]
  simp only [gen, gen', Nn_neg]
  --> ⊢ u * (cc l m * (Nn l (m + 1) * f (m + 1)) - cc l (m - 1) * (Nn l (m - 1) * f (m - 1))) + v * (↑m * sg m * (Nn l m * f (-m))) = Nn l m * (u * ((↑l + ↑m + 1) * f (m + 1) - (↑l - ↑m + 1) * f (m - 1)) + v * (↑m * sg m * f (-m)))
  linear_combination u * e1 - u * e2

def Bn (n : ℕ) (p : ℤ) : ℝ := if 0 ≤ p then sg p * n.choose p.toNat else 0
lemma Bn_zero {n : ℕ} {p : ℤ} (h : p < 0 ∨ n < p) : Bn n p = 0 := by
  unfold Bn; split_ifs
  --> h✝ : 0 ≤ p  ⊢ sg p * ↑(n.choose p.toNat) = 0
  · rw [Nat.choose_eq_zero_of_lt (by omega)]; /-> ⊢ sg p * ↑0 = 0 -/ simp
  --> h✝ : ¬0 ≤ p  ⊢ 0 = 0
  · rfl
lemma Bn_rec (n : ℕ) (p : ℤ) : (p + 1) * Bn n (p + 1) = (p - n) * Bn n p := by
  by_cases h : p < 0
  --> h : p < 0
  · rw [Bn_zero (Or.inl h)]
    --> ⊢ (↑p + 1) * Bn n (p + 1) = (↑p - ↑n) * 0
    by_cases h2 : p = -1
    --> h2 : p = -1
    · simp [h2]
    --> h2 : ¬p = -1
    · rw [Bn_zero (by omega)]; /-> ⊢ (↑p + 1) * 0 = (↑p - ↑n) * 0 -/ simp
  --> h : ¬p < 0
  by_cases h2 : n < p
  --> h2 : ↑n < p
  · rw [Bn_zero (by omega), Bn_zero (by omega)]; simp
  --> h2 : ¬↑n < p
  lift p to ℕ using by omega
  --> p : ℕ;  h : ¬↑p < 0;  h2 : ¬↑n < ↑p  ⊢ (↑↑p + 1) * Bn n (↑p + 1) = (↑↑p - ↑n) * Bn n ↑p
  have := congrArg (Nat.cast : ℕ → ℝ) (Nat.choose_succ_right_eq n p)
  --> this : ↑(n.choose (p + 1) * (p + 1)) = ↑(n.choose p * (n - p))
  push_cast [Nat.cast_sub (show p ≤ n by omega)] at this
  --> this : ↑(n.choose (p + 1)) * (↑p + 1) = ↑(n.choose p) * (↑n - ↑p)
  rw [Bn, Bn, if_pos (by omega), if_pos (by omega)]
  --> ⊢ (↑↑p + 1) * (sg (↑p + 1) * ↑(n.choose (↑p + 1).toNat)) = (↑↑p - ↑n) * (sg ↑p * ↑(n.choose (↑p).toNat))
  simp
  --> ⊢ -((↑p + 1) * (sg ↑p * ↑(n.choose (p + 1)))) = (↑p - ↑n) * (sg ↑p * ↑(n.choose p))
  linear_combination (-sg p) * this
lemma Bn_flip (n : ℕ) (p : ℤ) : Bn n (n - p) = sg n * Bn n p := by
  by_cases h : p < 0 ∨ n < p
  --> h : p < 0 ∨ ↑n < p
  · rw [Bn_zero h, Bn_zero (by omega)]; /-> ⊢ 0 = sg ↑n * 0 -/ simp
  --> h : ¬(p < 0 ∨ ↑n < p)
  rw [Bn, Bn, if_pos (by omega), if_pos (by omega), show (n - p).toNat = n - p.toNat by omega,
    Nat.choose_symm (by omega), sub_eq_add_neg, sg_add, sg_neg, mul_assoc]
def Tt (a b c : ℕ) (i j : ℤ) : ℝ := ∑ p ∈ range (a + 1), Bn a p * Bn b (j + p - a) * Bn c (p + c - i)
lemma Tt_low (a b c : ℕ) (i j : ℤ) :
    (i + 1) * Tt a b c (i + 1) j + (j + 1) * Tt a b c i (j + 1) + (a + b + c - i - j) * Tt a b c i j = 0 := by
  have := sum_range_sub' (fun p : ℕ => p * Bn a p * Bn b (j + p - a) * Bn c (p + c - i - 1)) (a + 1)
  --> this : ∑ i_1 ∈ range (a + 1), (↑i_1 * Bn a ↑i_1 * Bn b (j + ↑i_1 - ↑a) * Bn c (↑i_1 + ↑c - i - 1) - ↑(i_1 + 1) * Bn a ↑(i_1 + 1) * Bn b (j + ↑(i_1 + 1) - ↑a) * Bn c (↑(i_1 + 1) + ↑c - i - 1)) = ↑0 * Bn a ↑0 * Bn b (j + ↑0 - ↑a) * Bn c (↑0 + ↑c - i - 1) - ↑(a + 1) * Bn a ↑(a + 1) * Bn b (j + ↑(a + 1) - ↑a) * Bn c (↑(a + 1) + ↑c - i - 1)
  rw [Bn_zero (n := a) (p := (a + 1 : ℕ)) (by omega)] at this
  --> this : … = … - ↑(a + 1) * 0 * Bn b (j + ↑(a + 1) - ↑a) * Bn c (↑(a + 1) + ↑c - i - 1)
  refine Eq.trans ?_ (this.trans (by simp))
  --> ⊢ … = ∑ i_1 ∈ range (a + 1), (↑i_1 * Bn a ↑i_1 * Bn b (j + ↑i_1 - ↑a) * Bn c (↑i_1 + ↑c - i - 1) - ↑(i_1 + 1) * Bn a ↑(i_1 + 1) * Bn b (j + ↑(i_1 + 1) - ↑a) * Bn c (↑(i_1 + 1) + ↑c - i - 1))
  simp only [Tt, mul_sum, ← sum_add_distrib]
  --> ⊢ ∑ x ∈ range (a + 1), ((↑i + 1) * (Bn a ↑x * Bn b (j + ↑x - ↑a) * Bn c (↑x + ↑c - (i + 1))) + (↑j + 1) * (Bn a ↑x * Bn b (j + 1 + ↑x - ↑a) * Bn c (↑x + ↑c - i)) + (↑a + ↑b + ↑c - ↑i - ↑j) * (Bn a ↑x * Bn b (j + ↑x - ↑a) * Bn c (↑x + ↑c - i))) = …
  refine sum_congr rfl fun p _ => ?_
  --> p : ℕ;  x✝ : p ∈ range (a + 1)
  --> ⊢ (↑i + 1) * (Bn a ↑p * Bn b (j + ↑p - ↑a) * Bn c (↑p + ↑c - (i + 1))) + (↑j + 1) * (Bn a ↑p * Bn b (j + 1 + ↑p - ↑a) * Bn c (↑p + ↑c - i)) + (↑a + ↑b + ↑c - ↑i - ↑j) * (Bn a ↑p * Bn b (j + ↑p - ↑a) * Bn c (↑p + ↑c - i)) = ↑p * Bn a ↑p * Bn b (j + ↑p - ↑a) * Bn c (↑p + ↑c - i - 1) - ↑(p + 1) * Bn a ↑(p + 1) * Bn b (j + ↑(p + 1) - ↑a) * Bn c (↑(p + 1) + ↑c - i - 1)
  have h1 := Bn_rec a p; have h2 := Bn_rec b (j + p - a); have h3 := Bn_rec c (p + c - i - 1)
  --> h1 : (↑↑p + 1) * Bn a (↑p + 1) = (↑↑p - ↑a) * Bn a ↑p
  --> h2 : (↑(j + ↑p - ↑a) + 1) * Bn b (j + ↑p - ↑a + 1) = (↑(j + ↑p - ↑a) - ↑b) * Bn b (j + ↑p - ↑a)
  --> h3 : (↑(↑p + ↑c - i - 1) + 1) * Bn c (↑p + ↑c - i - 1 + 1) = (↑(↑p + ↑c - i - 1) - ↑c) * Bn c (↑p + ↑c - i - 1)
  push_cast at *
  --> this : ∑ x ∈ range (a + 1), (↑x * Bn a ↑x * Bn b (j + ↑x - ↑a) * Bn c (↑x + ↑c - i - 1) - (↑x + 1) * Bn a (↑x + 1) * Bn b (j + (↑x + 1) - ↑a) * Bn c (↑x + 1 + ↑c - i - 1)) = 0 * Bn a 0 * Bn b (j + 0 - ↑a) * Bn c (0 + ↑c - i - 1) - (↑a + 1) * 0 * Bn b (j + (↑a + 1) - ↑a) * Bn c (↑a + 1 + ↑c - i - 1)
  --> h1 : (↑p + 1) * Bn a (↑p + 1) = (↑p - ↑a) * Bn a ↑p
  --> h2 : (↑j + ↑p - ↑a + 1) * Bn b (j + ↑p - ↑a + 1) = (↑j + ↑p - ↑a - ↑b) * Bn b (j + ↑p - ↑a)
  --> h3 : (↑p + ↑c - ↑i - 1 + 1) * Bn c (↑p + ↑c - i - 1 + 1) = (↑p + ↑c - ↑i - 1 - ↑c) * Bn c (↑p + ↑c - i - 1)
  --> ⊢ … = … - (↑p + 1) * Bn a (↑p + 1) * Bn b (j + (↑p + 1) - ↑a) * Bn c (↑p + 1 + ↑c - i - 1)
  linear_combination (norm := ring_nf) Bn b (j + p - a + 1) * Bn c (p + c - i) * h1 + Bn a p * Bn c (p + c - i) * h2 + Bn a p * Bn b (j + p - a) * h3
lemma Tt_high (a b c : ℕ) (i j : ℤ) :
    (a + c - i + 1) * Tt a b c (i - 1) j + (a + b - j + 1) * Tt a b c i (j - 1) + (i + j - a) * Tt a b c i j = 0 := by
  have := sum_range_sub' (fun p : ℕ => p * Bn a p * Bn b (j + p - a - 1) * Bn c (p + c - i)) (a + 1)
  --> this : ∑ i_1 ∈ range (a + 1), (↑i_1 * Bn a ↑i_1 * Bn b (j + ↑i_1 - ↑a - 1) * Bn c (↑i_1 + ↑c - i) - ↑(i_1 + 1) * Bn a ↑(i_1 + 1) * Bn b (j + ↑(i_1 + 1) - ↑a - 1) * Bn c (↑(i_1 + 1) + ↑c - i)) = ↑0 * Bn a ↑0 * Bn b (j + ↑0 - ↑a - 1) * Bn c (↑0 + ↑c - i) - ↑(a + 1) * Bn a ↑(a + 1) * Bn b (j + ↑(a + 1) - ↑a - 1) * Bn c (↑(a + 1) + ↑c - i)
  rw [Bn_zero (n := a) (p := (a + 1 : ℕ)) (by omega)] at this
  --> this : … = … - ↑(a + 1) * 0 * Bn b (j + ↑(a + 1) - ↑a - 1) * Bn c (↑(a + 1) + ↑c - i)
  refine Eq.trans ?_ (this.trans (by simp))
  --> ⊢ … = ∑ i_1 ∈ range (a + 1), (↑i_1 * Bn a ↑i_1 * Bn b (j + ↑i_1 - ↑a - 1) * Bn c (↑i_1 + ↑c - i) - ↑(i_1 + 1) * Bn a ↑(i_1 + 1) * Bn b (j + ↑(i_1 + 1) - ↑a - 1) * Bn c (↑(i_1 + 1) + ↑c - i))
  simp only [Tt, mul_sum, ← sum_add_distrib]
  --> ⊢ ∑ x ∈ range (a + 1), ((↑a + ↑c - ↑i + 1) * (Bn a ↑x * Bn b (j + ↑x - ↑a) * Bn c (↑x + ↑c - (i - 1))) + (↑a + ↑b - ↑j + 1) * (Bn a ↑x * Bn b (j - 1 + ↑x - ↑a) * Bn c (↑x + ↑c - i)) + (↑i + ↑j - ↑a) * (Bn a ↑x * Bn b (j + ↑x - ↑a) * Bn c (↑x + ↑c - i))) = …
  refine sum_congr rfl fun p _ => ?_
  --> p : ℕ;  x✝ : p ∈ range (a + 1)
  --> ⊢ (↑a + ↑c - ↑i + 1) * (Bn a ↑p * Bn b (j + ↑p - ↑a) * Bn c (↑p + ↑c - (i - 1))) + (↑a + ↑b - ↑j + 1) * (Bn a ↑p * Bn b (j - 1 + ↑p - ↑a) * Bn c (↑p + ↑c - i)) + (↑i + ↑j - ↑a) * (Bn a ↑p * Bn b (j + ↑p - ↑a) * Bn c (↑p + ↑c - i)) = ↑p * Bn a ↑p * Bn b (j + ↑p - ↑a - 1) * Bn c (↑p + ↑c - i) - ↑(p + 1) * Bn a ↑(p + 1) * Bn b (j + ↑(p + 1) - ↑a - 1) * Bn c (↑(p + 1) + ↑c - i)
  have h1 := Bn_rec a p; have h2 := Bn_rec b (j + p - a - 1); have h3 := Bn_rec c (p + c - i)
  --> h1 : (↑↑p + 1) * Bn a (↑p + 1) = (↑↑p - ↑a) * Bn a ↑p
  --> h2 : (↑(j + ↑p - ↑a - 1) + 1) * Bn b (j + ↑p - ↑a - 1 + 1) = (↑(j + ↑p - ↑a - 1) - ↑b) * Bn b (j + ↑p - ↑a - 1)
  --> h3 : (↑(↑p + ↑c - i) + 1) * Bn c (↑p + ↑c - i + 1) = (↑(↑p + ↑c - i) - ↑c) * Bn c (↑p + ↑c - i)
  push_cast at *
  --> this : ∑ x ∈ range (a + 1), (↑x * Bn a ↑x * Bn b (j + ↑x - ↑a - 1) * Bn c (↑x + ↑c - i) - (↑x + 1) * Bn a (↑x + 1) * Bn b (j + (↑x + 1) - ↑a - 1) * Bn c (↑x + 1 + ↑c - i)) = 0 * Bn a 0 * Bn b (j + 0 - ↑a - 1) * Bn c (0 + ↑c - i) - (↑a + 1) * 0 * Bn b (j + (↑a + 1) - ↑a - 1) * Bn c (↑a + 1 + ↑c - i)
  --> h1 : (↑p + 1) * Bn a (↑p + 1) = (↑p - ↑a) * Bn a ↑p
  --> h2 : (↑j + ↑p - ↑a - 1 + 1) * Bn b (j + ↑p - ↑a - 1 + 1) = (↑j + ↑p - ↑a - 1 - ↑b) * Bn b (j + ↑p - ↑a - 1)
  --> h3 : (↑p + ↑c - ↑i + 1) * Bn c (↑p + ↑c - i + 1) = (↑p + ↑c - ↑i - ↑c) * Bn c (↑p + ↑c - i)
  --> ⊢ … = … - (↑p + 1) * Bn a (↑p + 1) * Bn b (j + (↑p + 1) - ↑a - 1) * Bn c (↑p + 1 + ↑c - i)
  linear_combination (norm := ring_nf) Bn b (j + p - a) * Bn c (p + c - i + 1) * h1 + Bn a p * Bn c (p + c - i) * h2 + Bn a p * Bn b (j + p - a) * h3
lemma Tt_zero {a b c : ℕ} {i j : ℤ} (h : i < 0 ∨ a + c < i ∨ j < 0 ∨ a + b < j ∨ i + j < a ∨ a + b + c < i + j) :
    Tt a b c i j = 0 := by
  refine sum_eq_zero fun p hp => ?_
  --> p : ℕ;  hp : p ∈ range (a + 1)  ⊢ Bn a ↑p * Bn b (j + ↑p - ↑a) * Bn c (↑p + ↑c - i) = 0
  rw [mem_range] at hp
  --> hp : p < a + 1
  by_cases h1 : j + p - a < 0 ∨ b < j + p - a
  --> h1 : j + ↑p - ↑a < 0 ∨ ↑b < j + ↑p - ↑a
  · simp [Bn_zero h1]
  --> h1 : ¬(j + ↑p - ↑a < 0 ∨ ↑b < j + ↑p - ↑a)
  · rw [Bn_zero (n := c) (by omega), mul_zero]
lemma Tt_swap (a b c : ℕ) (i j : ℤ) : Tt a c b j i = sg (a + b + c) * Tt a b c i j := by
  rw [Tt, ← sum_flip, Tt, mul_sum]
  --> ⊢ ∑ r ∈ range (a + 1), Bn a ↑(a - r) * Bn c (i + ↑(a - r) - ↑a) * Bn b (↑(a - r) + ↑b - j) = ∑ i_1 ∈ range (a + 1), sg (↑a + ↑b + ↑c) * (Bn a ↑i_1 * Bn b (j + ↑i_1 - ↑a) * Bn c (↑i_1 + ↑c - i))
  refine sum_congr rfl fun p hp => ?_
  --> p : ℕ;  hp : p ∈ range (a + 1)
  --> ⊢ Bn a ↑(a - p) * Bn c (i + ↑(a - p) - ↑a) * Bn b (↑(a - p) + ↑b - j) = sg (↑a + ↑b + ↑c) * (Bn a ↑p * Bn b (j + ↑p - ↑a) * Bn c (↑p + ↑c - i))
  rw [mem_range] at hp
  --> hp : p < a + 1
  rw [Nat.cast_sub (by omega), show i + (a - p) - a = c - (p + c - i) by ring,
    show (a:ℤ) - p + b - j = b - (j + p - a) by ring, Bn_flip, Bn_flip, Bn_flip, sg_add, sg_add]; /-> ⊢ sg ↑a * Bn a ↑p * (sg ↑c * Bn c (↑p + ↑c - i)) * (sg ↑b * Bn b (j + ↑p - ↑a)) = sg ↑a * sg ↑b * sg ↑c * … -/ ring
lemma Tt_flip (a b c : ℕ) (i j : ℤ) : Tt a b c (a + c - i) (a + b - j) = sg (a + b + c) * Tt a b c i j := by
  rw [Tt, ← sum_flip, Tt, mul_sum]
  --> ⊢ ∑ r ∈ range (a + 1), Bn a ↑(a - r) * Bn b (↑a + ↑b - j + ↑(a - r) - ↑a) * Bn c (↑(a - r) + ↑c - (↑a + ↑c - i)) = ∑ i_1 ∈ range (a + 1), sg (↑a + ↑b + ↑c) * (Bn a ↑i_1 * Bn b (j + ↑i_1 - ↑a) * Bn c (↑i_1 + ↑c - i))
  refine sum_congr rfl fun p hp => ?_
  --> p : ℕ;  hp : p ∈ range (a + 1)
  --> ⊢ Bn a ↑(a - p) * Bn b (↑a + ↑b - j + ↑(a - p) - ↑a) * Bn c (↑(a - p) + ↑c - (↑a + ↑c - i)) = sg (↑a + ↑b + ↑c) * (Bn a ↑p * Bn b (j + ↑p - ↑a) * Bn c (↑p + ↑c - i))
  rw [mem_range] at hp
  --> hp : p < a + 1
  rw [Nat.cast_sub (by omega), show (a:ℤ) - p + c - (a + c - i) = c - (p + c - i) by ring,
    show (a:ℤ) + b - j + (a - p) - a = b - (j + p - a) by ring, Bn_flip, Bn_flip, Bn_flip, sg_add, sg_add]; /-> ⊢ sg ↑a * Bn a ↑p * (sg ↑b * Bn b (j + ↑p - ↑a)) * (sg ↑c * Bn c (↑p + ↑c - i)) = sg ↑a * sg ↑b * sg ↑c * … -/ ring
def Tri (a b c : ℕ) : Prop := c ≤ a + b ∧ a ≤ b + c ∧ b ≤ c + a
instance (a b c : ℕ) : Decidable (Tri a b c) := by unfold Tri; infer_instance
lemma Tri.comm {a b c} : Tri a b c ↔ Tri b a c := by unfold Tri; /-> ⊢ c ≤ a + b ∧ a ≤ b + c ∧ b ≤ c + a ↔ c ≤ b + a ∧ b ≤ a + c ∧ a ≤ c + b -/ omega
def T3 (l k n : ℕ) (a b c : ℤ) : ℝ :=
  if Tri l k n ∧ a + b + c = 0 then Tt (l + k - n) (k + n - l) (n + l - k) (l + a) (k + b) else 0
lemma T3_zero {l k n a b c} (h : ¬ (Tri l k n ∧ a ∈ ms l ∧ b ∈ ms k ∧ c ∈ ms n)) : T3 l k n a b c = 0 := by
  unfold T3; split_ifs with h1
  --> h1 : Tri l k n ∧ a + b + c = 0  ⊢ Tt (l + k - n) (k + n - l) (n + l - k) (↑l + a) (↑k + b) = 0
  · apply Tt_zero; simp only [Tri, mem_ms] at *; /-> h1 : (n ≤ l + k ∧ l ≤ k + n ∧ k ≤ n + l) ∧ a + b + c = 0;  h : ¬((n ≤ l + k ∧ l ≤ k + n ∧ k ≤ n + l) ∧ (-↑l ≤ a ∧ a ≤ ↑l) ∧ (-↑k ≤ b ∧ b ≤ ↑k) ∧ -↑n ≤ c ∧ c ≤ ↑n)  ⊢ ↑l + a < 0 ∨ ↑(l + k - n) + ↑(n + l - k) < ↑l + a ∨ ↑k + b < 0 ∨ ↑(l + k - n) + ↑(k + n - l) < ↑k + b ∨ ↑l + a + (↑k + b) < ↑(l + k - n) ∨ ↑(l + k - n) + ↑(k + n - l) + ↑(n + l - k) < ↑l + a + (↑k + b) -/ omega
  --> h1 : ¬(Tri l k n ∧ a + b + c = 0)  ⊢ 0 = 0
  · rfl
lemma T3_inv (l k n : ℕ) (a b c : ℤ) :
    ((l + a + 1) * T3 l k n (a + 1) b c + (k + b + 1) * T3 l k n a (b + 1) c + (n + c + 1) * T3 l k n a b (c + 1)) =
    ((l - a + 1) * T3 l k n (a - 1) b c + (k - b + 1) * T3 l k n a (b - 1) c + (n - c + 1) * T3 l k n a b (c - 1)) := by
  by_cases ht : Tri l k n
  swap; /-> ht : ¬Tri l k n -/ · simp [T3, ht]
  --> ht : Tri l k n
  simp only [T3, ht, true_and]
  refine Eq.trans (b := 0) ?_ (Eq.symm ?_)
  --> ⊢ ((((↑l + ↑a + 1) * if a + 1 + b + c = 0 then Tt (l + k - n) (k + n - l) (n + l - k) (↑l + (a + 1)) (↑k + b) else 0) + (↑k + ↑b + 1) * if a + (b + 1) + c = 0 then Tt (l + k - n) (k + n - l) (n + l - k) (↑l + a) (↑k + (b + 1)) else 0) + (↑n + ↑c + 1) * if a + b + (c + 1) = 0 then Tt (l + k - n) (k + n - l) (n + l - k) (↑l + a) (↑k + b) else 0) = 0
  · split_ifs <;> try omega
    --> h✝² : a + 1 + b + c = 0;  h✝¹ : a + (b + 1) + c = 0;  h✝ : a + b + (c + 1) = 0
    --> ⊢ (↑l + ↑a + 1) * … + (↑k + ↑b + 1) * … + (↑n + ↑c + 1) * … = 0
    · have := Tt_low (l + k - n) (k + n - l) (n + l - k) (l + a) (k + b)
      --> this : (↑(↑l + a) + 1) * Tt (l + k - n) (k + n - l) (n + l - k) (↑l + a + 1) (↑k + b) + (↑(↑k + b) + 1) * Tt (l + k - n) (k + n - l) (n + l - k) (↑l + a) (↑k + b + 1) + (↑(l + k - n) + ↑(k + n - l) + ↑(n + l - k) - ↑(↑l + a) - ↑(↑k + b)) * Tt (l + k - n) (k + n - l) (n + l - k) (↑l + a) (↑k + b) = 0
      obtain rfl : c = -1 - a - b := by omega
      --> ⊢ … + (↑n + ↑(-1 - a - b) + 1) * … = 0
      push_cast [Nat.cast_sub ht.1, Nat.cast_sub ht.2.1, Nat.cast_sub ht.2.2, ← add_assoc] at this ⊢
      --> this : (↑l + ↑a + 1) * … + (↑k + ↑b + 1) * … + (↑l + ↑k - ↑n + (↑k + ↑n - ↑l) + (↑n + ↑l - ↑k) - (↑l + ↑a) - (↑k + ↑b)) * … = 0
      --> ⊢ (↑l + ↑a + 1) * Tt (l + k - n) (k + n - l) (n + l - k) (↑l + a + 1) (↑k + b) + (↑k + ↑b + 1) * Tt (l + k - n) (k + n - l) (n + l - k) (↑l + a) (↑k + b + 1) + (↑n + (-1 - ↑a - ↑b) + 1) * … = 0
      linear_combination this
    --> h✝² : ¬a + 1 + b + c = 0;  h✝¹ : ¬a + (b + 1) + c = 0;  h✝ : ¬a + b + (c + 1) = 0
    --> ⊢ (↑l + ↑a + 1) * 0 + (↑k + ↑b + 1) * 0 + (↑n + ↑c + 1) * 0 = 0
    · simp
  --> ⊢ ((((↑l - ↑a + 1) * if a - 1 + b + c = 0 then Tt (l + k - n) (k + n - l) (n + l - k) (↑l + (a - 1)) (↑k + b) else 0) + (↑k - ↑b + 1) * if a + (b - 1) + c = 0 then Tt (l + k - n) (k + n - l) (n + l - k) (↑l + a) (↑k + (b - 1)) else 0) + (↑n - ↑c + 1) * if a + b + (c - 1) = 0 then Tt (l + k - n) (k + n - l) (n + l - k) (↑l + a) (↑k + b) else 0) = 0
  · split_ifs <;> try omega
    --> h✝² : a - 1 + b + c = 0;  h✝¹ : a + (b - 1) + c = 0;  h✝ : a + b + (c - 1) = 0
    --> ⊢ (↑l - ↑a + 1) * … + (↑k - ↑b + 1) * … + (↑n - ↑c + 1) * … = 0
    · have := Tt_high (l + k - n) (k + n - l) (n + l - k) (l + a) (k + b)
      --> this : (↑(l + k - n) + ↑(n + l - k) - ↑(↑l + a) + 1) * Tt (l + k - n) (k + n - l) (n + l - k) (↑l + a - 1) (↑k + b) + (↑(l + k - n) + ↑(k + n - l) - ↑(↑k + b) + 1) * Tt (l + k - n) (k + n - l) (n + l - k) (↑l + a) (↑k + b - 1) + (↑(↑l + a) + ↑(↑k + b) - ↑(l + k - n)) * Tt (l + k - n) (k + n - l) (n + l - k) (↑l + a) (↑k + b) = 0
      obtain rfl : c = 1 - a - b := by omega
      --> ⊢ … + (↑n - ↑(1 - a - b) + 1) * … = 0
      push_cast [Nat.cast_sub ht.1, Nat.cast_sub ht.2.1, Nat.cast_sub ht.2.2, ← add_sub_assoc] at this ⊢
      --> this : (↑l + ↑k - ↑n + (↑n + ↑l) - ↑k - (↑l + ↑a) + 1) * … + (↑l + ↑k - ↑n + (↑k + ↑n) - ↑l - (↑k + ↑b) + 1) * … + (↑l + ↑a + (↑k + ↑b) - (↑l + ↑k - ↑n)) * … = 0
      --> ⊢ (↑l - ↑a + 1) * Tt (l + k - n) (k + n - l) (n + l - k) (↑l + a - 1) (↑k + b) + (↑k - ↑b + 1) * Tt (l + k - n) (k + n - l) (n + l - k) (↑l + a) (↑k + b - 1) + (↑n - (1 - ↑a - ↑b) + 1) * … = 0
      linear_combination this
    --> h✝² : ¬a - 1 + b + c = 0;  h✝¹ : ¬a + (b - 1) + c = 0;  h✝ : ¬a + b + (c - 1) = 0
    --> ⊢ (↑l - ↑a + 1) * 0 + (↑k - ↑b + 1) * 0 + (↑n - ↑c + 1) * 0 = 0
    · simp
lemma T3_swap (l k n : ℕ) (a b c : ℤ) : T3 k l n b a c = sg (l + k + n) * T3 l k n a b c := by
  simp only [T3, Tri.comm (a := k), add_comm b a]
  --> ⊢ (if Tri l k n ∧ a + b + c = 0 then Tt (k + l - n) (l + n - k) (n + k - l) (↑k + b) (↑l + a) else 0) = sg (↑l + ↑k + ↑n) * if Tri l k n ∧ a + b + c = 0 then Tt (l + k - n) (k + n - l) (n + l - k) (↑l + a) (↑k + b) else 0
  split_ifs with h
  --> h : Tri l k n ∧ a + b + c = 0  ⊢ … = sg (↑l + ↑k + ↑n) * …
  · rw [add_comm k l, add_comm l n, add_comm n k, Tt_swap]; congr 2; unfold Tri at h; /-> h : (n ≤ l + k ∧ l ≤ k + n ∧ k ≤ n + l) ∧ a + b + c = 0  ⊢ ↑(l + k - n) + ↑(k + n - l) + ↑(n + l - k) = ↑l + ↑k + ↑n -/ omega
  --> h : ¬(Tri l k n ∧ a + b + c = 0)  ⊢ 0 = sg (↑l + ↑k + ↑n) * 0
  · simp
lemma T3_par (l k n : ℕ) : T3 l k n 0 0 0 = sg (l + k + n) * T3 l k n 0 0 0 := by
  simp only [T3]
  --> ⊢ (if Tri l k n ∧ 0 + 0 + 0 = 0 then Tt (l + k - n) (k + n - l) (n + l - k) (↑l + 0) (↑k + 0) else 0) = sg (↑l + ↑k + ↑n) * if Tri l k n ∧ 0 + 0 + 0 = 0 then Tt (l + k - n) (k + n - l) (n + l - k) (↑l + 0) (↑k + 0) else 0
  split_ifs with h
  --> h : Tri l k n ∧ 0 + 0 + 0 = 0  ⊢ … = sg (↑l + ↑k + ↑n) * …
  · unfold Tri at h
    --> h : (n ≤ l + k ∧ l ≤ k + n ∧ k ≤ n + l) ∧ 0 + 0 + 0 = 0
    convert Tt_flip (l + k - n) (k + n - l) (n + l - k) (l + 0) (k + 0) using 3 <;> omega
  --> h : ¬(Tri l k n ∧ 0 + 0 + 0 = 0)  ⊢ 0 = sg (↑l + ↑k + ↑n) * 0
  · simp
def T4 (l k n : ℕ) (a b c : ℤ) : ℝ := T3 l k n a b c - sg a * sg b * T3 l k n (-a) (-b) c -
  sg a * sg c * T3 l k n (-a) b (-c) - sg b * sg c * T3 l k n a (-b) (-c)
lemma T4_zero {l k n a b c} (h : ¬ (Tri l k n ∧ a ∈ ms l ∧ b ∈ ms k ∧ c ∈ ms n)) : T4 l k n a b c = 0 := by
  rw [T4, T3_zero h, T3_zero, T3_zero, T3_zero]; /-> ⊢ 0 - sg a * sg b * 0 - sg a * sg c * 0 - sg b * sg c * 0 = 0 -/ simp
  --> ⊢ ¬(Tri l k n ∧ a ∈ ms l ∧ -b ∈ ms k ∧ -c ∈ ms n)
  all_goals simp only [Tri, mem_ms] at *; omega
lemma T4_inv (l k n : ℕ) (u v a b c) : gen' u v l (T4 l k n · b c) a + gen' u v k (T4 l k n a · c) b +
    gen' u v n (T4 l k n a b) c = 0 := by
  have h1 := T3_inv l k n a b c; have h2 := T3_inv l k n (-a) (-b) c
  --> h1 : (↑l + ↑a + 1) * T3 l k n (a + 1) b c + (↑k + ↑b + 1) * T3 l k n a (b + 1) c + (↑n + ↑c + 1) * T3 l k n a b (c + 1) = (↑l - ↑a + 1) * T3 l k n (a - 1) b c + (↑k - ↑b + 1) * T3 l k n a (b - 1) c + (↑n - ↑c + 1) * T3 l k n a b (c - 1)
  --> h2 : (↑l + ↑(-a) + 1) * T3 l k n (-a + 1) (-b) c + (↑k + ↑(-b) + 1) * T3 l k n (-a) (-b + 1) c + (↑n + ↑c + 1) * T3 l k n (-a) (-b) (c + 1) = (↑l - ↑(-a) + 1) * T3 l k n (-a - 1) (-b) c + (↑k - ↑(-b) + 1) * T3 l k n (-a) (-b - 1) c + (↑n - ↑c + 1) * T3 l k n (-a) (-b) (c - 1)
  have h3 := T3_inv l k n (-a) b (-c); have h4 := T3_inv l k n a (-b) (-c)
  --> h3 : (↑l + ↑(-a) + 1) * T3 l k n (-a + 1) b (-c) + (↑k + ↑b + 1) * T3 l k n (-a) (b + 1) (-c) + (↑n + ↑(-c) + 1) * T3 l k n (-a) b (-c + 1) = (↑l - ↑(-a) + 1) * T3 l k n (-a - 1) b (-c) + (↑k - ↑b + 1) * T3 l k n (-a) (b - 1) (-c) + (↑n - ↑(-c) + 1) * T3 l k n (-a) b (-c - 1)
  --> h4 : (↑l + ↑a + 1) * T3 l k n (a + 1) (-b) (-c) + (↑k + ↑(-b) + 1) * T3 l k n a (-b + 1) (-c) + (↑n + ↑(-c) + 1) * T3 l k n a (-b) (-c + 1) = (↑l - ↑a + 1) * T3 l k n (a - 1) (-b) (-c) + (↑k - ↑(-b) + 1) * T3 l k n a (-b - 1) (-c) + (↑n - ↑(-c) + 1) * T3 l k n a (-b) (-c - 1)
  have e1 : ∀ b : ℤ, -(b+1) = -b-1 := fun b => by ring
  have e2 : ∀ b : ℤ, -(b-1) = -b+1 := fun b => by ring
  simp only [gen', T4, sg_succ, sg_pred, sg_neg, neg_neg, e1, e2]
  have z : ∀ a b c : ℤ, (a + b + c) * T3 l k n a b c = 0 := fun a b c => by
    --> h1 : (↑l + ↑a✝ + 1) * T3 l k n (a✝ + 1) b✝ c✝ + (↑k + ↑b✝ + 1) * T3 l k n a✝ (b✝ + 1) c✝ + (↑n + ↑c✝ + 1) * T3 l k n a✝ b✝ (c✝ + 1) = (↑l - ↑a✝ + 1) * T3 l k n (a✝ - 1) b✝ c✝ + (↑k - ↑b✝ + 1) * T3 l k n a✝ (b✝ - 1) c✝ + (↑n - ↑c✝ + 1) * T3 l k n a✝ b✝ (c✝ - 1)
    --> h2 : (↑l + ↑(-a✝) + 1) * T3 l k n (-a✝ + 1) (-b✝) c✝ + (↑k + ↑(-b✝) + 1) * T3 l k n (-a✝) (-b✝ + 1) c✝ + (↑n + ↑c✝ + 1) * T3 l k n (-a✝) (-b✝) (c✝ + 1) = (↑l - ↑(-a✝) + 1) * T3 l k n (-a✝ - 1) (-b✝) c✝ + (↑k - ↑(-b✝) + 1) * T3 l k n (-a✝) (-b✝ - 1) c✝ + (↑n - ↑c✝ + 1) * T3 l k n (-a✝) (-b✝) (c✝ - 1)
    --> h3 : (↑l + ↑(-a✝) + 1) * T3 l k n (-a✝ + 1) b✝ (-c✝) + (↑k + ↑b✝ + 1) * T3 l k n (-a✝) (b✝ + 1) (-c✝) + (↑n + ↑(-c✝) + 1) * T3 l k n (-a✝) b✝ (-c✝ + 1) = (↑l - ↑(-a✝) + 1) * T3 l k n (-a✝ - 1) b✝ (-c✝) + (↑k - ↑b✝ + 1) * T3 l k n (-a✝) (b✝ - 1) (-c✝) + (↑n - ↑(-c✝) + 1) * T3 l k n (-a✝) b✝ (-c✝ - 1)
    --> h4 : (↑l + ↑a✝ + 1) * T3 l k n (a✝ + 1) (-b✝) (-c✝) + (↑k + ↑(-b✝) + 1) * T3 l k n a✝ (-b✝ + 1) (-c✝) + (↑n + ↑(-c✝) + 1) * T3 l k n a✝ (-b✝) (-c✝ + 1) = (↑l - ↑a✝ + 1) * T3 l k n (a✝ - 1) (-b✝) (-c✝) + (↑k - ↑(-b✝) + 1) * T3 l k n a✝ (-b✝ - 1) (-c✝) + (↑n - ↑(-c✝) + 1) * T3 l k n a✝ (-b✝) (-c✝ - 1)
    --> ⊢ (↑a + ↑b + ↑c) * T3 l k n a b c = 0
    unfold T3; split_ifs with h
    --> h : Tri l k n ∧ a + b + c = 0
    --> ⊢ (↑a + ↑b + ↑c) * Tt (l + k - n) (k + n - l) (n + l - k) (↑l + a) (↑k + b) = 0
    · rw [show (a:ℝ) + b + c = 0 by exact_mod_cast h.2, zero_mul]
    --> h : ¬(Tri l k n ∧ a + b + c = 0)  ⊢ (↑a + ↑b + ↑c) * 0 = 0
    · simp
  have z1 := z (-a) b c; have z2 := z a (-b) c; have z3 := z a b (-c); have z4 := z (-a) (-b) (-c)
  --> z1 : (↑(-a) + ↑b + ↑c) * T3 l k n (-a) b c = 0;  z2 : (↑a + ↑(-b) + ↑c) * T3 l k n a (-b) c = 0
  --> z3 : (↑a + ↑b + ↑(-c)) * T3 l k n a b (-c) = 0
  --> z4 : (↑(-a) + ↑(-b) + ↑(-c)) * T3 l k n (-a) (-b) (-c) = 0  ⊢ (long)
  push_cast at *
  --> h2 : (↑l + -↑a + 1) * T3 l k n (-a + 1) (-b) c + (↑k + -↑b + 1) * T3 l k n (-a) (-b + 1) c + … = (↑l - -↑a + 1) * T3 l k n (-a - 1) (-b) c + (↑k - -↑b + 1) * T3 l k n (-a) (-b - 1) c + …
  --> h3 : (↑l + -↑a + 1) * T3 l k n (-a + 1) b (-c) + … + (↑n + -↑c + 1) * T3 l k n (-a) b (-c + 1) = (↑l - -↑a + 1) * T3 l k n (-a - 1) b (-c) + … + (↑n - -↑c + 1) * T3 l k n (-a) b (-c - 1)
  --> h4 : … + (↑k + -↑b + 1) * T3 l k n a (-b + 1) (-c) + (↑n + -↑c + 1) * T3 l k n a (-b) (-c + 1) = … + (↑k - -↑b + 1) * T3 l k n a (-b - 1) (-c) + (↑n - -↑c + 1) * T3 l k n a (-b) (-c - 1)
  --> z1 : (-↑a + ↑b + ↑c) * T3 l k n (-a) b c = 0;  z2 : (↑a + -↑b + ↑c) * T3 l k n a (-b) c = 0
  --> z3 : (↑a + ↑b + -↑c) * T3 l k n a b (-c) = 0;  z4 : (-↑a + -↑b + -↑c) * T3 l k n (-a) (-b) (-c) = 0
  --> ⊢ (long)
  linear_combination u * (h1 + sg a * sg b * (-h2) * (-1) * (-1) - sg a * sg c * h3 - sg b * sg c * h4) +
    v * (-sg a * z1 - sg b * z2 - sg c * z3 + sg a * sg b * sg c * z4
      - a * (sg b * T3 l k n a (-b) c + sg c * T3 l k n a b (-c)) * sg_sq a
      - b * (sg a * T3 l k n (-a) b c + sg c * T3 l k n a b (-c)) * sg_sq b
      - c * (sg a * T3 l k n (-a) b c + sg b * T3 l k n a (-b) c) * sg_sq c)
def Ww (l k n : ℕ) (a b c : ℤ) : ℝ := Nn l a * Nn k b * Nn n c * T4 l k n a b c
lemma Ww_inv (l k n : ℕ) : Inv3 l k n (Ww l k n) := by
  intro u v a b c
  --> u v : ℝ;  a b c : ℤ
  --> ⊢ gen u v l (fun x => Ww l k n x b c) a + gen u v k (fun x => Ww l k n a x c) b + gen u v n (Ww l k n a b) c = 0
  have h1 := gen_Nn u v (l := l) (f := (T4 l k n · b c)) (fun m h => T4_zero (by tauto)) a
  --> h1 : gen u v l (fun m => Nn l m * T4 l k n m b c) a = Nn l a * gen' u v l (fun x => T4 l k n x b c) a
  have h2 := gen_Nn u v (l := k) (f := (T4 l k n a · c)) (fun m h => T4_zero (by tauto)) b
  --> h2 : gen u v k (fun m => Nn k m * T4 l k n a m c) b = Nn k b * gen' u v k (fun x => T4 l k n a x c) b
  have h3 := gen_Nn u v (l := n) (f := T4 l k n a b) (fun m h => T4_zero (by tauto)) c
  --> h3 : gen u v n (fun m => Nn n m * T4 l k n a b m) c = Nn n c * gen' u v n (T4 l k n a b) c
  simp only [gen, Ww] at *
  --> h1 : u * (cc l a * (Nn l (a + 1) * T4 l k n (a + 1) b c) - cc l (a - 1) * (Nn l (a - 1) * T4 l k n (a - 1) b c)) + v * (↑a * sg a * (Nn l (-a) * T4 l k n (-a) b c)) = …
  --> h2 : u * (cc k b * (Nn k (b + 1) * T4 l k n a (b + 1) c) - cc k (b - 1) * (Nn k (b - 1) * T4 l k n a (b - 1) c)) + v * (↑b * sg b * (Nn k (-b) * T4 l k n a (-b) c)) = …
  --> h3 : u * (cc n c * (Nn n (c + 1) * T4 l k n a b (c + 1)) - cc n (c - 1) * (Nn n (c - 1) * T4 l k n a b (c - 1))) + v * (↑c * sg c * (Nn n (-c) * T4 l k n a b (-c))) = …
  --> ⊢ (long)
  linear_combination Nn k b * Nn n c * h1 + Nn l a * Nn n c * h2 + Nn l a * Nn k b * h3 +
    Nn l a * Nn k b * Nn n c * T4_inv l k n u v a b c
def Wn (l k n : ℕ) : ℝ := ∑ a ∈ ms l, ∑ b ∈ ms k, Ww l k n a b 0 * Ww l k n a b 0
lemma Wn_pos {l k n} (h : Tri l k n) : 0 < Wn l k n := by
  refine lt_of_le_of_ne (sum_nonneg fun _ _ => sum_nonneg fun _ _ => mul_self_nonneg _) fun h0 => ?_
  --> h0 : 0 = Wn l k n  ⊢ False
  have z : ∀ a b c, T4 l k n a b c = 0 := by
    intro a b c
    --> a b c : ℤ
    by_contra hz
    --> hz : ¬T4 l k n a b c = 0  ⊢ False
    obtain ⟨-, ha, hb, hc⟩ := not_not.1 (mt T4_zero hz)
    --> ha : a ∈ ms l;  hb : b ∈ ms k;  hc : c ∈ ms n
    have := schur (inv_iii (Ww_inv l k n) (Ww_inv l k n)) hc hc
    --> this : ∑ c_1 ∈ ms l, ∑ d ∈ ms k, Ww l k n c_1 d c * Ww l k n c_1 d c = if n = n ∧ c = c then ∑ c ∈ ms l, ∑ d ∈ ms k, Ww l k n c d 0 * Ww l k n c d 0 else 0
    rw [if_pos ⟨rfl, rfl⟩] at this
    --> this : ∑ c_1 ∈ ms l, ∑ d ∈ ms k, Ww l k n c_1 d c * Ww l k n c_1 d c = ∑ c ∈ ms l, ∑ d ∈ ms k, Ww l k n c d 0 * Ww l k n c d 0
    have := (sum_eq_zero_iff_of_nonneg fun _ _ => mul_self_nonneg _).1
      ((sum_eq_zero_iff_of_nonneg fun _ _ => sum_nonneg fun _ _ => mul_self_nonneg _).1 (this.trans h0.symm) a ha) b hb
    --> this : Ww l k n a b c * Ww l k n a b c = 0
    simp [Ww, hz, (Nn_pos ha).ne', (Nn_pos hb).ne', (Nn_pos hc).ne'] at this
  have z2 : ∀ a b c, T3 l k n a b c = 0 := by
    intro a b c
    --> a b c : ℤ
    have z1 := z a b c; have z2 := z (-a) (-b) c; have z3 := z (-a) b (-c); have z4 := z a (-b) (-c)
    --> z1 : T4 l k n a b c = 0;  z2 : T4 l k n (-a) (-b) c = 0;  z3 : T4 l k n (-a) b (-c) = 0
    --> z4 : T4 l k n a (-b) (-c) = 0
    simp only [T4, sg_neg, neg_neg] at z1 z2 z3 z4
    --> z1 : T3 l k n a b c - sg a * sg b * T3 l k n (-a) (-b) c - sg a * sg c * T3 l k n (-a) b (-c) - sg b * sg c * T3 l k n a (-b) (-c) = 0
    --> z2 : T3 l k n (-a) (-b) c - sg a * sg b * T3 l k n a b c - sg a * sg c * T3 l k n a (-b) (-c) - sg b * sg c * T3 l k n (-a) b (-c) = 0
    --> z3 : T3 l k n (-a) b (-c) - sg a * sg b * T3 l k n a (-b) (-c) - sg a * sg c * T3 l k n a b c - sg b * sg c * T3 l k n (-a) (-b) c = 0
    --> z4 : T3 l k n a (-b) (-c) - sg a * sg b * T3 l k n (-a) b (-c) - sg a * sg c * T3 l k n (-a) (-b) c - sg b * sg c * T3 l k n a b c = 0
    rcases mul_self_eq_one_iff.1 (sg_sq a) with h1 | h1 <;> rcases mul_self_eq_one_iff.1 (sg_sq b) with h2 | h2 <;>
      rcases mul_self_eq_one_iff.1 (sg_sq c) with h3 | h3 <;> rw [h1, h2, h3] at z1 z2 z3 z4 <;> linarith
  have := z2 l (-k) (k - l)
  --> this : T3 l k n (↑l) (-↑k) (↑k - ↑l) = 0
  rw [T3, if_pos ⟨h, by ring⟩, Tt, sum_range_succ, sum_eq_zero] at this
  --> this : 0 + Bn (l + k - n) ↑(l + k - n) * Bn (k + n - l) (↑k + -↑k + ↑(l + k - n) - ↑(l + k - n)) * Bn (n + l - k) (↑(l + k - n) + ↑(n + l - k) - (↑l + ↑l)) = 0
  · unfold Tri at h
    --> h : n ≤ l + k ∧ l ≤ k + n ∧ k ≤ n + l
    rw [show (k:ℤ) + -k + (l + k - n : ℕ) - (l + k - n : ℕ) = 0 by ring,
      show ((l + k - n : ℕ) : ℤ) + (n + l - k : ℕ) - (l + l) = 0 by omega] at this
    --> this : 0 + Bn (l + k - n) ↑(l + k - n) * Bn (k + n - l) 0 * Bn (n + l - k) 0 = 0
    simp [Bn, sg_ne] at this
  --> this : ∑ x ∈ range (l + k - n), Bn (l + k - n) ↑x * Bn (k + n - l) (↑k + -↑k + ↑x - ↑(l + k - n)) * Bn (n + l - k) (↑x + ↑(n + l - k) - (↑l + ↑l)) + Bn (l + k - n) ↑(l + k - n) * Bn (k + n - l) (↑k + -↑k + ↑(l + k - n) - ↑(l + k - n)) * Bn (n + l - k) (↑(l + k - n) + ↑(n + l - k) - (↑l + ↑l)) = 0
  --> ⊢ ∀ x ∈ range (l + k - n), Bn (l + k - n) ↑x * Bn (k + n - l) (↑k + -↑k + ↑x - ↑(l + k - n)) * Bn (n + l - k) (↑x + ↑(n + l - k) - (↑l + ↑l)) = 0
  · intro p hp; rw [mem_range] at hp
    --> p : ℕ;  hp : p < l + k - n
    --> ⊢ Bn (l + k - n) ↑p * Bn (k + n - l) (↑k + -↑k + ↑p - ↑(l + k - n)) * Bn (n + l - k) (↑p + ↑(n + l - k) - (↑l + ↑l)) = 0
    rw [Bn_zero (n := k + n - l) (by omega)]; /-> ⊢ Bn (l + k - n) ↑p * 0 * Bn (n + l - k) (↑p + ↑(n + l - k) - (↑l + ↑l)) = 0 -/ simp

/-- Real Clebsch-Gordan coefficients. -/
def CG (l k n : ℕ) (a b c : ℤ) : ℝ := sg ((l + k + n) / 2 + 1 : ℕ) / √(Wn l k n) * Ww l k n a b c
lemma CG_zero {l k n a b c} (h : ¬ (Tri l k n ∧ a ∈ ms l ∧ b ∈ ms k ∧ c ∈ ms n)) : CG l k n a b c = 0 := by
  simp [CG, Ww, T4_zero h]
lemma CG_tri {l k n} (h : ¬ Tri l k n) (a b c) : CG l k n a b c = 0 := CG_zero (by tauto)
lemma CG_inv (l k n : ℕ) : Inv3 l k n (CG l k n) := by
  intro u v a b c
  --> u v : ℝ;  a b c : ℤ
  --> ⊢ gen u v l (fun x => CG l k n x b c) a + gen u v k (fun x => CG l k n a x c) b + gen u v n (CG l k n a b) c = 0
  have := Ww_inv l k n u v a b c
  --> this : gen u v l (fun x => Ww l k n x b c) a + gen u v k (fun x => Ww l k n a x c) b + gen u v n (Ww l k n a b) c = 0
  simp only [gen, CG] at *
  --> this : u * (cc l a * Ww l k n (a + 1) b c - cc l (a - 1) * Ww l k n (a - 1) b c) + v * (↑a * sg a * Ww l k n (-a) b c) + (u * (cc k b * Ww l k n a (b + 1) c - cc k (b - 1) * Ww l k n a (b - 1) c) + v * (↑b * sg b * Ww l k n a (-b) c)) + (u * (cc n c * Ww l k n a b (c + 1) - cc n (c - 1) * Ww l k n a b (c - 1)) + v * (↑c * sg c * Ww l k n a b (-c))) = 0
  --> ⊢ (long)
  linear_combination sg ((l + k + n) / 2 + 1 : ℕ) / √(Wn l k n) * this
lemma CG_orth (l k : ℕ) {L L' M M'} (h : M ∈ ms L) (h' : M' ∈ ms L') :
    ∑ a ∈ ms l, ∑ b ∈ ms k, CG l k L a b M * CG l k L' a b M' = if L = L' ∧ M = M' ∧ Tri l k L then 1 else 0 := by
  by_cases ht : Tri l k L
  swap; /-> ht : ¬Tri l k L -/ · simp [CG_tri ht, ht]
  --> ht : Tri l k L
  refine (schur (inv_iii (CG_inv l k L) (CG_inv l k L')) h h').trans ?_
  --> ⊢ (if L = L' ∧ M = M' then ∑ c ∈ ms l, ∑ d ∈ ms k, CG l k L c d 0 * CG l k L' c d 0 else 0) = …
  simp only [ht, and_true]
  --> ⊢ … = if L = L' ∧ M = M' then 1 else 0
  split_ifs with e
  swap; /-> e : ¬(L = L' ∧ M = M')  ⊢ 0 = 0 -/ · rfl
  --> e : L = L' ∧ M = M'  ⊢ ∑ c ∈ ms l, ∑ d ∈ ms k, CG l k L c d 0 * CG l k L' c d 0 = 1
  obtain ⟨rfl, -⟩ := e
  --> h' : M' ∈ ms L  ⊢ ∑ c ∈ ms l, ∑ d ∈ ms k, CG l k L c d 0 * CG l k L c d 0 = 1
  simp only [CG, mul_mul_mul_comm _ (Ww _ _ _ _ _ _), ← mul_sum]
  --> ⊢ sg ↑((l + k + L) / 2 + 1) / √(Wn l k L) * (sg ↑((l + k + L) / 2 + 1) / √(Wn l k L)) * ∑ i ∈ ms l, ∑ i_1 ∈ ms k, Ww l k L i i_1 0 * Ww l k L i i_1 0 = 1
  rw [div_mul_div_comm, sg_sq, Real.mul_self_sqrt (Wn_pos ht).le]
  --> ⊢ 1 / Wn l k L * ∑ i ∈ ms l, ∑ i_1 ∈ ms k, Ww l k L i i_1 0 * Ww l k L i i_1 0 = 1
  exact one_div_mul_cancel (Wn_pos ht).ne'
lemma CG_swap (l k n : ℕ) (a b c : ℤ) : CG k l n b a c = sg (l + k + n) * CG l k n a b c := by
  have h : ∀ a b c, Ww k l n b a c = sg (l + k + n) * Ww l k n a b c := fun a b c => by
    --> ⊢ Ww k l n b a c = sg (↑l + ↑k + ↑n) * Ww l k n a b c
    simp only [Ww, T4, T3_swap l k n]; ring
  have h2 : Wn k l n = Wn l k n := by
    rw [Wn, sum_comm]; simp only [h, mul_mul_mul_comm (sg _), sg_sq, one_mul]; /-> ⊢ ∑ x ∈ ms l, ∑ x_1 ∈ ms k, Ww l k n x x_1 0 * Ww l k n x x_1 0 = Wn l k n -/ rfl
  rw [CG, CG, h, h2, add_comm k l]; /-> ⊢ sg ↑((l + k + n) / 2 + 1) / √(Wn l k n) * (sg (↑l + ↑k + ↑n) * Ww l k n a b c) = sg (↑l + ↑k + ↑n) * (sg ↑((l + k + n) / 2 + 1) / √(Wn l k n) * Ww l k n a b c) -/ ring
lemma CG_odd {l k n : ℕ} (h : (l + k + n) % 2 = 1) : CG l k n 0 0 0 = 0 := by
  have := T3_par l k n
  --> this : T3 l k n 0 0 0 = sg (↑l + ↑k + ↑n) * T3 l k n 0 0 0
  rw [sg, Odd.neg_one_zpow (Int.odd_iff.2 (by omega))] at this
  --> this : T3 l k n 0 0 0 = -1 * T3 l k n 0 0 0
  have : T3 l k n 0 0 0 = 0 := by linarith
  simp [CG, Ww, T4, this]

lemma complete_of_card {ι κ : Type} [DecidableEq ι] [DecidableEq κ] (s : Finset ι) (t : Finset κ) (v : κ → ι → ℝ)
    (hc : t.card = s.card) (h : ∀ p ∈ t, ∀ q ∈ t, ∑ i ∈ s, v p i * v q i = if p = q then 1 else 0) :
    ∀ i ∈ s, ∀ j ∈ s, ∑ p ∈ t, v p i * v p j = if i = j then 1 else 0 := by
  let A : Matrix t s ℝ := Matrix.of fun p i => v p i
  have h1 : A * A.transpose = 1 := by
    ext p q
    --> p q : ↥t  ⊢ (A * A.transpose) p q = 1 p q
    have := h p p.2 q q.2
    --> this : ∑ i ∈ s, v (↑p) i * v (↑q) i = if ↑p = ↑q then 1 else 0
    rw [← sum_coe_sort] at this
    --> this : ∑ i, v ↑p ↑i * v ↑q ↑i = if ↑p = ↑q then 1 else 0
    simpa [Matrix.mul_apply, A, Matrix.one_apply] using this
  have h2 := (Matrix.mul_eq_one_comm_of_equiv (Finset.equivOfCardEq hc)).1 h1
  --> h2 : A.transpose * A = 1
  intro i hi j hj
  --> i : ι;  hi : i ∈ s;  j : ι;  hj : j ∈ s
  have := congrFun (congrFun h2 ⟨i, hi⟩) ⟨j, hj⟩
  --> this : (A.transpose * A) ⟨i, hi⟩ ⟨j, hj⟩ = 1 ⟨i, hi⟩ ⟨j, hj⟩
  rw [← sum_coe_sort]
  --> ⊢ ∑ i_1, v (↑i_1) i * v (↑i_1) j = if i = j then 1 else 0
  simpa [Matrix.mul_apply, A, Matrix.one_apply] using this

lemma CG_complete {l k n : ℕ} (hn : l + k < n) {a b a' b'} (ha : a ∈ ms l) (hb : b ∈ ms k) (ha' : a' ∈ ms l) (hb' : b' ∈ ms k) :
    ∑ L ∈ range n, ∑ M ∈ ms L, CG l k L a b M * CG l k L a' b' M = if a = a' ∧ b = b' then 1 else 0 := by
  have := complete_of_card (ms l ×ˢ ms k) ((Ico (max l k - min l k) (l + k + 1)).sigma ms)
    (fun p i => CG l k p.1 i.1 i.2 p.2) ?_ ?_ (a, b) (by simp [ha, hb]) (a', b') (by simp [ha', hb'])
  --> this : ∑ p ∈ (Ico (max l k - min l k) (l + k + 1)).sigma ms, CG l k p.fst (a, b).1 (a, b).2 p.snd * CG l k p.fst (a', b').1 (a', b').2 p.snd = if (a, b) = (a', b') then 1 else 0
  · simp only [sum_sigma, Prod.mk.injEq] at this
    --> this : ∑ x ∈ Ico (max l k - min l k) (l + k + 1), ∑ x_1 ∈ ms x, CG l k x a b x_1 * CG l k x a' b' x_1 = if a = a' ∧ b = b' then 1 else 0
    rw [← this]; symm
    --> ⊢ ∑ x ∈ Ico (max l k - min l k) (l + k + 1), ∑ x_1 ∈ ms x, CG l k x a b x_1 * CG l k x a' b' x_1 = …
    refine sum_subset (fun x => by simp only [mem_Ico, mem_range]; omega) fun L _ h => sum_eq_zero fun M _ => ?_
    --> L : ℕ;  x✝¹ : L ∈ range n;  h : L ∉ Ico (max l k - min l k) (l + k + 1);  M : ℤ;  x✝ : M ∈ ms L
    --> ⊢ CG l k L a b M * CG l k L a' b' M = 0
    rw [CG_tri, zero_mul]; simp only [mem_Ico, Tri] at *; /-> h : ¬(max l k - min l k ≤ L ∧ L < l + k + 1)  ⊢ ¬(L ≤ l + k ∧ l ≤ k + L ∧ k ≤ L + l) -/ omega
  --> ⊢ #((Ico (max l k - min l k) (l + k + 1)).sigma ms) = #(ms l ×ˢ ms k)
  · simp only [card_sigma, card_product, card_ms]
    --> ⊢ ∑ x ∈ Ico (max l k - min l k) (l + k + 1), (2 * x + 1) = (2 * l + 1) * (2 * k + 1)
    have e : ∀ n, ∑ i ∈ range n, (2 * i + 1) = n * n := fun n => by
      --> hn : l + k < n✝  ⊢ ∑ i ∈ range n, (2 * i + 1) = n * n
      induction n with
      --> hn : l + k < n  ⊢ ∑ i ∈ range 0, (2 * i + 1) = 0 * 0
      | zero => rfl
      --> ih : ∑ i ∈ range n, (2 * i + 1) = n * n  ⊢ ∑ i ∈ range (n + 1), (2 * i + 1) = (n + 1) * (n + 1)
      | succ n ih => rw [sum_range_succ, ih]; /-> ⊢ n * n + (2 * n + 1) = (n + 1) * (n + 1) -/ ring
    have := sum_range_add_sum_Ico (fun i => 2 * i + 1) (show max l k - min l k ≤ l + k + 1 by omega)
    --> this : ∑ k ∈ range (max l k - min l k), (2 * k + 1) + ∑ k ∈ Ico (max l k - min l k) (l + k + 1), (2 * k + 1) = ∑ k ∈ range (l + k + 1), (2 * k + 1)
    rw [e, e] at this
    --> this : (max l k - min l k) * (max l k - min l k) + … = (l + k + 1) * (l + k + 1)
    rcases le_total l k with h | h <;> obtain ⟨d, rfl⟩ := Nat.exists_eq_add_of_le h
    --> d : ℕ;  hn : l + (l + d) < n;  hb : b ∈ ms (l + d);  hb' : b' ∈ ms (l + d)
    --> this : (max l (l + d) - min l (l + d)) * (max l (l + d) - min l (l + d)) + ∑ k ∈ Ico (max l (l + d) - min l (l + d)) (l + (l + d) + 1), (2 * k + 1) = (l + (l + d) + 1) * (l + (l + d) + 1)
    --> h : l ≤ l + d
    --> ⊢ ∑ x ∈ Ico (max l (l + d) - min l (l + d)) (l + (l + d) + 1), (2 * x + 1) = (2 * l + 1) * (2 * (l + d) + 1)
    · rw [show max l (l + d) - min l (l + d) = d by omega] at *; /-> this : d * d + ∑ k ∈ Ico d (l + (l + d) + 1), (2 * k + 1) = (l + (l + d) + 1) * (l + (l + d) + 1)  ⊢ ∑ x ∈ Ico d (l + (l + d) + 1), (2 * x + 1) = (2 * l + 1) * (2 * (l + d) + 1) -/ nlinarith
    --> d : ℕ;  hn : k + d + k < n;  ha : a ∈ ms (k + d);  ha' : a' ∈ ms (k + d)
    --> this : (max (k + d) k - min (k + d) k) * (max (k + d) k - min (k + d) k) + ∑ k ∈ Ico (max (k + d) k - min (k + d) k) (k + d + k + 1), (2 * k + 1) = (k + d + k + 1) * (k + d + k + 1)
    --> h : k ≤ k + d
    --> ⊢ ∑ x ∈ Ico (max (k + d) k - min (k + d) k) (k + d + k + 1), (2 * x + 1) = (2 * (k + d) + 1) * (2 * k + 1)
    · rw [show max (k + d) k - min (k + d) k = d by omega] at *; /-> this : d * d + ∑ k ∈ Ico d (k + d + k + 1), (2 * k + 1) = (k + d + k + 1) * (k + d + k + 1)  ⊢ ∑ x ∈ Ico d (k + d + k + 1), (2 * x + 1) = (2 * (k + d) + 1) * (2 * k + 1) -/ nlinarith
  --> ⊢ ∀ p ∈ (Ico (max l k - min l k) (l + k + 1)).sigma ms, ∀ q ∈ (Ico (max l k - min l k) (l + k + 1)).sigma ms, ∑ i ∈ ms l ×ˢ ms k, CG l k p.fst i.1 i.2 p.snd * CG l k q.fst i.1 i.2 q.snd = if p = q then 1 else 0
  · rintro ⟨L, M⟩ hp ⟨L', M'⟩ hq
    --> L : ℕ;  M : ℤ;  hp : ⟨L, M⟩ ∈ (Ico (max l k - min l k) (l + k + 1)).sigma ms;  L' : ℕ;  M' : ℤ
    --> hq : ⟨L', M'⟩ ∈ (Ico (max l k - min l k) (l + k + 1)).sigma ms
    --> ⊢ ∑ i ∈ ms l ×ˢ ms k, CG l k ⟨L, M⟩.fst i.1 i.2 ⟨L, M⟩.snd * CG l k ⟨L', M'⟩.fst i.1 i.2 ⟨L', M'⟩.snd = if ⟨L, M⟩ = ⟨L', M'⟩ then 1 else 0
    simp only [mem_sigma, mem_Ico] at hp hq
    --> hp : (max l k - min l k ≤ L ∧ L < l + k + 1) ∧ M ∈ ms L
    --> hq : (max l k - min l k ≤ L' ∧ L' < l + k + 1) ∧ M' ∈ ms L'
    rw [sum_product, CG_orth l k hp.2 hq.2]
    --> ⊢ (if L = L' ∧ M = M' ∧ Tri l k L then 1 else 0) = if ⟨L, M⟩ = ⟨L', M'⟩ then 1 else 0
    simp [show Tri l k L by unfold Tri; /-> ⊢ L ≤ l + k ∧ l ≤ k + L ∧ k ≤ L + l -/ omega]

lemma sum4_comm {α β γ δ : Type} (s : Finset α) (t : α → Finset β) (u : Finset γ) (w : γ → Finset δ) (f : α → β → γ → δ → ℝ) :
    ∑ a ∈ s, ∑ b ∈ t a, ∑ c ∈ u, ∑ d ∈ w c, f a b c d = ∑ c ∈ u, ∑ d ∈ w c, ∑ a ∈ s, ∑ b ∈ t a, f a b c d := by
  simp only [sum_sigma' u]; rw [sum_sigma', sum_comm]; /-> ⊢ ∑ y ∈ u.sigma w, ∑ x ∈ s.sigma t, f x.fst x.snd y.fst y.snd = ∑ x ∈ u.sigma w, ∑ a ∈ s, ∑ b ∈ t a, f a b x.fst x.snd -/ simp only [sum_sigma]

lemma CG_expand {l k n : ℕ} (hn : l + k < n) (F : ℤ → ℤ → ℝ) {a b} (ha : a ∈ ms l) (hb : b ∈ ms k) :
    F a b = ∑ L ∈ range n, ∑ M ∈ ms L, CG l k L a b M * ∑ c ∈ ms l, ∑ d ∈ ms k, CG l k L c d M * F c d := by
  simp only [mul_sum]; rw [sum4_comm]
  --> ⊢ F a b = ∑ c ∈ ms l, ∑ d ∈ ms k, ∑ a_1 ∈ range n, ∑ b_1 ∈ ms a_1, CG l k a_1 a b b_1 * (CG l k a_1 c d b_1 * F c d)
  simp only [← mul_assoc, ← sum_mul]
  --> ⊢ F a b = ∑ x ∈ ms l, ∑ x_1 ∈ ms k, (∑ i ∈ range n, ∑ i_1 ∈ ms i, CG l k i a b i_1 * CG l k i x x_1 i_1) * F x x_1
  rw [sum_congr rfl fun c hc => sum_congr rfl fun d hd => by rw [CG_complete hn ha hb hc hd]]
  --> ⊢ F a b = ∑ c ∈ ms l, ∑ d ∈ ms k, (if a = c ∧ b = d then 1 else 0) * F c d
  simp [ite_and, ha, hb]

lemma wigner {l k L A} (h : Inv3 l k L A) {a b M} (ha : a ∈ ms l) (hb : b ∈ ms k) (hM : M ∈ ms L) :
    A a b M = (∑ c ∈ ms l, ∑ d ∈ ms k, CG l k L c d 0 * A c d 0) * CG l k L a b M := by
  refine (CG_expand (n := l + k + L + 1) (by omega) (A · · M) ha hb).trans ?_
  --> ⊢ ∑ L ∈ range (l + k + L + 1), ∑ M_1 ∈ ms L, CG l k L a b M_1 * ∑ c ∈ ms l, ∑ d ∈ ms k, CG l k L c d M_1 * A c d M = …
  rw [sum_congr rfl fun L' _ => sum_congr rfl fun M' hM' => by rw [schur (inv_iii (CG_inv l k L') h) hM' hM]]
  --> ⊢ (∑ L' ∈ range (l + k + L + 1), ∑ M' ∈ ms L', CG l k L' a b M' * if L' = L ∧ M' = M then ∑ c ∈ ms l, ∑ d ∈ ms k, CG l k L' c d 0 * A c d 0 else 0) = …
  rw [sum_eq_single_of_mem L (by simp) (fun L' _ h => by simp [h])]
  --> ⊢ (∑ M' ∈ ms L, CG l k L a b M' * if L = L ∧ M' = M then ∑ c ∈ ms l, … else 0) = (∑ c ∈ ms l, ∑ d ∈ ms k, CG l k L c d 0 * A c d 0) * CG l k L a b M
  simp [hM, mul_comm]

def Ten (l1 l2 l3 l4 L : ℕ) (a b c d : ℤ) : ℝ := ∑ M ∈ ms L, CG l1 l2 L a b M * CG l3 l4 L c d M
def om (l1 l2 l3 l4 k L : ℕ) : ℝ := ∑ a ∈ ms l1, ∑ b ∈ ms l2, CG l1 l2 L a b 0 *
  ∑ c ∈ ms l3, ∑ d ∈ ms l4, Ten l1 l3 l2 l4 k a c b d * CG l3 l4 L c d 0
lemma om_apply (l1 l2 l3 l4 k L : ℕ) (a b M : ℤ) :
    ∑ c ∈ ms l3, ∑ d ∈ ms l4, Ten l1 l3 l2 l4 k a c b d * CG l3 l4 L c d M = om l1 l2 l3 l4 k L * CG l1 l2 L a b M := by
  by_cases ha : a ∈ ms l1
  swap; /-> ha : a ∉ ms l1 -/ · simp [Ten, CG_zero, ha]
  --> ha : a ∈ ms l1
  by_cases hb : b ∈ ms l2
  swap; /-> hb : b ∉ ms l2 -/ · simp [Ten, CG_zero, hb]
  --> hb : b ∈ ms l2
  by_cases hM : M ∈ ms L
  swap; /-> hM : M ∉ ms L -/ · simp [CG_zero, hM]
  --> hM : M ∈ ms L
  exact wigner (inv_ii (inv_i (CG_inv l1 l3 k) (CG_inv l2 l4 k)) (CG_inv l3 l4 L)) ha hb hM
lemma om_zero {l1 l2 l3 l4 k L : ℕ} (h : ¬ (Tri l1 l2 L ∧ Tri l3 l4 L ∧ Tri l1 l3 k ∧ Tri l2 l4 k)) :
    om l1 l2 l3 l4 k L = 0 := by
  simp only [not_and_or] at h
  --> h : ¬Tri l1 l2 L ∨ ¬Tri l3 l4 L ∨ ¬Tri l1 l3 k ∨ ¬Tri l2 l4 k
  rcases h with h | h | h | h <;> simp [om, Ten, CG_tri h]
lemma recouple (l1 l2 : ℕ) {l3 l4 n : ℕ} (k : ℕ) (hn : l3 + l4 < n) (a b : ℤ) {c d} (hc : c ∈ ms l3) (hd : d ∈ ms l4) :
    Ten l1 l3 l2 l4 k a c b d = ∑ L ∈ range n, om l1 l2 l3 l4 k L * Ten l1 l2 l3 l4 L a b c d := by
  refine (CG_expand hn (fun c d => Ten l1 l3 l2 l4 k a c b d) hc hd).trans ?_
  --> ⊢ ∑ L ∈ range n, ∑ M ∈ ms L, CG l3 l4 L c d M * ∑ c ∈ ms l3, ∑ d ∈ ms l4, CG l3 l4 L c d M * Ten l1 l3 l2 l4 k a c b d = …
  refine sum_congr rfl fun L _ => ?_
  --> L : ℕ;  x✝ : L ∈ range n
  --> ⊢ ∑ M ∈ ms L, CG l3 l4 L c d M * ∑ c ∈ ms l3, ∑ d ∈ ms l4, CG l3 l4 L c d M * Ten l1 l3 l2 l4 k a c b d = om l1 l2 l3 l4 k L * Ten l1 l2 l3 l4 L a b c d
  rw [Ten, mul_sum]
  --> ⊢ … = ∑ i ∈ ms L, om l1 l2 l3 l4 k L * (CG l1 l2 L a b i * CG l3 l4 L c d i)
  refine sum_congr rfl fun M _ => ?_
  --> M : ℤ;  x✝ : M ∈ ms L  ⊢ … = om l1 l2 l3 l4 k L * (CG l1 l2 L a b M * CG l3 l4 L c d M)
  rw [← mul_assoc, ← om_apply]; /-> ⊢ … = (∑ c ∈ ms l3, ∑ d ∈ ms l4, Ten l1 l3 l2 l4 k a c b d * CG l3 l4 L c d M) * CG l3 l4 L c d M -/ simp only [mul_comm]
def gh (a b k : ℕ) : ℝ := CG a b k 0 0 0 * √(2 * a + 1) * √(2 * b + 1) / √(2 * k + 1)
def Ok (a b k : ℕ) : Prop := Tri a b k ∧ (a + b + k) % 2 = 0
instance (a b c : ℕ) : Decidable (Ok a b c) := by unfold Ok; /-> ⊢ Decidable (Tri a b c ∧ (a + b + c) % 2 = 0) -/ infer_instance
lemma gh_zero {a b k} (h : ¬ Ok a b k) : gh a b k = 0 := by
  rcases not_and_or.1 h with h | h
  --> h : ¬Tri a b k
  · simp [gh, CG_tri h]
  --> h : ¬(a + b + k) % 2 = 0
  · simp [gh, CG_odd (show (a + b + k) % 2 = 1 by omega)]
def ang (a b c d k L : ℕ) : ℝ := gh a c k * gh b d k * om a b c d k L / (2 * k + 1)
lemma ang_zero {a b c d k L} (h : ¬ (Ok a c k ∧ Ok b d k ∧ Tri a b L ∧ Tri c d L)) : ang a b c d k L = 0 := by
  simp only [not_and_or] at h
  --> h : ¬Ok a c k ∨ ¬Ok b d k ∨ ¬Tri a b L ∨ ¬Tri c d L
  rcases h with h | h | h
  --> h : ¬Ok a c k
  · simp [ang, gh_zero h]
  --> h : ¬Ok b d k
  · simp [ang, gh_zero h]
  --> h : ¬Tri a b L ∨ ¬Tri c d L
  · rw [ang, om_zero (by tauto)]; /-> ⊢ gh a c k * gh b d k * 0 / (2 * ↑k + 1) = 0 -/ simp
end
end NI
end

-- Module Ylm
section
namespace NI
open Finset QM MeasureTheory Real
noncomputable section

lemma sum_range_eq {f : ℕ → ℝ} {n m : ℕ} (h1 : ∀ i, n ≤ i → f i = 0) (h2 : ∀ i, m ≤ i → f i = 0) :
    ∑ i ∈ range n, f i = ∑ i ∈ range m, f i := by
  rw [sum_subset (range_subset_range.2 (Nat.le_add_right n m)) fun i _ h => h1 i (by simpa using h),
    sum_subset (range_subset_range.2 (Nat.le_add_left m n)) fun i _ h => h2 i (by simpa using h)]
def step (v : Space) (f : ℤ → ℝ) (m : ℤ) : ℝ :=
  2 * v 2 * f m + v 0 * (f (m + 1) - f (m - 1)) + sg m * v 1 * (f (1 - m) + f (-1 - m))
lemma step_comm (v w : Space) (f : ℤ → ℝ) : step v (step w f) = step w (step v f) := by
  ext m
  --> m : ℤ  ⊢ step v (step w f) m = step w (step v f) m
  have e1 : sg (1 - m) = -sg m := by rw [← sg_neg]; /-> ⊢ sg (-(1 - m)) = -sg m -/ simp
  have e2 : sg (-1 - m) = -sg m := by rw [← sg_neg]; /-> ⊢ sg (-(-1 - m)) = -sg m -/ simp
  simp only [step, sg_succ, sg_pred, e1, e2]; ring_nf
def Qf (f : ℤ → ℝ) : ℕ → Space → ℤ → ℝ
  | 0, _ => f
  | l + 1, x => step x (Qf f l x)
lemma Qf_step (v : Space) (f l x) : Qf (step v f) l x = step v (Qf f l x) := by
  induction l with
  --> ⊢ Qf (step v f) 0 x = step v (Qf f 0 x)
  | zero => rfl
  --> ih : Qf (step v f) l x = step v (Qf f l x)  ⊢ Qf (step v f) (l + 1) x = step v (Qf f (l + 1) x)
  | succ l ih => simp only [Qf, ih, step_comm v]
@[fun_prop] lemma Qf_smooth (f l m) : ContDiff ℝ (⊤ : ℕ∞) fun x => Qf f l x m := by
  induction l generalizing m with
  --> ⊢ ContDiff ℝ ↑⊤ fun x => Qf f 0 x m
  | zero => exact contDiff_const
  --> ih : ∀ (m : ℤ), ContDiff ℝ ↑⊤ fun x => Qf f l x m  ⊢ ContDiff ℝ ↑⊤ fun x => Qf f (l + 1) x m
  | succ l ih => simp only [Qf, step]; /-> ⊢ ContDiff ℝ ↑⊤ fun x => 2 * x.ofLp 2 * Qf f l x m + x.ofLp 0 * (Qf f l x (m + 1) - Qf f l x (m - 1)) + sg m * x.ofLp 1 * (Qf f l x (1 - m) + Qf f l x (-1 - m)) -/ fun_prop
@[fun_prop] lemma Qf_cont (f l m) : Continuous fun x => Qf f l x m := (Qf_smooth f l m).continuous
lemma step_deriv {γ : ℝ → Space} {v : Space} {F : ℝ → ℤ → ℝ} {F' : ℤ → ℝ} {t : ℝ}
    (h : ∀ k, HasDerivAt (fun t => γ t k) (v k) t) (hF : ∀ m, HasDerivAt (F · m) (F' m) t) (m) :
    HasDerivAt (fun t => step (γ t) (F t) m) (step v (F t) m + step (γ t) F' m) t := by
  refine (((((h 2).const_mul 2).fun_mul (hF m)).fun_add ((h 0).fun_mul ((hF (m+1)).fun_sub (hF (m-1))))).fun_add
    (((h 1).const_mul (sg m)).fun_mul ((hF (1-m)).fun_add (hF (-1-m))))).congr_deriv ?_
  --> ⊢ 2 * v.ofLp 2 * F t m + 2 * (γ t).ofLp 2 * F' m + (v.ofLp 0 * (F t (m + 1) - F t (m - 1)) + (γ t).ofLp 0 * (F' (m + 1) - F' (m - 1))) + (sg m * v.ofLp 1 * (F t (1 - m) + F t (-1 - m)) + sg m * (γ t).ofLp 1 * (F' (1 - m) + F' (-1 - m))) = step v (F t) m + step (γ t) F' m
  simp only [step]; /-> ⊢ … = 2 * v.ofLp 2 * F t m + v.ofLp 0 * (F t (m + 1) - F t (m - 1)) + sg m * v.ofLp 1 * (F t (1 - m) + F t (-1 - m)) + (2 * (γ t).ofLp 2 * F' m + (γ t).ofLp 0 * (F' (m + 1) - F' (m - 1)) + sg m * (γ t).ofLp 1 * (F' (1 - m) + F' (-1 - m))) -/ ring
lemma pd_of_line {E : Type} [NormedAddCommGroup E] [NormedSpace ℝ E] {f : E → ℝ} {x v : E} {d : ℝ}
    (hf : DifferentiableAt ℝ f x) (h : HasDerivAt (fun t : ℝ => f (x + t • v)) d 0) : pd v f x = d := by
  rw [pd, ← hf.lineDeriv_eq_fderiv]; /-> ⊢ lineDeriv ℝ f x v = d -/ exact HasLineDerivAt.lineDeriv h
lemma Qf_pred (f) (l : ℕ) (x m) : l * step x (Qf f (l - 1) x) m = l * Qf f l x m := by
  cases l <;> simp [Qf]
lemma pd_Qf (f l m v x) : pd v (Qf f l · m) x = l * Qf (step v f) (l - 1) x m := by
  apply pd_of_line ((Qf_smooth f l m).differentiable (by simp) x)
  --> ⊢ HasDerivAt (fun t => Qf f l (x + t • v) m) (↑l * Qf (step v f) (l - 1) x m) 0
  induction l generalizing m with
  --> ⊢ HasDerivAt (fun t => Qf f 0 (x + t • v) m) (↑0 * Qf (step v f) (0 - 1) x m) 0
  | zero => simpa [Qf] using hasDerivAt_const _ _
  | succ l ih =>
    --> ih : ∀ (m : ℤ), HasDerivAt (fun t => Qf f l (x + t • v) m) (↑l * Qf (step v f) (l - 1) x m) 0
    --> ⊢ HasDerivAt (fun t => Qf f (l + 1) (x + t • v) m) (↑(l + 1) * Qf (step v f) (l + 1 - 1) x m) 0
    refine (step_deriv (γ := fun t => x + t • v) (v := v) (fun k => ?_) ih m).congr_deriv ?_
    --> k : Fin 3  ⊢ HasDerivAt (fun t => (x + t • v).ofLp k) (v.ofLp k) 0
    · simpa using (hasDerivAt_id (0:ℝ)).mul_const (v k)
    --> ⊢ step v (Qf f l (x + 0 • v)) m + step (x + 0 • v) (fun m => ↑l * Qf (step v f) (l - 1) x m) m = ↑(l + 1) * Qf (step v f) (l + 1 - 1) x m
    have := Qf_pred (step v f) l x m
    --> this : ↑l * step x (Qf (step v f) (l - 1) x) m = ↑l * Qf (step v f) l x m
    simp only [zero_smul, add_zero, ← Qf_step v, Nat.add_sub_cancel]
    --> ⊢ Qf (step v f) l x m + step x (fun m => ↑l * Qf (step v f) (l - 1) x m) m = ↑(l + 1) * Qf (step v f) l x m
    simp only [step] at this ⊢; push_cast; linear_combination this
lemma euler_Qf (f l m x) : pd x (Qf f l · m) x = l * Qf f l x m := by rw [pd_Qf, Qf_step, Qf_pred]
lemma lap_Qf (f l m x) : ∑ k, pd (unit k) (Qf (step (unit k) f) l · m) x = 0 := by
  simp only [pd_Qf]
  --> ⊢ ∑ x_1, ↑l * Qf (step (unit x_1) (step (unit x_1) f)) (l - 1) x m = 0
  have e1 : sg (1 - m) = -sg m := by rw [← sg_neg]; simp
  have e2 : sg (-1 - m) = -sg m := by rw [← sg_neg]; simp
  simp [Qf_step, Fin.sum_univ_three, step, unit, e1, e2]
  --> ⊢ ↑l * (Qf f (l - 1) x (m + 1 + 1) - Qf f (l - 1) x m - (Qf f (l - 1) x m - Qf f (l - 1) x (m - 1 - 1))) + ↑l * (sg m * (-(sg m * (Qf f (l - 1) x m + Qf f (l - 1) x (-1 - (1 - m)))) + -(sg m * (Qf f (l - 1) x (1 - (-1 - m)) + Qf f (l - 1) x m)))) + ↑l * (2 * (2 * Qf f (l - 1) x m)) = 0
  rcases mul_self_eq_one_iff.1 (sg_sq m) with h | h <;> rw [h] <;> ring_nf
def d0 (m : ℤ) : ℝ := if m = 0 then 1 else 0
lemma Qf_zero (l x) : ∀ m ∉ ms l, Qf d0 l x m = 0 := by
  simp only [mem_ms]
  --> ⊢ ∀ (m : ℤ), ¬(-↑l ≤ m ∧ m ≤ ↑l) → Qf d0 l x m = 0
  induction l with
  --> ⊢ ∀ (m : ℤ), ¬(-↑0 ≤ m ∧ m ≤ ↑0) → Qf d0 0 x m = 0
  | zero => intro m h; /-> m : ℤ;  h : ¬(-↑0 ≤ m ∧ m ≤ ↑0) -/ exact if_neg (by omega)
  --> ih : ∀ (m : ℤ), ¬(-↑l ≤ m ∧ m ≤ ↑l) → Qf d0 l x m = 0
  --> ⊢ ∀ (m : ℤ), ¬(-↑(l + 1) ≤ m ∧ m ≤ ↑(l + 1)) → Qf d0 (l + 1) x m = 0
  | succ l ih => intro m h; simp only [Qf, step]; rw [ih, ih, ih, ih, ih]; simp; /-> m : ℤ;  h : ¬(-↑(l + 1) ≤ m ∧ m ≤ ↑(l + 1))  ⊢ ¬(-↑l ≤ -1 - m ∧ -1 - m ≤ ↑l) -/ all_goals omega
def rot (u v : ℝ) (x : Space) : Space := !₂[2 * u * x 2 - v * x 1, v * x 0, -2 * u * x 0]
def Yc (l : ℕ) (m : ℤ) : ℝ := √(2 * l + 1) / (2 ^ l * Nn l 0) * Nn l m
/-- Real solid harmonics, with mean square 1 on the sphere. -/
def Y (l : ℕ) (m : ℤ) (x : Space) : ℝ := Yc l m * Qf d0 l x m
@[fun_prop] lemma Y_smooth (l m) : ContDiff ℝ (⊤ : ℕ∞) (Y l m) := by unfold Y; /-> ⊢ ContDiff ℝ ↑⊤ fun x => Yc l m * Qf d0 l x m -/ fun_prop
@[fun_prop] lemma Y_cont (l m) : Continuous (Y l m) := (Y_smooth l m).continuous
lemma Y_smul (l m) (t : ℝ) (x : Space) : Y l m (t • x) = t ^ l * Y l m x := by
  have : ∀ m, Qf d0 l (t • x) m = t ^ l * Qf d0 l x m := by
    induction l with
    --> ⊢ ∀ (m : ℤ), Qf d0 0 (t • x) m = t ^ 0 * Qf d0 0 x m
    | zero => simp [Qf]
    --> ih : ∀ (m : ℤ), Qf d0 l (t • x) m = t ^ l * Qf d0 l x m
    --> ⊢ ∀ (m : ℤ), Qf d0 (l + 1) (t • x) m = t ^ (l + 1) * Qf d0 (l + 1) x m
    | succ l ih => intro m; simp [Qf, step, ih]; /-> ⊢ 2 * (t * x.ofLp 2) * (t ^ l * Qf d0 l x m) + t * x.ofLp 0 * (t ^ l * Qf d0 l x (m + 1) - t ^ l * Qf d0 l x (m - 1)) + sg m * (t * x.ofLp 1) * (t ^ l * Qf d0 l x (1 - m) + t ^ l * Qf d0 l x (-1 - m)) = t ^ (l + 1) * (2 * x.ofLp 2 * Qf d0 l x m + x.ofLp 0 * (Qf d0 l x (m + 1) - Qf d0 l x (m - 1)) + sg m * x.ofLp 1 * (Qf d0 l x (1 - m) + Qf d0 l x (-1 - m))) -/ ring
  rw [Y, Y, this]; /-> ⊢ Yc l m * (t ^ l * Qf d0 l x m) = t ^ l * (Yc l m * Qf d0 l x m) -/ ring
lemma Y_00 (x) : Y 0 0 x = 1 := by simp [Y, Yc, Qf, d0, (Nn_pos (zero_ms 0)).ne']
lemma Y_pole (l m) : Y l m !₂[0, 0, 1] = if m = 0 then √(2 * l + 1) else 0 := by
  have : ∀ m, Qf d0 l !₂[0, 0, 1] m = 2 ^ l * d0 m := by
    induction l with
    --> ⊢ ∀ (m : ℤ), Qf d0 0 !₂[0, 0, 1] m = 2 ^ 0 * d0 m
    | zero => simp [Qf]
    --> ih : ∀ (m : ℤ), Qf d0 l !₂[0, 0, 1] m = 2 ^ l * d0 m
    --> ⊢ ∀ (m : ℤ), Qf d0 (l + 1) !₂[0, 0, 1] m = 2 ^ (l + 1) * d0 m
    | succ l ih => intro m; simp [Qf, step, ih]; /-> ⊢ 2 * (2 ^ l * d0 m) = 2 ^ (l + 1) * d0 m -/ ring
  have h0 := (Nn_pos (zero_ms l)).ne'
  --> h0 : Nn l 0 ≠ 0
  rw [Y, this, d0, Yc]; split_ifs with h
  --> h : m = 0  ⊢ √(2 * ↑l + 1) / (2 ^ l * Nn l 0) * Nn l m * (2 ^ l * 1) = √(2 * ↑l + 1)
  · subst h; /-> ⊢ √(2 * ↑l + 1) / (2 ^ l * Nn l 0) * Nn l 0 * (2 ^ l * 1) = √(2 * ↑l + 1) -/ field_simp
  --> h : ¬m = 0  ⊢ √(2 * ↑l + 1) / (2 ^ l * Nn l 0) * Nn l m * (2 ^ l * 0) = 0
  · simp
lemma Y_one (x y : Space) : ∑ q ∈ ms 1, Y 1 q x * Y 1 q y = 3 * inner ℝ x y := by
  have h2 := Real.sq_sqrt (show (0:ℝ) ≤ 2 by norm_num)
  --> h2 : √2 ^ 2 = 2
  have h3 := Real.sq_sqrt (show (0:ℝ) ≤ 3 by norm_num)
  --> h3 : √3 ^ 2 = 3
  rw [sum_ms]
  --> ⊢ ∑ i ∈ range (2 * 1 + 1), Y 1 (↑i - ↑1) x * Y 1 (↑i - ↑1) y = 3 * inner ℝ x y
  norm_num [sum_range_succ, Y, Yc, Nn, mem_ms, Qf, step, d0, sg, PiLp.inner_apply, Fin.sum_univ_three, show Int.toNat 2 = 2 from rfl]
  --> ⊢ √3 / 2 * √2 * (x.ofLp 0 + -x.ofLp 1) * (√3 / 2 * √2 * (y.ofLp 0 + -y.ofLp 1)) + √3 / 2 * (2 * x.ofLp 2) * (√3 / 2 * (2 * y.ofLp 2)) + √3 / 2 * √2 * (-x.ofLp 0 + -x.ofLp 1) * (√3 / 2 * √2 * (-y.ofLp 0 + -y.ofLp 1)) = 3 * (y.ofLp 0 * x.ofLp 0 + y.ofLp 1 * x.ofLp 1 + y.ofLp 2 * x.ofLp 2)
  ring_nf; rw [h2, h3]; /-> ⊢ 3 * 2 * x.ofLp 0 * y.ofLp 0 * (1 / 2) + 3 * 2 * x.ofLp 1 * y.ofLp 1 * (1 / 2) + 3 * x.ofLp 2 * y.ofLp 2 = x.ofLp 0 * y.ofLp 0 * 3 + x.ofLp 1 * y.ofLp 1 * 3 + x.ofLp 2 * y.ofLp 2 * 3 -/ ring
lemma pd_cmul {E : Type} [NormedAddCommGroup E] [NormedSpace ℝ E] (c : ℝ) (f : E → ℝ) (v x) :
    pd v (fun x => c * f x) x = c * pd v f x := by
  change fderiv ℝ (c • f) x v = _
  --> ⊢ (fderiv ℝ (c • f) x) v = c * pd v f x
  rw [fderiv_const_smul_field]; /-> ⊢ ((c • fderiv ℝ f) x) v = c * pd v f x -/ rfl
lemma Y_euler (l m x) : pd x (Y l m) x = l * Y l m x := by
  unfold Y; rw [pd_cmul, euler_Qf]; /-> ⊢ Yc l m * (↑l * Qf d0 l x m) = ↑l * (Yc l m * Qf d0 l x m) -/ ring
lemma Y_lap (l m x) : lap (Y l m) x = 0 := by
  have : ∀ v, pd v (Y l m) = fun x => (Yc l m * l) * Qf (step v d0) (l - 1) x m := fun v => by
    --> v : Space  ⊢ pd v (Y l m) = fun x => Yc l m * ↑l * Qf (step v d0) (l - 1) x m
    ext x; unfold Y; rw [pd_cmul, pd_Qf]; /-> ⊢ Yc l m * (↑l * Qf (step v d0) (l - 1) x m) = Yc l m * ↑l * Qf (step v d0) (l - 1) x m -/ ring
  simp only [lap, this, pd_cmul, ← mul_sum, lap_Qf, mul_zero]
def Mult (k : ℕ) (F : ℤ → Space → ℝ) : Prop := ∀ (u v : ℝ) (γ : ℝ → Space) (t : ℝ),
  (∀ i, HasDerivAt (fun t => γ t i) (rot u v (γ t) i) t) → ∀ m, HasDerivAt (fun t => F m (γ t)) (gen u v k (F · (γ t)) m) t
lemma Y_mult (l : ℕ) : Mult l (Y l) := by
  intro u v γ t h
  --> u v : ℝ;  γ : ℝ → Space;  t : ℝ
  --> h : ∀ (i : Fin 3), HasDerivAt (fun t => (γ t).ofLp i) ((rot u v (γ t)).ofLp i) t
  --> ⊢ ∀ (m : ℤ), HasDerivAt (fun t => Y l m (γ t)) (gen u v l (fun x => Y l x (γ t)) m) t
  have : ∀ m, HasDerivAt (fun t => Qf d0 l (γ t) m) (gen' u v l (Qf d0 l (γ t)) m) t := by
    induction l with
    | zero =>
      --> ⊢ ∀ (m : ℤ), HasDerivAt (fun t => Qf d0 0 (γ t) m) (gen' u v 0 (Qf d0 0 (γ t)) m) t
      intro m
      --> m : ℤ
      refine (hasDerivAt_const t (d0 m)).congr_deriv ?_
      --> ⊢ 0 = gen' u v 0 (Qf d0 0 (γ t)) m
      have z : ∀ m : ℤ, m * d0 m = 0 := fun m => by unfold d0; /-> ⊢ (↑m * if m = 0 then 1 else 0) = 0 -/ split_ifs with h <;> simp [h]
      have z1 := z (m + 1); have z2 := z (m - 1); have z3 := z (-m)
      --> z1 : ↑(m + 1) * d0 (m + 1) = 0;  z2 : ↑(m - 1) * d0 (m - 1) = 0;  z3 : ↑(-m) * d0 (-m) = 0
      simp only [gen', Qf]; push_cast at *
      --> z1 : (↑m + 1) * d0 (m + 1) = 0;  z2 : (↑m - 1) * d0 (m - 1) = 0;  z3 : -↑m * d0 (-m) = 0
      --> ⊢ 0 = u * ((0 + ↑m + 1) * d0 (m + 1) - (0 - ↑m + 1) * d0 (m - 1)) + v * (↑m * sg m * d0 (-m))
      linear_combination -u * z1 - u * z2 + v * sg m * z3
    | succ l ih =>
      --> ih : ∀ (m : ℤ), HasDerivAt (fun t => Qf d0 l (γ t) m) (gen' u v l (Qf d0 l (γ t)) m) t
      --> ⊢ ∀ (m : ℤ), HasDerivAt (fun t => Qf d0 (l + 1) (γ t) m) (gen' u v (l + 1) (Qf d0 (l + 1) (γ t)) m) t
      intro m
      --> m : ℤ
      refine (step_deriv h ih m).congr_deriv ?_
      --> ⊢ step (rot u v (γ t)) (Qf d0 l (γ t)) m + step (γ t) (gen' u v l (Qf d0 l (γ t))) m = gen' u v (l + 1) (Qf d0 (l + 1) (γ t)) m
      have e1 : sg (1 - m) = -sg m := by rw [← sg_neg]; simp
      have e2 : sg (-1 - m) = -sg m := by rw [← sg_neg]; simp
      simp [Qf, step, gen', rot, e1, e2]
      rcases mul_self_eq_one_iff.1 (sg_sq m) with h | h <;> rw [h] <;> ring_nf
  intro m
  --> m : ℤ
  refine ((this m).const_mul (Yc l m)).congr_deriv ?_
  --> ⊢ Yc l m * gen' u v l (Qf d0 l (γ t)) m = gen u v l (fun x => Y l x (γ t)) m
  have := gen_Nn u v (Qf_zero l (γ t)) m
  --> this : gen u v l (fun m => Nn l m * Qf d0 l (γ t) m) m = Nn l m * gen' u v l (Qf d0 l (γ t)) m
  simp only [gen, Y, Yc] at this ⊢
  --> this : u * (cc l m * (Nn l (m + 1) * Qf d0 l (γ t) (m + 1)) - cc l (m - 1) * (Nn l (m - 1) * Qf d0 l (γ t) (m - 1))) + v * (↑m * sg m * (Nn l (-m) * Qf d0 l (γ t) (-m))) = …
  --> ⊢ √(2 * ↑l + 1) / (2 ^ l * Nn l 0) * Nn l m * gen' u v l (Qf d0 l (γ t)) m = u * (cc l m * (√(2 * ↑l + 1) / (2 ^ l * Nn l 0) * Nn l (m + 1) * Qf d0 l (γ t) (m + 1)) - cc l (m - 1) * (√(2 * ↑l + 1) / (2 ^ l * Nn l 0) * Nn l (m - 1) * Qf d0 l (γ t) (m - 1))) + v * (↑m * sg m * (√(2 * ↑l + 1) / (2 ^ l * Nn l 0) * Nn l (-m) * Qf d0 l (γ t) (-m)))
  linear_combination (-(√(2 * l + 1) / (2 ^ l * Nn l 0))) * this
lemma Mult.zero {k F} (h : Mult k F) (h0 : ∀ m, F m !₂[0, 0, 1] = 0) {ω : Space} (hω : ‖ω‖ = 1) {m} (hm : m ∈ ms k) :
    F m ω = 0 := by
  have key : ∀ u v (γ : ℝ → Space), (∀ t i, HasDerivAt (fun t => γ t i) (rot u v (γ t) i) t) →
      ∀ t, ∑ m ∈ ms k, F m (γ t) * F m (γ t) = ∑ m ∈ ms k, F m (γ 0) * F m (γ 0) := by
    intro u v γ hγ t
    --> u v : ℝ;  γ : ℝ → Space
    --> hγ : ∀ (t : ℝ) (i : Fin 3), HasDerivAt (fun t => (γ t).ofLp i) ((rot u v (γ t)).ofLp i) t;  t : ℝ
    have d : ∀ t, HasDerivAt (fun t => ∑ m ∈ ms k, F m (γ t) * F m (γ t)) 0 t := fun t =>
      (HasDerivAt.fun_sum fun m _ => (h u v γ t (hγ t) m).fun_mul (h u v γ t (hγ t) m)).congr_deriv
        (skew1 u v k (F · (γ t)) (F · (γ t)))
    exact is_const_of_deriv_eq_zero (fun t => (d t).differentiableAt) (fun t => (d t).deriv) t 0
  let z : ℂ := ⟨ω 0, ω 1⟩
  let w : ℂ := ⟨ω 2, ‖z‖⟩
  have hw : ‖w‖ = 1 := by
    have := Sphere.norm_sq ω
    --> this : ‖ω‖ ^ 2 = ω.ofLp 0 ^ 2 + ω.ofLp 1 ^ 2 + ω.ofLp 2 ^ 2
    rw [← sq_eq_sq₀ (norm_nonneg _) zero_le_one, Complex.sq_norm, Complex.normSq_mk, ← sq ‖z‖, Complex.sq_norm,
      Complex.normSq_mk, ← hω, this]; /-> ⊢ ω.ofLp 2 * ω.ofLp 2 + (ω.ofLp 0 * ω.ofLp 0 + ω.ofLp 1 * ω.ofLp 1) = ω.ofLp 0 ^ 2 + ω.ofLp 1 ^ 2 + ω.ofLp 2 ^ 2 -/ ring
  have k1 := key 0 1 (fun t => !₂[‖z‖ * cos t, ‖z‖ * sin t, ω 2]) (fun t i => by
    --> t : ℝ;  i : Fin 3
    --> ⊢ HasDerivAt (fun t => !₂[‖z‖ * cos t, ‖z‖ * sin t, ω.ofLp 2].ofLp i) ((rot 0 1 !₂[‖z‖ * cos t, ‖z‖ * sin t, ω.ofLp 2]).ofLp i) t
    fin_cases i
    --> ⊢ HasDerivAt (fun t => … ((fun i => i) ⟨0, ⋯⟩)) (… ((fun i => i) ⟨0, ⋯⟩)) t
    · simpa [rot] using (hasDerivAt_cos t).const_mul ‖z‖
    --> ⊢ HasDerivAt (fun t => … ((fun i => i) ⟨1, ⋯⟩)) (… ((fun i => i) ⟨1, ⋯⟩)) t
    · simpa [rot] using (hasDerivAt_sin t).const_mul ‖z‖
    --> ⊢ HasDerivAt (fun t => … ((fun i => i) ⟨2, ⋯⟩)) (… ((fun i => i) ⟨2, ⋯⟩)) t
    · simpa [rot] using hasDerivAt_const _ _) z.arg
  --> k1 : ∑ m ∈ ms k, F m !₂[‖z‖ * cos z.arg, ‖z‖ * sin z.arg, ω.ofLp 2] * F m !₂[‖z‖ * cos z.arg, ‖z‖ * sin z.arg, ω.ofLp 2] = ∑ m ∈ ms k, F m !₂[‖z‖ * cos 0, ‖z‖ * sin 0, ω.ofLp 2] * F m !₂[‖z‖ * cos 0, ‖z‖ * sin 0, ω.ofLp 2]
  have k2 := key (1/2) 0 (fun t => !₂[sin t, 0, cos t]) (fun t i => by
    --> t : ℝ;  i : Fin 3
    --> ⊢ HasDerivAt (fun t => !₂[sin t, 0, cos t].ofLp i) ((rot (1 / 2) 0 !₂[sin t, 0, cos t]).ofLp i) t
    fin_cases i
    --> ⊢ HasDerivAt (fun t => !₂[sin t, 0, cos t].ofLp ((fun i => i) ⟨0, ⋯⟩)) (… ((fun i => i) ⟨0, ⋯⟩)) t
    · simpa [rot] using hasDerivAt_sin t
    --> ⊢ HasDerivAt (fun t => !₂[sin t, 0, cos t].ofLp ((fun i => i) ⟨1, ⋯⟩)) (… ((fun i => i) ⟨1, ⋯⟩)) t
    · simpa [rot] using hasDerivAt_const _ _
    --> ⊢ HasDerivAt (fun t => !₂[sin t, 0, cos t].ofLp ((fun i => i) ⟨2, ⋯⟩)) (… ((fun i => i) ⟨2, ⋯⟩)) t
    · simpa [rot] using hasDerivAt_cos t) w.arg
  --> k2 : ∑ m ∈ ms k, F m !₂[sin w.arg, 0, cos w.arg] * F m !₂[sin w.arg, 0, cos w.arg] = ∑ m ∈ ms k, F m !₂[sin 0, 0, cos 0] * F m !₂[sin 0, 0, cos 0]
  have s1 : sin w.arg = ‖z‖ := by simpa [hw] using Complex.sin_arg w
  have s2 : cos w.arg = ω 2 := by have := Complex.norm_mul_cos_arg w; /-> this : ‖w‖ * cos w.arg = w.re -/ rwa [hw, one_mul] at this
  have e : !₂[‖z‖ * cos z.arg, ‖z‖ * sin z.arg, ω 2] = ω := by
    ext i; /-> i : Fin 3  ⊢ !₂[‖z‖ * cos z.arg, ‖z‖ * sin z.arg, ω.ofLp 2].ofLp i = ω.ofLp i -/ fin_cases i <;> simp [z]
  simp only [e, s1, s2, cos_zero, sin_zero, mul_one, mul_zero, h0, sum_const_zero] at k1 k2
  --> k1 : ∑ x ∈ ms k, F x ω * F x ω = ∑ x ∈ ms k, F x !₂[‖z‖, 0, ω.ofLp 2] * F x !₂[‖z‖, 0, ω.ofLp 2]
  --> k2 : ∑ x ∈ ms k, F x !₂[‖z‖, 0, ω.ofLp 2] * F x !₂[‖z‖, 0, ω.ofLp 2] = 0
  exact mul_self_eq_zero.1 ((sum_eq_zero_iff_of_nonneg fun _ _ => mul_self_nonneg _).1 (k1.trans k2) m hm)
def YY (l k L : ℕ) (M : ℤ) (x y : Space) : ℝ := ∑ a ∈ ms l, ∑ b ∈ ms k, CG l k L a b M * (Y l a x * Y k b y)
lemma YY_diag (l k : ℕ) {L M} (hM : M ∈ ms L) {ω : Space} (hω : ‖ω‖ = 1) : YY l k L M ω ω = gh l k L * Y L M ω := by
  rw [← sub_eq_zero]
  --> ⊢ YY l k L M ω ω - gh l k L * Y L M ω = 0
  refine Mult.zero (F := fun M ω => YY l k L M ω ω - gh l k L * Y L M ω) ?_ ?_ hω hM
  --> ⊢ Mult L fun M ω => YY l k L M ω ω - gh l k L * Y L M ω
  · intro u v γ t h m
    --> u v : ℝ;  γ : ℝ → Space;  t : ℝ
    --> h : ∀ (i : Fin 3), HasDerivAt (fun t => (γ t).ofLp i) ((rot u v (γ t)).ofLp i) t;  m : ℤ
    --> ⊢ HasDerivAt (fun t => (fun M ω => YY l k L M ω ω - gh l k L * Y L M ω) m (γ t)) (gen u v L (fun x => (fun M ω => YY l k L M ω ω - gh l k L * Y L M ω) x (γ t)) m) t
    refine ((HasDerivAt.fun_sum (u := ms l) fun a _ => HasDerivAt.fun_sum (u := ms k) fun b _ =>
      ((Y_mult l u v γ t h a).fun_mul (Y_mult k u v γ t h b)).const_mul (CG l k L a b m)).fun_sub
      ((Y_mult L u v γ t h m).const_mul (gh l k L))).congr_deriv ?_
    --> ⊢ ∑ i ∈ ms l, ∑ i_1 ∈ ms k, CG l k L i i_1 m * (gen u v l (fun x => Y l x (γ t)) i * Y k i_1 (γ t) + Y l i (γ t) * gen u v k (fun x => Y k x (γ t)) i_1) - gh l k L * gen u v L (fun x => Y L x (γ t)) m = gen u v L … m
    have : gen u v L (fun M => YY l k L M (γ t) (γ t) - gh l k L * Y L M (γ t)) m =
      gen u v L (fun M => YY l k L M (γ t) (γ t)) m - gh l k L * gen u v L (Y L · (γ t)) m := by simp only [gen]; ring
    rw [this]; congr 1
    --> ⊢ … = gen u v L (fun M => YY l k L M (γ t) (γ t)) m
    rw [← sub_eq_zero]
    --> ⊢ ∑ i ∈ ms l, ∑ i_1 ∈ ms k, CG l k L i i_1 m * (gen u v l (fun x => Y l x (γ t)) i * Y k i_1 (γ t) + Y l i (γ t) * gen u v k (fun x => Y k x (γ t)) i_1) - gen u v L (fun M => YY l k L M (γ t) (γ t)) m = 0
    refine Eq.trans ?_ (skew2 u v l k (CG l k L · · m) (fun a b => Y l a (γ t) * Y k b (γ t)))
    --> ⊢ … = ∑ a ∈ ms l, ∑ b ∈ ms k, (gen u v l (fun x => CG l k L x b m) a * (Y l a (γ t) * Y k b (γ t)) + CG l k L a b m * gen u v l (fun x => Y l x (γ t) * Y k b (γ t)) a + (gen u v k (fun x2 => CG l k L a x2 m) b * (Y l a (γ t) * Y k b (γ t)) + CG l k L a b m * gen u v k (fun b => Y l a (γ t) * Y k b (γ t)) b))
    simp only [gen, YY, mul_sum, ← sum_sub_distrib, ← sum_add_distrib]
    refine sum_congr rfl fun a _ => sum_congr rfl fun b _ => ?_
    --> a : ℤ;  x✝¹ : a ∈ ms l;  b : ℤ;  x✝ : b ∈ ms k  ⊢ (long)
    have := CG_inv l k L u v a b m
    --> this : gen u v l (fun x => CG l k L x b m) a + gen u v k (fun x => CG l k L a x m) b + gen u v L (CG l k L a b) m = 0
    --> ⊢ (long)
    simp only [gen] at this
    --> this : u * (cc l a * CG l k L (a + 1) b m - cc l (a - 1) * CG l k L (a - 1) b m) + v * (↑a * sg a * CG l k L (-a) b m) + (u * (cc k b * CG l k L a (b + 1) m - cc k (b - 1) * CG l k L a (b - 1) m) + v * (↑b * sg b * CG l k L a (-b) m)) + (u * (cc L m * CG l k L a b (m + 1) - cc L (m - 1) * CG l k L a b (m - 1)) + v * (↑m * sg m * CG l k L a b (-m))) = 0
    --> ⊢ (long)
    linear_combination (-(Y l a (γ t) * Y k b (γ t))) * this
  --> ⊢ ∀ (m : ℤ), YY l k L m !₂[0, 0, 1] !₂[0, 0, 1] - gh l k L * Y L m !₂[0, 0, 1] = 0
  · intro m
    --> m : ℤ
    simp [YY, Y_pole, zero_ms]
    --> ⊢ (CG l k L 0 0 m * (√(2 * ↑l + 1) * √(2 * ↑k + 1)) - if m = 0 then gh l k L * √(2 * ↑L + 1) else 0) = 0
    split_ifs with h
    --> h : m = 0  ⊢ CG l k L 0 0 m * (√(2 * ↑l + 1) * √(2 * ↑k + 1)) - gh l k L * √(2 * ↑L + 1) = 0
    · subst h; rw [gh, div_mul_cancel₀ _ (by positivity)]; /-> ⊢ CG l k L 0 0 0 * (√(2 * ↑l + 1) * √(2 * ↑k + 1)) - CG l k L 0 0 0 * √(2 * ↑l + 1) * √(2 * ↑k + 1) = 0 -/ ring
    --> h : ¬m = 0  ⊢ CG l k L 0 0 m * (√(2 * ↑l + 1) * √(2 * ↑k + 1)) - 0 = 0
    · have := CG_inv l k L 0 1 0 0 (-m)
      --> this : gen 0 1 l (fun x => CG l k L x 0 (-m)) 0 + gen 0 1 k (fun x => CG l k L 0 x (-m)) 0 + gen 0 1 L (CG l k L 0 0) (-m) = 0
      simp [gen, h, sg_ne] at this
      --> this : CG l k L 0 0 m = 0
      simp [this]
def Gt (l k n : ℕ) (a b c : ℤ) : ℝ := gh l k n * CG l k n a b c
lemma Y_mul {l k n : ℕ} (hn : l + k < n) {a b} (ha : a ∈ ms l) (hb : b ∈ ms k) {ω : Space} (hω : ‖ω‖ = 1) :
    Y l a ω * Y k b ω = ∑ L ∈ range n, ∑ M ∈ ms L, Gt l k L a b M * Y L M ω := by
  refine (CG_expand hn (fun a b => Y l a ω * Y k b ω) ha hb).trans ?_
  --> ⊢ ∑ L ∈ range n, ∑ M ∈ ms L, CG l k L a b M * ∑ c ∈ ms l, ∑ d ∈ ms k, CG l k L c d M * (Y l c ω * Y k d ω) = …
  refine sum_congr rfl fun L _ => sum_congr rfl fun M hM => ?_
  --> L : ℕ;  x✝ : L ∈ range n;  M : ℤ;  hM : M ∈ ms L
  --> ⊢ CG l k L a b M * ∑ c ∈ ms l, ∑ d ∈ ms k, CG l k L c d M * (Y l c ω * Y k d ω) = Gt l k L a b M * Y L M ω
  rw [← YY, YY_diag l k hM hω, Gt]; /-> ⊢ CG l k L a b M * (gh l k L * Y L M ω) = gh l k L * CG l k L a b M * Y L M ω -/ ring

lemma sph_one : ∫ _ω, (1:ℝ) ∂solidAngle = 4 * π := by
  rw [integral_solidAngle continuous_const]; simp; ring
lemma sph_sum {ι : Type} (s : Finset ι) {f : ι → Space → ℝ} (h : ∀ i, Continuous (f i)) :
    ∫ ω, ∑ i ∈ s, f i ω ∂solidAngle = ∑ i ∈ s, ∫ ω, f i ω ∂solidAngle :=
  integral_finset_sum _ fun i _ => integrable_solidAngle (h i)
lemma sph_lin4 {F : Space → ℝ} (h0 : ∫ ω, F ω ∂solidAngle = 0) (a b c d : ℝ) {f g h k : Space → ℝ}
    (hf : Continuous f) (hg : Continuous g) (hh : Continuous h) (hk : Continuous k) (s : ℝ)
    (e : ∀ ω, ‖ω‖ = 1 → a * f ω + b * g ω + c * h ω + d * k ω = s * F ω) :
    a * (∫ ω, f ω ∂solidAngle) + b * (∫ ω, g ω ∂solidAngle) + c * (∫ ω, h ω ∂solidAngle) + d * (∫ ω, k ω ∂solidAngle) = 0 := by
  have := solidAngle_congr e
  --> this : ∫ (ω : Space), a * f ω + b * g ω + c * h ω + d * k ω ∂solidAngle = ∫ (ω : Space), s * F ω ∂solidAngle
  rw [integral_const_mul, h0, mul_zero, integral_add, integral_add, integral_add] at this
  --> this : ∫ (a_1 : Space), a * f a_1 ∂solidAngle + ∫ (a : Space), b * g a ∂solidAngle + ∫ (a : Space), c * h a ∂solidAngle + ∫ (a : Space), d * k a ∂solidAngle = 0
  · simpa only [integral_const_mul] using this
  --> this : ∫ (a_1 : Space), a * f a_1 + b * g a_1 ∂solidAngle + ∫ (a : Space), c * h a ∂solidAngle + ∫ (a : Space), d * k a ∂solidAngle = 0
  --> ⊢ Integrable (fun a_1 => a * f a_1) solidAngle
  all_goals exact integrable_solidAngle (by fun_prop)
def rho (a b : ℝ) (n ω : Space) : ℝ := √((b - a) ^ 2 + a * b * ‖ω - n‖ ^ 2)
section Laplace
variable {a b : ℝ} {n : Space} (ha : 0 < a) (hab : a < b) (hn : ‖n‖ = 1)
include ha hab
lemma rho_arg (ω : Space) : 0 < (b - a) ^ 2 + a * b * ‖ω - n‖ ^ 2 := by
  have := sub_pos.2 hab; have := ha.trans hab; /-> this✝ : 0 < b - a;  this : 0 < b -/ positivity
lemma rho_pos (ω : Space) : 0 < rho a b n ω := sqrt_pos.2 (rho_arg ha hab ω)
lemma rho_smooth : ContDiff ℝ (⊤ : ℕ∞) (rho a b n) :=
  ContDiff.sqrt (contDiff_const.add (contDiff_const.mul ((contDiff_id.sub contDiff_const).norm_sq ℝ))) fun ω => (rho_arg ha hab ω).ne'
include hn
lemma rho_inner {ω : Space} (hω : ‖ω‖ = 1) : inner ℝ n ω = (a ^ 2 + b ^ 2 - rho a b n ω ^ 2) / (2 * a * b) := by
  have := ha.trans hab
  --> this : 0 < b
  rw [rho, sq_sqrt (rho_arg ha hab ω).le, norm_sub_sq_real, hn, hω, real_inner_comm]; field_simp; /-> ⊢ inner ℝ ω n * a * b * 2 = a ^ 2 + b ^ 2 - ((b - a) ^ 2 + a * b * (1 - inner ℝ ω n * 2 + 1)) -/ ring
omit hn in
lemma rho_parts {G G' : ℝ → ℝ} (hG : ∀ r > 0, ContDiffAt ℝ (⊤ : ℕ∞) G r) (hd : ∀ r > 0, HasDerivAt G (G' r) r)
    (f l m) (v : Space) :
    ∫ ω, G' (rho a b n ω) / rho a b n ω * (a * b) * (inner ℝ n ω * inner ℝ v ω - inner ℝ n v) * Qf f l ω m +
      G (rho a b n ω) * (pd v (Qf f l · m) ω - (l + 2) * inner ℝ v ω * Qf f l ω m) ∂solidAngle = 0 := by
  have hs : ContDiff ℝ (⊤ : ℕ∞) fun ω => G (rho a b n ω) :=
    contDiff_iff_contDiffAt.2 fun ω => (hG _ (rho_pos ha hab ω)).comp ω (rho_smooth ha hab).contDiffAt
  refine (solidAngle_congr fun ω hω => ?_).trans (solidAngle_by_parts (hs.mul (Qf_smooth f l m)) v)
  --> ω : Space;  hω : ‖ω‖ = 1
  --> ⊢ … = pd v (fun x => G (rho a b n x) * Qf f l x m) ω - inner ℝ v ω * (pd ω (fun x => G (rho a b n x) * Qf f l x m) ω + 2 * (G (rho a b n ω) * Qf f l ω m))
  have h1 : HasFDerivAt (rho a b n) _ ω := (((((hasFDerivAt_id ω).sub_const n).norm_sq).const_mul (a * b)).const_add ((b - a) ^ 2)).sqrt (rho_arg ha hab ω).ne'
  --> h1 : HasFDerivAt (rho a b n) ((1 / (2 * √((b - a) ^ 2 + a * b * ‖id ω - n‖ ^ 2))) • (a * b) • 2 • (innerSL ℝ) (id ω - n) ∘SL ContinuousLinearMap.id ℝ Space) ω
  have h2 : HasFDerivAt (fun ω => G (rho a b n ω) * Qf f l ω m) _ ω :=
    ((hd _ (rho_pos ha hab ω)).comp_hasFDerivAt ω h1).mul (((Qf_smooth f l m).differentiable (by simp)) ω).hasFDerivAt
  --> h2 : HasFDerivAt (fun ω => G (rho a b n ω) * Qf f l ω m) ((G ∘ rho a b n) ω • fderiv ℝ (fun x => Qf f l x m) ω + Qf f l ω m • G' (rho a b n ω) • (1 / (2 * √((b - a) ^ 2 + a * b * ‖id ω - n‖ ^ 2))) • (a * b) • 2 • (innerSL ℝ) (id ω - n) ∘SL ContinuousLinearMap.id ℝ Space) ω
  have e : ∀ v, pd v (fun ω => G (rho a b n ω) * Qf f l ω m) ω = G (rho a b n ω) * pd v (Qf f l · m) ω +
      G' (rho a b n ω) / rho a b n ω * (a * b) * (inner ℝ ω v - inner ℝ n v) * Qf f l ω m := fun v => by
    --> ⊢ pd v (fun ω => G (rho a b n ω) * Qf f l ω m) ω = G (rho a b n ω) * pd v (fun x => Qf f l x m) ω + … * (inner ℝ ω v - inner ℝ n v) * Qf f l ω m
    rw [pd, h2.fderiv]; simp [pd, rho]; /-> ⊢ Qf f l ω m * (G' √((b - a) ^ 2 + a * b * ‖ω - n‖ ^ 2) * ((√((b - a) ^ 2 + a * b * ‖ω - n‖ ^ 2))⁻¹ * 2⁻¹ * (a * b * (2 * (inner ℝ ω v - inner ℝ n v))))) = G' √((b - a) ^ 2 + a * b * ‖ω - n‖ ^ 2) / √((b - a) ^ 2 + a * b * ‖ω - n‖ ^ 2) * (a * b) * (inner ℝ ω v - inner ℝ n v) * Qf f l ω m -/ ring
  rw [e, e, euler_Qf, real_inner_self_eq_norm_sq, hω, real_inner_comm v ω]; /-> ⊢ … = G (rho a b n ω) * pd v (fun x => Qf f l x m) ω + G' (rho a b n ω) / rho a b n ω * (a * b) * (inner ℝ v ω - inner ℝ n v) * Qf f l ω m - inner ℝ v ω * (G (rho a b n ω) * (↑l * Qf f l ω m) + G' (rho a b n ω) / rho a b n ω * (a * b) * (1 ^ 2 - inner ℝ n ω) * Qf f l ω m + 2 * (G (rho a b n ω) * Qf f l ω m)) -/ ring

lemma laplace_aux (l : ℕ) (f m) :
    (∫ ω, (rho a b n ω)⁻¹ ^ 3 * Qf f l ω m ∂solidAngle) = 4 * π * Qf f l n m * (a ^ l / b ^ (l + 1)) / (b ^ 2 - a ^ 2) ∧
    (∫ ω, (rho a b n ω)⁻¹ * Qf f l ω m ∂solidAngle) = 4 * π * Qf f l n m * (a ^ l / b ^ (l + 1)) / (2 * l + 1) ∧
    (∫ ω, rho a b n ω * Qf f l ω m ∂solidAngle) = 4 * π * Qf f l n m * (a ^ l / b ^ (l + 1)) / (2 * l + 1) *
      (a ^ 2 / (2 * l + 3) - b ^ 2 / (2 * l - 1)) := by
  have hb := ha.trans hab
  --> hb : 0 < b
  have hd : 0 < b ^ 2 - a ^ 2 := by nlinarith
  have hp := rho_pos (n := n) ha hab
  --> hp : ∀ (ω : Space), 0 < rho a b n ω
  have c0 := (rho_smooth (n := n) ha hab).continuous
  --> c0 : Continuous (rho a b n)
  have c1 : Continuous fun ω => (rho a b n ω)⁻¹ := c0.inv₀ fun ω => (hp ω).ne'
  have C3 : ∀ f l, Continuous fun ω => (rho a b n ω)⁻¹ ^ 3 * Qf f l ω m := fun f l => (c1.pow 3).mul (Qf_cont f l m)
  have C1 : ∀ f l, Continuous fun ω => (rho a b n ω)⁻¹ * Qf f l ω m := fun f l => c1.mul (Qf_cont f l m)
  have C0 : ∀ f l, Continuous fun ω => (rho a b n ω) * Qf f l ω m := fun f l => c0.mul (Qf_cont f l m)
  have nn : inner ℝ n n = 1 := by simp [hn]
  have e2 := fun f l => sph_lin4 (rho_parts (n := n) ha hab (fun r hr => contDiffAt_inv ℝ hr.ne') (fun r hr => hasDerivAt_inv hr.ne') f l m n)
    (-(b ^ 2 - a ^ 2) ^ 2) (-2 * (l + 1) * (a ^ 2 + b ^ 2)) (2 * l + 3) (4 * a * b * l) (C3 f l) (C1 f l) (C0 f l) (C1 (step n f) (l - 1)) (4 * a * b)
    (fun ω hω => by have := hp ω; rw [pd_Qf, nn, rho_inner ha hab hn hω]; field_simp; ring)
  --> e2 : ∀ (f : ℤ → ℝ) (l : ℕ), -(b ^ 2 - a ^ 2) ^ 2 * ∫ (ω : Space), (rho a b n ω)⁻¹ ^ 3 * Qf f l ω m ∂solidAngle + -2 * (↑l + 1) * (a ^ 2 + b ^ 2) * ∫ (ω : Space), (rho a b n ω)⁻¹ * Qf f l ω m ∂solidAngle + (2 * ↑l + 3) * ∫ (ω : Space), rho a b n ω * Qf f l ω m ∂solidAngle + 4 * a * b * ↑l * ∫ (ω : Space), (rho a b n ω)⁻¹ * Qf (step n f) (l - 1) ω m ∂solidAngle = 0
  induction l generalizing f with
  | zero =>
    --> ⊢ ∫ (ω : Space), (rho a b n ω)⁻¹ ^ 3 * Qf f 0 ω m ∂solidAngle = 4 * π * Qf f 0 n m * (a ^ 0 / b ^ (0 + 1)) / (b ^ 2 - a ^ 2) ∧ ∫ (ω : Space), (rho a b n ω)⁻¹ * Qf f 0 ω m ∂solidAngle = 4 * π * Qf f 0 n m * (a ^ 0 / b ^ (0 + 1)) / (2 * ↑0 + 1) ∧ ∫ (ω : Space), rho a b n ω * Qf f 0 ω m ∂solidAngle = 4 * π * Qf f 0 n m * (a ^ 0 / b ^ (0 + 1)) / (2 * ↑0 + 1) * (a ^ 2 / (2 * ↑0 + 3) - b ^ 2 / (2 * ↑0 - 1))
    have hu : 0 < b - a := by linarith
    have e := fun p q : ℝ => sph_lin4 (rho_parts (n := n) ha hab (G := fun r => (p * r + q) / ((r + (b - a)) * (r + (b + a))))
      (fun r hr => by fun_prop (disch := positivity))
      (fun r hr => (((hasDerivAt_id' r).const_mul p).add_const q).fun_div (((hasDerivAt_id' r).add_const (b - a)).fun_mul ((hasDerivAt_id' r).add_const (b + a))) (by positivity)) f 0 m n)
      0 (p * (b ^ 2 - a ^ 2) - 2 * b * q) (3 * p) ((2 * q - 4 * b * p) * f m) (C3 f 0) (C1 f 0) (C0 f 0) (continuous_const (y := 1)) (4 * a * b)
      (fun ω hω => by have := hp ω; rw [pd_Qf, nn, rho_inner ha hab hn hω]; simp only [Qf, Nat.cast_zero]; field_simp; /-> p q : ℝ;  ω : Space;  hω : ‖ω‖ = 1;  this : 0 < rho a b n ω  ⊢ (long) -/ ring)
    --> e : ∀ (p q : ℝ), 0 * ∫ (ω : Space), (rho a b n ω)⁻¹ ^ 3 * Qf f 0 ω m ∂solidAngle + (p * (b ^ 2 - a ^ 2) - 2 * b * q) * ∫ (ω : Space), (rho a b n ω)⁻¹ * Qf f 0 ω m ∂solidAngle + 3 * p * ∫ (ω : Space), rho a b n ω * Qf f 0 ω m ∂solidAngle + (2 * q - 4 * b * p) * f m * ∫ (ω : Space), 1 ∂solidAngle = 0
    have e0 := e 0 1; have e1 := e 1 (2 * b); have e3 := e2 f 0
    --> e0 : 0 * ∫ (ω : Space), (rho a b n ω)⁻¹ ^ 3 * Qf f 0 ω m ∂solidAngle + (0 * (b ^ 2 - a ^ 2) - 2 * b * 1) * ∫ (ω : Space), (rho a b n ω)⁻¹ * Qf f 0 ω m ∂solidAngle + 3 * 0 * ∫ (ω : Space), rho a b n ω * Qf f 0 ω m ∂solidAngle + (2 * 1 - 4 * b * 0) * f m * ∫ (ω : Space), 1 ∂solidAngle = 0
    --> e1 : 0 * ∫ (ω : Space), (rho a b n ω)⁻¹ ^ 3 * Qf f 0 ω m ∂solidAngle + (1 * (b ^ 2 - a ^ 2) - 2 * b * (2 * b)) * ∫ (ω : Space), (rho a b n ω)⁻¹ * Qf f 0 ω m ∂solidAngle + 3 * 1 * ∫ (ω : Space), rho a b n ω * Qf f 0 ω m ∂solidAngle + (2 * (2 * b) - 4 * b * 1) * f m * ∫ (ω : Space), 1 ∂solidAngle = 0
    --> e3 : -(b ^ 2 - a ^ 2) ^ 2 * ∫ (ω : Space), (rho a b n ω)⁻¹ ^ 3 * Qf f 0 ω m ∂solidAngle + -2 * (↑0 + 1) * (a ^ 2 + b ^ 2) * ∫ (ω : Space), (rho a b n ω)⁻¹ * Qf f 0 ω m ∂solidAngle + (2 * ↑0 + 3) * ∫ (ω : Space), rho a b n ω * Qf f 0 ω m ∂solidAngle + 4 * a * b * ↑0 * ∫ (ω : Space), (rho a b n ω)⁻¹ * Qf (step n f) (0 - 1) ω m ∂solidAngle = 0
    rw [sph_one] at e0 e1
    --> e0 : … + (2 * 1 - 4 * b * 0) * f m * (4 * π) = 0
    --> e1 : … + (2 * (2 * b) - 4 * b * 1) * f m * (4 * π) = 0
    rw [show Qf f 0 n m = f m from rfl]
    --> ⊢ … = 4 * π * f m * (a ^ 0 / b ^ (0 + 1)) / (b ^ 2 - a ^ 2) ∧ … = 4 * π * f m * (a ^ 0 / b ^ (0 + 1)) / (2 * ↑0 + 1) ∧ … = 4 * π * f m * (a ^ 0 / b ^ (0 + 1)) / (2 * ↑0 + 1) * …
    generalize (∫ ω, (rho a b n ω)⁻¹ ^ 3 * Qf f 0 ω m ∂solidAngle) = X at e0 e1 e3 ⊢
    --> X : ℝ;  e0 : 0 * X + … + … + (2 * 1 - 4 * b * 0) * f m * (4 * π) = 0;  e1 : 0 * X + … + … + … = 0
    --> e3 : -(b ^ 2 - a ^ 2) ^ 2 * X + … + … + … = 0
    --> ⊢ X = 4 * π * f m * (a ^ 0 / b ^ (0 + 1)) / (b ^ 2 - a ^ 2) ∧ ∫ (ω : Space), (rho a b n ω)⁻¹ * Qf f 0 ω m ∂solidAngle = 4 * π * f m * (a ^ 0 / b ^ (0 + 1)) / (2 * ↑0 + 1) ∧ ∫ (ω : Space), rho a b n ω * Qf f 0 ω m ∂solidAngle = 4 * π * f m * (a ^ 0 / b ^ (0 + 1)) / (2 * ↑0 + 1) * (a ^ 2 / (2 * ↑0 + 3) - b ^ 2 / (2 * ↑0 - 1))
    generalize (∫ ω, (rho a b n ω)⁻¹ * Qf f 0 ω m ∂solidAngle) = U at e0 e1 e3 ⊢
    --> U : ℝ
    --> e0 : 0 * X + (0 * (b ^ 2 - a ^ 2) - 2 * b * 1) * U + … + (2 * 1 - 4 * b * 0) * f m * (4 * π) = 0
    --> e1 : 0 * X + … * U + … + … = 0
    --> e3 : -(b ^ 2 - a ^ 2) ^ 2 * X + -2 * (↑0 + 1) * (a ^ 2 + b ^ 2) * U + … + … = 0
    --> ⊢ X = 4 * π * f m * (a ^ 0 / b ^ (0 + 1)) / (b ^ 2 - a ^ 2) ∧ U = 4 * π * f m * (a ^ 0 / b ^ (0 + 1)) / (2 * ↑0 + 1) ∧ ∫ (ω : Space), rho a b n ω * Qf f 0 ω m ∂solidAngle = 4 * π * f m * (a ^ 0 / b ^ (0 + 1)) / (2 * ↑0 + 1) * (a ^ 2 / (2 * ↑0 + 3) - b ^ 2 / (2 * ↑0 - 1))
    generalize (∫ ω, (rho a b n ω) * Qf f 0 ω m ∂solidAngle) = V at e0 e1 e3 ⊢
    --> V : ℝ
    --> e0 : 0 * X + (0 * (b ^ 2 - a ^ 2) - 2 * b * 1) * U + 3 * 0 * V + (2 * 1 - 4 * b * 0) * f m * (4 * π) = 0
    --> e1 : … + 3 * 1 * V + … = 0;  e3 : … + (2 * ↑0 + 3) * V + … = 0
    --> ⊢ X = 4 * π * f m * (a ^ 0 / b ^ (0 + 1)) / (b ^ 2 - a ^ 2) ∧ U = 4 * π * f m * (a ^ 0 / b ^ (0 + 1)) / (2 * ↑0 + 1) ∧ V = 4 * π * f m * (a ^ 0 / b ^ (0 + 1)) / (2 * ↑0 + 1) * (a ^ 2 / (2 * ↑0 + 3) - b ^ 2 / (2 * ↑0 - 1))
    clear e e2
    have hU : U = 4 * π * f m / b := by field_simp; /-> ⊢ U * b = 4 * π * f m -/ linarith
    have hV : V = (3 * b ^ 2 + a ^ 2) / 3 * U := by linarith
    have hX : X = U / (b ^ 2 - a ^ 2) := by
      rw [eq_div_iff hd.ne']; apply mul_right_cancel₀ hd.ne'; push_cast at e3; /-> e3 : -(b ^ 2 - a ^ 2) ^ 2 * X + -2 * (0 + 1) * (a ^ 2 + b ^ 2) * U + (2 * 0 + 3) * V + 4 * a * b * 0 * ∫ (ω : Space), (rho a b n ω)⁻¹ * Qf (step n f) 0 ω m ∂solidAngle = 0  ⊢ X * (b ^ 2 - a ^ 2) * (b ^ 2 - a ^ 2) = U * (b ^ 2 - a ^ 2) -/ linarith
    rw [hX, hV, hU]; norm_num
    --> ⊢ 4 * π * f m / b / (b ^ 2 - a ^ 2) = 4 * π * f m * b⁻¹ / (b ^ 2 - a ^ 2) ∧ 4 * π * f m / b = 4 * π * f m * b⁻¹ ∧ (3 * b ^ 2 + a ^ 2) / 3 * (4 * π * f m / b) = 4 * π * f m * b⁻¹ * (a ^ 2 / 3 - b ^ 2 / -1)
    refine ⟨?_, ?_, ?_⟩ <;> ring
  | succ l ih =>
    --> ih : ∀ (f : ℤ → ℝ), ∫ (ω : Space), (rho a b n ω)⁻¹ ^ 3 * Qf f l ω m ∂solidAngle = 4 * π * Qf f l n m * (a ^ l / b ^ (l + 1)) / (b ^ 2 - a ^ 2) ∧ ∫ (ω : Space), (rho a b n ω)⁻¹ * Qf f l ω m ∂solidAngle = 4 * π * Qf f l n m * (a ^ l / b ^ (l + 1)) / (2 * ↑l + 1) ∧ ∫ (ω : Space), rho a b n ω * Qf f l ω m ∂solidAngle = 4 * π * Qf f l n m * (a ^ l / b ^ (l + 1)) / (2 * ↑l + 1) * (a ^ 2 / (2 * ↑l + 3) - b ^ 2 / (2 * ↑l - 1))
    --> ⊢ (long)
    have parts : ∀ {G G' : ℝ → ℝ}, (∀ r > 0, ContDiffAt ℝ (⊤ : ℕ∞) G r) → (∀ r > 0, HasDerivAt G (G' r) r) →
        (Continuous fun ω => G (rho a b n ω)) → (Continuous fun ω => G' (rho a b n ω) / rho a b n ω) →
        ∫ ω, G' (rho a b n ω) / rho a b n ω * (a * b) * (inner ℝ n ω * Qf f (l + 1) ω m - Qf (step n f) l ω m) -
          G (rho a b n ω) * (l + 2) * Qf f (l + 1) ω m ∂solidAngle = 0 := by
      intro G G' h1 h2 h3 h4
      --> G G' : ℝ → ℝ;  h1 : ∀ r > 0, ContDiffAt ℝ (↑⊤) G r;  h2 : ∀ r > 0, HasDerivAt G (G' r) r
      --> h3 : Continuous fun ω => G (rho a b n ω);  h4 : Continuous fun ω => G' (rho a b n ω) / rho a b n ω
      have := sum_eq_zero (s := univ) fun k _ => rho_parts (n := n) ha hab h1 h2 (step (unit k) f) l m (unit k)
      --> this : ∑ x, ∫ (ω : Space), G' (rho a b n ω) / rho a b n ω * (a * b) * (inner ℝ n ω * inner ℝ (unit x) ω - inner ℝ n (unit x)) * Qf (step (unit x) f) l ω m + G (rho a b n ω) * (pd (unit x) (fun x_1 => Qf (step (unit x) f) l x_1 m) ω - (↑l + 2) * inner ℝ (unit x) ω * Qf (step (unit x) f) l ω m) ∂solidAngle = 0
      rw [← sph_sum _ (fun k => by
        --> k : Fin 3
        --> ⊢ Continuous fun ω => … * (inner ℝ n ω * inner ℝ (unit k) ω - inner ℝ n (unit k)) * Qf (step (unit k) f) l ω m + G (rho a b n ω) * (pd (unit k) (fun x => Qf (step (unit k) f) l x m) ω - (↑l + 2) * inner ℝ (unit k) ω * Qf (step (unit k) f) l ω m)
        simp only [pd_Qf]
        --> ⊢ Continuous fun ω => … + G (rho a b n ω) * (↑l * Qf (step (unit k) (step (unit k) f)) (l - 1) ω m - …)
        exact (((h4.mul continuous_const).mul (by fun_prop)).mul (by fun_prop)).add (h3.mul (by fun_prop)))] at this
      --> this : ∫ (ω : Space), ∑ i, (… * (inner ℝ n ω * inner ℝ (unit i) ω - inner ℝ n (unit i)) * Qf (step (unit i) f) l ω m + G (rho a b n ω) * (pd (unit i) (fun x => Qf (step (unit i) f) l x m) ω - (↑l + 2) * inner ℝ (unit i) ω * Qf (step (unit i) f) l ω m)) ∂solidAngle = 0
      refine (solidAngle_congr fun ω hω => ?_).trans this
      --> ω : Space;  hω : ‖ω‖ = 1
      --> ⊢ … = ∑ i, (G' (rho a b n ω) / rho a b n ω * (a * b) * (inner ℝ n ω * inner ℝ (unit i) ω - inner ℝ n (unit i)) * Qf (step (unit i) f) l ω m + G (rho a b n ω) * (pd (unit i) (fun x => Qf (step (unit i) f) l x m) ω - (↑l + 2) * inner ℝ (unit i) ω * Qf (step (unit i) f) l ω m))
      have hl := lap_Qf f l m ω
      --> hl : ∑ k, pd (unit k) (fun x => Qf (step (unit k) f) l x m) ω = 0
      have i1 : ∀ k (ω : Space), inner ℝ (unit k) ω = ω k := fun k ω => by simp [unit, EuclideanSpace.inner_single_left]
      have lin : ∀ v : Space, Qf (step v f) l ω m = ∑ k, v k * Qf (step (unit k) f) l ω m := fun v => by
        --> v : Space  ⊢ Qf (step v f) l ω m = ∑ k, v.ofLp k * Qf (step (unit k) f) l ω m
        simp [Qf_step, step, Fin.sum_univ_three, unit]; /-> ⊢ 2 * v.ofLp 2 * Qf f l ω m + v.ofLp 0 * (Qf f l ω (m + 1) - Qf f l ω (m - 1)) + sg m * v.ofLp 1 * (Qf f l ω (1 - m) + Qf f l ω (-1 - m)) = v.ofLp 0 * (Qf f l ω (m + 1) - Qf f l ω (m - 1)) + v.ofLp 1 * (sg m * (Qf f l ω (1 - m) + Qf f l ω (-1 - m))) + v.ofLp 2 * (2 * Qf f l ω m) -/ ring
      rw [show Qf f (l + 1) ω m = Qf (step ω f) l ω m by rw [Qf_step]; rfl, lin ω, lin n]
      --> ⊢ … * (inner ℝ n ω * ∑ k, ω.ofLp k * Qf (step (unit k) f) l ω m - ∑ k, n.ofLp k * Qf (step (unit k) f) l ω m) - G (rho a b n ω) * (↑l + 2) * ∑ k, ω.ofLp k * Qf (step (unit k) f) l ω m = …
      simp only [← real_inner_comm n (unit _), i1, Fin.sum_univ_three] at hl ⊢
      --> hl : pd (unit 0) (fun x => Qf (step (unit 0) f) l x m) ω + pd (unit 1) (fun x => Qf (step (unit 1) f) l x m) ω + pd (unit 2) (fun x => Qf (step (unit 2) f) l x m) ω = 0
      --> ⊢ (long)
      linear_combination (-G (rho a b n ω)) * hl
    have e0 := sph_lin4 (parts (fun r hr => contDiffAt_inv ℝ hr.ne') (fun r hr => hasDerivAt_inv hr.ne') c1
      (by simp only [div_eq_mul_inv, ← inv_pow]; /-> ⊢ Continuous fun ω => -(rho a b n ω)⁻¹ ^ 2 * (rho a b n ω)⁻¹ -/ exact (c1.pow 2).neg.mul c1))
      (a ^ 2 + b ^ 2) (2 * l + 3) 0 (-2 * a * b) (C3 f (l + 1)) (C1 f (l + 1)) (C0 f (l + 1)) (C3 (step n f) l) (-2)
      (fun ω hω => by have := hp ω; rw [rho_inner ha hab hn hω]; field_simp; /-> ω : Space;  hω : ‖ω‖ = 1;  this : 0 < rho a b n ω  ⊢ Qf f (l + 1) ω m * (a ^ 2 + b ^ 2 + rho a b n ω ^ 2 * (2 * ↑l + 3) + rho a b n ω ^ 4 * 0) + -(a * b * 2 * Qf (step n f) l ω m) = -(-(Qf f (l + 1) ω m * (a ^ 2 + b ^ 2 - rho a b n ω ^ 2) - a * b * 2 * Qf (step n f) l ω m) - rho a b n ω ^ 2 * Qf f (l + 1) ω m * 2 * (↑l + 2)) -/ ring)
    --> e0 : (a ^ 2 + b ^ 2) * ∫ (ω : Space), (rho a b n ω)⁻¹ ^ 3 * Qf f (l + 1) ω m ∂solidAngle + (2 * ↑l + 3) * ∫ (ω : Space), (rho a b n ω)⁻¹ * Qf f (l + 1) ω m ∂solidAngle + 0 * ∫ (ω : Space), rho a b n ω * Qf f (l + 1) ω m ∂solidAngle + -2 * a * b * ∫ (ω : Space), (rho a b n ω)⁻¹ ^ 3 * Qf (step n f) l ω m ∂solidAngle = 0
    --> ⊢ (long)
    have e1 := sph_lin4 (parts (G := fun r => r) (fun r hr => contDiffAt_id) (fun r hr => hasDerivAt_id' r) c0
      (by simpa using c1))
      0 (a ^ 2 + b ^ 2) (-(2 * l + 5)) (-2 * a * b) (C3 f (l + 1)) (C1 f (l + 1)) (C0 f (l + 1)) (C1 (step n f) l) 2
      (fun ω hω => by have := hp ω; rw [rho_inner ha hab hn hω]; field_simp; /-> ω : Space;  hω : ‖ω‖ = 1;  this : 0 < rho a b n ω  ⊢ Qf f (l + 1) ω m * (0 + rho a b n ω ^ 2 * (a ^ 2 + b ^ 2) + -(rho a b n ω ^ 4 * (2 * ↑l + 5))) + -(rho a b n ω ^ 2 * a * b * 2 * Qf (step n f) l ω m) = rho a b n ω ^ 2 * (Qf f (l + 1) ω m * (a ^ 2 + b ^ 2 - rho a b n ω ^ 2) - a * b * 2 * Qf (step n f) l ω m - rho a b n ω ^ 2 * Qf f (l + 1) ω m * 2 * (↑l + 2)) -/ ring)
    --> e1 : 0 * ∫ (ω : Space), (rho a b n ω)⁻¹ ^ 3 * Qf f (l + 1) ω m ∂solidAngle + (a ^ 2 + b ^ 2) * ∫ (ω : Space), (rho a b n ω)⁻¹ * Qf f (l + 1) ω m ∂solidAngle + -(2 * ↑l + 5) * ∫ (ω : Space), rho a b n ω * Qf f (l + 1) ω m ∂solidAngle + -2 * a * b * ∫ (ω : Space), (rho a b n ω)⁻¹ * Qf (step n f) l ω m ∂solidAngle = 0
    --> ⊢ (long)
    have e3 := e2 f (l + 1)
    --> e3 : -(b ^ 2 - a ^ 2) ^ 2 * ∫ (ω : Space), (rho a b n ω)⁻¹ ^ 3 * Qf f (l + 1) ω m ∂solidAngle + -2 * (↑(l + 1) + 1) * (a ^ 2 + b ^ 2) * ∫ (ω : Space), (rho a b n ω)⁻¹ * Qf f (l + 1) ω m ∂solidAngle + (2 * ↑(l + 1) + 3) * ∫ (ω : Space), rho a b n ω * Qf f (l + 1) ω m ∂solidAngle + 4 * a * b * ↑(l + 1) * ∫ (ω : Space), (rho a b n ω)⁻¹ * Qf (step n f) (l + 1 - 1) ω m ∂solidAngle = 0
    --> ⊢ (long)
    obtain ⟨i1, i2, -⟩ := ih (step n f)
    --> i1 : ∫ (ω : Space), (rho a b n ω)⁻¹ ^ 3 * Qf (step n f) l ω m ∂solidAngle = 4 * π * Qf (step n f) l n m * (a ^ l / b ^ (l + 1)) / (b ^ 2 - a ^ 2)
    --> i2 : ∫ (ω : Space), (rho a b n ω)⁻¹ * Qf (step n f) l ω m ∂solidAngle = 4 * π * Qf (step n f) l n m * (a ^ l / b ^ (l + 1)) / (2 * ↑l + 1)
    --> ⊢ (long)
    rw [Nat.add_sub_cancel] at e3
    --> e3 : … + 4 * a * b * ↑(l + 1) * ∫ (ω : Space), (rho a b n ω)⁻¹ * Qf (step n f) l ω m ∂solidAngle = 0
    --> ⊢ (long)
    rw [i1] at e0; rw [i2] at e1 e3
    --> e0 : … + -2 * a * b * (4 * π * Qf (step n f) l n m * (a ^ l / b ^ (l + 1)) / (b ^ 2 - a ^ 2)) = 0
    --> e1 : … + -2 * a * b * (4 * π * Qf (step n f) l n m * (a ^ l / b ^ (l + 1)) / (2 * ↑l + 1)) = 0
    --> e3 : … + 4 * a * b * ↑(l + 1) * (4 * π * Qf (step n f) l n m * (a ^ l / b ^ (l + 1)) / (2 * ↑l + 1)) = 0
    --> ⊢ (long)
    rw [show 4 * π * Qf f (l + 1) n m * (a ^ (l + 1) / b ^ (l + 1 + 1)) = 4 * π * Qf (step n f) l n m * (a ^ l / b ^ (l + 1)) * (a / b) by
      rw [Qf_step]; simp only [Qf]; field_simp; /-> ⊢ step n (Qf f l n) m * a ^ (l + 1) * b ^ (l + 1) * b = step n (Qf f l n) m * b ^ (l + 1 + 1) * a ^ l * a -/ ring]
    generalize 4 * π * Qf (step n f) l n m * (a ^ l / b ^ (l + 1)) = W at e0 e1 e3 ⊢
    --> W : ℝ;  e0 : … + -2 * a * b * (W / (b ^ 2 - a ^ 2)) = 0;  e1 : … + -2 * a * b * (W / (2 * ↑l + 1)) = 0
    --> e3 : … + 4 * a * b * ↑(l + 1) * (W / (2 * ↑l + 1)) = 0
    --> ⊢ ∫ (ω : Space), (rho a b n ω)⁻¹ ^ 3 * Qf f (l + 1) ω m ∂solidAngle = W * (a / b) / (b ^ 2 - a ^ 2) ∧ ∫ (ω : Space), (rho a b n ω)⁻¹ * Qf f (l + 1) ω m ∂solidAngle = W * (a / b) / (2 * ↑(l + 1) + 1) ∧ ∫ (ω : Space), rho a b n ω * Qf f (l + 1) ω m ∂solidAngle = W * (a / b) / (2 * ↑(l + 1) + 1) * (a ^ 2 / (2 * ↑(l + 1) + 3) - b ^ 2 / (2 * ↑(l + 1) - 1))
    generalize (∫ ω, (rho a b n ω)⁻¹ ^ 3 * Qf f (l + 1) ω m ∂solidAngle) = X at e0 e1 e3 ⊢
    --> X : ℝ;  e0 : (a ^ 2 + b ^ 2) * X + … + … + -2 * a * b * (W / (b ^ 2 - a ^ 2)) = 0
    --> e1 : 0 * X + … + … + -2 * a * b * (W / (2 * ↑l + 1)) = 0
    --> e3 : -(b ^ 2 - a ^ 2) ^ 2 * X + … + … + … = 0  ⊢ X = W * (a / b) / (b ^ 2 - a ^ 2) ∧ …
    generalize (∫ ω, (rho a b n ω)⁻¹ * Qf f (l + 1) ω m ∂solidAngle) = U at e0 e1 e3 ⊢
    --> U : ℝ;  e0 : (a ^ 2 + b ^ 2) * X + (2 * ↑l + 3) * U + … + -2 * a * b * (W / (b ^ 2 - a ^ 2)) = 0
    --> e1 : 0 * X + (a ^ 2 + b ^ 2) * U + … + -2 * a * b * (W / (2 * ↑l + 1)) = 0
    --> e3 : -(b ^ 2 - a ^ 2) ^ 2 * X + … * U + … + … = 0
    --> ⊢ X = W * (a / b) / (b ^ 2 - a ^ 2) ∧ U = W * (a / b) / (2 * ↑(l + 1) + 1) ∧ …
    generalize (∫ ω, (rho a b n ω) * Qf f (l + 1) ω m ∂solidAngle) = V at e0 e1 e3 ⊢
    --> V : ℝ;  e0 : (a ^ 2 + b ^ 2) * X + (2 * ↑l + 3) * U + 0 * V + -2 * a * b * (W / (b ^ 2 - a ^ 2)) = 0
    --> e1 : 0 * X + (a ^ 2 + b ^ 2) * U + -(2 * ↑l + 5) * V + -2 * a * b * (W / (2 * ↑l + 1)) = 0
    --> e3 : … + (2 * ↑(l + 1) + 3) * V + … = 0  ⊢ X = W * (a / b) / (b ^ 2 - a ^ 2) ∧ … ∧ V = …
    clear e2 ih parts i1 i2
    push_cast at e3 ⊢
    --> e3 : -(b ^ 2 - a ^ 2) ^ 2 * X + -2 * (↑l + 1 + 1) * (a ^ 2 + b ^ 2) * U + (2 * (↑l + 1) + 3) * V + 4 * a * b * (↑l + 1) * (W / (2 * ↑l + 1)) = 0
    --> ⊢ X = W * (a / b) / (b ^ 2 - a ^ 2) ∧ U = W * (a / b) / (2 * (↑l + 1) + 1) ∧ V = W * (a / b) / (2 * (↑l + 1) + 1) * (a ^ 2 / (2 * (↑l + 1) + 3) - b ^ 2 / (2 * (↑l + 1) - 1))
    rw [show 2 * ((l:ℝ) + 1) - 1 = 2 * l + 1 by ring]
    --> ⊢ X = W * (a / b) / (b ^ 2 - a ^ 2) ∧ … ∧ V = W * (a / b) / (2 * (↑l + 1) + 1) * (a ^ 2 / (2 * (↑l + 1) + 3) - b ^ 2 / (2 * ↑l + 1))
    have w1 : W / (b ^ 2 - a ^ 2) * (b ^ 2 - a ^ 2) = W := by field_simp
    have w2 : W / (2 * l + 1) * (2 * l + 1) = W := by field_simp
    have hX : X = W / (b ^ 2 - a ^ 2) * (a / b) := by
      rw [← mul_div_assoc, eq_div_iff hb.ne']
      --> ⊢ X * b = W / (b ^ 2 - a ^ 2) * a
      apply mul_left_cancel₀ (show 4 * a ^ 2 * b ≠ 0 by positivity)
      --> ⊢ 4 * a ^ 2 * b * (X * b) = 4 * a ^ 2 * b * (W / (b ^ 2 - a ^ 2) * a)
      linear_combination e3 + e1 + (a ^ 2 + b ^ 2) * e0 + 2 * a * b * w1 - 2 * a * b * w2
    have hU : U = (2 * a * b * (W / (b ^ 2 - a ^ 2)) - (a ^ 2 + b ^ 2) * X) / (2 * l + 3) := by
      rw [eq_div_iff (by positivity)]; /-> ⊢ U * (2 * ↑l + 3) = 2 * a * b * (W / (b ^ 2 - a ^ 2)) - (a ^ 2 + b ^ 2) * X -/ linarith
    have hV : V = ((a ^ 2 + b ^ 2) * U - 2 * a * b * (W / (2 * l + 1))) / (2 * l + 5) := by
      rw [eq_div_iff (by positivity)]; /-> ⊢ V * (2 * ↑l + 5) = (a ^ 2 + b ^ 2) * U - 2 * a * b * (W / (2 * ↑l + 1)) -/ linarith
    rw [hV, hU, hX]
    --> ⊢ W / (b ^ 2 - a ^ 2) * (a / b) = W * (a / b) / (b ^ 2 - a ^ 2) ∧ (2 * a * b * (W / (b ^ 2 - a ^ 2)) - (a ^ 2 + b ^ 2) * (W / (b ^ 2 - a ^ 2) * (a / b))) / (2 * ↑l + 3) = W * (a / b) / (2 * (↑l + 1) + 1) ∧ ((a ^ 2 + b ^ 2) * ((2 * a * b * (W / (b ^ 2 - a ^ 2)) - (a ^ 2 + b ^ 2) * (W / (b ^ 2 - a ^ 2) * (a / b))) / (2 * ↑l + 3)) - 2 * a * b * (W / (2 * ↑l + 1))) / (2 * ↑l + 5) = …
    refine ⟨by ring, ?_, ?_⟩ <;> field_simp <;> ring
end Laplace
/-- `1 / r` or `r`. -/
def ker (ν : ℕ) (r : ℝ) : ℝ := if ν = 0 then r⁻¹ else r
def kin (ν k : ℕ) (a b : ℝ) : ℝ := a ^ k / b ^ (k + 1) * if ν = 0 then 1 else a ^ 2 / (2 * k + 3) - b ^ 2 / (2 * k - 1)
def Kr (ν k : ℕ) (a b : ℝ) : ℝ := if b < a then kin ν k b a else kin ν k a b
lemma laplace {a b : ℝ} {n : Space} (ha : 0 < a) (hb : 0 < b) (hab : b ≠ a) (hn : ‖n‖ = 1) (ν l m) :
    ∫ ω, ker ν ‖a • n - b • ω‖ * Y l m ω ∂solidAngle = 4 * π / (2 * l + 1) * Y l m n * Kr ν l a b := by
  have key : ∀ {a b : ℝ}, 0 < a → a < b → ∫ ω, ker ν (rho a b n ω) * Y l m ω ∂solidAngle = 4 * π / (2 * l + 1) * Y l m n * kin ν l a b := by
    intro a b ha hab
    --> ha✝ : 0 < a✝;  hb : 0 < b✝;  hab✝ : b✝ ≠ a✝;  hab : a < b
    obtain ⟨-, h1, h2⟩ := laplace_aux ha hab hn l d0 m
    --> h1 : ∫ (ω : Space), (rho a b n ω)⁻¹ * Qf d0 l ω m ∂solidAngle = 4 * π * Qf d0 l n m * (a ^ l / b ^ (l + 1)) / (2 * ↑l + 1)
    --> h2 : ∫ (ω : Space), rho a b n ω * Qf d0 l ω m ∂solidAngle = 4 * π * Qf d0 l n m * (a ^ l / b ^ (l + 1)) / (2 * ↑l + 1) * (a ^ 2 / (2 * ↑l + 3) - b ^ 2 / (2 * ↑l - 1))
    simp only [Y, mul_left_comm (ker _ _), integral_const_mul]
    --> ⊢ Yc l m * ∫ (a_1 : Space), ker ν (rho a b n a_1) * Qf d0 l a_1 m ∂solidAngle = 4 * π / (2 * ↑l + 1) * (Yc l m * Qf d0 l n m) * kin ν l a b
    by_cases h : ν = 0
    --> h : ν = 0
    · simp only [ker, kin, if_pos h, h1]; /-> ⊢ Yc l m * (4 * π * Qf d0 l n m * (a ^ l / b ^ (l + 1)) / (2 * ↑l + 1)) = … * (a ^ l / b ^ (l + 1) * 1) -/ ring
    --> h : ¬ν = 0
    · simp only [ker, kin, if_neg h, h2]; /-> ⊢ Yc l m * (4 * π * Qf d0 l n m * (a ^ l / b ^ (l + 1)) / (2 * ↑l + 1) * (a ^ 2 / (2 * ↑l + 3) - b ^ 2 / (2 * ↑l - 1))) = … * (a ^ l / b ^ (l + 1) * (a ^ 2 / (2 * ↑l + 3) - b ^ 2 / (2 * ↑l - 1))) -/ ring
  have e : ∀ ω : Space, ‖ω‖ = 1 → ‖a • n - b • ω‖ = rho a b n ω := fun ω hω => by
    --> ω : Space;  hω : ‖ω‖ = 1  ⊢ ‖a • n - b • ω‖ = rho a b n ω
    rw [rho, ← sqrt_sq (norm_nonneg (a • n - b • ω))]; congr 1
    --> ⊢ ‖a • n - b • ω‖ ^ 2 = (b - a) ^ 2 + a * b * ‖ω - n‖ ^ 2
    simp [norm_sub_sq_real, norm_smul, hn, hω, inner_smul_left, inner_smul_right, real_inner_comm n]; /-> ⊢ a ^ 2 - 2 * (b * (a * inner ℝ n ω)) + b ^ 2 = (b - a) ^ 2 + a * b * (1 - 2 * inner ℝ n ω + 1) -/ ring
  unfold Kr; split_ifs with h
  --> h : b < a
  --> ⊢ ∫ (ω : Space), ker ν ‖a • n - b • ω‖ * Y l m ω ∂solidAngle = 4 * π / (2 * ↑l + 1) * Y l m n * kin ν l b a
  · rw [← key hb h]; refine solidAngle_congr fun ω hω => ?_
    --> ω : Space;  hω : ‖ω‖ = 1  ⊢ ker ν ‖a • n - b • ω‖ * Y l m ω = ker ν (rho b a n ω) * Y l m ω
    rw [e ω hω]; unfold rho; congr 3; /-> ⊢ (b - a) ^ 2 + a * b * ‖ω - n‖ ^ 2 = (a - b) ^ 2 + b * a * ‖ω - n‖ ^ 2 -/ ring
  --> h : ¬b < a
  --> ⊢ ∫ (ω : Space), ker ν ‖a • n - b • ω‖ * Y l m ω ∂solidAngle = 4 * π / (2 * ↑l + 1) * Y l m n * kin ν l a b
  · rw [← key ha (lt_of_le_of_ne (not_lt.1 h) hab.symm)]; /-> ⊢ … = ∫ (ω : Space), ker ν (rho a b n ω) * Y l m ω ∂solidAngle -/ exact solidAngle_congr fun ω hω => by rw [e ω hω]
lemma Y_int (l m) : ∫ ω, Y (l + 1) m ω ∂solidAngle = 0 := by
  have := sum_eq_zero (s := univ) fun k _ => solidAngle_by_parts (Qf_smooth (step (unit k) d0) l m) (unit k)
  --> this : ∑ x, ∫ (ω : Space), pd (unit x) (fun x_1 => Qf (step (unit x) d0) l x_1 m) ω - inner ℝ (unit x) ω * (pd ω (fun x_1 => Qf (step (unit x) d0) l x_1 m) ω + 2 * Qf (step (unit x) d0) l ω m) ∂solidAngle = 0
  rw [← sph_sum _ (fun k => by simp only [euler_Qf]; simp only [pd_Qf]; fun_prop)] at this
  --> this : ∫ (ω : Space), ∑ i, (pd (unit i) (fun x => Qf (step (unit i) d0) l x m) ω - inner ℝ (unit i) ω * (pd ω (fun x => Qf (step (unit i) d0) l x m) ω + 2 * Qf (step (unit i) d0) l ω m)) ∂solidAngle = 0
  have h : -(l + 2 : ℝ) * ∫ ω, Qf d0 (l + 1) ω m ∂solidAngle = 0 := by
    rw [← integral_const_mul]
    --> ⊢ ∫ (a : Space), -(↑l + 2) * Qf d0 (l + 1) a m ∂solidAngle = 0
    refine (solidAngle_congr fun ω hω => ?_).trans this
    --> ω : Space;  hω : ‖ω‖ = 1
    --> ⊢ -(↑l + 2) * Qf d0 (l + 1) ω m = ∑ i, (pd (unit i) (fun x => Qf (step (unit i) d0) l x m) ω - inner ℝ (unit i) ω * (pd ω (fun x => Qf (step (unit i) d0) l x m) ω + 2 * Qf (step (unit i) d0) l ω m))
    rw [sum_sub_distrib, lap_Qf]; simp only [euler_Qf]
    --> ⊢ -(↑l + 2) * Qf d0 (l + 1) ω m = 0 - ∑ x, inner ℝ (unit x) ω * (↑l * Qf (step (unit x) d0) l ω m + 2 * Qf (step (unit x) d0) l ω m)
    simp [Qf, Qf_step, step, Fin.sum_univ_three, unit, EuclideanSpace.inner_single_left]; ring
  simp only [Y]
  --> ⊢ ∫ (ω : Space), Yc (l + 1) m * Qf d0 (l + 1) ω m ∂solidAngle = 0
  rw [integral_const_mul, (mul_eq_zero.1 h).resolve_left (neg_ne_zero.2 (by positivity)), mul_zero]
lemma ms_zero : ms 0 = {0} := by simp [ms]
lemma Gt_zero {l k a b} (ha : a ∈ ms l) (hb : b ∈ ms k) : Gt l k 0 a b 0 = if l = k ∧ a = b then 1 else 0 := by
  have hi : Inv2 l k (CG l k 0 · · 0) := fun u v a b => by
    --> ha : a✝ ∈ ms l;  hb : b✝ ∈ ms k;  u v : ℝ
    --> ⊢ gen u v l (fun x => (fun x1 x2 => CG l k 0 x1 x2 0) x b) a + gen u v k ((fun x1 x2 => CG l k 0 x1 x2 0) a) b = 0
    have := CG_inv l k 0 u v a b 0
    --> this : gen u v l (fun x => CG l k 0 x b 0) a + gen u v k (fun x => CG l k 0 a x 0) b + gen u v 0 (CG l k 0 a b) 0 = 0
    rwa [show gen u v 0 (CG l k 0 a b) 0 = 0 by simp [gen, cc], add_zero] at this
  rw [Gt, schur hi ha hb]
  --> ⊢ (gh l k 0 * if l = k ∧ a = b then CG l k 0 0 0 0 else 0) = if l = k ∧ a = b then 1 else 0
  split_ifs with h
  swap; /-> h : ¬(l = k ∧ a = b)  ⊢ gh l k 0 * 0 = 0 -/ · simp
  --> h : l = k ∧ a = b  ⊢ gh l k 0 * CG l k 0 0 0 0 = 1
  obtain ⟨rfl, rfl⟩ := h
  --> hi : Inv2 l l fun x1 x2 => CG l l 0 x1 x2 0;  hb : a ∈ ms l  ⊢ gh l l 0 * CG l l 0 0 0 0 = 1
  have := CG_orth l l (zero_ms 0) (zero_ms 0)
  --> this : ∑ a ∈ ms l, ∑ b ∈ ms l, CG l l 0 a b 0 * CG l l 0 a b 0 = if 0 = 0 ∧ 0 = 0 ∧ Tri l l 0 then 1 else 0
  rw [sum_congr rfl fun a ha => sum_congr rfl fun b hb => by rw [schur hi ha hb]] at this
  --> this : (∑ a ∈ ms l, ∑ b ∈ ms l, (if l = l ∧ a = b then CG l l 0 0 0 0 else 0) * if l = l ∧ a = b then CG l l 0 0 0 0 else 0) = …
  simp +contextual [Tri, card_ms] at this
  --> this : (2 * ↑l + 1) * (CG l l 0 0 0 0 * CG l l 0 0 0 0) = 1
  rw [gh, mul_assoc, mul_self_sqrt (by positivity)]; simp; /-> ⊢ CG l l 0 0 0 0 * (2 * ↑l + 1) * CG l l 0 0 0 0 = 1 -/ linarith
lemma Y_orth {l k a b} (ha : a ∈ ms l) (hb : b ∈ ms k) :
    ∫ ω, Y l a ω * Y k b ω ∂solidAngle = if l = k ∧ a = b then 4 * π else 0 := by
  rw [solidAngle_congr fun ω hω => Y_mul (Nat.lt_succ_self _) ha hb hω, sph_sum _ (fun _ => by fun_prop), sum_range_succ', sum_eq_zero]
  --> ⊢ 0 + ∫ (ω : Space), ∑ M ∈ ms 0, Gt l k 0 a b M * Y 0 M ω ∂solidAngle = if l = k ∧ a = b then 4 * π else 0
  · simp only [ms_zero, sum_singleton, Y_00, integral_const_mul, sph_one, Gt_zero ha hb]; /-> ⊢ 0 + (if l = k ∧ a = b then 1 else 0) * (4 * π) = if l = k ∧ a = b then 4 * π else 0 -/ simp
  --> ⊢ ∀ x ∈ range (l + k), ∫ (ω : Space), ∑ M ∈ ms (x + 1), Gt l k (x + 1) a b M * Y (x + 1) M ω ∂solidAngle = 0
  · intro L _; rw [sph_sum _ (fun _ => by fun_prop)]; /-> L : ℕ;  a✝ : L ∈ range (l + k)  ⊢ ∑ i ∈ ms (L + 1), ∫ (ω : Space), Gt l k (L + 1) a b i * Y (L + 1) i ω ∂solidAngle = 0 -/ simp [integral_const_mul, Y_int]
end
end NI
end

-- Module Rad
section
namespace NI
open Finset MeasureTheory Real Numerics
noncomputable section
variable {f ρ : ℝ → ℝ} {d : ℤ} {z g h k ν : ℕ}
def rth (θ : ℝ) : ℝ := 0.7 * (1 - (1 + cos θ) / 2) / ((1 + cos θ) / 2)
lemma aS_eq : aS = 0.7 := by norm_num [aS]
lemma th_mem (hg : g < gsz z) : qTh z g ∈ Set.Ioo 0 π := by
  have : (g:ℝ) < gsz z := by exact_mod_cast hg
  unfold qTh
  --> ⊢ (↑g + 1) * π / (↑(gsz z) + 1) ∈ Set.Ioo 0 π
  exact ⟨by positivity, by rw [div_lt_iff₀ (by positivity)]; /-> ⊢ (↑g + 1) * π < π * (↑(gsz z) + 1) -/ nlinarith [pi_pos]⟩
lemma th_facts {θ : ℝ} (h : θ ∈ Set.Ioo 0 π) : 0 < sin θ ∧ 0 < 1 + cos θ ∧ 0 < rth θ ∧ tt (rth θ) = (1 + cos θ) / 2 := by
  have h1 := sin_pos_of_mem_Ioo h
  --> h1 : 0 < sin θ
  have h2 : 0 < 1 + cos θ := by nlinarith [sin_sq_add_cos_sq θ]
  have h3 : 0 < 1 - (1 + cos θ) / 2 := by nlinarith [sin_sq_add_cos_sq θ]
  have h4 : 0 < rth θ := by unfold rth; /-> ⊢ 0 < 0.7 * (1 - (1 + cos θ) / 2) / ((1 + cos θ) / 2) -/ positivity
  refine ⟨h1, h2, h4, ?_⟩
  --> ⊢ tt (rth θ) = (1 + cos θ) / 2
  rw [tt, div_eq_iff (by positivity), rth]; field_simp; /-> ⊢ 2 = 1 + cos θ + (2 - (1 + cos θ)) -/ ring
lemma qR_eq (hg : g < gsz z) : qR z g = rth (qTh z g) := by simp [qR, hg, rth, qT, aS_eq]
lemma qR_pos (z g : ℕ) : 0 < qR z g := by
  by_cases hg : g < gsz z
  --> hg : g < gsz z
  · rw [qR_eq hg]; /-> ⊢ 0 < rth (qTh z g) -/ exact (th_facts (th_mem hg)).2.2.1
  --> hg : ¬g < gsz z
  · simp [qR, hg]
def Ev (z : ℕ) (f : ℝ → ℝ) (u : ℕ → ℝ) : ℝ := ∑ g ∈ range (gsz z), (∑ n ∈ range (gsz z), qSn z g n * u n) * f (qR z g)
lemma ev_mon {i : ℕ} (hi : i < gsz z) (θ : ℝ) :
    Ev z (fun r => ss r ^ i * tt r ^ 2) (fun n => sin ((n + 1) * θ)) = ((1 - cos θ) / 2) ^ i * sin θ := by
  let c : ℕ → ℝ := fun g => ∑ n ∈ range (gsz z), 2 / (gsz z + 1) * sin ((n + 1) * θ) * sin ((n + 1) * qTh z g)
  have key : ∀ i k : ℕ, i + k ≤ gsz z → ∑ g ∈ range (gsz z), c g * (((1 - cos (qTh z g)) / 2) ^ i * sin (k * qTh z g)) = ((1 - cos θ) / 2) ^ i * sin (k * θ) := by
    intro i
    --> hi : i✝ < gsz z
    --> ⊢ ∀ (k : ℕ), i + k ≤ gsz z → ∑ g ∈ range (gsz z), c g * (((1 - cos (qTh z g)) / 2) ^ i * sin (↑k * qTh z g)) = ((1 - cos θ) / 2) ^ i * sin (↑k * θ)
    induction i with
    | zero =>
      --> hi : i < gsz z
      --> ⊢ ∀ (k : ℕ), 0 + k ≤ gsz z → ∑ g ∈ range (gsz z), c g * (((1 - cos (qTh z g)) / 2) ^ 0 * sin (↑k * qTh z g)) = ((1 - cos θ) / 2) ^ 0 * sin (↑k * θ)
      rintro (_ | k) hk
      --> hk : 0 + 0 ≤ gsz z
      --> ⊢ ∑ g ∈ range (gsz z), c g * (((1 - cos (qTh z g)) / 2) ^ 0 * sin (↑0 * qTh z g)) = ((1 - cos θ) / 2) ^ 0 * sin (↑0 * θ)
      · simp
      --> k : ℕ;  hk : 0 + (k + 1) ≤ gsz z
      --> ⊢ ∑ g ∈ range (gsz z), c g * (((1 - cos (qTh z g)) / 2) ^ 0 * sin (↑(k + 1) * qTh z g)) = ((1 - cos θ) / 2) ^ 0 * sin (↑(k + 1) * θ)
      simp only [c, pow_zero, one_mul, sum_mul]
      --> ⊢ ∑ x ∈ range (gsz z), ∑ i ∈ range (gsz z), 2 / (↑(gsz z) + 1) * sin ((↑i + 1) * θ) * sin ((↑i + 1) * qTh z x) * sin (↑(k + 1) * qTh z x) = sin (↑(k + 1) * θ)
      rw [sum_comm, sum_congr rfl (g := fun n : ℕ => 2 / (gsz z + 1) * sin ((n + 1) * θ) * if n = k then (gsz z + 1 : ℝ) / 2 else 0)]
      --> ⊢ (∑ n ∈ range (gsz z), 2 / (↑(gsz z) + 1) * sin ((↑n + 1) * θ) * if n = k then (↑(gsz z) + 1) / 2 else 0) = sin (↑(k + 1) * θ)
      · simp [show k < gsz z by omega]; /-> ⊢ 2 / (↑(gsz z) + 1) * sin ((↑k + 1) * θ) * ((↑(gsz z) + 1) / 2) = sin ((↑k + 1) * θ) -/ field_simp
      --> ⊢ ∀ x ∈ range (gsz z), ∑ x_1 ∈ range (gsz z), 2 / (↑(gsz z) + 1) * sin ((↑x + 1) * θ) * sin ((↑x + 1) * qTh z x_1) * sin (↑(k + 1) * qTh z x_1) = 2 / (↑(gsz z) + 1) * sin ((↑x + 1) * θ) * if x = k then (↑(gsz z) + 1) / 2 else 0
      intro n hn
      --> n : ℕ;  hn : n ∈ range (gsz z)
      --> ⊢ ∑ x ∈ range (gsz z), 2 / (↑(gsz z) + 1) * sin ((↑n + 1) * θ) * sin ((↑n + 1) * qTh z x) * sin (↑(k + 1) * qTh z x) = 2 / (↑(gsz z) + 1) * sin ((↑n + 1) * θ) * if n = k then (↑(gsz z) + 1) / 2 else 0
      rw [← sin_orth (mem_range.1 hn) (by omega), mul_sum]; /-> ⊢ … = ∑ i ∈ range (gsz z), … * (sin ((↑n + 1) * ((↑i + 1) * π / (↑(gsz z) + 1))) * sin ((↑k + 1) * ((↑i + 1) * π / (↑(gsz z) + 1)))) -/ simp [qTh, mul_assoc]
    | succ i ih =>
      --> ih : ∀ (k : ℕ), i + k ≤ gsz z → ∑ g ∈ range (gsz z), c g * (((1 - cos (qTh z g)) / 2) ^ i * sin (↑k * qTh z g)) = ((1 - cos θ) / 2) ^ i * sin (↑k * θ)
      --> ⊢ ∀ (k : ℕ), i + 1 + k ≤ gsz z → ∑ g ∈ range (gsz z), c g * (((1 - cos (qTh z g)) / 2) ^ (i + 1) * sin (↑k * qTh z g)) = ((1 - cos θ) / 2) ^ (i + 1) * sin (↑k * θ)
      rintro (_ | k) hk
      --> hk : i + 1 + 0 ≤ gsz z
      --> ⊢ ∑ g ∈ range (gsz z), c g * (((1 - cos (qTh z g)) / 2) ^ (i + 1) * sin (↑0 * qTh z g)) = ((1 - cos θ) / 2) ^ (i + 1) * sin (↑0 * θ)
      · simp
      --> k : ℕ;  hk : i + 1 + (k + 1) ≤ gsz z
      --> ⊢ ∑ g ∈ range (gsz z), c g * (((1 - cos (qTh z g)) / 2) ^ (i + 1) * sin (↑(k + 1) * qTh z g)) = ((1 - cos θ) / 2) ^ (i + 1) * sin (↑(k + 1) * θ)
      have e : ∀ x : ℝ, ((1 - cos x) / 2) ^ (i + 1) * sin ((k + 1 : ℕ) * x) = ((1 - cos x) / 2) ^ i * sin ((k + 1 : ℕ) * x) / 2 -
          ((1 - cos x) / 2) ^ i * sin ((k + 2 : ℕ) * x) / 4 - ((1 - cos x) / 2) ^ i * sin (k * x) / 4 := fun x => by
        --> x : ℝ
        --> ⊢ ((1 - cos x) / 2) ^ (i + 1) * sin (↑(k + 1) * x) = ((1 - cos x) / 2) ^ i * sin (↑(k + 1) * x) / 2 - ((1 - cos x) / 2) ^ i * sin (↑(k + 2) * x) / 4 - ((1 - cos x) / 2) ^ i * sin (↑k * x) / 4
        push_cast
        --> ⊢ ((1 - cos x) / 2) ^ (i + 1) * sin ((↑k + 1) * x) = ((1 - cos x) / 2) ^ i * sin ((↑k + 1) * x) / 2 - ((1 - cos x) / 2) ^ i * sin ((↑k + 2) * x) / 4 - …
        rw [show (k + 2) * x = (k + 1) * x + x by ring, show k * x = (k + 1) * x - x by ring, sin_add, sin_sub]; /-> ⊢ … = … - ((1 - cos x) / 2) ^ i * (sin ((↑k + 1) * x) * cos x + cos ((↑k + 1) * x) * sin x) / 4 - ((1 - cos x) / 2) ^ i * (sin ((↑k + 1) * x) * cos x - cos ((↑k + 1) * x) * sin x) / 4 -/ ring
      simp only [e]
      --> ⊢ ∑ x ∈ range (gsz z), c x * (((1 - cos (qTh z x)) / 2) ^ i * sin (↑(k + 1) * qTh z x) / 2 - ((1 - cos (qTh z x)) / 2) ^ i * sin (↑(k + 2) * qTh z x) / 4 - ((1 - cos (qTh z x)) / 2) ^ i * sin (↑k * qTh z x) / 4) = ((1 - cos θ) / 2) ^ i * sin (↑(k + 1) * θ) / 2 - ((1 - cos θ) / 2) ^ i * sin (↑(k + 2) * θ) / 4 - ((1 - cos θ) / 2) ^ i * sin (↑k * θ) / 4
      rw [← ih (k + 1) (by omega), ← ih (k + 2) (by omega), ← ih k (by omega)]
      --> ⊢ … = (∑ g ∈ range (gsz z), c g * (((1 - cos (qTh z g)) / 2) ^ i * sin (↑(k + 1) * qTh z g))) / 2 - (∑ g ∈ range (gsz z), c g * (((1 - cos (qTh z g)) / 2) ^ i * sin (↑(k + 2) * qTh z g))) / 4 - (∑ g ∈ range (gsz z), c g * (((1 - cos (qTh z g)) / 2) ^ i * sin (↑k * qTh z g))) / 4
      simp only [sum_div, ← sum_sub_distrib]; /-> ⊢ … = ∑ x ∈ range (gsz z), (c x * (((1 - cos (qTh z x)) / 2) ^ i * sin (↑(k + 1) * qTh z x)) / 2 - c x * (((1 - cos (qTh z x)) / 2) ^ i * sin (↑(k + 2) * qTh z x)) / 4 - c x * (((1 - cos (qTh z x)) / 2) ^ i * sin (↑k * qTh z x)) / 4) -/ exact sum_congr rfl fun _ _ => by ring
  have := key i 1 hi
  --> this : ∑ g ∈ range (gsz z), c g * (((1 - cos (qTh z g)) / 2) ^ i * sin (↑1 * qTh z g)) = ((1 - cos θ) / 2) ^ i * sin (↑1 * θ)
  simp only [Nat.cast_one, one_mul] at this
  --> this : ∑ x ∈ range (gsz z), c x * (((1 - cos (qTh z x)) / 2) ^ i * sin (qTh z x)) = ((1 - cos θ) / 2) ^ i * sin θ
  rw [← this]
  --> ⊢ … = ∑ x ∈ range (gsz z), c x * (((1 - cos (qTh z x)) / 2) ^ i * sin (qTh z x))
  refine sum_congr rfl fun g hg => ?_
  --> g : ℕ;  hg : g ∈ range (gsz z)
  --> ⊢ (∑ n ∈ range (gsz z), qSn z g n * (fun n => sin ((↑n + 1) * θ)) n) * (fun r => ss r ^ i * tt r ^ 2) (qR z g) = c g * (((1 - cos (qTh z g)) / 2) ^ i * sin (qTh z g))
  rw [mem_range] at hg
  --> hg : g < gsz z
  obtain ⟨h1, h2, h3, h4⟩ := th_facts (th_mem hg)
  --> h1 : 0 < sin (qTh z g);  h2 : 0 < 1 + cos (qTh z g);  h3 : 0 < rth (qTh z g)
  --> h4 : tt (rth (qTh z g)) = (1 + cos (qTh z g)) / 2
  simp only [c, sum_mul]
  --> ⊢ ∑ i_1 ∈ range (gsz z), qSn z g i_1 * sin ((↑i_1 + 1) * θ) * (ss (qR z g) ^ i * tt (qR z g) ^ 2) = ∑ i_1 ∈ range (gsz z), 2 / (↑(gsz z) + 1) * sin ((↑i_1 + 1) * θ) * sin ((↑i_1 + 1) * qTh z g) * …
  refine sum_congr rfl fun n _ => ?_
  --> n : ℕ;  x✝ : n ∈ range (gsz z)
  --> ⊢ qSn z g n * sin ((↑n + 1) * θ) * (ss (qR z g) ^ i * tt (qR z g) ^ 2) = 2 / (↑(gsz z) + 1) * sin ((↑n + 1) * θ) * sin ((↑n + 1) * qTh z g) * …
  rw [qR_eq hg, ss_eq h3.le, h4, show 1 - (1 + cos (qTh z g)) / 2 = (1 - cos (qTh z g)) / 2 by ring]
  --> ⊢ qSn z g n * sin ((↑n + 1) * θ) * (((1 - cos (qTh z g)) / 2) ^ i * ((1 + cos (qTh z g)) / 2) ^ 2) = …
  simp only [qSn, qSin, qT, Nat.cast_zero, zero_add, one_mul]; /-> ⊢ 2 / (↑(gsz z) + 1) * sin (qTh z g) * sin ((↑n + 1) * qTh z g) / ((1 + cos (qTh z g)) / 2) ^ 2 * sin ((↑n + 1) * θ) * … = … -/ field_simp
lemma ev_ext (hf : Cl (gsz z + 1) 0 2 f) (u : ℕ → ℝ) (F : (ℝ → ℝ) → ℝ) (h0 : F (fun _ => 0) = 0)
    (hl : ∀ c f g h, Cl (gsz z + 1) 0 2 f → Cl (gsz z + 1) 0 2 g → (∀ r > 0, h r = c * f r + g r) → F h = c * F f + F g)
    (hm : ∀ i < gsz z, F (fun r => ss r ^ i * tt r ^ 2) = Ev z (fun r => ss r ^ i * tt r ^ 2) u) : F f = Ev z f u := by
  have k := hf.in_s; clear hf
  --> k : Sp (fun i j => 0 ≤ i ∧ j = 2 ∧ i + j ≤ ↑(gsz z) + 1) f
  induction k with
  | mon i j h =>
    --> i j : ℤ;  h : 0 ≤ i ∧ j = 2 ∧ i + j ≤ ↑(gsz z) + 1
    --> ⊢ (F fun r => ss r ^ i * tt r ^ j) = Ev z (fun r => ss r ^ i * tt r ^ j) u
    obtain ⟨h1, rfl, h2⟩ := h
    --> h1 : 0 ≤ i;  h2 : i + 2 ≤ ↑(gsz z) + 1
    --> ⊢ (F fun r => ss r ^ i * tt r ^ 2) = Ev z (fun r => ss r ^ i * tt r ^ 2) u
    lift i to ℕ using h1
    --> i : ℕ;  h2 : ↑i + 2 ≤ ↑(gsz z) + 1
    --> ⊢ (F fun r => ss r ^ ↑i * tt r ^ 2) = Ev z (fun r => ss r ^ ↑i * tt r ^ 2) u
    simpa using hm i (by omega)
  --> ⊢ (F fun x => 0) = Ev z (fun x => 0) u
  | zero => simp [h0, Ev]
  | lin c u v e a b =>
    --> hm : ∀ i < gsz z, (F fun r => ss r ^ i * tt r ^ 2) = Ev z (fun r => ss r ^ i * tt r ^ 2) u✝;  c : ℝ
    --> u : Sp (fun i j => 0 ≤ i ∧ j = 2 ∧ i + j ≤ ↑(gsz z) + 1) f✝
    --> v : Sp (fun i j => 0 ≤ i ∧ j = 2 ∧ i + j ≤ ↑(gsz z) + 1) g✝;  e : ∀ r > 0, h✝ r = c * f✝ r + g✝ r
    --> a : F f✝ = Ev z f✝ u✝;  b : F g✝ = Ev z g✝ u✝  ⊢ F h✝ = Ev z h✝ u✝
    rw [hl c _ _ _ (u.trans fun i j h => .mon i j (by omega)) (v.trans fun i j h => .mon i j (by omega)) e, a, b, Ev, Ev, Ev, mul_sum, ← sum_add_distrib]
    --> ⊢ ∑ x ∈ range (gsz z), (c * ((∑ n ∈ range (gsz z), qSn z x n * u✝ n) * f✝ (qR z x)) + (∑ n ∈ range (gsz z), qSn z x n * u✝ n) * g✝ (qR z x)) = ∑ g ∈ range (gsz z), (∑ n ∈ range (gsz z), qSn z g n * u✝ n) * h✝ (qR z g)
    exact sum_congr rfl fun g _ => by rw [e _ (qR_pos _ _)]; /-> g : ℕ;  x✝ : g ∈ range (gsz z)  ⊢ c * (… * f✝ (qR z g)) + (∑ n ∈ range (gsz z), qSn z g n * u✝ n) * g✝ (qR z g) = (∑ n ∈ range (gsz z), qSn z g n * u✝ n) * (c * f✝ (qR z g) + g✝ (qR z g)) -/ ring
lemma ev_deriv {u : ℝ → ℕ → ℝ} {u' : ℕ → ℝ} {θ : ℝ} (z f) (h : ∀ n, HasDerivAt (u · n) (u' n) θ) :
    HasDerivAt (fun θ => Ev z f (u θ)) (Ev z f u') θ :=
  .fun_sum fun _ _ => (HasDerivAt.fun_sum fun n _ => (h n).const_mul _).mul_const _
lemma ev_mul (z f) (u : ℕ → ℝ) (c : ℝ) : Ev z f (fun n => u n * c) = Ev z f u * c := by
  simp only [Ev, sum_mul]; /-> ⊢ ∑ x ∈ range (gsz z), ∑ i ∈ range (gsz z), qSn z x i * (u i * c) * f (qR z x) = ∑ x ∈ range (gsz z), ∑ i ∈ range (gsz z), qSn z x i * u i * f (qR z x) * c -/ exact sum_congr rfl fun _ _ => sum_congr rfl fun _ _ => by ring
lemma ev_anti {i : ℕ} (hi : i < gsz z) (θ : ℝ) :
    Ev z (fun r => ss r ^ i * tt r ^ 2) (fun n => 0.7 * (1 - cos ((n + 1) * θ)) / (2 * (n + 1))) = 0.7 / (i + 1) * ((1 - cos θ) / 2) ^ (i + 1) := by
  have d : ∀ θ, HasDerivAt (fun θ => Ev z (fun r => ss r ^ i * tt r ^ 2) (fun n => 0.7 * (1 - cos ((n + 1) * θ)) / (2 * (n + 1))) - 0.7 / (i + 1) * ((1 - cos θ) / 2) ^ (i + 1)) 0 θ := fun θ => by
    --> ⊢ HasDerivAt (fun θ => … - …) 0 θ
    refine ((ev_deriv z _ (u' := fun n => sin ((n + 1) * θ) * (0.7 / 2)) fun n => ?_).fun_sub
      (((((hasDerivAt_cos θ).const_sub 1).div_const 2).fun_pow (i + 1)).const_mul _)).congr_deriv ?_
    --> n : ℕ
    --> ⊢ HasDerivAt (fun x => 0.7 * (1 - cos ((↑n + 1) * x)) / (2 * (↑n + 1))) (sin ((↑n + 1) * θ) * (0.7 / 2)) θ
    · exact ((((((hasDerivAt_id' θ).const_mul (n + 1 : ℝ)).cos).const_sub 1).const_mul 0.7).div_const _).congr_deriv (by field_simp)
    --> ⊢ (Ev z (fun r => ss r ^ i * tt r ^ 2) fun n => sin ((↑n + 1) * θ) * (0.7 / 2)) - 0.7 / (↑i + 1) * (↑(i + 1) * ((1 - cos θ) / 2) ^ (i + 1 - 1) * (- -sin θ / 2)) = 0
    · rw [ev_mul, ev_mon hi]; simp; field_simp; /-> ⊢ ((1 - cos θ) / 2) ^ i * sin θ * 0.7 * (1 - 1) = 2 * 0 -/ ring
  have := is_const_of_deriv_eq_zero (fun t => (d t).differentiableAt) (fun t => (d t).deriv) θ 0
  --> this : (Ev z (fun r => ss r ^ i * tt r ^ 2) fun n => 0.7 * (1 - cos ((↑n + 1) * θ)) / (2 * (↑n + 1))) - 0.7 / (↑i + 1) * ((1 - cos θ) / 2) ^ (i + 1) = (Ev z (fun r => ss r ^ i * tt r ^ 2) fun n => 0.7 * (1 - cos ((↑n + 1) * 0)) / (2 * (↑n + 1))) - 0.7 / (↑i + 1) * ((1 - cos 0) / 2) ^ (i + 1)
  rw [← sub_eq_zero, this]; /-> ⊢ (Ev z (fun r => ss r ^ i * tt r ^ 2) fun n => 0.7 * (1 - cos ((↑n + 1) * 0)) / (2 * (↑n + 1))) - 0.7 / (↑i + 1) * ((1 - cos 0) / 2) ^ (i + 1) = 0 -/ simp [Ev]
lemma quadI (hf : Cl (gsz z + 1) 0 2 f) {θ : ℝ} (h : θ ∈ Set.Ioo 0 π) :
    f (rth θ) = Ev z f (fun n => sin ((n + 1) * θ)) * (((1 + cos θ) / 2) ^ 2 / sin θ) := by
  obtain ⟨h1, h2, h3, h4⟩ := th_facts h
  --> h1 : 0 < sin θ;  h2 : 0 < 1 + cos θ;  h3 : 0 < rth θ;  h4 : tt (rth θ) = (1 + cos θ) / 2
  rw [← ev_mul]
  --> ⊢ f (rth θ) = Ev z f fun n => sin ((↑n + 1) * θ) * (((1 + cos θ) / 2) ^ 2 / sin θ)
  refine ev_ext hf _ (fun f => f (rth θ)) rfl (fun c f g h _ _ e => e _ h3) fun i hi => ?_
  --> i : ℕ;  hi : i < gsz z
  --> ⊢ (fun r => ss r ^ i * tt r ^ 2) (rth θ) = Ev z (fun r => ss r ^ i * tt r ^ 2) …
  rw [ev_mul, ev_mon hi]; simp only [ss_eq h3.le, h4]
  --> ⊢ (1 - (1 + cos θ) / 2) ^ i * ((1 + cos θ) / 2) ^ 2 = ((1 - cos θ) / 2) ^ i * sin θ * (((1 + cos θ) / 2) ^ 2 / sin θ)
  rw [show 1 - (1 + cos θ) / 2 = (1 - cos θ) / 2 by ring]; /-> ⊢ ((1 - cos θ) / 2) ^ i * ((1 + cos θ) / 2) ^ 2 = … -/ field_simp
lemma quadA (hf : Cl (gsz z + 1) 0 2 f) {y : ℕ} (hh : h < gsz y) : Lo f (qR y h) = ∑ g ∈ range (gsz z), qA z g y h * f (qR z g) := by
  obtain ⟨h1, h2, h3, h4⟩ := th_facts (th_mem hh)
  --> h1 : 0 < sin (qTh y h);  h2 : 0 < 1 + cos (qTh y h);  h3 : 0 < rth (qTh y h)
  --> h4 : tt (rth (qTh y h)) = (1 + cos (qTh y h)) / 2
  refine ev_ext hf (fun n => qCn y h n) (fun f => Lo f (qR y h)) (by simp [Lo]) (fun c f g h a b e => int_lin measurableSet_Ioo Set.Ioo_subset_Ioi_self a b e) fun i hi => ?_
  --> i : ℕ;  hi : i < gsz z
  --> ⊢ Lo (fun r => ss r ^ i * tt r ^ 2) (qR y h) = Ev z (fun r => ss r ^ i * tt r ^ 2) fun n => qCn y h n
  simp only [qCn, qCos, aS_eq]
  --> ⊢ … = Ev z (fun r => ss r ^ i * tt r ^ 2) fun n => 0.7 * (1 - cos ((↑n + 1) * qTh y h)) / (2 * (↑n + 1))
  rw [ev_anti hi, qR_eq hh, lo_mon i h3.le, ss_eq h3.le, h4]; congr 2; /-> ⊢ 1 - (1 + cos (qTh y h)) / 2 = (1 - cos (qTh y h)) / 2 -/ ring
lemma quad (hf : Cl (gsz z + 1) 0 2 f) : ∫ r in Set.Ioi 0, f r = ∑ g ∈ range (gsz z), qW z g * f (qR z g) := by
  refine ev_ext hf _ (fun f => ∫ r in Set.Ioi 0, f r) (by simp) (fun c f g h a b e => int_lin measurableSet_Ioi le_rfl a b e) fun i hi => ?_
  --> i : ℕ;  hi : i < gsz z
  --> ⊢ ∫ (r : ℝ) in Set.Ioi 0, (fun r => ss r ^ i * tt r ^ 2) r = Ev z (fun r => ss r ^ i * tt r ^ 2) fun n => aS * (1 - (-1) ^ (n + 1)) / (2 * (↑n + 1))
  have e : ∀ n : ℕ, (-1:ℝ) ^ (n + 1) = cos ((n + 1) * π) := fun n => by rw [← cos_nat_mul_pi]; /-> n : ℕ  ⊢ cos (↑(n + 1) * π) = cos ((↑n + 1) * π) -/ simp
  simp only [aS_eq, e]
  --> ⊢ ∫ (r : ℝ) in Set.Ioi 0, ss r ^ i * tt r ^ 2 = Ev z (fun r => ss r ^ i * tt r ^ 2) fun n => 0.7 * (1 - cos ((↑n + 1) * π)) / (2 * (↑n + 1))
  have h3 : Filter.Tendsto tt Filter.atTop (nhds 0) := tendsto_const_nhds.div_atTop (Filter.tendsto_atTop_add_const_left _ _ Filter.tendsto_id)
  have h4 := (h3.const_sub 1).congr' ((Filter.eventually_ge_atTop 0).mono fun r hr => (ss_eq hr).symm)
  --> h4 : Filter.Tendsto ss Filter.atTop (nhds (1 - 0))
  rw [ev_anti hi, integral_Ioi_of_hasDerivAt_of_tendsto' (fun x hx => ?_) ((cl_mon i 2).mono (d' := i + 2) (by omega)).int ((h4.pow (i + 1)).const_mul (0.7 / (i + 1) : ℝ))]
  --> ⊢ 0.7 / (↑i + 1) * (1 - 0) ^ (i + 1) - 0.7 / (↑i + 1) * ss 0 ^ (i + 1) = 0.7 / (↑i + 1) * ((1 - cos π) / 2) ^ (i + 1)
  · simp [ss]
  --> x : ℝ;  hx : x ∈ Set.Ici 0
  --> ⊢ HasDerivAt (fun x => 0.7 / (↑i + 1) * ss x ^ (i + 1)) (ss x ^ i * tt x ^ 2) x
  · exact (((ss_deriv hx).fun_pow (i + 1)).const_mul _).congr_deriv (by simp; /-> ⊢ 0.7 / (↑i + 1) * ((↑i + 1) * ss x ^ i * (tt x ^ 2 / 0.7)) = ss x ^ i * tt x ^ 2 -/ field_simp)
lemma quadD (hz : 0 < z) (hf : Cl (gsz z + 1) 0 2 f) (hh : h < gsz z) : deriv f (qR z h) = ∑ g ∈ range (gsz z), qD z h g * f (qR z g) := by
  have hm := th_mem hh
  --> hm : qTh z h ∈ Set.Ioo 0 π
  obtain ⟨h1, h2, h3, h4⟩ := th_facts hm
  --> h1 : 0 < sin (qTh z h);  h2 : 0 < 1 + cos (qTh z h);  h3 : 0 < rth (qTh z h)
  --> h4 : tt (rth (qTh z h)) = (1 + cos (qTh z h)) / 2
  have dt := ((hasDerivAt_cos (qTh z h)).const_add 1).div_const 2
  --> dt : HasDerivAt (fun x => (1 + cos x) / 2) (-sin (qTh z h) / 2) (qTh z h)
  have dr : HasDerivAt rth (0.7 * sin (qTh z h) * 2 / (1 + cos (qTh z h)) ^ 2) (qTh z h) :=
    (((dt.const_sub 1).const_mul 0.7).fun_div dt (by positivity)).congr_deriv (by field_simp; /-> ⊢ 1 + cos (qTh z h) - -(2 - (1 + cos (qTh z h))) = 2 -/ ring)
  have d2 := (ev_deriv z f fun n => ((hasDerivAt_id' (qTh z h)).const_mul (n + 1 : ℝ)).sin).fun_mul ((dt.fun_pow 2).fun_div (hasDerivAt_sin _) h1.ne')
  --> d2 : HasDerivAt (fun i => (Ev z f fun n => sin ((↑n + 1) * i)) * (((1 + cos i) / 2) ^ 2 / sin i)) ((Ev z f fun n => cos ((↑n + 1) * qTh z h) * ((↑n + 1) * 1)) * (((1 + cos (qTh z h)) / 2) ^ 2 / sin (qTh z h)) + (Ev z f fun n => sin ((↑n + 1) * qTh z h)) * ((↑2 * ((1 + cos (qTh z h)) / 2) ^ (2 - 1) * (-sin (qTh z h) / 2) * sin (qTh z h) - ((1 + cos (qTh z h)) / 2) ^ 2 * cos (qTh z h)) / sin (qTh z h) ^ 2)) (qTh z h)
  have := ((hf.hasDeriv h3).comp _ dr).unique (d2.congr_of_eventuallyEq (Filter.eventually_of_mem (isOpen_Ioo.mem_nhds hm) fun θ hθ => quadI hf hθ))
  --> this : deriv f (rth (qTh z h)) * (0.7 * sin (qTh z h) * 2 / (1 + cos (qTh z h)) ^ 2) = (Ev z f fun n => cos ((↑n + 1) * qTh z h) * ((↑n + 1) * 1)) * (((1 + cos (qTh z h)) / 2) ^ 2 / sin (qTh z h)) + (Ev z f fun n => sin ((↑n + 1) * qTh z h)) * ((↑2 * ((1 + cos (qTh z h)) / 2) ^ (2 - 1) * (-sin (qTh z h) / 2) * sin (qTh z h) - ((1 + cos (qTh z h)) / 2) ^ 2 * cos (qTh z h)) / sin (qTh z h) ^ 2)
  rw [← eq_div_iff (by positivity)] at this
  --> this : deriv f (rth (qTh z h)) = (… + …) / (0.7 * sin (qTh z h) * 2 / (1 + cos (qTh z h)) ^ 2)
  rw [qR_eq hh, this, Ev, Ev, sum_mul, sum_mul, ← sum_add_distrib, sum_div]
  refine sum_congr rfl fun g hg => ?_
  --> g : ℕ;  hg : g ∈ range (gsz z)  ⊢ (long)
  rw [qD, if_pos (by simp_all)]
  simp only [qCos, qSin, qT, aS_eq, mul_one, Nat.cast_zero, zero_add, one_mul]
  generalize (∑ n ∈ range (gsz z), qSn z g n * sin ((n + 1) * qTh z h)) = A
  --> A : ℝ  ⊢ (long)
  generalize (∑ n ∈ range (gsz z), qSn z g n * (cos ((n + 1) * qTh z h) * (n + 1))) = B
  --> B : ℝ  ⊢ (long)
  norm_num; field_simp; /-> ⊢ f (qR z g) * (B * (1 + cos (qTh z h)) * sin (qTh z h) + A * (-(2 * sin (qTh z h) ^ 2) - cos (qTh z h) * (1 + cos (qTh z h)))) = f (qR z g) * (B * (1 + cos (qTh z h)) * sin (qTh z h) - A * (2 * sin (qTh z h) ^ 2 + cos (qTh z h) * (1 + cos (qTh z h)))) -/ ring
lemma quadD2 (hz : 0 < z) (hf : Cl (gsz z) 0 2 f) (hh : h < gsz z) : deriv (deriv f) (qR z h) = ∑ g ∈ range (gsz z), qD2 z h g * f (qR z g) := by
  rw [quadD hz ((hf.der (al' := 0) (by omega)).mono (by omega)) hh, sum_congr rfl fun j hj => by rw [quadD hz (hf.mono (by omega)) (mem_range.1 hj)]]
  --> ⊢ ∑ j ∈ range (gsz z), qD z h j * ∑ g ∈ range (gsz z), qD z j g * f (qR z g) = …
  simp only [qD2, mul_sum, sum_mul, mul_assoc]; /-> ⊢ ∑ x ∈ range (gsz z), ∑ i ∈ range (gsz z), qD z h x * (qD z x i * f (qR z i)) = ∑ g ∈ range (gsz z), ∑ x ∈ range (gsz z), qD z h x * (qD z x g * f (qR z g)) -/ exact sum_comm
lemma quadT (hz : 0 < z) (hf : Cl (gsz z) 0 2 f) (hρ : Cl (gsz z) (-1) 3 ρ) :
    ∫ r in Set.Ioi 0, ρ r * Lo f r = ∑ g ∈ range (gsz z), ∑ h ∈ range (gsz z), qTW z g h * (f (qR z g) * ρ (qR z h)) := by
  have h0 : 2 * gsz z ≤ gsz 0 := by simp [gsz, hz.ne']
  rw [quad (z := 0) ((hρ.mul (hf.lo le_rfl)).mono (by omega))]
  --> ⊢ ∑ g ∈ range (gsz 0), qW 0 g * (ρ (qR 0 g) * Lo f (qR 0 g)) = …
  simp only [qTW, sum_mul]
  --> ⊢ … = ∑ x ∈ range (gsz z), ∑ h ∈ range (gsz z), ∑ i ∈ range (gsz 0), qA0 z x i * qI0 z h i * (f (qR z x) * ρ (qR z h))
  symm; rw [sum_congr rfl fun _ _ => sum_comm, sum_comm]
  --> ⊢ ∑ y ∈ range (gsz 0), ∑ x ∈ range (gsz z), ∑ x_1 ∈ range (gsz z), qA0 z x y * qI0 z x_1 y * (f (qR z x) * ρ (qR z x_1)) = …
  refine sum_congr rfl fun j hj => ?_
  --> j : ℕ;  hj : j ∈ range (gsz 0)
  --> ⊢ ∑ x ∈ range (gsz z), ∑ x_1 ∈ range (gsz z), qA0 z x j * qI0 z x_1 j * (f (qR z x) * ρ (qR z x_1)) = qW 0 j * (ρ (qR 0 j) * Lo f (qR 0 j))
  rw [mem_range] at hj
  --> hj : j < gsz 0
  have := quadI (z := z) ((cl_id.mul hρ).mono (by omega)) (th_mem hj)
  --> this : rth (qTh 0 j) * ρ (rth (qTh 0 j)) = (Ev z (fun r => r * ρ r) fun n => sin ((↑n + 1) * qTh 0 j)) * (((1 + cos (qTh 0 j)) / 2) ^ 2 / sin (qTh 0 j))
  rw [← qR_eq hj] at this
  --> this : qR 0 j * ρ (qR 0 j) = …
  rw [← mul_div_cancel_left₀ (ρ (qR 0 j)) (qR_pos 0 j).ne', this, quadA (z := z) (hf.mono (by omega)) hj, mul_sum, mul_sum]
  --> ⊢ … = ∑ i ∈ range (gsz z), qW 0 j * ((Ev z (fun r => r * ρ r) fun n => sin ((↑n + 1) * qTh 0 j)) * (((1 + cos (qTh 0 j)) / 2) ^ 2 / sin (qTh 0 j)) / qR 0 j * (qA z i 0 j * f (qR z i)))
  refine sum_congr rfl fun g hg => ?_
  --> g : ℕ;  hg : g ∈ range (gsz z)
  --> ⊢ ∑ x ∈ range (gsz z), qA0 z g j * qI0 z x j * (f (qR z g) * ρ (qR z x)) = qW 0 j * (… * (qA z g 0 j * f (qR z g)))
  rw [Ev, sum_mul, sum_div, sum_mul, mul_sum]
  --> ⊢ … = ∑ i ∈ range (gsz z), qW 0 j * ((∑ n ∈ range (gsz z), qSn z i n * sin ((↑n + 1) * qTh 0 j)) * (qR z i * ρ (qR z i)) * … / qR 0 j * (qA z g 0 j * f (qR z g)))
  refine sum_congr rfl fun h hh => ?_
  --> h : ℕ;  hh : h ∈ range (gsz z)
  --> ⊢ qA0 z g j * qI0 z h j * (f (qR z g) * ρ (qR z h)) = qW 0 j * ((∑ n ∈ range (gsz z), qSn z h n * sin ((↑n + 1) * qTh 0 j)) * (qR z h * ρ (qR z h)) * … / qR 0 j * (qA z g 0 j * f (qR z g)))
  rw [qA0, if_pos ⟨hz, mem_range.1 hg⟩, qI0, if_pos ⟨hz, mem_range.1 hh⟩]
  --> ⊢ qW 0 j * qA z g 0 j * ((∑ n ∈ range (gsz z), qSn z h n * qSin 0 j n) * (qT 0 j ^ 2 / qSin 0 j 0) * qR z h / qR 0 j) * (f (qR z g) * ρ (qR z h)) = …
  simp only [qSin, qT, Nat.cast_zero, zero_add, one_mul]; /-> ⊢ qW 0 j * qA z g 0 j * (… * … * qR z h / qR 0 j) * (f (qR z g) * ρ (qR z h)) = qW 0 j * ((∑ n ∈ range (gsz z), qSn z h n * sin ((↑n + 1) * qTh 0 j)) * (qR z h * ρ (qR z h)) * (((1 + cos (qTh 0 j)) / 2) ^ 2 / sin (qTh 0 j)) / qR 0 j * (qA z g 0 j * f (qR z g))) -/ ring

def Pot (ν k : ℕ) (ρ : ℝ → ℝ) (r : ℝ) : ℝ := ∫ x in Set.Ioi 0, Kr ν k r x * ρ x
lemma kin_sep (hν : ν < 2) (k : ℕ) : ∃ (u v : Fin 2 → ℝ → ℝ) (p : Fin 2 → ℤ), (∀ a b, kin ν k a b = ∑ e, u e a * v e b) ∧
    ∀ e, Cl 0 (p e) (-p e) (u e) ∧ Cl 0 (2 * ν - 1 - p e) (p e + 1 - 2 * ν) (v e) ∧ k ≤ p e ∧ p e ≤ k + 2 * ν := by
  have a : ∀ n : ℕ, Cl 0 n (-n) fun r => r ^ n := fun n => by simpa using cl_zpow n
  have b : ∀ m n : ℕ, Cl 0 (m - n) (n - m) fun r => r ^ m / r ^ n := fun m n =>
    (((a m).mul (cl_zpow (-n))).mono (by omega)).congr (by simp [div_eq_mul_inv])
  refine ⟨![fun r => r ^ k, fun r => r ^ (k + 2 * ν)], ![fun r => (-ν / (2 * k - 1)) * (r ^ (2 * ν) / r ^ (k + 1)),
    fun r => (if ν = 0 then 1 else 1 / (2 * k + 3 : ℝ)) * (r ^ 0 / r ^ (k + 1))], ![k, (k + 2 * ν : ℕ)], fun a b => ?_, Fin.forall_fin_two.2 ⟨⟨a _, ?_, ?_⟩, a _, ?_, ?_⟩⟩
  --> a b : ℝ
  --> ⊢ kin ν k a b = ∑ e, ![fun r => r ^ k, fun r => r ^ (k + 2 * ν)] e a * ![fun r => -↑ν / (2 * ↑k - 1) * (r ^ (2 * ν) / r ^ (k + 1)), fun r => (if ν = 0 then 1 else 1 / (2 * ↑k + 3)) * (r ^ 0 / r ^ (k + 1))] e b
  · interval_cases ν <;> simp [kin] <;> ring
  --> ⊢ Cl 0 (2 * ↑ν - 1 - ![↑k, ↑(k + 2 * ν)] 0) (![↑k, ↑(k + 2 * ν)] 0 + 1 - 2 * ↑ν) (![fun r => -↑ν / (2 * ↑k - 1) * (r ^ (2 * ν) / r ^ (k + 1)), fun r => (if ν = 0 then 1 else 1 / (2 * ↑k + 3)) * (r ^ 0 / r ^ (k + 1))] 0)
  · exact ((b _ _).smul _).mono (by simp; /-> ⊢ 2 * ↑ν ≤ 2 * ↑ν - (↑k + 1) + ↑k + 1 -/ omega)
  --> ⊢ ↑k ≤ ![↑k, ↑(k + 2 * ν)] 0 ∧ ![↑k, ↑(k + 2 * ν)] 0 ≤ ↑k + 2 * ↑ν
  · simp
  --> ⊢ Cl 0 (2 * ↑ν - 1 - ![↑k, ↑(k + 2 * ν)] 1) (![↑k, ↑(k + 2 * ν)] 1 + 1 - 2 * ↑ν) (![fun r => -↑ν / (2 * ↑k - 1) * (r ^ (2 * ν) / r ^ (k + 1)), fun r => (if ν = 0 then 1 else 1 / (2 * ↑k + 3)) * (r ^ 0 / r ^ (k + 1))] 1)
  · exact ((b _ _).smul _).mono (by simp; /-> ⊢ 2 * ↑ν - 1 - (↑k + 2 * ↑ν) + ↑k ≤ -1 -/ omega)
  --> ⊢ ↑k ≤ ![↑k, ↑(k + 2 * ν)] 1 ∧ ![↑k, ↑(k + 2 * ν)] 1 ≤ ↑k + 2 * ↑ν
  · simp
lemma pot_sep {u v : Fin 2 → ℝ → ℝ} (e : ∀ a b, kin ν k a b = ∑ e, u e a * v e b) (hu : ∀ e, Cl d 0 2 fun r => u e r * ρ r)
    (hv : ∀ e, Cl d (-1) 3 fun r => v e r * ρ r) {r : ℝ} (hr : 0 < r) :
    Pot ν k ρ r = ∑ e, (v e r * Lo (fun r => u e r * ρ r) r + u e r * Hi (fun r => v e r * ρ r) r) := by
  have a := fun e (_ : e ∈ univ) => ((hu e).intLo r).const_mul (v e r)
  --> a : ∀ e ∈ univ, Integrable (fun x => v e r * (u e x * ρ x)) (volume.restrict (Set.Ioo 0 r))
  have b := fun e (_ : e ∈ univ) => ((hv e).intHi hr).const_mul (u e r)
  --> b : ∀ e ∈ univ, Integrable (fun x => u e r * (v e x * ρ x)) (volume.restrict (Set.Ioi r))
  have := lo_hi hr (integrable_finset_sum _ a) (integrable_finset_sum _ b)
  --> this : (∫ (x : ℝ) in Set.Ioi 0, if x < r then ∑ i, v i r * (u i x * ρ x) else ∑ i, u i r * (v i x * ρ x)) = Lo (fun a => ∑ i, v i r * (u i a * ρ a)) r + Hi (fun a => ∑ i, u i r * (v i a * ρ a)) r
  rw [Lo, Hi, integral_finset_sum _ a, integral_finset_sum _ b, ← sum_add_distrib] at this
  --> this : … = ∑ x, ((∫ (a : ℝ) in Set.Ioo 0 r, v x r * (u x a * ρ a)) + ∫ (a : ℝ) in Set.Ioi r, u x r * (v x a * ρ a))
  simp only [integral_const_mul] at this
  --> this : … = ∑ x, ((v x r * ∫ (a : ℝ) in Set.Ioo 0 r, u x a * ρ a) + u x r * ∫ (a : ℝ) in Set.Ioi r, v x a * ρ a)
  refine Eq.trans ?_ this
  --> ⊢ Pot ν k ρ r = ∫ (x : ℝ) in Set.Ioi 0, if x < r then ∑ i, v i r * (u i x * ρ x) else ∑ i, u i r * (v i x * ρ x)
  unfold Pot Kr; congr 1; ext x; /-> x : ℝ  ⊢ (if x < r then kin ν k x r else kin ν k r x) * ρ x = … -/ split_ifs <;> simp [e] <;> ring
lemma pot_cl (hν : ν < 2) (hρ : Cl d (k + 1) (k + 4) ρ) : Cl (d - 1) k (k + 1 - 2 * ν) (Pot ν k ρ) := by
  obtain ⟨u, v, p, e, H⟩ := kin_sep hν k
  --> u v : Fin 2 → ℝ → ℝ;  p : Fin 2 → ℤ;  e : ∀ (a b : ℝ), kin ν k a b = ∑ e, u e a * v e b
  --> H : ∀ (e : Fin 2), Cl 0 (p e) (-p e) (u e) ∧ Cl 0 (2 * ↑ν - 1 - p e) (p e + 1 - 2 * ↑ν) (v e) ∧ ↑k ≤ p e ∧ p e ≤ ↑k + 2 * ↑ν
  refine (Sp.sum fun i _ => ?_).congr fun r hr => pot_sep (d := d) e (fun i => ((H i).1.mul hρ).mono (by have := (H i).2.2; /-> r : ℝ;  hr : r > 0;  i : Fin 2;  this : ↑k ≤ p i ∧ p i ≤ ↑k + 2 * ↑ν  ⊢ 0 + d ≤ d ∧ 0 ≤ p i + (↑k + 1) ∧ 2 ≤ -p i + (↑k + 4) -/ omega))
    (fun i => ((H i).2.1.mul hρ).mono (by have := (H i).2.2; omega)) hr
  --> i : Fin 2;  x✝ : i ∈ univ
  --> ⊢ Sp (fun i j => ↑k ≤ i ∧ ↑k + 1 - 2 * ↑ν ≤ j ∧ i + j ≤ d - 1) fun r => v i r * Lo (fun r => u i r * ρ r) r + u i r * Hi (fun r => v i r * ρ r) r
  obtain ⟨a, b, c⟩ := H i
  --> a : Cl 0 (p i) (-p i) (u i);  b : Cl 0 (2 * ↑ν - 1 - p i) (p i + 1 - 2 * ↑ν) (v i)
  --> c : ↑k ≤ p i ∧ p i ≤ ↑k + 2 * ↑ν
  exact ((b.mul (((a.mul hρ).mono (d' := d) (al' := p i + k + 1) (by omega)).lo (by omega))).mono (by omega)).add
    ((a.mul (((b.mul hρ).mono (d' := d) (be' := p i + k + 5 - 2 * ν) (by omega)).hi (by omega))).mono (by omega))
lemma qKin_eq : qKin z ν k g h = kin ν k (qR z g) (qR z h) := by simp [qKin, kin, qPw]
lemma pot_quad (hz : 0 < z) (hν : ν < 2) (hρ : Cl (gsz z + 1) (k + 1) (k + 4) ρ) (hg : g < gsz z) :
    Pot ν k ρ (qR z g) = ∑ h ∈ range (gsz z), qPM z ν k g h * ρ (qR z h) := by
  obtain ⟨u, v, p, e, H⟩ := kin_sep hν k
  --> u v : Fin 2 → ℝ → ℝ;  p : Fin 2 → ℤ;  e : ∀ (a b : ℝ), kin ν k a b = ∑ e, u e a * v e b
  --> H : ∀ (e : Fin 2), Cl 0 (p e) (-p e) (u e) ∧ Cl 0 (2 * ↑ν - 1 - p e) (p e + 1 - 2 * ↑ν) (v e) ∧ ↑k ≤ p e ∧ p e ≤ ↑k + 2 * ↑ν
  have a : ∀ i, Cl (gsz z + 1) 0 2 fun r => u i r * ρ r := fun i => ((H i).1.mul hρ).mono (by have := (H i).2.2; /-> i : Fin 2;  this : ↑k ≤ p i ∧ p i ≤ ↑k + 2 * ↑ν  ⊢ 0 + (↑(gsz z) + 1) ≤ ↑(gsz z) + 1 ∧ 0 ≤ p i + (↑k + 1) ∧ 2 ≤ -p i + (↑k + 4) -/ omega)
  have b : ∀ i, Cl (gsz z + 1) 0 3 fun r => v i r * ρ r := fun i => ((H i).2.1.mul hρ).mono (by have := (H i).2.2; /-> i : Fin 2;  this : ↑k ≤ p i ∧ p i ≤ ↑k + 2 * ↑ν  ⊢ 0 + (↑(gsz z) + 1) ≤ ↑(gsz z) + 1 ∧ 0 ≤ 2 * ↑ν - 1 - p i + (↑k + 1) ∧ 3 ≤ p i + 1 - 2 * ↑ν + (↑k + 4) -/ omega)
  have c : ∀ i, Hi (fun r => v i r * ρ r) (qR z g) = ∑ h ∈ range (gsz z), (qW z h - qA z h z g) * (v i (qR z h) * ρ (qR z h)) := fun i => by
    --> i : Fin 2
    --> ⊢ Hi (fun r => v i r * ρ r) (qR z g) = ∑ h ∈ range (gsz z), (qW z h - qA z h z g) * (v i (qR z h) * ρ (qR z h))
    have b' : Cl (gsz z + 1) 0 2 _ := (b i).mono (by omega)
    --> b' : Cl (↑(gsz z) + 1) 0 2 fun r => v i r * ρ r
    have := lo_hi (qR_pos z g) (b'.intLo _) (b'.int.mono_set (Set.Ioi_subset_Ioi (qR_pos z g).le))
    --> this : (∫ (x : ℝ) in Set.Ioi 0, if x < qR z g then v i x * ρ x else v i x * ρ x) = Lo (fun r => v i r * ρ r) (qR z g) + Hi (fun r => v i r * ρ r) (qR z g)
    simp only [ite_self, quad b', quadA b' hg] at this
    --> this : ∑ g ∈ range (gsz z), qW z g * (v i (qR z g) * ρ (qR z g)) = ∑ g_1 ∈ range (gsz z), qA z g_1 z g * (v i (qR z g_1) * ρ (qR z g_1)) + Hi (fun x => v i x * ρ x) (qR z g)
    simp only [sub_mul, sum_sub_distrib]; /-> ⊢ Hi (fun r => v i r * ρ r) (qR z g) = ∑ x ∈ range (gsz z), qW z x * (v i (qR z x) * ρ (qR z x)) - ∑ x ∈ range (gsz z), qA z x z g * (v i (qR z x) * ρ (qR z x)) -/ linarith
  rw [pot_sep e a (fun i => (b i).mono (by omega)) (qR_pos z g)]
  --> ⊢ ∑ e, (v e (qR z g) * Lo (fun r => u e r * ρ r) (qR z g) + u e (qR z g) * Hi (fun r => v e r * ρ r) (qR z g)) = …
  simp only [c, quadA (a _) hg, Fin.sum_univ_two, mul_sum, ← sum_add_distrib]
  --> ⊢ ∑ x ∈ range (gsz z), (v 0 (qR z g) * (qA z x z g * (u 0 (qR z x) * ρ (qR z x))) + u 0 (qR z g) * ((qW z x - qA z x z g) * (v 0 (qR z x) * ρ (qR z x))) + (v 1 (qR z g) * (qA z x z g * (u 1 (qR z x) * ρ (qR z x))) + u 1 (qR z g) * ((qW z x - qA z x z g) * (v 1 (qR z x) * ρ (qR z x))))) = …
  refine sum_congr rfl fun h hh => ?_
  --> h : ℕ;  hh : h ∈ range (gsz z)
  --> ⊢ v 0 (qR z g) * (qA z h z g * (u 0 (qR z h) * ρ (qR z h))) + u 0 (qR z g) * ((qW z h - qA z h z g) * (v 0 (qR z h) * ρ (qR z h))) + (v 1 (qR z g) * (qA z h z g * (u 1 (qR z h) * ρ (qR z h))) + u 1 (qR z g) * ((qW z h - qA z h z g) * (v 1 (qR z h) * ρ (qR z h)))) = qPM z ν k g h * ρ (qR z h)
  simp [qPM, qLo, hz, hg, mem_range.1 hh, qKin_eq, e]; /-> ⊢ … = (qA z h z g * (u 0 (qR z h) * v 0 (qR z g) + u 1 (qR z h) * v 1 (qR z g)) + (qW z h - qA z h z g) * (u 0 (qR z g) * v 0 (qR z h) + u 1 (qR z g) * v 1 (qR z h))) * ρ (qR z h) -/ ring
lemma slater (hz : 0 < z) (hν : ν < 2) (hf : Cl (gsz z) k (k + 4) f) (hρ : Cl (gsz z) k (k + 4) ρ) :
    IntegrableOn (fun r => f r * Pot ν k ρ r) (Set.Ioi 0) ∧
    ∫ r in Set.Ioi 0, f r * Pot ν k ρ r = ∑ g ∈ range (gsz z), ∑ h ∈ range (gsz z), qKM z ν k g h * (f (qR z g) * ρ (qR z h)) := by
  obtain ⟨u, v, p, e, H⟩ := kin_sep hν k
  --> u v : Fin 2 → ℝ → ℝ;  p : Fin 2 → ℤ;  e : ∀ (a b : ℝ), kin ν k a b = ∑ e, u e a * v e b
  --> H : ∀ (e : Fin 2), Cl 0 (p e) (-p e) (u e) ∧ Cl 0 (2 * ↑ν - 1 - p e) (p e + 1 - 2 * ↑ν) (v e) ∧ ↑k ≤ p e ∧ p e ≤ ↑k + 2 * ↑ν
  have a : ∀ {ρ}, Cl (gsz z) k (k + 4) ρ → ∀ i, Cl (gsz z) 0 2 fun r => u i r * ρ r := fun hρ i => ((H i).1.mul hρ).mono (by have := (H i).2.2; /-> hρ : Cl (↑(gsz z)) (↑k) (↑k + 4) ρ✝;  i : Fin 2;  this : ↑k ≤ p i ∧ p i ≤ ↑k + 2 * ↑ν  ⊢ 0 + ↑(gsz z) ≤ ↑(gsz z) ∧ 0 ≤ p i + ↑k ∧ 2 ≤ -p i + (↑k + 4) -/ omega)
  have b : ∀ {ρ}, Cl (gsz z) k (k + 4) ρ → ∀ i, Cl (gsz z) (-1) 3 fun r => v i r * ρ r := fun hρ i => ((H i).2.1.mul hρ).mono (by have := (H i).2.2; /-> hρ : Cl (↑(gsz z)) (↑k) (↑k + 4) ρ✝;  i : Fin 2;  this : ↑k ≤ p i ∧ p i ≤ ↑k + 2 * ↑ν  ⊢ 0 + ↑(gsz z) ≤ ↑(gsz z) ∧ -1 ≤ 2 * ↑ν - 1 - p i + ↑k ∧ 3 ≤ p i + 1 - 2 * ↑ν + (↑k + 4) -/ omega)
  have e1 : Set.EqOn (fun r => f r * Pot ν k ρ r) (fun r => ∑ i, (v i r * f r * Lo (fun r => u i r * ρ r) r + u i r * f r * Hi (fun r => v i r * ρ r) r)) (Set.Ioi 0) := fun r hr => by
    --> r : ℝ;  hr : r ∈ Set.Ioi 0
    --> ⊢ (fun r => f r * Pot ν k ρ r) r = (fun r => ∑ i, (v i r * f r * Lo (fun r => u i r * ρ r) r + u i r * f r * Hi (fun r => v i r * ρ r) r)) r
    simp only [pot_sep e (a hρ) (b hρ) hr, Fin.sum_univ_two]; /-> ⊢ f r * (v 0 r * Lo (fun r => u 0 r * ρ r) r + u 0 r * Hi (fun r => v 0 r * ρ r) r + (v 1 r * Lo (fun r => u 1 r * ρ r) r + u 1 r * Hi (fun r => v 1 r * ρ r) r)) = v 0 r * f r * Lo (fun r => u 0 r * ρ r) r + u 0 r * f r * Hi (fun r => v 0 r * ρ r) r + (v 1 r * f r * Lo (fun r => u 1 r * ρ r) r + u 1 r * f r * Hi (fun r => v 1 r * ρ r) r) -/ ring
  have i1 := fun i => (((b hf i).mul ((a hρ i).lo le_rfl)).mono (d' := 2 * gsz z) (by omega)).int
  --> i1 : ∀ (i : Fin 2), IntegrableOn (fun r => v i r * f r * Lo (fun r => u i r * ρ r) r) (Set.Ioi 0) volume
  have i2 := fun i => tri_swap (a hf i) (b hρ i)
  --> i2 : ∀ (i : Fin 2), IntegrableOn (fun r => u i r * f r * Hi (fun r => v i r * ρ r) r) (Set.Ioi 0) volume ∧ ∫ (r : ℝ) in Set.Ioi 0, u i r * f r * Hi (fun r => v i r * ρ r) r = ∫ (r : ℝ) in Set.Ioi 0, v i r * ρ r * Lo (fun r => u i r * f r) r
  have i3 := fun i (_ : i ∈ univ) => Integrable.fun_add (i1 i) (i2 i).1
  --> i3 : ∀ i ∈ univ, Integrable (fun i_1 => v i i_1 * f i_1 * Lo (fun r => u i r * ρ r) i_1 + u i i_1 * f i_1 * Hi (fun r => v i r * ρ r) i_1) (volume.restrict (Set.Ioi 0))
  refine ⟨IntegrableOn.congr_fun (integrable_finset_sum _ i3) e1.symm measurableSet_Ioi, ?_⟩
  --> ⊢ ∫ (r : ℝ) in Set.Ioi 0, f r * Pot ν k ρ r = ∑ g ∈ range (gsz z), ∑ h ∈ range (gsz z), qKM z ν k g h * (f (qR z g) * ρ (qR z h))
  rw [setIntegral_congr_fun measurableSet_Ioi e1, integral_finset_sum _ i3,
    sum_congr rfl fun i _ => by rw [integral_add (i1 i) (i2 i).1, (i2 i).2, quadT hz (a hρ i) (b hf i), sum_comm, quadT hz (a hf i) (b hρ i)]]
  --> ⊢ ∑ i, (∑ y ∈ range (gsz z), ∑ x ∈ range (gsz z), qTW z x y * (u i (qR z x) * ρ (qR z x) * (v i (qR z y) * f (qR z y))) + ∑ g ∈ range (gsz z), ∑ h ∈ range (gsz z), qTW z g h * (u i (qR z g) * f (qR z g) * (v i (qR z h) * ρ (qR z h)))) = …
  simp only [Fin.sum_univ_two, ← sum_add_distrib]
  --> ⊢ ∑ x ∈ range (gsz z), ∑ x_1 ∈ range (gsz z), (qTW z x_1 x * (u 0 (qR z x_1) * ρ (qR z x_1) * (v 0 (qR z x) * f (qR z x))) + qTW z x x_1 * (u 0 (qR z x) * f (qR z x) * (v 0 (qR z x_1) * ρ (qR z x_1))) + (qTW z x_1 x * (u 1 (qR z x_1) * ρ (qR z x_1) * (v 1 (qR z x) * f (qR z x))) + qTW z x x_1 * (u 1 (qR z x) * f (qR z x) * (v 1 (qR z x_1) * ρ (qR z x_1))))) = …
  refine sum_congr rfl fun g hg => sum_congr rfl fun h hh => ?_
  --> g : ℕ;  hg : g ∈ range (gsz z);  h : ℕ;  hh : h ∈ range (gsz z)
  --> ⊢ qTW z h g * (u 0 (qR z h) * ρ (qR z h) * (v 0 (qR z g) * f (qR z g))) + qTW z g h * (u 0 (qR z g) * f (qR z g) * (v 0 (qR z h) * ρ (qR z h))) + (qTW z h g * (u 1 (qR z h) * ρ (qR z h) * (v 1 (qR z g) * f (qR z g))) + qTW z g h * (u 1 (qR z g) * f (qR z g) * (v 1 (qR z h) * ρ (qR z h)))) = …
  simp [qKM, hz, mem_range.1 hg, mem_range.1 hh, qKin_eq, e]; /-> ⊢ … = (qTW z h g * (u 0 (qR z h) * v 0 (qR z g) + u 1 (qR z h) * v 1 (qR z g)) + qTW z g h * (u 0 (qR z g) * v 0 (qR z h) + u 1 (qR z g) * v 1 (qR z h))) * (f (qR z g) * ρ (qR z h)) -/ ring
end
end NI
end

-- Module Wt
section
namespace NI
open Finset MeasureTheory Real
noncomputable section
section
variable {α β : Type} [MeasurableSpace α] [MeasurableSpace β] {w v f g : α → ℝ}
structure Dom (w f : α → ℝ) : Prop where
  meas : Measurable f
  le : ∃ C ≥ 0, ∀ x, |f x| ≤ C * |w x|
lemma Dom.of_le (h : Measurable f) (C : ℝ) (k : ∀ x, |f x| ≤ C * w x) : Dom w f :=
  ⟨h, |C|, abs_nonneg _, fun x => (k x).trans ((le_abs_self _).trans (abs_mul _ _).le)⟩
lemma Dom.refl (h : Measurable f) : Dom f f := ⟨h, 1, zero_le_one, by simp⟩
lemma Dom.zero : Dom w fun _ => 0 := .of_le measurable_const 0 (by simp)
lemma Dom.const (c : ℝ) : Dom (fun _ : α => 1) fun _ => c := .of_le measurable_const |c| (by simp)
lemma Dom.congr (h : Dom w f) (e : ∀ x, g x = f x) : Dom w g := by rwa [funext e]
lemma Dom.congrw (h : Dom w f) (e : ∀ x, v x = w x) : Dom v f := by rwa [funext e]
lemma Dom.add (h : Dom w f) (k : Dom w g) : Dom w fun x => f x + g x := by
  obtain ⟨a, A, A0, hA⟩ := h; obtain ⟨b, B, B0, hB⟩ := k
  --> a : Measurable f;  A : ℝ;  A0 : A ≥ 0;  hA : ∀ (x : α), |f x| ≤ A * |w x|;  b : Measurable g;  B : ℝ
  --> B0 : B ≥ 0;  hB : ∀ (x : α), |g x| ≤ B * |w x|
  exact ⟨a.add b, A + B, by positivity, fun x => by linarith [abs_add_le (f x) (g x), hA x, hB x]⟩
lemma Dom.mul (h : Dom w f) (k : Dom v g) : Dom (fun x => w x * v x) fun x => f x * g x := by
  obtain ⟨a, A, A0, hA⟩ := h; obtain ⟨b, B, B0, hB⟩ := k
  --> a : Measurable f;  A : ℝ;  A0 : A ≥ 0;  hA : ∀ (x : α), |f x| ≤ A * |w x|;  b : Measurable g;  B : ℝ
  --> B0 : B ≥ 0;  hB : ∀ (x : α), |g x| ≤ B * |v x|
  refine ⟨a.mul b, A * B, by positivity, fun x => ?_⟩
  --> x : α  ⊢ |f x * g x| ≤ A * B * |w x * v x|
  rw [abs_mul, abs_mul, mul_mul_mul_comm]; /-> ⊢ |f x| * |g x| ≤ A * |w x| * (B * |v x|) -/ exact mul_le_mul (hA x) (hB x) (abs_nonneg _) (by positivity)
lemma Dom.bmul (h : Dom w f) (k : Dom (fun _ => 1) g) : Dom w fun x => g x * f x := by simpa using k.mul h
lemma Dom.smul (h : Dom w f) (c : ℝ) : Dom w fun x => c * f x := h.bmul (.const c)
lemma Dom.muls (h : Dom w f) (c : ℝ) : Dom w fun x => f x * c := (h.smul c).congr fun _ => mul_comm _ _
lemma Dom.divs (h : Dom w f) (c : ℝ) : Dom w fun x => f x / c := h.muls c⁻¹
lemma Dom.sub (h : Dom w f) (k : Dom w g) : Dom w fun x => f x - g x := (h.add (k.smul (-1))).congr fun _ => by ring
lemma Dom.abs (h : Dom w f) : Dom w fun x => |f x| := ⟨h.meas.abs, by simpa using h.le⟩
lemma Dom.sum {ι : Type} {s : Finset ι} {f : ι → α → ℝ} (h : ∀ i ∈ s, Dom w (f i)) : Dom w fun x => ∑ i ∈ s, f i x := …  -- left out, as it's much like another proof
lemma Dom.trans (h : Dom w f) (k : Dom v w) : Dom v f := by
  obtain ⟨a, A, A0, hA⟩ := h; obtain ⟨b, B, B0, hB⟩ := k
  --> a : Measurable f;  A : ℝ;  A0 : A ≥ 0;  hA : ∀ (x : α), |f x| ≤ A * |w x|;  b : Measurable w;  B : ℝ
  --> B0 : B ≥ 0;  hB : ∀ (x : α), |w x| ≤ B * |v x|
  exact ⟨a, A * B, by positivity, fun x => by nlinarith [hA x, hB x]⟩
lemma Dom.comp (h : Dom w f) {u : β → α} (hu : Measurable u) : Dom (fun x => w (u x)) fun x => f (u x) := by
  obtain ⟨a, A, A0, hA⟩ := h; /-> a : Measurable f;  A : ℝ;  A0 : A ≥ 0;  hA : ∀ (x : α), |f x| ≤ A * |w x| -/ exact ⟨a.comp hu, A, A0, fun x => hA _⟩
lemma Dom.memLp {μ : Measure α} {p} (h : Dom w f) (k : MemLp w p μ) : MemLp f p μ := by
  obtain ⟨a, A, A0, hA⟩ := h; exact k.of_le_mul a.aestronglyMeasurable (.of_forall hA)
lemma Dom.int {μ : Measure α} (h : Dom w f) (k : Integrable w μ) : Integrable f μ :=
  memLp_one_iff_integrable.1 (h.memLp (memLp_one_iff_integrable.2 k))
lemma Dom.mul_int {μ : Measure α} (h : Dom w f) (hg : AEStronglyMeasurable g μ) (k : Integrable (fun x => g x * w x) μ) : Integrable (fun x => g x * f x) μ := by
  obtain ⟨a, A, A0, hA⟩ := h
  --> a : Measurable f;  A : ℝ;  A0 : A ≥ 0;  hA : ∀ (x : α), |f x| ≤ A * |w x|
  refine (k.norm.const_mul A).mono' (hg.mul a.aestronglyMeasurable) (.of_forall fun x => ?_)
  --> x : α  ⊢ ‖g x * f x‖ ≤ A * ‖g x * w x‖
  simp only [norm_mul, norm_eq_abs]; /-> ⊢ |g x| * |f x| ≤ A * (|g x| * |w x|) -/ nlinarith [hA x, abs_nonneg (g x)]
lemma Dom.tens {u k : β → ℝ} (h : Dom w f) (hk : Dom u k) : Dom (fun z : α × β => w z.1 * u z.2) fun z => f z.1 * k z.2 :=
  (h.comp measurable_fst).mul (hk.comp measurable_snd)
lemma L2mul {μ : Measure α} (h : MemLp f 2 μ) (k : MemLp g 2 μ) : Integrable (fun x => f x * g x) μ := h.integrable_mul k
end
section
variable {α : Type} [MeasureSpace α] {f g : α → ℝ} {a b : ℝ}
def HI (f : α → ℝ) (a : ℝ) : Prop := Integrable f ∧ ∫ x, f x = a
lemma HI.of (h : Integrable f) : HI f (∫ x, f x) := ⟨h, rfl⟩
lemma HI.zero : HI (fun _ : α => 0) 0 := ⟨integrable_zero _ _ _, by simp⟩
lemma HI.add (h : HI f a) (k : HI g b) : HI (fun x => f x + g x) (a + b) := ⟨h.1.add k.1, by rw [integral_add h.1 k.1, h.2, k.2]⟩
lemma HI.sub (h : HI f a) (k : HI g b) : HI (fun x => f x - g x) (a - b) := ⟨h.1.sub k.1, by rw [integral_sub h.1 k.1, h.2, k.2]⟩
lemma HI.smul (h : HI f a) (c : ℝ) : HI (fun x => c * f x) (c * a) := ⟨h.1.const_mul c, by rw [integral_const_mul, h.2]⟩
lemma HI.sum {ι : Type} {s : Finset ι} {f : ι → α → ℝ} {a : ι → ℝ} (h : ∀ i ∈ s, HI (f i) (a i)) : HI (fun x => ∑ i ∈ s, f i x) (∑ i ∈ s, a i) := …  -- left out, as it's much like another proof
lemma HI.univ {ι : Type} [Fintype ι] {f : ι → α → ℝ} {a : ι → ℝ} (h : ∀ i, HI (f i) (a i)) : HI (fun x => ∑ i, f i x) (∑ i, a i) := .sum fun i _ => h i
lemma HI.congr (h : HI f a) (e : ∀ x, g x = f x) (k : b = a) : HI g b := by rwa [funext e, k]
lemma HI.ae (h : HI f a) (e : ∀ᵐ x, g x = f x) : HI g a := ⟨h.1.congr (Filter.EventuallyEq.symm e), (integral_congr_ae e).trans h.2⟩
lemma HI.le_ae (h : HI f a) (k : HI g b) (e : ∀ᵐ x, f x ≤ g x) : a ≤ b := h.2 ▸ k.2 ▸ integral_mono_ae h.1 k.1 e
lemma HI.le (h : HI f a) (k : HI g b) (e : ∀ x, f x ≤ g x) : a ≤ b := h.le_ae k (.of_forall e)
end
def m0 (x : Space) : ℝ := tt ‖x‖ ^ 3
def mr (r : ℝ) : ℝ := tt r ^ 3 * (1 + 0.7 / r)
def m1 (x : Space) : ℝ := mr ‖x‖
lemma mr_eq {r : ℝ} (h : 0 < r) : mr r = tt r ^ 3 / ss r := by unfold mr ss; field_simp; /-> ⊢ tt r ^ 3 * (r + 0.7) = tt r ^ 3 * (0.7 + r) -/ ring
@[fun_prop] lemma m0_cont : Continuous m0 := by unfold m0 tt; /-> ⊢ Continuous fun x => (0.7 / (0.7 + ‖x‖)) ^ 3 -/ fun_prop (disch := intro x; /-> x : Space  ⊢ 0.7 + ‖x‖ ≠ 0 -/ positivity)
@[fun_prop] lemma m1_meas : Measurable m1 := by unfold m1 mr tt; /-> ⊢ Measurable fun x => (0.7 / (0.7 + ‖x‖)) ^ 3 * (1 + 0.7 / ‖x‖) -/ fun_prop
lemma m0_pos (x) : 0 < m0 x := pow_pos (tt_pos (norm_nonneg x)) _
lemma m0_le (x) : m0 x ≤ 1 := pow_le_one₀ (tt_pos (norm_nonneg x)).le (tt_le (norm_nonneg x))
lemma m0_le1 (x) : m0 x ≤ m1 x := le_mul_of_one_le_right (m0_pos x).le (le_add_of_nonneg_right (by positivity))
lemma m1_pos (x) : 0 < m1 x := (m0_pos x).trans_le (m0_le1 x)
lemma m0_m1 : Dom m1 m0 := .of_le (by fun_prop) 1 fun x => by simpa [abs_of_pos (m0_pos x)] using m0_le1 x
lemma m0_one : Dom (fun _ => 1) m0 := .of_le (by fun_prop) 1 fun x => by simpa [abs_of_pos (m0_pos x)] using m0_le x
lemma inv_le_m1 (x : Space) : ‖x‖⁻¹ ≤ 3 * (1 + m1 x) := by
  rcases (norm_nonneg x).eq_or_lt with h | h
  --> h : 0 = ‖x‖
  · rw [← h, inv_zero]; /-> ⊢ 0 ≤ 3 * (1 + m1 x) -/ linarith [m1_pos x]
  --> h : 0 < ‖x‖
  unfold m1 mr tt; generalize ‖x‖ = r at *
  --> r : ℝ;  h : 0 < r  ⊢ r⁻¹ ≤ 3 * (1 + (0.7 / (0.7 + r)) ^ 3 * (1 + 0.7 / r))
  field_simp; /-> ⊢ (0.7 + r) ^ 3 ≤ 3 * (r * (0.7 + r) ^ 3 + 0.7 ^ 3 * (r + 0.7)) -/ nlinarith [pow_pos h 3, pow_pos h 2]
lemma int_big : Integrable fun x => m1 x ^ 2 * (1 + ‖x‖ + √(m1 x)) := by
  refine (integrable_fun_norm_addHaar (volume : Measure Space) (f := fun r => mr r ^ 2 * (1 + r + √(mr r)))).2 ?_
  --> ⊢ IntegrableOn (fun y => y ^ (Module.finrank ℝ Space - 1) • (mr y ^ 2 * (1 + y + √(mr y)))) (Set.Ioi 0) volume
  have h3 : Filter.Tendsto tt Filter.atTop (nhds 0) := tendsto_const_nhds.div_atTop (Filter.tendsto_atTop_add_const_left _ _ Filter.tendsto_id)
  have h4 := (h3.const_sub 1).congr' ((Filter.eventually_ge_atTop 0).mono fun r hr => (ss_eq hr).symm)
  --> h4 : Filter.Tendsto ss Filter.atTop (nhds (1 - 0))
  have := integrableOn_Ioi_deriv_of_nonneg (ss_deriv le_rfl).continuousAt.sqrt.continuousWithinAt
    (fun r (hr : 0 < r) => (ss_deriv hr.le).sqrt (ss_pos hr).ne') (fun r _ => by positivity) h4.sqrt
  --> this : IntegrableOn (fun r => tt r ^ 2 / 0.7 / (2 * √(ss r))) (Set.Ioi 0) volume
  refine (this.const_mul 3).mono' (Measurable.aestronglyMeasurable (by unfold mr tt; fun_prop)) (ae_restrict_of_forall_mem measurableSet_Ioi fun r (hr : 0 < r) => ?_)
  --> r : ℝ;  hr : 0 < r
  --> ⊢ ‖r ^ (Module.finrank ℝ Space - 1) • (mr r ^ 2 * (1 + r + √(mr r)))‖ ≤ 3 * (tt r ^ 2 / 0.7 / (2 * √(ss r)))
  have s0 := ss_pos hr; have t0 := tt_pos hr.le; have t1 := tt_le hr.le
  --> s0 : 0 < ss r;  t0 : 0 < tt r;  t1 : tt r ≤ 1
  have e : r * tt r = 0.7 * ss r := by unfold ss tt; /-> ⊢ r * (0.7 / (0.7 + r)) = 0.7 * (r / (0.7 + r)) -/ ring
  have q1 : √(ss r) ≤ 1 := sqrt_le_one.2 (ss_le hr.le)
  have q2 : √(tt r ^ 3) ≤ 1 := sqrt_le_one.2 (pow_le_one₀ t0.le t1)
  have q3 : r * tt r ≤ 1 := by linarith [ss_le hr.le]
  simp only [finrank_euclideanSpace_fin, smul_eq_mul, mr_eq hr]
  --> ⊢ ‖r ^ (3 - 1) * ((tt r ^ 3 / ss r) ^ 2 * (1 + r + √(tt r ^ 3 / ss r)))‖ ≤ 3 * (tt r ^ 2 / 0.7 / (2 * √(ss r)))
  rw [norm_of_nonneg (by positivity), sqrt_div' _ s0.le]
  --> ⊢ r ^ (3 - 1) * ((tt r ^ 3 / ss r) ^ 2 * (1 + r + √(tt r ^ 3) / √(ss r))) ≤ 3 * (tt r ^ 2 / 0.7 / (2 * √(ss r)))
  calc _ = (r * tt r / ss r) ^ 2 * (tt r ^ 2 / √(ss r)) * (tt r ^ 2 * √(ss r) + r * tt r * tt r * √(ss r) + tt r ^ 2 * √(tt r ^ 3)) := by norm_num; /-> ⊢ r ^ 2 * ((tt r ^ 3 / ss r) ^ 2 * (1 + r + √(tt r ^ 3) / √(ss r))) = (r * tt r / ss r) ^ 2 * (tt r ^ 2 / √(ss r)) * (tt r ^ 2 * √(ss r) + r * tt r * tt r * √(ss r) + tt r ^ 2 * √(tt r ^ 3)) -/ field_simp
    _ ≤ (r * tt r / ss r) ^ 2 * (tt r ^ 2 / √(ss r)) * (1 ^ 2 * 1 + 1 * 1 * 1 + 1 ^ 2 * 1) := by gcongr
    _ ≤ _ := by rw [e]; field_simp; /-> ⊢ 0.7 ^ 3 * (1 + 1 + 1) * 2 ≤ 3 -/ norm_num
lemma int_r : Integrable fun x => m1 x ^ 2 * (1 + ‖x‖) :=
  (Dom.of_le (by fun_prop) 1 fun x => by rw [abs_of_nonneg (by positivity)]; nlinarith [mul_nonneg (sq_nonneg (m1 x)) (sqrt_nonneg (m1 x))]).int int_big
lemma m1_L2 : MemLp m1 2 := (memLp_two_iff_integrable_sq m1_meas.aestronglyMeasurable).2 <|
  (Dom.of_le (by fun_prop) 1 fun x => by rw [abs_of_nonneg (by positivity)]; nlinarith [mul_nonneg (sq_nonneg (m1 x)) (norm_nonneg x)]).int int_r
lemma m0_div_le (x y : Space) : m0 x / ‖x - y‖ ≤ 3 * (m1 x + m1 (x - y)) := by
  rw [div_eq_mul_inv]; /-> ⊢ m0 x * ‖x - y‖⁻¹ ≤ 3 * (m1 x + m1 (x - y)) -/ nlinarith [inv_le_m1 (x - y), m0_pos x, m0_le x, m0_le1 x, m1_pos (x - y)]
lemma m0_div_L2 (y : Space) : MemLp (fun x => m0 x / ‖x - y‖) 2 :=
  (Dom.of_le (by fun_prop) 3 fun x => by rw [abs_of_nonneg (by have := m0_pos x; positivity)]; exact m0_div_le x y).memLp
    (m1_L2.add (m1_L2.comp_measurePreserving (measurePreserving_sub_right volume y)))
variable {f g : Space → ℝ}
lemma Dom.up (h : Dom m0 f) : Dom m1 f := h.trans m0_m1
lemma Dom.ip (h : Dom m1 f) (k : Dom m1 g) : Integrable fun x => f x * g x := L2mul (h.memLp m1_L2) (k.memLp m1_L2)
lemma Dom.ipr (h : Dom m1 f) (k : Dom m0 g) (y : Space) : Integrable fun x => f x / ‖x - y‖ * g x :=
  k.mul_int (h.meas.div (by fun_prop)).aestronglyMeasurable ((L2mul (h.memLp m1_L2) (m0_div_L2 y)).congr (.of_forall fun x => by ring))
lemma Dom.ipn (h : Dom (fun x => m1 x * m1 x) f) (x : Space) : Integrable fun y => ‖x - y‖ * f y := by
  refine h.mul_int (by fun_prop) ((Dom.of_le (by fun_prop) (1 + ‖x‖) fun y => ?_).int int_r)
  --> y : Space  ⊢ |‖x - y‖ * (m1 y * m1 y)| ≤ (1 + ‖x‖) * (m1 y ^ 2 * (1 + ‖y‖))
  have : ‖x - y‖ ≤ (1 + ‖x‖) * (1 + ‖y‖) := by nlinarith [norm_sub_le x y, norm_nonneg x, norm_nonneg y]
  rw [← sq, abs_of_nonneg (by positivity)]; /-> ⊢ ‖x - y‖ * m1 y ^ 2 ≤ (1 + ‖x‖) * (m1 y ^ 2 * (1 + ‖y‖)) -/ nlinarith [sq_nonneg (m1 y)]
lemma Dom.ipi (h : Dom (fun x => m1 x * m1 x) f) {x : Space} (hx : x ≠ 0) : Integrable fun y => ‖x - y‖⁻¹ * f y := by
  have x0 := norm_pos_iff.2 hx
  --> x0 : 0 < ‖x‖
  have d := Dom.refl m1_meas
  --> d : Dom m1 m1
  refine h.mul_int (Measurable.aestronglyMeasurable (by fun_prop)) ((Dom.of_le (by fun_prop) 1 fun y => ?_).int
    (((d.ip d).const_mul (‖x‖ / 2)⁻¹).fun_add ((d.ipr (.refl m0_cont.measurable) x).mul_const (1 + 0.7 / (‖x‖ / 2)))))
  --> y : Space
  --> ⊢ |‖x - y‖⁻¹ * (m1 y * m1 y)| ≤ 1 * ((‖x‖ / 2)⁻¹ * (m1 y * m1 y) + m1 y / ‖y - x‖ * m0 y * (1 + 0.7 / (‖x‖ / 2)))
  have := m0_pos y; have := m1_pos y
  --> this✝ : 0 < m0 y;  this : 0 < m1 y
  rw [abs_of_nonneg (by positivity), one_mul]
  --> ⊢ ‖x - y‖⁻¹ * (m1 y * m1 y) ≤ (‖x‖ / 2)⁻¹ * (m1 y * m1 y) + m1 y / ‖y - x‖ * m0 y * (1 + 0.7 / (‖x‖ / 2))
  rcases le_total (‖x‖ / 2) ‖x - y‖ with k | k
  --> k : ‖x‖ / 2 ≤ ‖x - y‖
  · exact le_add_of_le_of_nonneg (by gcongr) (by positivity)
  --> k : ‖x - y‖ ≤ ‖x‖ / 2
  · refine le_add_of_nonneg_of_le (by positivity) ?_
    --> ⊢ ‖x - y‖⁻¹ * (m1 y * m1 y) ≤ m1 y / ‖y - x‖ * m0 y * (1 + 0.7 / (‖x‖ / 2))
    have : ‖x‖ / 2 ≤ ‖y‖ := by linarith [norm_sub_norm_le x y]
    calc _ = m1 y / ‖y - x‖ * m0 y * (1 + 0.7 / ‖y‖) := by rw [norm_sub_rev]; unfold m1 mr m0; /-> ⊢ ‖y - x‖⁻¹ * (tt ‖y‖ ^ 3 * (1 + 0.7 / ‖y‖) * (tt ‖y‖ ^ 3 * (1 + 0.7 / ‖y‖))) = tt ‖y‖ ^ 3 * (1 + 0.7 / ‖y‖) / ‖y - x‖ * tt ‖y‖ ^ 3 * (1 + 0.7 / ‖y‖) -/ ring
      _ ≤ _ := by gcongr
def kw (z : Space × Space) : ℝ := (1 + ‖z.1‖) * (1 + ‖z.2‖) + m1 (z.1 - z.2)
abbrev mm (z : Space × Space) : ℝ := m1 z.1 * m1 z.2
lemma int_kw : Integrable fun z => kw z * (mm z * mm z) := by
  have h : Integrable fun x => √(m1 x) ^ 5 := (Dom.of_le (by fun_prop) 1 fun x => by
    --> x : Space  ⊢ |√(m1 x) ^ 5| ≤ 1 * (m1 x ^ 2 * (1 + ‖x‖ + √(m1 x)))
    rw [abs_of_nonneg (by positivity), show √(m1 x) ^ 5 = (√(m1 x) ^ 2) ^ 2 * √(m1 x) by ring, sq_sqrt (m1_pos x).le, one_mul]
    --> ⊢ m1 x ^ 2 * √(m1 x) ≤ m1 x ^ 2 * (1 + ‖x‖ + √(m1 x))
    gcongr; linarith [norm_nonneg x]).int int_big
  have h1 := h.convolution_integrand (ContinuousLinearMap.mul ℝ ℝ) h
  --> h1 : Integrable (fun p => ((ContinuousLinearMap.mul ℝ ℝ) (√(m1 p.2) ^ 5)) (√(m1 (p.1 - p.2)) ^ 5)) (volume.prod volume)
  refine (Dom.of_le (by unfold kw mm; fun_prop) 1 fun ⟨x, y⟩ => ?_).int ((int_r.mul_prod int_r).fun_add (((h.mul_prod h).fun_add h1).fun_add h1.swap))
  --> x✝ : Space × Space;  x y : Space
  --> ⊢ |kw (x, y) * (mm (x, y) * mm (x, y))| ≤ 1 * (m1 (x, y).1 ^ 2 * (1 + ‖(x, y).1‖) * (m1 (x, y).2 ^ 2 * (1 + ‖(x, y).2‖)) + (√(m1 (x, y).1) ^ 5 * √(m1 (x, y).2) ^ 5 + ((ContinuousLinearMap.mul ℝ ℝ) (√(m1 (x, y).2) ^ 5)) (√(m1 ((x, y).1 - (x, y).2)) ^ 5) + ((fun p => ((ContinuousLinearMap.mul ℝ ℝ) (√(m1 p.2) ^ 5)) (√(m1 (p.1 - p.2)) ^ 5)) ∘ Prod.swap) (x, y)))
  have a := m1_pos x; have b := m1_pos y; have c := m1_pos (x - y)
  --> a : 0 < m1 x;  b : 0 < m1 y;  c : 0 < m1 (x - y)
  have key : ∀ p q r : ℝ, 0 ≤ r → r ≤ p → r ≤ q → r ^ 2 * (p ^ 4 * q ^ 4) ≤ p ^ 5 * q ^ 5 := fun p q r h0 h1 h2 =>
    (mul_le_mul_of_nonneg_right (show r ^ 2 ≤ p * q by nlinarith) (by positivity)).trans_eq (by ring)
  have k2 : ∀ p q r : ℝ, 0 ≤ p → 0 ≤ q → 0 ≤ r → r ^ 2 * (p ^ 2 * q ^ 2) ^ 2 ≤ p ^ 5 * q ^ 5 + q ^ 5 * r ^ 5 + p ^ 5 * r ^ 5 := by
    intro p q r p0 q0 r0
    --> p q r : ℝ;  p0 : 0 ≤ p;  q0 : 0 ≤ q;  r0 : 0 ≤ r
    wlog h : p ≤ q generalizing p q
    --> this : ∀ (p q : ℝ), 0 ≤ p → 0 ≤ q → p ≤ q → r ^ 2 * (p ^ 2 * q ^ 2) ^ 2 ≤ p ^ 5 * q ^ 5 + q ^ 5 * r ^ 5 + p ^ 5 * r ^ 5
    --> h : ¬p ≤ q
    · linarith [this q p q0 p0 (by linarith)]
    --> h : p ≤ q
    have : 0 ≤ p ^ 5 * q ^ 5 ∧ 0 ≤ q ^ 5 * r ^ 5 ∧ 0 ≤ p ^ 5 * r ^ 5 := ⟨by positivity, by positivity, by positivity⟩
    rcases le_total r p with k | k
    --> k : r ≤ p
    · linarith [key p q r r0 k (k.trans h)]
    --> k : p ≤ r
    · have : r ^ 2 * (p ^ 3 * p * q ^ 4) ≤ r ^ 2 * (r ^ 3 * q * q ^ 4) := by gcongr
      linarith
  have := k2 _ _ _ (sqrt_nonneg (m1 x)) (sqrt_nonneg (m1 y)) (sqrt_nonneg (m1 (x - y)))
  --> this : √(m1 (x - y)) ^ 2 * (√(m1 x) ^ 2 * √(m1 y) ^ 2) ^ 2 ≤ √(m1 x) ^ 5 * √(m1 y) ^ 5 + √(m1 y) ^ 5 * √(m1 (x - y)) ^ 5 + √(m1 x) ^ 5 * √(m1 (x - y)) ^ 5
  rw [sq_sqrt a.le, sq_sqrt b.le, sq_sqrt c.le] at this
  --> this : m1 (x - y) * (m1 x * m1 y) ^ 2 ≤ …
  simp only [kw, mm, Function.comp, Prod.swap, ContinuousLinearMap.mul_apply']
  --> ⊢ |((1 + ‖x‖) * (1 + ‖y‖) + m1 (x - y)) * (m1 x * m1 y * (m1 x * m1 y))| ≤ 1 * (m1 x ^ 2 * (1 + ‖x‖) * (m1 y ^ 2 * (1 + ‖y‖)) + (√(m1 x) ^ 5 * √(m1 y) ^ 5 + √(m1 y) ^ 5 * √(m1 (x - y)) ^ 5 + √(m1 x) ^ 5 * √(m1 (y - x)) ^ 5))
  rw [abs_of_nonneg (by positivity), show m1 (y - x) = m1 (x - y) by simp [m1, norm_sub_rev]]; /-> ⊢ … ≤ 1 * (… + (… + √(m1 x) ^ 5 * √(m1 (x - y)) ^ 5)) -/ linarith
lemma kw_one : Dom kw fun _ => 1 := .of_le (by fun_prop) 1 fun z => by
  --> ⊢ |1| ≤ 1 * kw z
  rw [abs_one, kw]; /-> ⊢ 1 ≤ 1 * ((1 + ‖z.1‖) * (1 + ‖z.2‖) + m1 (z.1 - z.2)) -/ nlinarith [norm_nonneg z.1, norm_nonneg z.2, m1_pos (z.1 - z.2)]
lemma kw_r : Dom kw fun z => ‖z.1 - z.2‖ := .of_le (by fun_prop) 1 fun z => by
  --> ⊢ |‖z.1 - z.2‖| ≤ 1 * kw z
  rw [abs_norm, kw]; /-> ⊢ ‖z.1 - z.2‖ ≤ 1 * ((1 + ‖z.1‖) * (1 + ‖z.2‖) + m1 (z.1 - z.2)) -/ nlinarith [norm_nonneg z.1, norm_nonneg z.2, m1_pos (z.1 - z.2), norm_sub_le z.1 z.2]
lemma kw_inv : Dom kw fun z => ‖z.1 - z.2‖⁻¹ := .of_le (by fun_prop) 3 fun z => by
  --> ⊢ |‖z.1 - z.2‖⁻¹| ≤ 3 * kw z
  rw [abs_inv, abs_norm, kw]; /-> ⊢ ‖z.1 - z.2‖⁻¹ ≤ 3 * ((1 + ‖z.1‖) * (1 + ‖z.2‖) + m1 (z.1 - z.2)) -/ nlinarith [norm_nonneg z.1, norm_nonneg z.2, inv_le_m1 (z.1 - z.2)]
lemma dom_compact {E : Type} [TopologicalSpace E] [MeasurableSpace E] [OpensMeasurableSpace E] {w f : E → ℝ} (hw : Continuous w) (h0 : ∀ x, 0 < w x)
    (hf : Continuous f) (hc : HasCompactSupport f) : Dom w f := by
  obtain ⟨C, hC⟩ := (hf.mul (hw.inv₀ fun x => (h0 x).ne')).bounded_above_of_compact_support hc.mul_right
  --> C : ℝ;  hC : ∀ (x : E), ‖(f * w⁻¹) x‖ ≤ C
  exact .of_le hf.measurable C fun x => (div_le_iff₀ (h0 x)).1 (by simpa [abs_of_pos (h0 x), div_eq_mul_inv] using hC x)
end
end NI
end

-- Module Lap
section
namespace NI
open Finset MeasureTheory Real QM Filter Topology
noncomputable section
abbrev Sm (f : Space → ℝ) (x : Space) := ContDiffAt ℝ (⊤ : ℕ∞) f x
variable {f g u v w h : Space → ℝ} {x y : Space} {S : Finset Space}
lemma sm_d (h : Sm f x) : DifferentiableAt ℝ f x := h.differentiableAt (by simp)
lemma sm_ev (h : Sm f x) : ∀ᶠ y in 𝓝 x, DifferentiableAt ℝ f y := …  -- left out, as it's much like another proof
lemma sm_pd (h : Sm f x) (v) : Sm (pd v f) x := (h.fderiv_right le_rfl).clm_apply contDiffAt_const
lemma pd_ev (h : f =ᶠ[𝓝 x] g) (v) : pd v f x = pd v g x := by simp [pd, h.fderiv_eq]
lemma lap_ev (h : f =ᶠ[𝓝 x] g) : lap f x = lap g x :=
  sum_congr rfl fun _ _ => pd_ev (h.eventually_nhds.mono fun _ k => pd_ev k _) _
lemma lap_plus (hf : Sm f x) (hg : Sm g x) : lap (fun x => f x + g x) x = lap f x + lap g x := by
  simp only [lap, ← sum_add_distrib]; refine sum_congr rfl fun k _ => ?_
  --> k : Fin 3;  x✝ : k ∈ univ
  --> ⊢ pd (unit k) (pd (unit k) fun x => f x + g x) x = pd (unit k) (pd (unit k) f) x + pd (unit k) (pd (unit k) g) x
  rw [← pd_add (sm_d (sm_pd hf _)) (sm_d (sm_pd hg _))]
  --> ⊢ pd (unit k) (pd (unit k) fun x => f x + g x) x = pd (unit k) (fun y => pd (unit k) f y + pd (unit k) g y) x
  exact pd_ev (((sm_ev hf).and (sm_ev hg)).mono fun y h => pd_add h.1 h.2) _
lemma lap_times (hf : Sm f x) (hg : Sm g x) :
    lap (fun x => f x * g x) x = lap f x * g x + 2 * ∑ k, pd (unit k) f x * pd (unit k) g x + f x * lap g x := by
  simp only [lap, mul_sum, sum_mul, ← sum_add_distrib]; refine sum_congr rfl fun k _ => ?_
  --> k : Fin 3;  x✝ : k ∈ univ
  --> ⊢ pd (unit k) (pd (unit k) fun x => f x * g x) x = pd (unit k) (pd (unit k) f) x * g x + 2 * (pd (unit k) f x * pd (unit k) g x) + f x * pd (unit k) (pd (unit k) g) x
  have a := sm_d (sm_pd hf (unit k)); have b := sm_d (sm_pd hg (unit k))
  --> a : DifferentiableAt ℝ (pd (unit k) f) x;  b : DifferentiableAt ℝ (pd (unit k) g) x
  rw [pd_ev (g := fun x => pd (unit k) f x * g x + f x * pd (unit k) g x) (((sm_ev hf).and (sm_ev hg)).mono fun y h => pd_mul h.1 h.2),
    pd_add (a.fun_mul (sm_d hg)) ((sm_d hf).fun_mul b), pd_mul a (sm_d hg), pd_mul (sm_d hf) b]; /-> ⊢ pd (unit k) (pd (unit k) f) x * g x + pd (unit k) f x * pd (unit k) g x + (pd (unit k) f x * pd (unit k) g x + f x * pd (unit k) (pd (unit k) g) x) = … -/ ring
lemma pd_c (c : ℝ) (v : Space) : pd v (fun _ => c) = fun _ => 0 := by ext; /-> ⊢ pd v (fun x => c) x✝ = 0 -/ simp [pd]
lemma lap_c (c : ℝ) : lap (fun _ => c) x = 0 := by simp [lap, pd_c]
lemma sm_dist (h : x ≠ y) : Sm (fun x => ‖x - y‖) x := (contDiffAt_id.sub contDiffAt_const).norm ℝ (sub_ne_zero.2 h)
lemma pd_rad {F F1 : ℝ → ℝ} (h1 : ∀ r > 0, HasDerivAt F (F1 r) r) (h : x ≠ y) (k) :
    pd (unit k) (fun x => F ‖x - y‖) x = F1 ‖x - y‖ / ‖x - y‖ * (x k - y k) := by
  rw [pd_comp (f := fun x => ‖x - y‖) (h1 _ (norm_pos_iff.2 (sub_ne_zero.2 h))) (sm_d (sm_dist h)), pd_norm k h]; /-> ⊢ F1 ‖x - y‖ * ((x.ofLp k - y.ofLp k) / ‖x - y‖) = F1 ‖x - y‖ / ‖x - y‖ * (x.ofLp k - y.ofLp k) -/ ring
lemma lap_rad {F F1 F2 : ℝ → ℝ} (h1 : ∀ r > 0, HasDerivAt F (F1 r) r) (h2 : ∀ r > 0, HasDerivAt F1 (F2 r) r) (h : x ≠ y) :
    lap (fun x => F ‖x - y‖) x = F2 ‖x - y‖ + 2 * F1 ‖x - y‖ / ‖x - y‖ := by
  have r0 := norm_pos_iff.2 (sub_ne_zero.2 h)
  --> r0 : 0 < ‖x - y‖
  have h3 := fun r (hr : r > 0) => (h2 r hr).fun_div (hasDerivAt_id' r) hr.ne'
  --> h3 : ∀ r > 0, HasDerivAt (fun y => F1 y / y) ((F2 r * r - F1 r * 1) / r ^ 2) r
  have e : ∀ k, pd (unit k) (pd (unit k) fun x => F ‖x - y‖) x = (F2 ‖x - y‖ * ‖x - y‖ - F1 ‖x - y‖) / ‖x - y‖ ^ 3 * (x k - y k) ^ 2 + F1 ‖x - y‖ / ‖x - y‖ := fun k => by
    --> k : Fin 3
    --> ⊢ pd (unit k) (pd (unit k) fun x => F ‖x - y‖) x = (F2 ‖x - y‖ * ‖x - y‖ - F1 ‖x - y‖) / ‖x - y‖ ^ 3 * (x.ofLp k - y.ofLp k) ^ 2 + F1 ‖x - y‖ / ‖x - y‖
    have d : HasFDerivAt (fun x : Space => x k - y k) (EuclideanSpace.proj k : Space →L[ℝ] ℝ) x := (EuclideanSpace.proj k : Space →L[ℝ] ℝ).hasFDerivAt.sub_const _
    rw [pd_ev ((eventually_ne_nhds h).mono fun x h => pd_rad h1 h k),
      pd_mul (f := fun x => F1 ‖x - y‖ / ‖x - y‖) (DifferentiableAt.comp (g := fun r => F1 r / r) (f := fun x => ‖x - y‖) x (h3 _ r0).differentiableAt (sm_d (sm_dist h))) d.differentiableAt, pd_rad h3 h, pd_of_hasFDerivAt d]
    --> ⊢ (F2 ‖x - y‖ * ‖x - y‖ - F1 ‖x - y‖ * 1) / ‖x - y‖ ^ 2 / ‖x - y‖ * (x.ofLp k - y.ofLp k) * (x.ofLp k - y.ofLp k) + F1 ‖x - y‖ / ‖x - y‖ * (EuclideanSpace.proj k) (unit k) = …
    simp [unit]; /-> ⊢ (F2 ‖x - y‖ * ‖x - y‖ - F1 ‖x - y‖) / ‖x - y‖ ^ 2 / ‖x - y‖ * (x.ofLp k - y.ofLp k) * (x.ofLp k - y.ofLp k) = … -/ ring
  have e2 : ∑ k, (x k - y k) ^ 2 = ‖x - y‖ ^ 2 := by simp [EuclideanSpace.norm_sq_eq]
  simp only [lap, e, sum_add_distrib, ← mul_sum, e2]; simp; field_simp; /-> ⊢ F2 ‖x - y‖ * ‖x - y‖ - F1 ‖x - y‖ + F1 ‖x - y‖ * 3 = F2 ‖x - y‖ * ‖x - y‖ + F1 ‖x - y‖ * 2 -/ ring
def Vn (x : Space) : ℝ := 18 - 28 / ‖x‖
lemma Vn_dom (h : Dom m0 f) : Dom m1 fun x => Vn x * f x :=
  ((Dom.refl (f := Vn) (by unfold Vn; fun_prop)).mul h).trans (((m0_m1.smul 58).sub ((Dom.refl m1_meas).smul 40)).congr fun x => by unfold Vn m1 mr m0; /-> ⊢ (18 - 28 / ‖x‖) * tt ‖x‖ ^ 3 = 58 * tt ‖x‖ ^ 3 - 40 * (tt ‖x‖ ^ 3 * (1 + 0.7 / ‖x‖)) -/ ring)
structure Dm (w g : Space → ℝ) : Prop where
  dom : Dom m0 w
  int : ∀ {v}, Dom m0 v → Integrable fun x => g x * v x
  eq : ∀ᶠ x in cofinite, Sm w x ∧ -lap w x / 2 + Vn x * w x = g x
lemma Dm.zero : Dm (fun _ => 0) fun _ => 0 := ⟨.zero, by simp, .of_forall fun x => ⟨contDiffAt_const, by simp [lap_c]⟩⟩
lemma Dm.add (a : Dm w g) (b : Dm v h) : Dm (fun x => w x + v x) fun x => g x + h x :=
  ⟨a.dom.add b.dom, fun k => by simpa only [add_mul] using (a.int k).fun_add (b.int k),
    (a.eq.and b.eq).mono fun x ⟨p, q⟩ => ⟨p.1.add q.1, by rw [lap_plus p.1 q.1]; /-> ⊢ -(lap w x + lap v x) / 2 + Vn x * (w x + v x) = g x + h x -/ linarith [p.2, q.2]⟩⟩
lemma Dm.smul (a : Dm w g) (c : ℝ) : Dm (fun x => c * w x) fun x => c * g x :=
  ⟨a.dom.smul c, fun k => by simpa only [mul_assoc] using (a.int k).const_mul c,
    a.eq.mono fun x p => ⟨contDiffAt_const.mul p.1, by rw [lap_times contDiffAt_const p.1, ← p.2]; simp [lap_c, pd_c]; /-> ⊢ -(c * lap w x) / 2 + Vn x * (c * w x) = c * (-lap w x / 2 + Vn x * w x) -/ ring⟩⟩
lemma Dm.congr (a : Dm w g) (e : ∀ x, v x = w x) (k : ∀ x, h x = g x) : Dm v h := by rwa [funext e, funext k]
lemma Dm.sum {ι : Type} {s : Finset ι} {w g : ι → Space → ℝ} (h : ∀ i ∈ s, Dm (w i) (g i)) : Dm (fun x => ∑ i ∈ s, w i x) fun x => ∑ i ∈ s, g i x := by
  classical
  induction s using Finset.induction_on with
  --> h : ∀ i ∈ ∅, Dm (w i) (g i)  ⊢ Dm (fun x => ∑ i ∈ ∅, w i x) fun x => ∑ i ∈ ∅, g i x
  | empty => simpa using Dm.zero
  --> a : ι;  ha : a ∉ s
  --> ih : (∀ i ∈ s, Dm (w i) (g i)) → Dm (fun x => ∑ i ∈ s, w i x) fun x => ∑ i ∈ s, g i x
  --> h : ∀ i ∈ insert a s, Dm (w i) (g i)
  --> ⊢ Dm (fun x => ∑ i ∈ insert a s, w i x) fun x => ∑ i ∈ insert a s, g i x
  | insert a s ha ih => simp only [sum_insert ha]; /-> ⊢ Dm (fun x => w a x + ∑ i ∈ s, w i x) fun x => g a x + ∑ i ∈ s, g i x -/ exact (h a (by simp)).add (ih fun i hi => h i (by simp [hi]))
lemma Dm.r12 (a : Dm f g) (b : Dm (fun x => ‖x - y‖ ^ 2 * f x) h) (hu : Dom m1 u) (e : ∀ x, u x = (f x + h x + ‖x - y‖ ^ 2 * g x) / 2) :
    Dm (fun x => ‖x - y‖ * f x) fun x => u x / ‖x - y‖ := by
  refine ⟨.trans (.of_le (Measurable.mul (by fun_prop) a.dom.meas) 1 fun x => ?_) (a.dom.abs.add b.dom.abs), fun k => hu.ipr k y, ?_⟩
  --> x : Space  ⊢ |‖x - y‖ * f x| ≤ 1 * (|f x| + |‖x - y‖ ^ 2 * f x|)
  · simp only [abs_mul, abs_pow, abs_norm]; /-> ⊢ ‖x - y‖ * |f x| ≤ 1 * (|f x| + ‖x - y‖ ^ 2 * |f x|) -/ nlinarith [mul_nonneg (abs_nonneg (f x)) (sq_nonneg (‖x - y‖ - 1 / 2)), abs_nonneg (f x)]
  --> ⊢ ∀ᶠ (x : Space) in cofinite, Sm (fun x => ‖x - y‖ * f x) x ∧ -lap (fun x => ‖x - y‖ * f x) x / 2 + Vn x * (‖x - y‖ * f x) = u x / ‖x - y‖
  filter_upwards [a.eq, b.eq, eventually_cofinite_ne y] with x p q k
  --> x : Space;  p : Sm f x ∧ -lap f x / 2 + Vn x * f x = g x
  --> q : Sm (fun x => ‖x - y‖ ^ 2 * f x) x ∧ -lap (fun x => ‖x - y‖ ^ 2 * f x) x / 2 + Vn x * (‖x - y‖ ^ 2 * f x) = h x
  --> k : x ≠ y
  have r0 := norm_pos_iff.2 (sub_ne_zero.2 k)
  --> r0 : 0 < ‖x - y‖
  refine ⟨(sm_dist k).mul p.1, ?_⟩
  --> ⊢ -lap (fun x => ‖x - y‖ * f x) x / 2 + Vn x * (‖x - y‖ * f x) = u x / ‖x - y‖
  have d1 := fun (r : ℝ) (_ : r > 0) => hasDerivAt_id' r
  --> d1 : ∀ r > 0, HasDerivAt (fun x => x) 1 r
  have d2 : ∀ r > 0, HasDerivAt (fun r : ℝ => r ^ 2) (2 * r) r := fun r _ => by simpa using hasDerivAt_pow 2 r
  rw [e, ← p.2, ← q.2, lap_times (sm_dist k) p.1, lap_times ((sm_dist k).pow 2) p.1, lap_rad d1 (fun r _ => hasDerivAt_const r 1) k,
    lap_rad d2 (fun r hr => (d1 r hr).const_mul 2) k]
  --> ⊢ -((0 + 2 * 1 / ‖x - y‖) * f x + 2 * ∑ k, pd (unit k) (fun x => ‖x - y‖) x * pd (unit k) f x + ‖x - y‖ * lap f x) / 2 + Vn x * (‖x - y‖ * f x) = (f x + (-((2 * 1 + 2 * (2 * ‖x - y‖) / ‖x - y‖) * f x + 2 * ∑ k, pd (unit k) (fun y_1 => ‖y_1 - y‖ ^ 2) x * pd (unit k) f x + ‖x - y‖ ^ 2 * lap f x) / 2 + Vn x * (‖x - y‖ ^ 2 * f x)) + ‖x - y‖ ^ 2 * (-lap f x / 2 + Vn x * f x)) / 2 / ‖x - y‖
  simp only [pd_rad d1 k, pd_rad d2 k, Fin.sum_univ_three]; field_simp; ring

def Van (S : Finset Space) (u : Space → ℝ) := Test u ∧ ∀ p ∈ S, u =ᶠ[𝓝 p] fun _ => 0
lemma Van.mul (h : Van S u) (k : ∀ x ∉ S, Sm f x) : Van S fun x => u x * f x := by
  have z : ∀ p ∈ S, (fun x => u x * f x) =ᶠ[𝓝 p] fun _ => 0 := fun p hp => (h.2 p hp).mono fun x e => by simp only [] at e; /-> p : Space;  hp : p ∈ S;  x : Space;  e : u x = 0  ⊢ (fun x => u x * f x) x = (fun x => 0) x -/ simp [e]
  --> z : ∀ p ∈ S, (fun x => u x * f x) =ᶠ[𝓝 p] fun x => 0
  refine ⟨⟨contDiff_iff_contDiffAt.2 fun x => ?_, h.1.compact.mul_right⟩, z⟩
  --> x : Space  ⊢ ContDiffAt ℝ (↑⊤) (fun x => u x * f x) x
  by_cases hx : x ∈ S
  --> hx : x ∈ S
  · exact contDiffAt_const.congr_of_eventuallyEq (z x hx)
  --> hx : x ∉ S
  · exact h.1.smooth.contDiffAt.mul (k x hx)
lemma test_pd' (h : Test u) (v) : Test (pd v u) := ⟨Calculus.contDiff_pd h.smooth v, h.compact.fderiv_apply ℝ v⟩
lemma test_dom (h : Test u) : Dom m0 u := dom_compact m0_cont m0_pos h.smooth.continuous h.compact
lemma ae_off (S : Finset Space) : ∀ᵐ x, x ∉ S := S.finite_toSet.countable.ae_notMem volume
lemma Van.div (h : Van S u) (k : ∀ x ∉ S, Sm w x) : HI (fun x => ∑ k, pd (unit k) u x * pd (unit k) w x + u x * lap w x) 0 := by
  have t := fun j => (h.mul fun x hx => sm_pd (k x hx) (unit j)).1
  --> t : ∀ (j : Fin 3), Test fun x => u x * pd (unit j) w x
  have := HI.univ fun j => (⟨(test_pd' (t j) _).smooth.continuous.integrable_of_hasCompactSupport (test_pd' (t j) _).compact, integral_pd (t j).trial (unit j)⟩ : HI _ _)
  --> this : HI (fun x => ∑ i, pd (unit i) (fun x => u x * pd (unit i) w x) x) (∑ i, 0)
  rw [sum_const_zero] at this
  --> this : HI (fun x => ∑ i, pd (unit i) (fun x => u x * pd (unit i) w x) x) 0
  refine this.ae ((ae_off S).mono fun x hx => ?_)
  --> x : Space;  hx : x ∉ S
  --> ⊢ ∑ k, pd (unit k) u x * pd (unit k) w x + u x * lap w x = ∑ i, pd (unit i) (fun x => u x * pd (unit i) w x) x
  simp only [pd_mul (sm_d h.1.smooth.contDiffAt) (sm_d (sm_pd (k x hx) _)), sum_add_distrib, lap, mul_sum]
structure Cut (S : Finset Space) (χ : ℕ → Space → ℝ) : Prop where
  van : ∀ n, Van S (χ n)
  one : ∀ x ∉ S, ∀ᶠ n in atTop, χ n x = 1
  bd : ∃ C, ∀ n x, |χ n x| ≤ C
  grad : ∀ k {v w}, Dom m0 v → Dom m0 w → Tendsto (fun n => ∫ x, pd (unit k) (χ n) x ^ 2 * (v x * w x)) atTop (𝓝 0)
lemma exists_cut (h0 : 0 ∈ S) : ∃ χ, Cut S χ := by
  classical
  let b : ContDiffBump (0 : Space) := ⟨1, 2, one_pos, one_lt_two⟩
  have tb : Test (b : Space → ℝ) := ⟨b.contDiff, b.hasCompactSupport⟩
  let B : ℝ → Space → Space → ℝ := fun t p x => b (t • (x - p))
  have tB : ∀ t > 0, ∀ p, Test (B t p) := fun t ht p => ⟨tb.smooth.comp (by fun_prop), (tb.compact.comp_smul ht.ne').comp_homeomorph (Homeomorph.subRight p)⟩
  obtain ⟨C, hC⟩ := (continuous_norm.mul (tb.smooth.continuous_fderiv (by simp)).norm).bounded_above_of_compact_support (tb.compact.fderiv ℝ).norm.mul_left
  --> C : ℝ;  hC : ∀ (x : Space), ‖((fun a => ‖a‖) * fun x => ‖fderiv ℝ (↑b) x‖) x‖ ≤ C
  have C0 : 0 ≤ C := (norm_nonneg _).trans (hC 0)
  have dB : ∀ t > 0, ∀ p x k, x ≠ p → |pd (unit k) (B t p) x| ≤ C / ‖x - p‖ := fun t ht p x k hx => by
    --> t : ℝ;  ht : t > 0;  p x : Space;  k : Fin 3;  hx : x ≠ p  ⊢ |pd (unit k) (B t p) x| ≤ C / ‖x - p‖
    have d : HasFDerivAt (B t p) _ x := (sm_d tb.smooth.contDiffAt).hasFDerivAt.comp x (((hasFDerivAt_id x).sub_const p).const_smul t)
    --> d : HasFDerivAt (B t p) (fderiv ℝ (↑b) (t • (x - p)) ∘SL (t • ContinuousLinearMap.id ℝ Space)) x
    rw [pd_of_hasFDerivAt d, le_div_iff₀ (norm_pos_iff.2 (sub_ne_zero.2 hx))]
    --> ⊢ |(fderiv ℝ (↑b) (t • (x - p)) ∘SL (t • ContinuousLinearMap.id ℝ Space)) (unit k)| * ‖x - p‖ ≤ C
    refine le_trans ?_ (hC (t • (x - p)))
    --> ⊢ … ≤ ‖((fun a => ‖a‖) * fun x => ‖fderiv ℝ (↑b) x‖) (t • (x - p))‖
    have := (fderiv ℝ b (t • (x - p))).le_opNorm (unit k)
    --> this : ‖(fderiv ℝ (↑b) (t • (x - p))) (unit k)‖ ≤ ‖fderiv ℝ (↑b) (t • (x - p))‖ * ‖unit k‖
    rw [show ‖unit k‖ = 1 by simp [unit]] at this
    --> this : ‖(fderiv ℝ (↑b) (t • (x - p))) (unit k)‖ ≤ ‖fderiv ℝ (↑b) (t • (x - p))‖ * 1
    simp [norm_smul, abs_of_pos ht] at this ⊢
    --> this : |(fderiv ℝ (↑b) (t • (x - p))) (unit k)| ≤ ‖fderiv ℝ (↑b) (t • (x - p))‖
    --> ⊢ t * |(fderiv ℝ (↑b) (t • (x - p))) (unit k)| * ‖x - p‖ ≤ t * ‖x - p‖ * ‖fderiv ℝ (↑b) (t • (x - p))‖
    rw [mul_right_comm]; /-> ⊢ t * ‖x - p‖ * |(fderiv ℝ (↑b) (t • (x - p))) (unit k)| ≤ t * ‖x - p‖ * ‖fderiv ℝ (↑b) (t • (x - p))‖ -/ gcongr
  let χ : ℕ → Space → ℝ := fun n x => B (n + 1)⁻¹ 0 x - ∑ p ∈ S, B (n + 1) p x
  have tn : Tendsto (fun n : ℕ => (n + 1 : ℝ)) atTop atTop := tendsto_atTop_add_const_right _ _ tendsto_natCast_atTop_atTop
  have ev : ∀ x, ∀ᶠ n in atTop, χ n =ᶠ[𝓝 x] fun _ => 1 - if x ∈ S then 1 else 0 := fun x => by
    --> x : Space  ⊢ ∀ᶠ (n : ℕ) in atTop, χ n =ᶠ[𝓝 x] fun x_1 => 1 - if x ∈ S then 1 else 0
    have e1 : ∀ p ∈ S, ∀ᶠ n : ℕ in atTop, B (n + 1) p =ᶠ[𝓝 x] fun _ => if x = p then 1 else 0 := fun p _ => by
      --> p : Space;  x✝ : p ∈ S  ⊢ ∀ᶠ (n : ℕ) in atTop, B (↑n + 1) p =ᶠ[𝓝 x] fun x_1 => if x = p then 1 else 0
      have c : ∀ t : ℝ, Continuous fun x : Space => ‖t • (x - p)‖ := fun t => by fun_prop
      split_ifs with h
      --> h : x = p  ⊢ ∀ᶠ (n : ℕ) in atTop, B (↑n + 1) p =ᶠ[𝓝 x] fun x => 1
      · exact .of_forall fun n => (((c (n + 1)).tendsto x).eventually_lt_const (u := 1) (by simp [h])).mono fun y hy => b.one_of_mem_closedBall (mem_closedBall_zero_iff.2 hy.le)
      --> h : ¬x = p  ⊢ ∀ᶠ (n : ℕ) in atTop, B (↑n + 1) p =ᶠ[𝓝 x] fun x => 0
      · refine ((tn.atTop_mul_const (norm_pos_iff.2 (sub_ne_zero.2 h))).eventually_gt_atTop 2).mono fun n hn => ?_
        --> n : ℕ;  hn : 2 < (↑n + 1) * ‖x - p‖
        exact (((c (n + 1)).tendsto x).eventually_const_lt (u := 2) (by rwa [norm_smul, norm_of_nonneg (by positivity)])).mono fun y hy => b.zero_of_le_dist (by rw [dist_zero_right]; /-> y : Space;  hy : 2 < ‖(↑n + 1) • (y - p)‖  ⊢ b.rOut ≤ ‖(↑n + 1) • (y - p)‖ -/ exact hy.le)
    --> e1 : ∀ p ∈ S, ∀ᶠ (n : ℕ) in atTop, B (↑n + 1) p =ᶠ[𝓝 x] fun x_1 => if x = p then 1 else 0
    filter_upwards [(eventually_all_finset S).2 e1, tn.eventually_gt_atTop ‖x‖] with n h1 h2
    --> n : ℕ;  h1 : ∀ i ∈ S, B (↑n + 1) i =ᶠ[𝓝 x] fun x_1 => if x = i then 1 else 0;  h2 : ‖x‖ < ↑n + 1
    have c : Continuous fun x : Space => ‖(n + 1 : ℝ)⁻¹ • (x - 0)‖ := by fun_prop
    filter_upwards [(eventually_all_finset S).2 h1, (c.tendsto x).eventually_lt_const (u := 1) (by
      --> ⊢ ‖(↑n + 1)⁻¹ • (x - 0)‖ < 1
      rwa [sub_zero, norm_smul, norm_of_nonneg (by positivity), inv_mul_lt_one₀ (by positivity)])] with y h3 h4
    --> y : Space;  h3 : ∀ i ∈ S, B (↑n + 1) i y = if x = i then 1 else 0;  h4 : ‖(↑n + 1)⁻¹ • (y - 0)‖ < 1
    --> ⊢ χ n y = 1 - if x ∈ S then 1 else 0
    simp only [χ]; rw [sum_congr rfl h3, sum_ite_eq]; congr 1
    --> ⊢ B (↑n + 1)⁻¹ 0 y = 1
    exact b.one_of_mem_closedBall (mem_closedBall_zero_iff.2 h4.le)
  --> ev : ∀ (x : Space), ∀ᶠ (n : ℕ) in atTop, χ n =ᶠ[𝓝 x] fun x_1 => 1 - if x ∈ S then 1 else 0
  obtain ⟨N, hN⟩ := eventually_atTop.1 ((eventually_all_finset S).2 fun p _ => ev p)
  --> N : ℕ;  hN : ∀ (b : ℕ), N ≤ b → ∀ i ∈ S, χ b =ᶠ[𝓝 i] fun x => 1 - if i ∈ S then 1 else 0
  have ev1 : ∀ x ∉ S, ∀ᶠ n in atTop, χ (n + N) =ᶠ[𝓝 x] fun _ => 1 := fun x hx => by
    --> x : Space;  hx : x ∉ S  ⊢ ∀ᶠ (n : ℕ) in atTop, χ (n + N) =ᶠ[𝓝 x] fun x => 1
    simpa only [if_neg hx, sub_zero] using (tendsto_add_atTop_nat N).eventually (ev x)
  --> ev1 : ∀ x ∉ S, ∀ᶠ (n : ℕ) in atTop, χ (n + N) =ᶠ[𝓝 x] fun x => 1
  have t1 := fun n : ℕ => tB (n + 1)⁻¹ (by positivity) 0
  --> t1 : ∀ (n : ℕ), Test (B (↑n + 1)⁻¹ 0)
  have t2 := fun n : ℕ => tB (n + 1) (by positivity)
  --> t2 : ∀ (n : ℕ) (p : Space), Test (B (↑n + 1) p)
  have t3 : ∀ n : ℕ, Test fun x => ∑ p ∈ S, B (n + 1) p x := fun n => Test.sum _ fun p _ => t2 n p
  have tχ : ∀ n, Test (χ n) := fun n => ⟨(t1 n).smooth.sub (t3 n).smooth, (t1 n).compact.sub (t3 n).compact⟩
  have dχ : ∀ n k, ∀ x ∉ S, |pd (unit k) (χ n) x| ≤ C / ‖x - 0‖ + ∑ p ∈ S, C / ‖x - p‖ := fun n k x hx => by
    --> n : ℕ;  k : Fin 3;  x : Space;  hx : x ∉ S
    --> ⊢ |pd (unit k) (χ n) x| ≤ C / ‖x - 0‖ + ∑ p ∈ S, C / ‖x - p‖
    rw [pd_sub (sm_d (t1 n).smooth.contDiffAt) (sm_d (t3 n).smooth.contDiffAt), pd_sum _ fun p _ => sm_d (t2 n p).smooth.contDiffAt]
    --> ⊢ |pd (unit k) (B (↑n + 1)⁻¹ 0) x - ∑ i ∈ S, pd (unit k) (B (↑n + 1) i) x| ≤ C / ‖x - 0‖ + ∑ p ∈ S, C / ‖x - p‖
    exact (abs_sub _ _).trans (add_le_add (dB _ (by positivity) _ _ _ (by rintro rfl; exact hx h0)) ((abs_sum_le_sum_abs _ _).trans
      (sum_le_sum fun p hp => dB _ (by positivity) _ _ _ (by rintro rfl; /-> hp : x ∈ S  ⊢ False -/ exact hx hp))))
  have bB : ∀ t p x, |B t p x| ≤ 1 := fun t p x => (abs_of_nonneg b.nonneg).trans_le b.le_one
  refine ⟨fun n => χ (n + N), fun n => ⟨tχ _, fun p hp => by simpa [hp] using hN (n + N) (by omega) p hp⟩, fun x hx => (ev1 x hx).mono fun n h => h.eq_of_nhds,
    ⟨_, fun n x => (abs_sub _ _).trans (add_le_add (bB _ _ _) ((abs_sum_le_sum_abs _ _).trans (sum_le_sum fun p _ => bB _ _ _)))⟩, fun k v w hv hw => ?_⟩
  --> k : Fin 3;  v w : Space → ℝ;  hv : Dom m0 v;  hw : Dom m0 w
  --> ⊢ Tendsto (fun n => ∫ (x : Space), pd (unit k) (χ (n + N)) x ^ 2 * (v x * w x)) atTop (𝓝 0)
  obtain ⟨me, A, A0, hA⟩ := hv.mul hw
  --> me : Measurable fun x => v x * w x;  A : ℝ;  A0 : A ≥ 0
  --> hA : ∀ (x : Space), |v x * w x| ≤ A * |m0 x * m0 x|
  have L : MemLp (fun x => (C / ‖x - 0‖ + ∑ p ∈ S, C / ‖x - p‖) * m0 x) 2 := by
    convert ((m0_div_L2 0).const_mul C).add (memLp_finset_sum S fun p _ => (m0_div_L2 p).const_mul C) using 1
    --> ⊢ … = (fun x => C * (m0 x / ‖x - 0‖)) + fun a => ∑ i ∈ S, C * (m0 a / ‖a - i‖)
    ext x; /-> x : Space  ⊢ … = ((fun x => C * (m0 x / ‖x - 0‖)) + …) x -/ simp only [Pi.add_apply, add_mul, sum_mul, div_mul_eq_mul_div, mul_div_assoc]
  rw [← integral_zero Space ℝ (μ := volume)]
  --> ⊢ Tendsto (fun n => ∫ (x : Space), pd (unit k) (χ (n + N)) x ^ 2 * (v x * w x)) atTop (𝓝 (∫ (x : Space), 0))
  refine tendsto_integral_of_dominated_convergence _ (fun n => (((test_pd' (tχ _) _).smooth.continuous.pow 2).measurable.mul me).aestronglyMeasurable)
    (L.integrable_sq.const_mul A) (fun n => (ae_off S).mono fun x hx => ?_) ((ae_off S).mono fun x hx => tendsto_const_nhds.congr' ((ev1 x hx).mono fun n h => by simp [pd_ev h, pd_c]))
  --> n : ℕ;  x : Space;  hx : x ∉ S
  --> ⊢ ‖pd (unit k) (χ (n + N)) x ^ 2 * (v x * w x)‖ ≤ A * ((C / ‖x - 0‖ + ∑ p ∈ S, C / ‖x - p‖) * m0 x) ^ 2
  rw [norm_mul, norm_pow]
  --> ⊢ ‖pd (unit k) (χ (n + N)) x‖ ^ 2 * ‖v x * w x‖ ≤ A * ((C / ‖x - 0‖ + ∑ p ∈ S, C / ‖x - p‖) * m0 x) ^ 2
  refine (mul_le_mul (pow_le_pow_left₀ (abs_nonneg _) (dχ _ k x hx) 2) (hA x) (abs_nonneg _) (sq_nonneg _)).trans_eq ?_
  --> ⊢ … ^ 2 * (A * |m0 x * m0 x|) = A * ((C / ‖x - 0‖ + ∑ p ∈ S, C / ‖x - p‖) * m0 x) ^ 2
  rw [abs_mul_self]; /-> ⊢ … * (A * (m0 x * m0 x)) = … -/ ring
variable {χ : ℕ → Space → ℝ}
lemma cut_lim {α : Type} [MeasureSpace α] {c : ℕ → α → ℝ} {F : α → ℝ} (hF : Integrable F) (hm : ∀ n, Measurable (c n)) {C : ℝ} (hb : ∀ n x, |c n x| ≤ C)
    (h1 : ∀ᵐ x, ∀ᶠ n in atTop, c n x = 1) (k : ℕ) : Tendsto (fun n => ∫ x, c n x ^ k * F x) atTop (𝓝 (∫ x, F x)) :=
  tendsto_integral_of_dominated_convergence _ (fun n => ((hm n).pow_const k).aestronglyMeasurable.mul hF.1) (hF.norm.const_mul (C ^ k))
    (fun n => .of_forall fun x => by rw [norm_mul, norm_pow]; gcongr; exact hb n x) (h1.mono fun x h => tendsto_const_nhds.congr' (h.mono fun n h => by simp [h]))
lemma Cut.lim (c : Cut S χ) (hF : Integrable f) (k : ℕ) : Tendsto (fun n => ∫ x, χ n x ^ k * f x) atTop (𝓝 (∫ x, f x)) :=
  cut_lim hF (fun n => (c.van n).1.measurable) c.bd.choose_spec ((ae_off S).mono c.one) k
lemma test_sq_int (h : Test u) (hf : Integrable f) : HI (fun x => u x ^ 2 * f x) (∫ x, u x ^ 2 * f x) := by
  have d := (test_dom h).trans m0_one
  --> d : Dom (fun x => 1) u
  exact .of (((d.bmul d).mul_int hf.1 (by simpa using hf)).congr (.of_forall fun x => by ring))
def DmS (S : Finset Space) (w g : Space → ℝ) := ∀ x ∉ S, Sm w x ∧ -lap w x / 2 + Vn x * w x = g x
lemma cof_set {p : Space → Prop} (h : ∀ᶠ x in cofinite, p x) : ∃ S χ, Cut S χ ∧ ∀ x ∉ S, p x := by
  classical
  obtain ⟨χ, c⟩ := exists_cut (mem_insert_self 0 (eventually_cofinite.1 h).toFinset)
  --> χ : ℕ → Space → ℝ;  c : Cut (insert 0 ⋯.toFinset) χ
  exact ⟨_, χ, c, fun x hx => by simp at hx; /-> x : Space;  hx : ¬x = 0 ∧ p x -/ exact hx.2⟩
lemma cut_id (t : Van S u) (a : Dm w g) (ha : DmS S w g) (b : Dom m0 v) (hb : ∀ x ∉ S, Sm v x) :
    HI (fun x => ∑ k, (2 * u x * pd (unit k) u x * v x + u x ^ 2 * pd (unit k) v x) * pd (unit k) w x / 2)
      ((∫ x, u x ^ 2 * (g x * v x)) - ∫ x, u x ^ 2 * (Vn x * w x * v x)) := by
  have := ((test_sq_int t.1 (a.int b)).sub (test_sq_int t.1 ((Vn_dom a.dom).ip b.up))).add
    ((((t.mul fun x _ => t.1.smooth.contDiffAt).mul hb).div fun x hx => (ha x hx).1).smul (1 / 2))
  --> this : HI (fun x => u x ^ 2 * (g x * v x) - u x ^ 2 * (Vn x * w x * v x) + 1 / 2 * (∑ k, pd (unit k) (fun x => u x * u x * v x) x * pd (unit k) w x + u x * u x * v x * lap w x)) (((∫ (x : Space), u x ^ 2 * (g x * v x)) - ∫ (x : Space), u x ^ 2 * (Vn x * w x * v x)) + 1 / 2 * 0)
  rw [mul_zero, add_zero] at this
  --> this : HI (fun x => u x ^ 2 * (g x * v x) - u x ^ 2 * (Vn x * w x * v x) + 1 / 2 * (∑ k, pd (unit k) (fun x => u x * u x * v x) x * pd (unit k) w x + u x * u x * v x * lap w x)) ((∫ (x : Space), u x ^ 2 * (g x * v x)) - ∫ (x : Space), u x ^ 2 * (Vn x * w x * v x))
  refine this.ae ((ae_off S).mono fun x hx => ?_)
  --> x : Space;  hx : x ∉ S
  --> ⊢ … = u x ^ 2 * (g x * v x) - u x ^ 2 * (Vn x * w x * v x) + 1 / 2 * (∑ k, pd (unit k) (fun x => u x * u x * v x) x * pd (unit k) w x + u x * u x * v x * lap w x)
  have d := sm_d (t.1.smooth.contDiffAt (x := x))
  --> d : DifferentiableAt ℝ u x
  simp only [← (ha x hx).2, pd_mul (d.fun_mul d) (sm_d (hb x hx)), pd_mul d d, Fin.sum_univ_three]; ring
lemma Dm.symm (a : Dm w g) (b : Dm v h) : ∫ x, g x * v x = ∫ x, h x * w x := by
  suffices ∀ {w g v h}, Dm w g → Dm v h → ∫ x, h x * w x ≤ ∫ x, g x * v x from le_antisymm (this b a) (this a b)
  intro w g v h a b
  --> a✝ : Dm w✝ g✝;  b✝ : Dm v✝ h✝
  obtain ⟨S, χ, c, H⟩ := cof_set (a.eq.and b.eq)
  --> S : Finset Space;  χ : ℕ → Space → ℝ;  c : Cut S χ
  --> H : ∀ x ∉ S, (Sm w x ∧ -lap w x / 2 + Vn x * w x = g x) ∧ Sm v x ∧ -lap v x / 2 + Vn x * v x = h x
  have ha : DmS S w g := fun x hx => (H x hx).1
  have hb : DmS S v h := fun x hx => (H x hx).2
  have L := fun {w g v} (a : Dm w g) (b : Dom m0 v) => (c.lim (a.int b) 2).sub (c.lim ((Vn_dom a.dom).ip b.up) 2)
  --> L : ∀ {w g v : Space → ℝ}, Dm w g → Dom m0 v → Tendsto (fun x => (∫ (x_1 : Space), χ x x_1 ^ 2 * (g x_1 * v x_1)) - ∫ (x_1 : Space), χ x x_1 ^ 2 * (Vn x_1 * w x_1 * v x_1)) atTop (𝓝 ((∫ (x : Space), g x * v x) - ∫ (x : Space), Vn x * w x * v x))
  have I := fun n {w g v h} (a : Dm w g) (ha) (b : Dm v h) (hb : DmS S v h) => cut_id (c.van n) a ha b.dom fun x hx => (hb x hx).1
  --> I : ∀ (n : ℕ) {w g v h : Space → ℝ}, Dm w g → DmS S w g → Dm v h → DmS S v h → HI (fun x => ∑ k, (2 * χ n x * pd (unit k) (χ n) x * v x + χ n x ^ 2 * pd (unit k) v x) * pd (unit k) w x / 2) ((∫ (x : Space), χ n x ^ 2 * (g x * v x)) - ∫ (x : Space), χ n x ^ 2 * (Vn x * w x * v x))
  have key := fun (ε : ℝ) =>
    have d1 := b.dom.add (a.dom.smul ε); have d2 := (b.dom.smul ε).sub a.dom
    ge_of_tendsto' (b := 0) (((((L a b.dom).sub (L b a.dom)).add (((L a a.dom).add (L b b.dom)).const_mul ε)).const_mul (2 * ε)).add
      (tendsto_finset_sum univ fun k _ => (c.grad k d1 d1).add (c.grad k d2 d2))) fun n =>
      HI.zero.le (((((I n a ha b hb).sub (I n b hb a ha)).add (((I n a ha a ha).add (I n b hb b hb)).smul ε)).smul (2 * ε)).add
        (HI.univ fun k => (test_sq_int (test_pd' (c.van n).1 (unit k)) (d1.up.ip d1.up)).add (test_sq_int (test_pd' (c.van n).1 (unit k)) (d2.up.ip d2.up)))) fun x => by
        --> ε : ℝ;  d1 : Dom m0 fun x => v x + ε * w x;  d2 : Dom m0 fun x => ε * v x - w x;  n : ℕ;  x : Space
        --> ⊢ (long)
        refine le_of_le_of_eq (b := ∑ k, ((ε * χ n x * pd (unit k) w x + pd (unit k) (χ n) x * (v x + ε * w x)) ^ 2 +
          (ε * χ n x * pd (unit k) v x + pd (unit k) (χ n) x * (ε * v x - w x)) ^ 2)) (by positivity) ?_
        simp only [Fin.sum_univ_three]; ring
  --> key : ∀ (ε : ℝ), 0 ≤ 2 * ε * (((∫ (x : Space), g x * v x) - ∫ (x : Space), Vn x * w x * v x) - ((∫ (x : Space), h x * w x) - ∫ (x : Space), Vn x * v x * w x) + ε * (((∫ (x : Space), g x * w x) - ∫ (x : Space), Vn x * w x * w x) + ((∫ (x : Space), h x * v x) - ∫ (x : Space), Vn x * v x * v x))) + ∑ c, (0 + 0)
  simp only [mul_right_comm (Vn _) (v _) (w _), add_zero, sum_const_zero, sub_sub_sub_cancel_right] at key
  --> key : ∀ (ε : ℝ), 0 ≤ 2 * ε * (((∫ (x : Space), g x * v x) - ∫ (x : Space), h x * w x) + …)
  have fin : ∀ A B : ℝ, (∀ ε, 0 ≤ 2 * ε * (A + ε * B)) → 0 ≤ A := fun A B k => by
    --> A B : ℝ;  k : ∀ (ε : ℝ), 0 ≤ 2 * ε * (A + ε * B)  ⊢ 0 ≤ A
    have := discrim_le_zero (a := B) (b := A) (c := 0) fun ε => by linarith [k ε]
    --> this : discrim B A 0 ≤ 0
    simp [discrim] at this; /-> this : A = 0 -/ exact this.ge
  exact sub_nonneg.1 (fin _ _ key)
lemma Cut.form (c : Cut S χ) (a : Dm w g) (ha : DmS S w g) :
    Tendsto (fun n => form₁ Vn (fun x => χ n x * w x) fun x => χ n x * w x) atTop (𝓝 (∫ x, g x * w x)) := by
  have := (c.lim (a.int a.dom) 2).add ((tendsto_finset_sum univ fun k _ => c.grad k a.dom a.dom).const_mul (1 / 2))
  --> this : Tendsto (fun x => (∫ (x_1 : Space), χ x x_1 ^ 2 * (g x_1 * w x_1)) + 1 / 2 * ∑ c, ∫ (x_1 : Space), pd (unit c) (χ x) x_1 ^ 2 * (w x_1 * w x_1)) atTop (𝓝 ((∫ (x : Space), g x * w x) + 1 / 2 * ∑ c, 0))
  simp only [sum_const_zero, mul_zero, add_zero] at this
  --> this : Tendsto … atTop (𝓝 (∫ (x : Space), g x * w x))
  refine this.congr fun n => ?_
  --> n : ℕ
  --> ⊢ (∫ (x : Space), χ n x ^ 2 * (g x * w x)) + 1 / 2 * ∑ c, ∫ (x : Space), pd (unit c) (χ n) x ^ 2 * (w x * w x) = …
  have k := ((cut_id (c.van n) a ha a.dom fun x hx => (ha x hx).1).add (test_sq_int (c.van n).1 ((Vn_dom a.dom).ip a.dom.up))).add
    ((HI.univ fun k => test_sq_int (test_pd' (c.van n).1 (unit k)) (a.dom.up.ip a.dom.up)).smul (1 / 2))
  --> k : HI (fun x => ∑ k, (2 * χ n x * pd (unit k) (χ n) x * w x + χ n x ^ 2 * pd (unit k) w x) * pd (unit k) w x / 2 + χ n x ^ 2 * (Vn x * w x * w x) + 1 / 2 * ∑ i, pd (unit i) (χ n) x ^ 2 * (w x * w x)) ((((∫ (x : Space), χ n x ^ 2 * (g x * w x)) - ∫ (x : Space), χ n x ^ 2 * (Vn x * w x * w x)) + ∫ (x : Space), χ n x ^ 2 * (Vn x * w x * w x)) + 1 / 2 * ∑ i, ∫ (x : Space), pd (unit i) (χ n) x ^ 2 * (w x * w x))
  rw [sub_add_cancel] at k
  --> k : HI (fun x => ∑ k, (2 * χ n x * pd (unit k) (χ n) x * w x + χ n x ^ 2 * pd (unit k) w x) * pd (unit k) w x / 2 + χ n x ^ 2 * (Vn x * w x * w x) + 1 / 2 * ∑ i, pd (unit i) (χ n) x ^ 2 * (w x * w x)) ((∫ (x : Space), χ n x ^ 2 * (g x * w x)) + 1 / 2 * ∑ i, ∫ (x : Space), pd (unit i) (χ n) x ^ 2 * (w x * w x))
  refine (k.ae ((ae_off S).mono fun x hx => ?_)).2.symm
  --> x : Space;  hx : x ∉ S
  --> ⊢ ∑ k, pd (unit k) (fun x => χ n x * w x) x * pd (unit k) (fun x => χ n x * w x) x / 2 + Vn x * ((fun x => χ n x * w x) x * (fun x => χ n x * w x) x) = ∑ k, (2 * χ n x * pd (unit k) (χ n) x * w x + χ n x ^ 2 * pd (unit k) w x) * pd (unit k) w x / 2 + χ n x ^ 2 * (Vn x * w x * w x) + 1 / 2 * ∑ i, pd (unit i) (χ n) x ^ 2 * (w x * w x)
  simp only [pd_mul (sm_d (c.van n).1.smooth.contDiffAt) (sm_d (ha x hx).1), Fin.sum_univ_three]; ring
lemma test_form (t : Test u) (s : Test v) : HI (fun x => ∑ k, pd (unit k) u x * pd (unit k) v x / 2 + Vn x * (u x * v x)) (form₁ Vn u v) :=
  .of ((integrable_finset_sum _ fun k _ => ((test_dom (test_pd' t _)).up.ip (test_dom (test_pd' s _)).up).div_const 2).fun_add
    (by simpa only [mul_assoc] using (Vn_dom (test_dom t)).ip (test_dom s).up))
lemma test_dm (t : Test u) : ∃ g, Dm u g ∧ ∫ x, g x * u x = form₁ Vn u u := by
  have d : Dom m1 fun x => -lap u x / 2 + Vn x * u x :=
    (((Dom.sum (s := univ) fun k _ => test_dom (test_pd' (test_pd' t (unit k)) (unit k))).up.smul (-1 / 2)).add (Vn_dom (test_dom t))).congr fun x => by unfold lap; /-> x : Space  ⊢ (-∑ k, pd (unit k) (pd (unit k) u) x) / 2 + Vn x * u x = -1 / 2 * ∑ i, pd (unit i) (pd (unit i) u) x + Vn x * u x -/ ring
  refine ⟨_, ⟨test_dom t, fun k => d.ip k.up, .of_forall fun x => ⟨t.smooth.contDiffAt, rfl⟩⟩, ?_⟩
  --> ⊢ ∫ (x : Space), (-lap u x / 2 + Vn x * u x) * u x = form₁ Vn u u
  refine (((test_form t t).sub ((Van.div (S := ∅) ⟨t, by simp⟩ fun x _ => t.smooth.contDiffAt).smul (1 / 2))).congr (fun x => ?_) (by simp)).2
  --> x : Space
  --> ⊢ (-lap u x / 2 + Vn x * u x) * u x = ∑ k, pd (unit k) u x * pd (unit k) u x / 2 + Vn x * (u x * u x) - 1 / 2 * (∑ k, pd (unit k) u x * pd (unit k) u x + u x * lap u x)
  simp only [Fin.sum_univ_three]; /-> ⊢ (-lap u x / 2 + Vn x * u x) * u x = pd (unit 0) u x * pd (unit 0) u x / 2 + pd (unit 1) u x * pd (unit 1) u x / 2 + pd (unit 2) u x * pd (unit 2) u x / 2 + Vn x * (u x * u x) - 1 / 2 * (pd (unit 0) u x * pd (unit 0) u x + pd (unit 1) u x * pd (unit 1) u x + pd (unit 2) u x * pd (unit 2) u x + u x * lap u x) -/ ring
lemma form_shift (t : Test u) (s : Test v) : form₁ (fun x => -28 / ‖x - 0‖) u v = form₁ Vn u v - 18 * ∫ x, u x * v x :=
  (((test_form t s).sub ((HI.of ((test_dom t).up.ip (test_dom s).up)).smul 18)).congr (fun x => by simp only [Vn, sub_zero]; ring) rfl).2
lemma hyd_int {q} (hq : q ∈ hydrogenShells 4) (d : Dom m0 w) : Integrable fun x => hydrogenState 28 q x * w x := by
  have : Integrable (hydrogenState 28 q) := (trial_hydrogenState (by norm_num) hq).rapid.integrable
  exact (d.trans m0_one).mul_int this.1 (by simpa using this)
lemma Dm.pos (a : Dm w g) (h : ∀ q ∈ hydrogenShells 4, ∫ x, hydrogenState 28 q x * w x = 0) : 0 ≤ ∫ x, g x * w x := by
  obtain ⟨S, χ, c, H⟩ := cof_set a.eq
  --> S : Finset Space;  χ : ℕ → Space → ℝ;  c : Cut S χ
  --> H : ∀ x ∉ S, Sm w x ∧ -lap w x / 2 + Vn x * w x = g x
  have := (c.form a H).add (tendsto_finset_sum (hydrogenShells 4) fun q hq => (((h q hq) ▸ c.lim (hyd_int hq a.dom) 1).pow 2).const_mul (bohrLevel 28 4 - bohrLevel 28 (q.2.2 + q.1)))
  --> this : Tendsto (fun x => (form₁ Vn (fun x_1 => χ x x_1 * w x_1) fun x_1 => χ x x_1 * w x_1) + ∑ c ∈ hydrogenShells 4, (bohrLevel 28 4 - bohrLevel 28 (c.2.2 + c.1)) * (∫ (x_1 : Space), χ x x_1 ^ 1 * (hydrogenState 28 c x_1 * w x_1)) ^ 2) atTop (𝓝 ((∫ (x : Space), g x * w x) + ∑ c ∈ hydrogenShells 4, (bohrLevel 28 4 - bohrLevel 28 (c.2.2 + c.1)) * 0 ^ 2))
  simp only [zero_pow two_ne_zero, mul_zero, sum_const_zero, add_zero, pow_one] at this
  --> this : Tendsto (fun x => … + ∑ x_1 ∈ hydrogenShells 4, (bohrLevel 28 4 - bohrLevel 28 (x_1.2.2 + x_1.1)) * (∫ (x_2 : Space), χ x x_2 * (hydrogenState 28 x_1 x_2 * w x_2)) ^ 2) atTop (𝓝 (∫ (x : Space), g x * w x))
  refine ge_of_tendsto' this fun n => ?_
  --> n : ℕ
  --> ⊢ 0 ≤ (form₁ Vn (fun x => χ n x * w x) fun x => χ n x * w x) + ∑ x ∈ hydrogenShells 4, (bohrLevel 28 4 - bohrLevel 28 (x.2.2 + x.1)) * (∫ (x_1 : Space), χ n x_1 * (hydrogenState 28 x x_1 * w x_1)) ^ 2
  have t := ((c.van n).mul fun x hx => (H x hx).1).1
  --> t : Test fun x => χ n x * w x
  have k := hydrogen_shells (Z := 28) (by norm_num) 0 4 t
  --> k : (bohrLevel 28 4 * ∫ (x : Space), (χ n x * w x) ^ 2) - ∑ q ∈ hydrogenShells 4, (bohrLevel 28 4 - bohrLevel 28 (q.2.2 + q.1)) * (∫ (x : Space), hydrogenState 28 q (x - 0) * (χ n x * w x)) ^ 2 ≤ form₁ (fun x => -28 / ‖x - 0‖) (fun x => χ n x * w x) fun x => χ n x * w x
  rw [form_shift t t] at k
  --> k : … ≤ (form₁ Vn (fun x => χ n x * w x) fun x => χ n x * w x) - 18 * ∫ (x : Space), χ n x * w x * (χ n x * w x)
  simp only [sub_zero, ← sq, mul_left_comm (χ n _)] at k ⊢
  --> k : … - ∑ x ∈ hydrogenShells 4, (bohrLevel 28 4 - bohrLevel 28 (x.2.2 + x.1)) * (∫ (x_1 : Space), hydrogenState 28 x x_1 * (χ n x_1 * w x_1)) ^ 2 ≤ … - 18 * ∫ (x : Space), (χ n x * w x) ^ 2
  --> ⊢ 0 ≤ … + ∑ x ∈ hydrogenShells 4, … * (∫ (x_1 : Space), hydrogenState 28 x x_1 * (χ n x_1 * w x_1)) ^ 2
  have p : 0 ≤ ∫ x, (χ n x * w x) ^ 2 := integral_nonneg fun _ => sq_nonneg _
  have q : -18 ≤ bohrLevel 28 4 := by norm_num [bohrLevel]
  nlinarith
open Matrix in
theorem lehmann {ι κ : Type} [Fintype ι] [Fintype κ] {Φ P : ι → Space → ℝ} (hD : ∀ a, Dm (Φ a) (P a)) {M T : Matrix ι ι ℝ}
    (hM : ∀ a b, ∫ x, P a x * Φ b x = M a b) {ε : ℝ} (hε : 0 < ε) (h1 : ∀ x, 0 ≤ x ⬝ᵥ (M - M * T * M) *ᵥ x - ε * (x ⬝ᵥ x))
    (hκ : Fintype.card κ = 30) (N : (κ → ℝ) →ₗ[ℝ] ι → ℝ) (h2 : ∀ y ≠ 0, N y ⬝ᵥ M *ᵥ N y < 0) (a : Dm w g) :
    ∑ a, ∑ b, T a b * ((∫ x, P a x * w x) * ∫ x, P b x * w x) ≤ ∫ x, g x * w x := by
  set u := fun a => ∫ x, P a x * w x
  have sy : ∀ x y, x ⬝ᵥ M *ᵥ y = y ⬝ᵥ M *ᵥ x := fun x y => by
    --> x y : ι → ℝ  ⊢ x ⬝ᵥ M *ᵥ y = y ⬝ᵥ M *ᵥ x
    simp only [dotProduct, mulVec, mul_sum]; rw [sum_comm]
    --> ⊢ ∑ y_1, ∑ x_1, x x_1 * (M x_1 y_1 * y y_1) = ∑ x_1, ∑ i, y x_1 * (M x_1 i * x i)
    exact sum_congr rfl fun a _ => sum_congr rfl fun b _ => by rw [← hM, (hD b).symm (hD a), hM]; /-> a : ι;  x✝¹ : a ∈ univ;  b : ι;  x✝ : b ∈ univ  ⊢ x b * (M a b * y a) = y a * (M a b * x b) -/ ring
  obtain ⟨x, hx⟩ := (LinearMap.injective_iff_surjective (f := M.mulVecLin)).1 ((injective_iff_map_eq_zero _).2 fun x (hx : M *ᵥ x = 0) => by
    --> x : ι → ℝ;  hx : M *ᵥ x = 0  ⊢ x = 0
    have := h1 x
    --> this : 0 ≤ x ⬝ᵥ (M - M * T * M) *ᵥ x - ε * x ⬝ᵥ x
    simp only [sub_mulVec, ← mulVec_mulVec, hx, mulVec_zero, sub_self, dotProduct_zero] at this
    --> this : 0 ≤ 0 - ε * x ⬝ᵥ x
    exact dotProduct_self_eq_zero.1 (le_antisymm (by nlinarith) (sum_nonneg fun _ _ => mul_self_nonneg _))) u
  --> x : ι → ℝ;  hx : M.mulVecLin x = u
  replace hx : M *ᵥ x = u := hx
  let O : Matrix (hydrogenShells 4) ι ℝ := fun q a => ∫ x, hydrogenState 28 q x * Φ a x
  have key : ∀ (t : ℝ) (c : ι → ℝ), (∀ q : hydrogenShells 4, t * (∫ x, hydrogenState 28 q x * w x) + (O *ᵥ c) q = 0) →
      0 ≤ t ^ 2 * (∫ x, g x * w x) + 2 * t * (c ⬝ᵥ u) + c ⬝ᵥ M *ᵥ c := fun t c H => by
    --> t : ℝ;  c : ι → ℝ
    --> H : ∀ (q : ↥(hydrogenShells 4)), (t * ∫ (x : Space), hydrogenState 28 (↑q) x * w x) + (O *ᵥ c) q = 0
    --> ⊢ 0 ≤ (t ^ 2 * ∫ (x : Space), g x * w x) + 2 * t * c ⬝ᵥ u + c ⬝ᵥ M *ᵥ c
    have d := Dm.sum (s := univ) fun b _ => (hD b).smul (c b)
    --> d : Dm (fun x => ∑ i, c i * Φ i x) fun x => ∑ i, c i * P i x
    refine (((a.smul t).add d).pos fun q hq => ?_).trans_eq ?_
    --> q : ℕ × ℤ × ℕ;  hq : q ∈ hydrogenShells 4
    --> ⊢ ∫ (x : Space), hydrogenState 28 q x * (t * w x + ∑ i, c i * Φ i x) = 0
    · exact ((((HI.of (hyd_int hq a.dom)).smul t).add (HI.univ fun b => (HI.of (hyd_int hq (hD b).dom)).smul (c b))).congr
        (fun x => by simp only [mul_add, mul_sum, mul_left_comm]) (by rw [← H ⟨q, hq⟩]; simp only [mulVec, dotProduct, O, mul_comm (c _)])).2
    --> ⊢ ∫ (x : Space), (t * g x + ∑ i, c i * P i x) * (t * w x + ∑ i, c i * Φ i x) = …
    have i1 : HI (fun x => (∑ b, c b * P b x) * w x) (c ⬝ᵥ u) := (HI.univ fun b => (HI.of ((hD b).int a.dom)).smul (c b)).congr (by simp [sum_mul, mul_assoc]) rfl
    have i2 : HI _ (c ⬝ᵥ u) := ⟨a.int d.dom, (a.symm d).trans i1.2⟩
    --> i2 : HI (fun x => g x * ∑ i, c i * Φ i x) (c ⬝ᵥ u)
    have i3 : HI (fun x => (∑ b, c b * P b x) * ∑ b, c b * Φ b x) (c ⬝ᵥ M *ᵥ c) :=
      (HI.univ fun a => (HI.univ fun b => HI.smul ⟨(hD a).int (hD b).dom, hM a b⟩ (c b)).smul (c a)).congr
        (fun x => by rw [sum_mul]; simp only [mul_sum]; exact sum_congr rfl fun _ _ => sum_congr rfl fun _ _ => by ring) (by simp only [mulVec, dotProduct, mul_comm (M _ _)])
    exact (((((HI.of (a.int a.dom)).smul (t ^ 2)).add ((i1.add i2).smul t)).add i3).congr (fun x => by ring) (by ring)).2
  obtain ⟨y, hy⟩ := (LinearMap.injective_iff_surjective_of_finrank_eq_finrank (f := O.mulVecLin ∘ₗ N) (by
    --> ⊢ Module.finrank ℝ (κ → ℝ) = Module.finrank ℝ (↥(hydrogenShells 4) → ℝ)
    simp only [Module.finrank_fintype_fun_eq_card, hκ, Fintype.card_coe]
    --> ⊢ 30 = #(hydrogenShells 4)
    have := sum_hydrogenShells 4 fun _ => 1
    --> this : ∑ q ∈ hydrogenShells 4, 1 = ∑ l ∈ range 4, ∑ k ∈ range (2 * l + 1), ∑ j ∈ range (4 - l), 1
    norm_num [sum_range_succ] at this; exact_mod_cast this.symm)).1
    ((injective_iff_map_eq_zero _).2 fun y (hy : O *ᵥ N y = 0) => by
      --> y : κ → ℝ;  hy : O *ᵥ N y = 0  ⊢ y = 0
      by_contra k; linarith [h2 y k, key 0 (N y) (by simp [hy])]) fun q => (O *ᵥ x) q - ∫ x, hydrogenState 28 q x * w x
  --> y : κ → ℝ
  --> hy : (O.mulVecLin ∘ₗ N) y = fun q => (O *ᵥ x) q - ∫ (x : Space), hydrogenState 28 (↑q) x * w x
  replace hy : O *ᵥ N y = _ := hy
  --> hy : O *ᵥ N y = fun q => (O *ᵥ x) q - ∫ (x : Space), hydrogenState 28 (↑q) x * w x
  have k := key 1 (N y - x) fun q => by simp [mulVec_sub, hy]
  --> k : 0 ≤ (1 ^ 2 * ∫ (x : Space), g x * w x) + 2 * 1 * (N y - x) ⬝ᵥ u + (N y - x) ⬝ᵥ M *ᵥ (N y - x)
  have k2 : N y ⬝ᵥ M *ᵥ N y ≤ 0 := by by_cases k : y = 0; simp [k]; /-> k : ¬y = 0 -/ exact (h2 y k).le
  have k3 := h1 x
  --> k3 : 0 ≤ x ⬝ᵥ (M - M * T * M) *ᵥ x - ε * x ⬝ᵥ x
  have k4 : 0 ≤ ε * (x ⬝ᵥ x) := mul_nonneg hε.le (sum_nonneg fun _ _ => mul_self_nonneg _)
  rw [sub_mulVec, dotProduct_sub, ← mulVec_mulVec, ← mulVec_mulVec, hx, sy x, hx] at k3
  --> k3 : 0 ≤ x ⬝ᵥ u - T *ᵥ u ⬝ᵥ u - ε * x ⬝ᵥ x
  simp only [mulVec_sub, dotProduct_sub, sub_dotProduct, sy x (N y), hx] at k
  --> k : 0 ≤ (1 ^ 2 * ∫ (x : Space), g x * w x) + 2 * 1 * (N y ⬝ᵥ u - x ⬝ᵥ u) + (N y ⬝ᵥ M *ᵥ N y - N y ⬝ᵥ u - (N y ⬝ᵥ u - x ⬝ᵥ u))
  have e : ∑ a, ∑ b, T a b * (u a * u b) = T *ᵥ u ⬝ᵥ u := by
    simp only [mulVec, dotProduct, sum_mul]; /-> ⊢ ∑ a, ∑ b, T a b * (u a * u b) = ∑ x, ∑ i, T x i * u i * u x -/ exact sum_congr rfl fun _ _ => sum_congr rfl fun _ _ => by ring
  exact e.trans_le (by linarith)
end
end NI
end

-- Module Orb
section
namespace NI
open Finset MeasureTheory Real QM Filter Topology Numerics
noncomputable section
variable {φ χ ρ φ1 φ2 φ3 φ4 : ℝ → ℝ} {d d' d1 d2 d3 d4 be : ℤ} {l k L n ν l1 l2 l3 l4 z g : ℕ} {m a b c M : ℤ} {x y ω : Space} {r : ℝ}
def Yh (l : ℕ) (m : ℤ) (x : Space) : ℝ := Y l m (‖x‖⁻¹ • x)
def Y0 (x : Space) : ℝ := (‖x‖ * √(4 * π))⁻¹
def orb (l : ℕ) (m : ℤ) (φ : ℝ → ℝ) (x : Space) : ℝ := φ ‖x‖ * (Yh l m x * Y0 x)
lemma nrm_smul (hr : 0 < r) (h : ‖ω‖ = 1) : ‖r • ω‖ = r := by simp [norm_smul, h, hr.le]
lemma nrm_unit (h : x ≠ 0) : ‖‖x‖⁻¹ • x‖ = 1 := by simp [norm_smul, h]
lemma orb_pol (hr : 0 < r) (h : ‖ω‖ = 1) : orb l m φ (r • ω) = φ r / (r * √(4 * π)) * Y l m ω := by
  simp only [orb, Yh, Y0, nrm_smul hr h, inv_smul_smul₀ hr.ne']; /-> ⊢ φ r * (Y l m ω * (r * √(4 * π))⁻¹) = φ r / (r * √(4 * π)) * Y l m ω -/ ring
@[simp] lemma orb_at0 : orb l m φ 0 = 0 := by simp [orb, Y0]
lemma orb_sum {ι : Type} (s : Finset ι) (c : ι → ℝ) (φ : ι → ℝ → ℝ) : orb l m (fun r => ∑ i ∈ s, c i * φ i r) x = ∑ i ∈ s, c i * orb l m (φ i) x := by
  simp only [orb, sum_mul, mul_assoc]
lemma orb_meas {S} (h : Sp S φ) : Measurable (orb l m φ) := by
  refine measurable_of_continuousOn_compl_singleton 0 fun x (hx : x ≠ 0) => ContinuousAt.continuousWithinAt ?_
  --> x : Space;  hx : x ≠ 0  ⊢ ContinuousAt (orb l m φ) x
  have p := norm_pos_iff.2 hx
  --> p : 0 < ‖x‖
  exact ((h.smooth p).continuousAt.comp continuous_norm.continuousAt).mul (((Y_cont l m).continuousAt.comp ((continuous_norm.continuousAt.inv₀ p.ne').smul continuousAt_id)).mul
    ((continuous_norm.continuousAt.mul continuousAt_const).inv₀ (mul_pos p (by positivity)).ne'))
lemma orb_dom {al} (h : Cl d al 2 φ) {w : Space → ℝ} (e : ∀ x ≠ 0, ss ‖x‖ ^ al * tt ‖x‖ ^ 2 / ‖x‖ = w x / 0.7) : Dom w (orb l m φ) := by
  obtain ⟨C, c, b⟩ := h.bound
  --> C : ℝ;  c : C ≥ 0;  b : ∀ r > 0, |φ r| ≤ C * (ss r ^ al * tt r ^ 2)
  obtain ⟨D, k⟩ := (isCompact_sphere (0 : Space) 1).exists_bound_of_continuousOn (Y_cont l m).continuousOn
  --> D : ℝ;  k : ∀ x ∈ Metric.sphere 0 1, ‖Y l m x‖ ≤ D
  refine ⟨orb_meas h, C * |D| / √(4 * π) / 0.7, by positivity, fun x => ?_⟩
  --> x : Space  ⊢ |orb l m φ x| ≤ C * |D| / √(4 * π) / 0.7 * |w x|
  by_cases hx : x = 0
  --> hx : x = 0
  · rw [hx, orb_at0, abs_zero]; /-> ⊢ 0 ≤ C * |D| / √(4 * π) / 0.7 * |w 0| -/ positivity
  --> hx : ¬x = 0
  have p := norm_pos_iff.2 hx
  --> p : 0 < ‖x‖
  have y : 0 ≤ Y0 x := by unfold Y0; /-> ⊢ 0 ≤ (‖x‖ * √(4 * π))⁻¹ -/ positivity
  calc _ = |φ ‖x‖| * (|Yh l m x| * Y0 x) := by simp only [orb, abs_mul, abs_of_nonneg y]
    _ ≤ C * (ss ‖x‖ ^ al * tt ‖x‖ ^ (2 : ℤ)) * (|D| * Y0 x) := mul_le_mul (b _ p) (mul_le_mul_of_nonneg_right ((k _ (mem_sphere_zero_iff_norm.2 (nrm_unit hx))).trans (le_abs_self _)) y) (by positivity) ((abs_nonneg _).trans (b _ p))
    _ = C * |D| / √(4 * π) * (w x / 0.7) := by rw [← e x hx, Y0, zpow_ofNat]; /-> ⊢ C * (ss ‖x‖ ^ al * tt ‖x‖ ^ 2) * (|D| * (‖x‖ * √(4 * π))⁻¹) = C * |D| / √(4 * π) * (ss ‖x‖ ^ al * tt ‖x‖ ^ 2 / ‖x‖) -/ ring
    _ ≤ C * |D| / √(4 * π) * (|w x| / 0.7) := by gcongr; /-> ⊢ w x ≤ |w x| -/ exact le_abs_self _
    _ = _ := by ring
lemma orb_m1 (h : Cl d 0 2 φ) : Dom m1 (orb l m φ) := orb_dom h fun x hx => by
  --> ⊢ ss ‖x‖ ^ 0 * tt ‖x‖ ^ 2 / ‖x‖ = m1 x / 0.7
  have p := norm_pos_iff.2 hx
  --> p : 0 < ‖x‖
  simp only [m1, mr, tt, zpow_zero]; field_simp; /-> ⊢ 0.7 + ‖x‖ = ‖x‖ + 0.7 -/ ring
lemma orb_m0 (h : Cl d 1 2 φ) : Dom m0 (orb l m φ) := orb_dom h fun x hx => by
  --> ⊢ ss ‖x‖ ^ 1 * tt ‖x‖ ^ 2 / ‖x‖ = m0 x / 0.7
  have p := norm_pos_iff.2 hx
  --> p : 0 < ‖x‖
  simp only [m0, ss, tt, zpow_one]; /-> ⊢ ‖x‖ / (0.7 + ‖x‖) * (0.7 / (0.7 + ‖x‖)) ^ 2 / ‖x‖ = (0.7 / (0.7 + ‖x‖)) ^ 3 / 0.7 -/ field_simp
lemma HI.polar {F : Space → ℝ} (hF : Integrable F) (G : ℝ → Space → ℝ) (e : ∀ r > 0, ∀ ω, ‖ω‖ = 1 → (r * √(4 * π)) ^ 2 * F (r • ω) = G r ω) (s : ℝ)
    (k : ∀ r > 0, r ≠ s → ∫ ω, G r ω ∂solidAngle = 4 * π * ρ r) : HI F (∫ r in Set.Ioi 0, ρ r) := by
  refine ⟨hF, (integral_radius_solidAngle hF).trans (setIntegral_congr_ae measurableSet_Ioi ((volume.ae_ne s).mono fun r n hr => ?_))⟩
  --> r : ℝ;  n : r ≠ s;  hr : r ∈ Set.Ioi 0  ⊢ r ^ 2 * ∫ (ω : Space), F (r • ω) ∂solidAngle = ρ r
  have := k r hr n
  --> this : ∫ (ω : Space), G r ω ∂solidAngle = 4 * π * ρ r
  rw [← integral_congr_ae (Sphere.ae_norm.mono (e r hr)), integral_const_mul, mul_pow, sq_sqrt (by positivity)] at this
  --> this : r ^ 2 * (4 * π) * ∫ (a : Space), F (r • a) ∂solidAngle = 4 * π * ρ r
  apply mul_left_cancel₀ (by positivity : 4 * π ≠ 0); /-> ⊢ 4 * π * (r ^ 2 * ∫ (ω : Space), F (r • ω) ∂solidAngle) = 4 * π * ρ r -/ linarith
lemma orb_ip (h : Cl d 0 2 φ) (h' : Cl d' 0 2 χ) (ha : a ∈ ms l) (hb : b ∈ ms k) :
    HI (fun x => orb l a φ x * orb k b χ x) (if l = k ∧ a = b then ∫ r in Set.Ioi 0, φ r * χ r else 0) := by
  refine (HI.polar (ρ := fun r => if l = k ∧ a = b then φ r * χ r else 0) ((orb_m1 (l := l) (m := a) h).ip (orb_m1 (l := k) (m := b) h')) (fun r ω => φ r * χ r * (Y l a ω * Y k b ω)) (fun r hr ω w => ?_) 0 fun r _ _ => ?_).congr (fun _ => rfl) (by split_ifs <;> simp)
  --> r : ℝ;  hr : r > 0;  ω : Space;  w : ‖ω‖ = 1
  --> ⊢ (r * √(4 * π)) ^ 2 * (orb l a φ (r • ω) * orb k b χ (r • ω)) = φ r * χ r * (Y l a ω * Y k b ω)
  · simp only [orb_pol hr w]; /-> ⊢ (r * √(4 * π)) ^ 2 * (φ r / (r * √(4 * π)) * Y l a ω * (χ r / (r * √(4 * π)) * Y k b ω)) = φ r * χ r * (Y l a ω * Y k b ω) -/ field_simp
  --> r : ℝ;  x✝¹ : r > 0;  x✝ : r ≠ 0
  --> ⊢ ∫ (ω : Space), φ r * χ r * (Y l a ω * Y k b ω) ∂solidAngle = 4 * π * if l = k ∧ a = b then φ r * χ r else 0
  · rw [integral_const_mul, Y_orth ha hb]; /-> ⊢ (φ r * χ r * if l = k ∧ a = b then 4 * π else 0) = 4 * π * if l = k ∧ a = b then φ r * χ r else 0 -/ split_ifs <;> ring
lemma Gt_int (ha : a ∈ ms l) (hb : b ∈ ms k) (hc : c ∈ ms n) : ∫ ω, Y l a ω * Y k b ω * Y n c ω ∂solidAngle = Gt l k n a b c * (4 * π) := by
  have := Y_cont
  --> this : ∀ (l : ℕ) (m : ℤ), Continuous (Y l m)
  rw [integral_congr_ae (Sphere.ae_norm.mono fun ω w => by rw [Y_mul (show l + k < l + k + n + 1 by omega) ha hb w])]
  --> ⊢ ∫ (a_1 : Space), (∑ L ∈ range (l + k + n + 1), ∑ M ∈ ms L, Gt l k L a b M * Y L M a_1) * Y n c a_1 ∂solidAngle = Gt l k n a b c * (4 * π)
  simp only [sum_mul, mul_assoc]; rw [sph_sum _ (by fun_prop)]
  --> ⊢ ∑ i ∈ range (l + k + n + 1), ∫ (ω : Space), ∑ x ∈ ms i, Gt l k i a b x * (Y i x ω * Y n c ω) ∂solidAngle = Gt l k n a b c * (4 * π)
  rw [sum_congr rfl fun L _ => (sph_sum _ (by fun_prop)).trans (sum_congr rfl fun M hM => by rw [integral_const_mul, Y_orth hM hc]),
    sum_eq_single_of_mem n (mem_range.2 (by omega)) fun _ _ h => by simp [h]]
  --> ⊢ (∑ M ∈ ms n, Gt l k n a b M * if n = n ∧ M = c then 4 * π else 0) = Gt l k n a b c * (4 * π)
  simp [hc]
lemma Gt_cyc (ha : a ∈ ms l) (hb : b ∈ ms k) (hc : c ∈ ms n) : Gt l k n a b c = Gt n l k c a b := by
  apply mul_right_cancel₀ (by positivity : 4 * π ≠ 0); rw [← Gt_int ha hb hc, ← Gt_int hc ha hb]; congr 1; ext; /-> x✝ : Space  ⊢ Y l a x✝ * Y k b x✝ * Y n c x✝ = Y n c x✝ * Y l a x✝ * Y k b x✝ -/ ring
lemma orb_Yh (hn : l + k < n) (ha : a ∈ ms l) (hb : b ∈ ms k) : orb l a φ x * Yh k b x = ∑ L ∈ range n, ∑ M ∈ ms L, Gt l k L a b M * orb L M φ x := by
  by_cases hx : x = 0
  --> hx : x = 0
  · simp [hx]
  --> hx : ¬x = 0
  have := congrArg (· * (φ ‖x‖ * Y0 x)) (Y_mul hn ha hb (nrm_unit hx))
  --> this : Y l a (‖x‖⁻¹ • x) * Y k b (‖x‖⁻¹ • x) * (φ ‖x‖ * Y0 x) = (∑ L ∈ range n, ∑ M ∈ ms L, Gt l k L a b M * Y L M (‖x‖⁻¹ • x)) * (φ ‖x‖ * Y0 x)
  simp only [sum_mul] at this; simp only [orb, Yh]; /-> this : … = ∑ x_1 ∈ range n, ∑ i ∈ ms x_1, Gt l k x_1 a b i * Y x_1 i (‖x‖⁻¹ • x) * (φ ‖x‖ * Y0 x)  ⊢ φ ‖x‖ * (Y l a (‖x‖⁻¹ • x) * Y0 x) * Y k b (‖x‖⁻¹ • x) = ∑ L ∈ range n, ∑ M ∈ ms L, Gt l k L a b M * (φ ‖x‖ * (Y L M (‖x‖⁻¹ • x) * Y0 x)) -/ exact (Eq.trans (by ring) this).trans (sum_congr rfl fun _ _ => sum_congr rfl fun _ _ => by ring)
lemma orb_Yh' (hn : l + k < n) (ha : a ∈ ms l) (hb : b ∈ ms k) : orb l a φ x * Yh k b x = ∑ p ∈ (range n).sigma ms, Gt p.1 l k p.2 a b * orb p.1 p.2 φ x := by
  rw [orb_Yh hn ha hb, sum_sigma]; /-> ⊢ ∑ L ∈ range n, ∑ M ∈ ms L, Gt l k L a b M * orb L M φ x = ∑ a_1 ∈ range n, ∑ s ∈ ms a_1, Gt ⟨a_1, s⟩.fst l k ⟨a_1, s⟩.snd a b * orb ⟨a_1, s⟩.fst ⟨a_1, s⟩.snd φ x -/ exact sum_congr rfl fun _ _ => sum_congr rfl fun _ h => by rw [Gt_cyc ha hb h]
lemma pot0 (h : Cl d 0 4 ρ) (hx : x ≠ 0) (ν L M) : HI (fun y => ker ν ‖x - y‖ * (orb L M ρ y * Y0 y)) (Yh L M x / (2 * L + 1) * Pot ν L ρ ‖x‖) := by
  have D : Dom (fun y => m1 y * m1 y) fun y => orb L M ρ y * Y0 y := by
    have t : Cl 0 0 (-1) fun r => (tt r)⁻¹ := (Sp.add ((cl_mon 0 0).mono (by simp)) ((cl_id.mono (by simp)).smul (0.7)⁻¹)).congr fun r hr => by unfold tt; /-> r : ℝ;  hr : r > 0  ⊢ (0.7 / (0.7 + r))⁻¹ = ss r ^ 0 * (0.7 / (0.7 + r)) ^ 0 + 0.7⁻¹ * r -/ field_simp
    refine ((orb_m1 (l := L) (m := M) (d := d) (((h.mul t).mul t).mono (by omega))).mul (orb_m1 (l := 0) (m := 0) (d := 2) ((cl_mon 0 2).mono (by simp)))).congr fun y => ?_
    --> y : Space
    --> ⊢ orb L M ρ y * Y0 y = orb L M (fun r => ρ r * (tt r)⁻¹ * (tt r)⁻¹) y * orb 0 0 (fun r => ss r ^ 0 * tt r ^ 2) y
    have : tt ‖y‖ ≠ 0 := by unfold tt; /-> ⊢ 0.7 / (0.7 + ‖y‖) ≠ 0 -/ positivity
    simp only [orb, Yh, Y_00]; /-> ⊢ ρ ‖y‖ * (Y L M (‖y‖⁻¹ • y) * Y0 y) * Y0 y = ρ ‖y‖ * (tt ‖y‖)⁻¹ * (tt ‖y‖)⁻¹ * (Y L M (‖y‖⁻¹ • y) * Y0 y) * (ss ‖y‖ ^ 0 * tt ‖y‖ ^ 2 * (1 * Y0 y)) -/ field_simp
  have p := norm_pos_iff.2 hx
  --> p : 0 < ‖x‖
  rw [Pot, ← integral_const_mul]
  --> ⊢ HI … (∫ (a : ℝ) in Set.Ioi 0, Yh L M x / (2 * ↑L + 1) * (Kr ν L ‖x‖ a * ρ a))
  refine HI.polar (by unfold ker; split_ifs; exacts [D.ipi hx, D.ipn x]) (fun r ω => ρ r * (ker ν ‖‖x‖ • ‖x‖⁻¹ • x - r • ω‖ * Y L M ω)) (fun r hr ω w => ?_) ‖x‖ fun r hr n => ?_
  --> r : ℝ;  hr : r > 0;  ω : Space;  w : ‖ω‖ = 1
  --> ⊢ (r * √(4 * π)) ^ 2 * (ker ν ‖x - r • ω‖ * (orb L M ρ (r • ω) * Y0 (r • ω))) = ρ r * (ker ν ‖‖x‖ • ‖x‖⁻¹ • x - r • ω‖ * Y L M ω)
  · simp only [orb_pol hr w, Y0, nrm_smul hr w, smul_inv_smul₀ p.ne']; /-> ⊢ (r * √(4 * π)) ^ 2 * (ker ν ‖x - r • ω‖ * (ρ r / (r * √(4 * π)) * Y L M ω * (r * √(4 * π))⁻¹)) = ρ r * (ker ν ‖x - r • ω‖ * Y L M ω) -/ field_simp
  --> r : ℝ;  hr : r > 0;  n : r ≠ ‖x‖
  --> ⊢ ∫ (ω : Space), ρ r * (ker ν ‖‖x‖ • ‖x‖⁻¹ • x - r • ω‖ * Y L M ω) ∂solidAngle = 4 * π * (Yh L M x / (2 * ↑L + 1) * (Kr ν L ‖x‖ r * ρ r))
  · rw [integral_const_mul, laplace p hr n (nrm_unit hx), Yh]; /-> ⊢ ρ r * (4 * π / (2 * ↑L + 1) * Y L M (‖x‖⁻¹ • x) * Kr ν L ‖x‖ r) = 4 * π * (Y L M (‖x‖⁻¹ • x) / (2 * ↑L + 1) * (Kr ν L ‖x‖ r * ρ r)) -/ ring
lemma pot1 (h : Cl d 0 4 fun r => φ r * χ r) (hx : x ≠ 0) (ν) (ha : a ∈ ms l) (hb : b ∈ ms k) : HI (fun y => ker ν ‖x - y‖ * (orb l a φ y * orb k b χ y))
    (∑ L ∈ range (l + k + 1), ∑ M ∈ ms L, Gt l k L a b M * (Yh L M x / (2 * L + 1) * Pot ν L (fun r => φ r * χ r) ‖x‖)) := by
  refine (HI.sum fun L _ => HI.sum fun M _ => (pot0 h hx ν L M).smul (Gt l k L a b M)).congr (fun y => ?_) rfl
  --> y : Space
  --> ⊢ … = ∑ i ∈ range (l + k + 1), ∑ i_1 ∈ ms i, Gt l k i a b i_1 * (ker ν ‖x - y‖ * (orb i i_1 (fun r => φ r * χ r) y * Y0 y))
  have := congrArg (· * (ker ν ‖x - y‖ * Y0 y)) (orb_Yh (φ := fun r => φ r * χ r) (x := y) (Nat.lt_succ_self _) ha hb)
  --> this : orb l a (fun r => φ r * χ r) y * Yh k b y * (ker ν ‖x - y‖ * Y0 y) = (∑ L ∈ range (l + k).succ, ∑ M ∈ ms L, Gt l k L a b M * orb L M (fun r => φ r * χ r) y) * (ker ν ‖x - y‖ * Y0 y)
  simp only [sum_mul] at this; /-> this : … = ∑ x_1 ∈ range (l + k).succ, ∑ i ∈ ms x_1, Gt l k x_1 a b i * orb x_1 i (fun r => φ r * χ r) y * (ker ν ‖x - y‖ * Y0 y) -/ exact (Eq.trans (by simp only [orb]; ring) this).trans (sum_congr rfl fun _ _ => sum_congr rfl fun _ _ => by ring)
def orb2 (l k L : ℕ) (φ χ : ℝ → ℝ) (M : ℤ) (z : Space × Space) : ℝ := ∑ a ∈ ms l, ∑ b ∈ ms k, CG l k L a b M * (orb l a φ z.1 * orb k b χ z.2)
lemma orb2_swap (l k L φ χ M) (z : Space × Space) : orb2 l k L φ χ M (z.2, z.1) = sg (k + l + L) * orb2 k l L χ φ M z := by
  simp only [orb2, mul_sum]; rw [sum_comm]; /-> ⊢ ∑ y ∈ ms k, ∑ x ∈ ms l, CG l k L x y M * (orb l x φ z.2 * orb k y χ z.1) = ∑ x ∈ ms k, ∑ i ∈ ms l, sg (↑k + ↑l + ↑L) * (CG k l L x i M * (orb k x χ z.1 * orb l i φ z.2)) -/ exact sum_congr rfl fun _ _ => sum_congr rfl fun _ _ => by rw [CG_swap k l]; /-> x✝² : x✝³ ∈ ms k;  x✝ : x✝¹ ∈ ms l  ⊢ sg (↑k + ↑l + ↑L) * CG k l L x✝³ x✝¹ M * (orb l x✝¹ φ z.2 * orb k x✝³ χ z.1) = sg (↑k + ↑l + ↑L) * (CG k l L x✝³ x✝¹ M * (orb k x✝³ χ z.1 * orb l x✝¹ φ z.2)) -/ ring
lemma sum3c {α β γ : Type} (s : Finset α) (t : Finset β) (u : Finset γ) (f : α → β → γ → ℝ) : ∑ a ∈ s, ∑ b ∈ t, ∑ c ∈ u, f a b c = ∑ c ∈ u, ∑ a ∈ s, ∑ b ∈ t, f a b c :=
  (sum_congr rfl fun _ _ => sum_comm).trans sum_comm
macro "sring" : tactic => `(tactic| ((repeat refine sum_congr rfl fun _ _ => ?_); ring))
lemma ang_app (l1 l2 l3 l4 k L : ℕ) (a b M) : ∑ c ∈ ms l3, ∑ d ∈ ms l4, ∑ q ∈ ms k, CG l3 l4 L c d M * Gt l1 l3 k a c q * Gt l2 l4 k b d q = (2 * k + 1) * ang l1 l2 l3 l4 k L * CG l1 l2 L a b M := by
  rw [ang, mul_div_cancel₀ _ (by positivity), mul_assoc _ (om ..), ← om_apply]; simp only [Ten, Gt, sum_mul, mul_sum]; /-> ⊢ ∑ c ∈ ms l3, ∑ d ∈ ms l4, ∑ q ∈ ms k, CG l3 l4 L c d M * (gh l1 l3 k * CG l1 l3 k a c q) * (gh l2 l4 k * CG l2 l4 k b d q) = ∑ x ∈ ms l3, ∑ x_1 ∈ ms l4, ∑ i ∈ ms k, gh l1 l3 k * gh l2 l4 k * (CG l1 l3 k a x i * CG l2 l4 k b x_1 i * CG l3 l4 L x x_1 M) -/ sring
lemma orb_rec (hn : l3 + k < n) (l2 l4 L b M) : ∑ c ∈ ms l3, ∑ d ∈ ms l4, ∑ q ∈ ms k, CG l3 l4 L c d M * Gt l2 l4 k b d q * (orb l3 c φ x * Yh k q x) =
    ∑ p ∈ (range n).sigma ms, (2 * k + 1) * ang p.1 l2 l3 l4 k L * CG p.1 l2 L p.2 b M * orb p.1 p.2 φ x := by
  rw [sum_congr rfl fun c hc => sum_congr rfl fun d _ => (sum_congr rfl fun q hq => by rw [orb_Yh' hn hc hq, mul_sum]).trans sum_comm, sum3c]
  --> ⊢ ∑ c ∈ (range n).sigma ms, ∑ a ∈ ms l3, ∑ b_1 ∈ ms l4, ∑ x_1 ∈ ms k, CG l3 l4 L a b_1 M * Gt l2 l4 k b b_1 x_1 * (Gt c.fst l3 k c.snd a x_1 * orb c.fst c.snd φ x) = …
  simp only [← ang_app, sum_mul]; /-> ⊢ … = ∑ x_1 ∈ (range n).sigma ms, ∑ x_2 ∈ ms l3, ∑ x_3 ∈ ms l4, ∑ i ∈ ms k, CG l3 l4 L x_2 x_3 M * Gt x_1.fst l3 k x_1.snd x_2 i * Gt l2 l4 k b x_3 i * orb x_1.fst x_1.snd φ x -/ sring
def kr (ν : ℕ) (r : ℝ) : ℝ := if ν = 2 then 1 else ker ν r
def XP (ν l1 l2 l3 l4 L : ℕ) (ρ : ℝ → ℝ) (r : ℝ) : ℝ := if ν = 2 then if l1 = l3 ∧ l2 = l4 then ∫ r in Set.Ioi 0, ρ r else 0 else ∑ k ∈ range (l2 + l4 + 1), ang l1 l2 l3 l4 k L * Pot ν k ρ r
lemma xi_int (h2 : Cl d2 0 2 φ2) (h4 : Cl d4 0 2 φ4) (hn : l2 + l3 + l4 < n) (hb : b ∈ ms l2) (ν L φ3 M x) : HI (fun y => orb l2 b φ2 y * (kr ν ‖x - y‖ * orb2 l3 l4 L φ3 φ4 M (x, y)))
    (∑ p ∈ (range n).sigma ms, CG p.1 l2 L p.2 b M * (XP ν p.1 l2 l3 l4 L (fun r => φ2 r * φ4 r) ‖x‖ * orb p.1 p.2 φ3 x)) := by
  by_cases hx : x = 0
  --> hx : x = 0
  · simpa [hx, orb2] using HI.zero
  --> hx : ¬x = 0
  by_cases v : ν = 2 <;> simp only [kr, XP, v, if_true, if_false]
  --> v : ν = 2
  --> ⊢ HI (fun y => orb l2 b φ2 y * (1 * orb2 l3 l4 L φ3 φ4 M (x, y))) (∑ x_1 ∈ (range n).sigma ms, CG x_1.fst l2 L x_1.snd b M * ((if x_1.fst = l3 ∧ l2 = l4 then ∫ (r : ℝ) in Set.Ioi 0, φ2 r * φ4 r else 0) * orb x_1.fst x_1.snd φ3 x))
  · refine (HI.sum (s := ms l3) fun c _ => HI.sum (s := ms l4) fun d hd => (orb_ip h2 h4 hb hd).smul (CG l3 l4 L c d M * orb l3 c φ3 x)).congr (fun y => by simp only [orb2, mul_sum]; sring) ?_
    --> ⊢ ∑ x_1 ∈ (range n).sigma ms, … = ∑ i ∈ ms l3, ∑ i_1 ∈ ms l4, CG l3 l4 L i i_1 M * orb l3 i φ3 x * if l2 = l4 ∧ b = i_1 then ∫ (r : ℝ) in Set.Ioi 0, φ2 r * φ4 r else 0
    rw [sum_sigma, sum_eq_single_of_mem l3 (mem_range.2 (by omega)) fun _ _ h => by simp [h]]
    --> ⊢ ∑ s ∈ ms l3, CG ⟨l3, s⟩.fst l2 L ⟨l3, s⟩.snd b M * ((if ⟨l3, s⟩.fst = l3 ∧ l2 = l4 then ∫ (r : ℝ) in Set.Ioi 0, φ2 r * φ4 r else 0) * orb ⟨l3, s⟩.fst ⟨l3, s⟩.snd φ3 x) = …
    refine sum_congr rfl fun c _ => ?_
    --> c : ℤ;  x✝ : c ∈ ms l3
    --> ⊢ CG ⟨l3, c⟩.fst l2 L ⟨l3, c⟩.snd b M * ((if ⟨l3, c⟩.fst = l3 ∧ l2 = l4 then ∫ (r : ℝ) in Set.Ioi 0, φ2 r * φ4 r else 0) * orb ⟨l3, c⟩.fst ⟨l3, c⟩.snd φ3 x) = ∑ i ∈ ms l4, CG l3 l4 L c i M * orb l3 c φ3 x * if l2 = l4 ∧ b = i then ∫ (r : ℝ) in Set.Ioi 0, φ2 r * φ4 r else 0
    by_cases e : l2 = l4
    --> e : l2 = l4
    · subst e; simp [hb]; /-> hn : l2 + l3 + l2 < n  ⊢ CG l3 l2 L c b M * ((∫ (r : ℝ) in Set.Ioi 0, φ2 r * φ4 r) * orb l3 c φ3 x) = CG l3 l2 L c b M * orb l3 c φ3 x * ∫ (r : ℝ) in Set.Ioi 0, φ2 r * φ4 r -/ ring
    --> e : ¬l2 = l4
    · simp [e]
  --> v : ¬ν = 2
  --> ⊢ HI (fun y => orb l2 b φ2 y * (ker ν ‖x - y‖ * orb2 l3 l4 L φ3 φ4 M (x, y))) (∑ x_1 ∈ (range n).sigma ms, CG x_1.fst l2 L x_1.snd b M * ((∑ k ∈ range (l2 + l4 + 1), ang x_1.fst l2 l3 l4 k L * Pot ν k (fun r => φ2 r * φ4 r) ‖x‖) * orb x_1.fst x_1.snd φ3 x))
  refine (HI.sum (s := ms l3) fun c _ => HI.sum (s := ms l4) fun d hd => (pot1 (h2.mul h4) hx ν hb hd).smul (CG l3 l4 L c d M * orb l3 c φ3 x)).congr (fun y => by simp only [orb2, mul_sum]; sring) ?_
  --> ⊢ ∑ x_1 ∈ (range n).sigma ms, … = ∑ i ∈ ms l3, ∑ i_1 ∈ ms l4, CG l3 l4 L i i_1 M * orb l3 i φ3 x * ∑ L ∈ range (l2 + l4 + 1), ∑ M ∈ ms L, Gt l2 l4 L b i_1 M * (Yh L M x / (2 * ↑L + 1) * Pot ν L (fun r => φ2 r * φ4 r) ‖x‖)
  simp only [sum_mul, mul_sum]; rw [sum3c (ms l3), sum_comm]; refine sum_congr rfl fun k hk => ?_
  --> k : ℕ;  hk : k ∈ range (l2 + l4 + 1)
  --> ⊢ ∑ x_1 ∈ (range n).sigma ms, CG x_1.fst l2 L x_1.snd b M * (… * orb x_1.fst x_1.snd φ3 x) = ∑ a ∈ ms l3, ∑ b_1 ∈ ms l4, ∑ i ∈ ms k, CG l3 l4 L a b_1 M * orb l3 a φ3 x * (Gt l2 l4 k b b_1 i * (Yh k i x / (2 * ↑k + 1) * Pot ν k (fun r => φ2 r * φ4 r) ‖x‖))
  have := congrArg (· * (Pot ν k (fun r => φ2 r * φ4 r) ‖x‖ / (2 * k + 1))) (orb_rec (φ := φ3) (x := x) (show l3 + k < n by have := mem_range.1 hk; omega) l2 l4 L b M)
  --> this : (∑ c ∈ ms l3, ∑ d ∈ ms l4, ∑ q ∈ ms k, CG l3 l4 L c d M * Gt l2 l4 k b d q * (orb l3 c φ3 x * Yh k q x)) * (Pot ν k (fun r => φ2 r * φ4 r) ‖x‖ / (2 * ↑k + 1)) = (∑ p ∈ (range n).sigma ms, (2 * ↑k + 1) * ang p.fst l2 l3 l4 k L * CG p.fst l2 L p.snd b M * orb p.fst p.snd φ3 x) * (Pot ν k (fun r => φ2 r * φ4 r) ‖x‖ / (2 * ↑k + 1))
  simp only [sum_mul] at this; refine (Eq.trans (sum_congr rfl fun _ _ => by field_simp) this.symm).trans ?_; /-> this : ∑ x_1 ∈ ms l3, ∑ x_2 ∈ ms l4, ∑ i ∈ ms k, CG l3 l4 L x_1 x_2 M * Gt l2 l4 k b x_2 i * (orb l3 x_1 φ3 x * Yh k i x) * … = ∑ i ∈ (range n).sigma ms, (2 * ↑k + 1) * ang i.fst l2 l3 l4 k L * CG i.fst l2 L i.snd b M * orb i.fst i.snd φ3 x * …  ⊢ ∑ x_1 ∈ ms l3, ∑ x_2 ∈ ms l4, ∑ i ∈ ms k, CG l3 l4 L x_1 x_2 M * Gt l2 l4 k b x_2 i * (orb l3 x_1 φ3 x * Yh k i x) * (Pot ν k (fun r => φ2 r * φ4 r) ‖x‖ / (2 * ↑k + 1)) = … -/ sring
lemma orb2_dom {v w} (h : ∀ a, Dom v (orb l a φ)) (h' : ∀ a, Dom w (orb k a χ)) : Dom (fun z : Space × Space => v z.1 * w z.2) (orb2 l k L φ χ M) :=
  Dom.sum fun a _ => Dom.sum fun b _ => ((h a).tens (h' b)).smul _
lemma kr_int {F G} (h : Dom mm F) (k : Dom mm G) (ν) : Integrable fun z => kr ν ‖z.1 - z.2‖ * (F z * G z) :=
  (Dom.mul (w := kw) (by unfold kr ker; split_ifs; exacts [kw_one, kw_inv, kw_r]) (h.mul k)).int int_kw
lemma two0 (h1 : Cl d1 0 2 φ1) (h2 : Cl d2 0 2 φ2) (h3 : Cl d3 0 2 φ3) (h4 : Cl d4 0 2 φ4) (ha : a ∈ ms l1) (hb : b ∈ ms l2) (ν l3 l4 L M) :
    HI (fun z : Space × Space => kr ν ‖z.1 - z.2‖ * (orb l1 a φ1 z.1 * orb l2 b φ2 z.2 * orb2 l3 l4 L φ3 φ4 M z))
    (CG l1 l2 L a b M * ∫ r in Set.Ioi 0, φ1 r * φ3 r * XP ν l1 l2 l3 l4 L (fun r => φ2 r * φ4 r) r) := by
  have I := kr_int ((orb_m1 (l := l1) (m := a) h1).tens (orb_m1 (l := l2) (m := b) h2)) (orb2_dom (l := l3) (k := l4) (L := L) (M := M) (fun _ => orb_m1 h3) fun _ => orb_m1 h4) ν
  --> I : Integrable (fun z => kr ν ‖z.1 - z.2‖ * (orb l1 a φ1 z.1 * orb l2 b φ2 z.2 * orb2 l3 l4 L φ3 φ4 M z)) volume
  have J := I.integral_prod_left
  --> J : Integrable (fun x => ∫ (y : Space), kr ν ‖(x, y).1 - (x, y).2‖ * (orb l1 a φ1 (x, y).1 * orb l2 b φ2 (x, y).2 * orb2 l3 l4 L φ3 φ4 M (x, y))) volume
  have e (x) := (((xi_int h2 h4 (show l2 + l3 + l4 < l1 + l2 + l3 + l4 + 1 by omega) hb ν L φ3 M x).smul (orb l1 a φ1 x)).congr
    (g := fun y => kr ν ‖x - y‖ * (orb l1 a φ1 x * orb l2 b φ2 y * orb2 l3 l4 L φ3 φ4 M (x, y))) (fun _ => by ring) rfl).2
  --> e : ∀ (x : Space), ∫ (x_1 : Space), (fun y => kr ν ‖x - y‖ * (orb l1 a φ1 x * orb l2 b φ2 y * orb2 l3 l4 L φ3 φ4 M (x, y))) x_1 = orb l1 a φ1 x * ∑ p ∈ (range (l1 + l2 + l3 + l4 + 1)).sigma ms, CG p.fst l2 L p.snd b M * (XP ν p.fst l2 l3 l4 L (fun r => φ2 r * φ4 r) ‖x‖ * orb p.fst p.snd φ3 x)
  refine ⟨I, (integral_prod _ I).trans ?_⟩; simp only [e] at J ⊢; rw [← integral_const_mul]
  --> J : Integrable (fun x => orb l1 a φ1 x * ∑ p ∈ (range (l1 + l2 + l3 + l4 + 1)).sigma ms, CG p.fst l2 L p.snd b M * (XP ν p.fst l2 l3 l4 L (fun r => φ2 r * φ4 r) ‖x‖ * orb p.fst p.snd φ3 x)) volume
  --> ⊢ ∫ (x : Space), orb l1 a φ1 x * ∑ p ∈ (range (l1 + l2 + l3 + l4 + 1)).sigma ms, CG p.fst l2 L p.snd b M * (XP ν p.fst l2 l3 l4 L (fun r => φ2 r * φ4 r) ‖x‖ * orb p.fst p.snd φ3 x) = ∫ (a_1 : ℝ) in Set.Ioi 0, CG l1 l2 L a b M * (φ1 a_1 * φ3 a_1 * XP ν l1 l2 l3 l4 L (fun r => φ2 r * φ4 r) a_1)
  refine (HI.polar J (fun r ω => ∑ p ∈ (range (l1 + l2 + l3 + l4 + 1)).sigma ms, CG p.1 l2 L p.2 b M * (φ1 r * φ3 r * XP ν p.1 l2 l3 l4 L (fun r => φ2 r * φ4 r) r) * (Y l1 a ω * Y p.1 p.2 ω)) (fun r hr ω w => ?_) 0 fun r _ _ => ?_).2
  --> r : ℝ;  hr : r > 0;  ω : Space;  w : ‖ω‖ = 1
  --> ⊢ (r * √(4 * π)) ^ 2 * (orb l1 a φ1 (r • ω) * ∑ p ∈ …, CG p.fst l2 L p.snd b M * (XP ν p.fst l2 l3 l4 L (fun r => φ2 r * φ4 r) ‖r • ω‖ * orb p.fst p.snd φ3 (r • ω))) = ∑ p ∈ (range (l1 + l2 + l3 + l4 + 1)).sigma ms, CG p.fst l2 L p.snd b M * (φ1 r * φ3 r * XP ν p.fst l2 l3 l4 L (fun r => φ2 r * φ4 r) r) * (Y l1 a ω * Y p.fst p.snd ω)
  · simp only [orb_pol hr w, nrm_smul hr w, mul_sum]; /-> ⊢ ∑ i ∈ …, (r * √(4 * π)) ^ 2 * (φ1 r / (r * √(4 * π)) * Y l1 a ω * (CG i.fst l2 L i.snd b M * (XP ν i.fst l2 l3 l4 L (fun r => φ2 r * φ4 r) r * (φ3 r / (r * √(4 * π)) * Y i.fst i.snd ω)))) = … -/ exact sum_congr rfl fun _ _ => by field_simp
  --> r : ℝ;  x✝¹ : r > 0;  x✝ : r ≠ 0
  --> ⊢ ∫ (ω : Space), ∑ p ∈ …, CG p.fst l2 L p.snd b M * (φ1 r * φ3 r * XP ν p.fst l2 l3 l4 L (fun r => φ2 r * φ4 r) r) * (Y l1 a ω * Y p.fst p.snd ω) ∂solidAngle = 4 * π * (CG l1 l2 L a b M * (φ1 r * φ3 r * XP ν l1 l2 l3 l4 L (fun r => φ2 r * φ4 r) r))
  have := Y_cont
  --> this : ∀ (l : ℕ) (m : ℤ), Continuous (Y l m)
  rw [sph_sum _ (by fun_prop), sum_congr rfl fun p hp => by rw [integral_const_mul, Y_orth ha (mem_sigma.1 hp).2], sum_sigma, sum_eq_single_of_mem l1 (mem_range.2 (by omega)) fun _ _ h => by simp [h.symm]]
  --> ⊢ (∑ s ∈ ms l1, CG ⟨l1, s⟩.fst l2 L ⟨l1, s⟩.snd b M * (φ1 r * φ3 r * XP ν ⟨l1, s⟩.fst l2 l3 l4 L (fun r => φ2 r * φ4 r) r) * if l1 = ⟨l1, s⟩.fst ∧ a = ⟨l1, s⟩.snd then 4 * π else 0) = …
  simp [ha]; /-> ⊢ CG l1 l2 L a b M * … * (4 * π) = 4 * π * (CG l1 l2 L a b M * (φ1 r * φ3 r * XP ν l1 l2 l3 l4 L (fun r => φ2 r * φ4 r) r)) -/ ring
def PK (z ν l1 l2 l3 l4 L g h : ℕ) : ℝ := if ν = 2 then if l1 = l3 ∧ l2 = l4 then qW z h else 0 else ∑ k ∈ range (l2 + l4 + 1), ang l1 l2 l3 l4 k L * qPM z ν k g h
def KK (z ν l1 l2 l3 l4 L g h : ℕ) : ℝ := if ν = 2 then if l1 = l3 ∧ l2 = l4 then qW z g * qW z h else 0 else ∑ k ∈ range (l2 + l4 + 1), ang l1 l2 l3 l4 k L * qKM z ν k g h
def I2 (z ν l1 l2 l3 l4 L : ℕ) (φ1 φ2 φ3 φ4 : ℝ → ℝ) : ℝ := ∑ g ∈ range (gsz z), ∑ h ∈ range (gsz z), KK z ν l1 l2 l3 l4 L g h * (φ1 (qR z g) * φ3 (qR z g) * (φ2 (qR z h) * φ4 (qR z h)))
lemma ang_cases (l1 l2 l3 l4 k L) : ang l1 l2 l3 l4 k L = 0 ∨ (Tri l1 l3 k ∧ (l1 + l3 + k) % 2 = 0) ∧ (Tri l2 l4 k ∧ (l2 + l4 + k) % 2 = 0) ∧ Tri l1 l2 L ∧ Tri l3 l4 L :=
  or_iff_not_imp_right.2 ang_zero
lemma XP_zero (h : Tri l3 l4 L) (n : ¬ (Tri l1 l2 L ∧ (l1 + l2 + l3 + l4) % 2 = 0)) : XP ν l1 l2 l3 l4 L ρ r = 0 := by
  unfold XP; split_ifs with a b
  --> a : ν = 2;  b : l1 = l3 ∧ l2 = l4  ⊢ ∫ (r : ℝ) in Set.Ioi 0, ρ r = 0
  · obtain ⟨rfl, rfl⟩ := b; /-> h : Tri l1 l2 L;  n : ¬(Tri l1 l2 L ∧ (l1 + l2 + l1 + l2) % 2 = 0) -/ exact (n ⟨h, by omega⟩).elim
  --> a : ν = 2;  b : ¬(l1 = l3 ∧ l2 = l4)  ⊢ 0 = 0
  · rfl
  --> a : ¬ν = 2  ⊢ ∑ k ∈ range (l2 + l4 + 1), ang l1 l2 l3 l4 k L * Pot ν k ρ r = 0
  exact sum_eq_zero fun k _ => by rw [ang_zero fun ⟨⟨_, a⟩, ⟨_, b⟩, c, _⟩ => n ⟨c, by omega⟩, zero_mul]
lemma I2_zero (n : ¬ (l1 + l2 + l3 + l4) % 2 = 0) : I2 z ν l1 l2 l3 l4 L φ1 φ2 φ3 φ4 = 0 := by
  have (k : ℕ) : ang l1 l2 l3 l4 k L = 0 := ang_zero fun ⟨⟨_, a⟩, ⟨_, b⟩, _⟩ => by omega
  simp [I2, KK, this, show ¬ (l1 = l3 ∧ l2 = l4) by omega]
lemma two1 (hz : 0 < z) (hν : ν ≤ 2) (hd : 2 * d ≤ gsz z) (h1 : Cl d l1 (l1 + 2) φ1) (h2 : Cl d l2 (l2 + 2) φ2) (h3 : Cl d l3 (l3 + 2) φ3) (h4 : Cl d l4 (l4 + 2) φ4) (ha : a ∈ ms l1) (hb : b ∈ ms l2) (L M) :
    HI (fun z : Space × Space => kr ν ‖z.1 - z.2‖ * (orb l1 a φ1 z.1 * orb l2 b φ2 z.2 * orb2 l3 l4 L φ3 φ4 M z)) (CG l1 l2 L a b M * I2 z ν l1 l2 l3 l4 L φ1 φ2 φ3 φ4) := by
  refine (two0 (d1 := d) (d2 := d) (d3 := d) (d4 := d) (h1.mono (by omega)) (h2.mono (by omega)) (h3.mono (by omega)) (h4.mono (by omega)) ha hb ν l3 l4 L M).congr (fun _ => rfl) (congrArg _ ?_)
  --> ⊢ I2 z ν l1 l2 l3 l4 L φ1 φ2 φ3 φ4 = ∫ (r : ℝ) in Set.Ioi 0, φ1 r * φ3 r * XP ν l1 l2 l3 l4 L (fun r => φ2 r * φ4 r) r
  unfold I2 KK XP; split_ifs with v e
  --> v : ν = 2;  e : l1 = l3 ∧ l2 = l4
  --> ⊢ ∑ x ∈ range (gsz z), ∑ x_1 ∈ range (gsz z), qW z x * qW z x_1 * (φ1 (qR z x) * φ3 (qR z x) * (φ2 (qR z x_1) * φ4 (qR z x_1))) = ∫ (r : ℝ) in Set.Ioi 0, φ1 r * φ3 r * ∫ (r : ℝ) in Set.Ioi 0, (fun r => φ2 r * φ4 r) r
  · rw [integral_mul_const, quad (z := z) ((h1.mul h3).mono (by omega)), quad (z := z) ((h2.mul h4).mono (by omega)), sum_mul_sum]; /-> ⊢ … = ∑ i ∈ range (gsz z), ∑ j ∈ range (gsz z), qW z i * (φ1 (qR z i) * φ3 (qR z i)) * (qW z j * (φ2 (qR z j) * φ4 (qR z j))) -/ sring
  --> v : ν = 2;  e : ¬(l1 = l3 ∧ l2 = l4)
  --> ⊢ ∑ x ∈ range (gsz z), ∑ x_1 ∈ range (gsz z), 0 * (φ1 (qR z x) * φ3 (qR z x) * (φ2 (qR z x_1) * φ4 (qR z x_1))) = ∫ (r : ℝ) in Set.Ioi 0, φ1 r * φ3 r * 0
  · simp
  --> v : ¬ν = 2
  --> ⊢ ∑ x ∈ range (gsz z), ∑ x_1 ∈ range (gsz z), (∑ k ∈ range (l2 + l4 + 1), ang l1 l2 l3 l4 k L * qKM z ν k x x_1) * (φ1 (qR z x) * φ3 (qR z x) * (φ2 (qR z x_1) * φ4 (qR z x_1))) = ∫ (r : ℝ) in Set.Ioi 0, φ1 r * φ3 r * ∑ k ∈ range (l2 + l4 + 1), ang l1 l2 l3 l4 k L * Pot ν k (fun r => φ2 r * φ4 r) r
  have (k : ℕ) : IntegrableOn (fun r => ang l1 l2 l3 l4 k L * (φ1 r * φ3 r * Pot ν k (fun r => φ2 r * φ4 r) r)) (Set.Ioi 0) ∧ ∫ r in Set.Ioi 0, ang l1 l2 l3 l4 k L * (φ1 r * φ3 r * Pot ν k (fun r => φ2 r * φ4 r) r) =
      ang l1 l2 l3 l4 k L * ∑ g ∈ range (gsz z), ∑ h ∈ range (gsz z), qKM z ν k g h * (φ1 (qR z g) * φ3 (qR z g) * (φ2 (qR z h) * φ4 (qR z h))) := by
    rcases ang_cases l1 l2 l3 l4 k L with e | e
    --> e : ang l1 l2 l3 l4 k L = 0
    · simp [e]
    --> e : (Tri l1 l3 k ∧ (l1 + l3 + k) % 2 = 0) ∧ (Tri l2 l4 k ∧ (l2 + l4 + k) % 2 = 0) ∧ Tri l1 l2 L ∧ Tri l3 l4 L
    unfold Tri at e
    --> e : ((k ≤ l1 + l3 ∧ l1 ≤ l3 + k ∧ l3 ≤ k + l1) ∧ (l1 + l3 + k) % 2 = 0) ∧ ((k ≤ l2 + l4 ∧ l2 ≤ l4 + k ∧ l4 ≤ k + l2) ∧ (l2 + l4 + k) % 2 = 0) ∧ (L ≤ l1 + l2 ∧ l1 ≤ l2 + L ∧ l2 ≤ L + l1) ∧ L ≤ l3 + l4 ∧ l3 ≤ l4 + L ∧ l4 ≤ L + l3
    have s := slater (ν := ν) (k := k) hz (by omega) ((h1.mul h3).mono (by omega)) ((h2.mul h4).mono (by omega))
    --> s : IntegrableOn (fun r => φ1 r * φ3 r * Pot ν k (fun r => φ2 r * φ4 r) r) (Set.Ioi 0) volume ∧ ∫ (r : ℝ) in Set.Ioi 0, φ1 r * φ3 r * Pot ν k (fun r => φ2 r * φ4 r) r = ∑ g ∈ range (gsz z), ∑ h ∈ range (gsz z), qKM z ν k g h * (φ1 (qR z g) * φ3 (qR z g) * (φ2 (qR z h) * φ4 (qR z h)))
    exact ⟨s.1.const_mul _, by rw [integral_const_mul, s.2]⟩
  conv_rhs => simp only [mul_sum, mul_left_comm (φ1 _ * φ3 _)]
  --> ⊢ … = ∫ (r : ℝ) in Set.Ioi 0, ∑ x ∈ range (l2 + l4 + 1), ang l1 l2 l3 l4 x L * (φ1 r * φ3 r * Pot ν x (fun r => φ2 r * φ4 r) r)
  rw [integral_finset_sum _ fun k _ => (this k).1]; simp only [fun k => (this k).2, sum_mul, mul_sum]; rw [sum3c]; /-> ⊢ ∑ c ∈ range (l2 + l4 + 1), ∑ a ∈ range (gsz z), ∑ b ∈ range (gsz z), ang l1 l2 l3 l4 c L * qKM z ν c a b * (φ1 (qR z a) * φ3 (qR z a) * (φ2 (qR z b) * φ4 (qR z b))) = ∑ x ∈ range (l2 + l4 + 1), ∑ x_1 ∈ range (gsz z), ∑ i ∈ range (gsz z), ang l1 l2 l3 l4 x L * (qKM z ν x x_1 i * (φ1 (qR z x_1) * φ3 (qR z x_1) * (φ2 (qR z i) * φ4 (qR z i)))) -/ sring
lemma two2 (hz : 0 < z) (hν : ν ≤ 2) (hd : 2 * d ≤ gsz z) (h1 : Cl d l1 (l1 + 2) φ1) (h2 : Cl d l2 (l2 + 2) φ2) (h3 : Cl d l3 (l3 + 2) φ3) (h4 : Cl d l4 (l4 + 2) φ4) {L' M'} (t : Tri l1 l2 L) (hM : M ∈ ms L) (hM' : M' ∈ ms L') :
    HI (fun z : Space × Space => kr ν ‖z.1 - z.2‖ * (orb2 l1 l2 L φ1 φ2 M z * orb2 l3 l4 L' φ3 φ4 M' z)) (if L = L' ∧ M = M' then I2 z ν l1 l2 l3 l4 L' φ1 φ2 φ3 φ4 else 0) := by
  refine (HI.sum fun a ha => HI.sum fun b hb => (two1 hz hν hd h1 h2 h3 h4 ha hb L' M').smul (CG l1 l2 L a b M)).congr (fun z => ?_) ?_
  --> hz : 0 < z✝;  hd : 2 * d ≤ ↑(gsz z✝);  z : Space × Space
  --> ⊢ … = ∑ i ∈ ms l1, ∑ i_1 ∈ ms l2, CG l1 l2 L i i_1 M * (kr ν ‖z.1 - z.2‖ * (orb l1 i φ1 z.1 * orb l2 i_1 φ2 z.2 * orb2 l3 l4 L' φ3 φ4 M' z))
  · rw [orb2]; simp only [sum_mul, mul_sum]; /-> ⊢ ∑ x ∈ ms l1, ∑ i ∈ ms l2, kr ν ‖z.1 - z.2‖ * (CG l1 l2 L x i M * (orb l1 x φ1 z.1 * orb l2 i φ2 z.2) * orb2 l3 l4 L' φ3 φ4 M' z) = … -/ sring
  --> ⊢ … = ∑ i ∈ ms l1, ∑ i_1 ∈ ms l2, CG l1 l2 L i i_1 M * (CG l1 l2 L' i i_1 M' * I2 z ν l1 l2 l3 l4 L' φ1 φ2 φ3 φ4)
  · simp only [← mul_assoc, ← sum_mul, CG_orth l1 l2 hM hM']; /-> ⊢ … = (if L = L' ∧ M = M' ∧ Tri l1 l2 L then 1 else 0) * I2 z ν l1 l2 l3 l4 L' φ1 φ2 φ3 φ4 -/ simp [t]
lemma orb2_r2 (h3 : l3 + 1 < n) (h4 : l4 + 1 < n) (L φ χ M) (z : Space × Space) : ‖z.1 - z.2‖ ^ 2 * orb2 l3 l4 L φ χ M z = orb2 l3 l4 L (fun r => r * (r * φ r)) χ M z + orb2 l3 l4 L φ (fun r => r * (r * χ r)) M z +
    -2 * ∑ l2 ∈ range n, ∑ l1 ∈ range n, ang l1 l2 l3 l4 1 L * orb2 l1 l2 L (fun r => r * φ r) (fun r => r * χ r) M z := by
  obtain ⟨x, y⟩ := z
  --> x y : Space
  --> ⊢ ‖(x, y).1 - (x, y).2‖ ^ 2 * orb2 l3 l4 L φ χ M (x, y) = orb2 l3 l4 L (fun r => r * (r * φ r)) χ M (x, y) + orb2 l3 l4 L φ (fun r => r * (r * χ r)) M (x, y) + -2 * ∑ l2 ∈ range n, ∑ l1 ∈ range n, ang l1 l2 l3 l4 1 L * orb2 l1 l2 L (fun r => r * φ r) (fun r => r * χ r) M (x, y)
  by_cases hx : x = 0
  --> hx : x = 0
  · simp [hx, orb2]
  --> hx : ¬x = 0
  by_cases hy : y = 0
  --> hy : y = 0
  · simp [hy, orb2]
  --> hy : ¬y = 0
  have e : inner ℝ x y = (∑ q ∈ ms 1, Yh 1 q x * Yh 1 q y) * (‖x‖ * ‖y‖ / 3) := by
    have := norm_pos_iff.2 hx; have := norm_pos_iff.2 hy
    --> this✝ : 0 < ‖x‖;  this : 0 < ‖y‖
    simp only [Yh, Y_one, real_inner_smul_left, real_inner_smul_right]; /-> ⊢ inner ℝ x y = 3 * (‖y‖⁻¹ * (‖x‖⁻¹ * inner ℝ x y)) * (‖x‖ * ‖y‖ / 3) -/ field_simp
  have k : inner ℝ x y * orb2 l3 l4 L φ χ M (x, y) = ∑ l2 ∈ range n, ∑ l1 ∈ range n, ang l1 l2 l3 l4 1 L * orb2 l1 l2 L (fun r => r * φ r) (fun r => r * χ r) M (x, y) :=
    calc _ = ∑ c ∈ ms l3, ∑ d ∈ ms l4, ∑ q ∈ ms 1, CG l3 l4 L c d M * (orb l3 c (fun r => r * φ r) x * Yh 1 q x) / 3 * (orb l4 d (fun r => r * χ r) y * Yh 1 q y) := by
          simp only [orb2, mul_sum]; simp only [e, sum_mul, orb]; /-> ⊢ ∑ x_1 ∈ ms l3, ∑ i ∈ ms l4, ∑ i_1 ∈ ms 1, Yh 1 i_1 x * Yh 1 i_1 y * (‖x‖ * ‖y‖ / 3) * (CG l3 l4 L x_1 i M * (φ ‖x‖ * (Yh l3 x_1 x * Y0 x) * (χ ‖y‖ * (Yh l4 i y * Y0 y)))) = ∑ c ∈ ms l3, ∑ d ∈ ms l4, ∑ q ∈ ms 1, CG l3 l4 L c d M * (‖x‖ * φ ‖x‖ * (Yh l3 c x * Y0 x) * Yh 1 q x) / 3 * (‖y‖ * χ ‖y‖ * (Yh l4 d y * Y0 y) * Yh 1 q y) -/ sring
      _ = ∑ p ∈ (range n).sigma ms, (∑ c ∈ ms l3, ∑ d ∈ ms l4, ∑ q ∈ ms 1, CG l3 l4 L c d M * Gt p.1 l4 1 p.2 d q * (orb l3 c (fun r => r * φ r) x * Yh 1 q x)) * (orb p.1 p.2 (fun r => r * χ r) y / 3) := by
          rw [sum_congr rfl fun c _ => sum_congr rfl fun d hd => (sum_congr rfl fun q hq => by rw [orb_Yh' h4 hd hq, mul_sum]).trans sum_comm, sum3c]; simp only [sum_mul]; sring
      _ = _ := by
          simp only [orb_rec h3, sum_sigma, sum_mul, orb2, mul_sum]; refine sum_congr rfl fun l2 _ => ?_
          --> l2 : ℕ;  x✝ : l2 ∈ range n
          --> ⊢ ∑ x_1 ∈ ms l2, ∑ x_2 ∈ range n, ∑ x_3 ∈ ms x_2, (2 * ↑1 + 1) * ang x_2 l2 l3 l4 1 L * CG x_2 l2 L x_3 x_1 M * orb x_2 x_3 (fun r => r * φ r) x * (orb l2 x_1 (fun r => r * χ r) y / 3) = ∑ x_1 ∈ range n, ∑ x_2 ∈ ms x_1, ∑ i ∈ ms l2, ang x_1 l2 l3 l4 1 L * (CG x_1 l2 L x_2 i M * (orb x_1 x_2 (fun r => r * φ r) x * orb l2 i (fun r => r * χ r) y))
          rw [sum_comm]; refine sum_congr rfl fun l1 _ => ?_; rw [sum_comm]; push_cast; /-> l1 : ℕ;  x✝ : l1 ∈ range n  ⊢ ∑ x_1 ∈ ms l1, ∑ x_2 ∈ ms l2, (2 * 1 + 1) * ang l1 l2 l3 l4 1 L * CG l1 l2 L x_1 x_2 M * orb l1 x_1 (fun r => r * φ r) x * (orb l2 x_2 (fun r => r * χ r) y / 3) = ∑ x_1 ∈ ms l1, ∑ i ∈ ms l2, ang l1 l2 l3 l4 1 L * (CG l1 l2 L x_1 i M * (orb l1 x_1 (fun r => r * φ r) x * orb l2 i (fun r => r * χ r) y)) -/ sring
  have a : orb2 l3 l4 L (fun r => r * (r * φ r)) χ M (x, y) = ‖x‖ ^ 2 * orb2 l3 l4 L φ χ M (x, y) := by simp only [orb2, orb, mul_sum]; /-> ⊢ ∑ a ∈ ms l3, ∑ b ∈ ms l4, CG l3 l4 L a b M * (‖x‖ * (‖x‖ * φ ‖x‖) * (Yh l3 a x * Y0 x) * (χ ‖y‖ * (Yh l4 b y * Y0 y))) = ∑ x_1 ∈ ms l3, ∑ i ∈ ms l4, ‖x‖ ^ 2 * (CG l3 l4 L x_1 i M * (φ ‖x‖ * (Yh l3 x_1 x * Y0 x) * (χ ‖y‖ * (Yh l4 i y * Y0 y)))) -/ sring
  have b : orb2 l3 l4 L φ (fun r => r * (r * χ r)) M (x, y) = ‖y‖ ^ 2 * orb2 l3 l4 L φ χ M (x, y) := by simp only [orb2, orb, mul_sum]; /-> ⊢ ∑ a ∈ ms l3, ∑ b ∈ ms l4, CG l3 l4 L a b M * (φ ‖x‖ * (Yh l3 a x * Y0 x) * (‖y‖ * (‖y‖ * χ ‖y‖) * (Yh l4 b y * Y0 y))) = ∑ x_1 ∈ ms l3, ∑ i ∈ ms l4, ‖y‖ ^ 2 * (CG l3 l4 L x_1 i M * (φ ‖x‖ * (Yh l3 x_1 x * Y0 x) * (χ ‖y‖ * (Yh l4 i y * Y0 y)))) -/ sring
  rw [← k, a, b, norm_sub_sq_real]; /-> ⊢ (‖(x, y).1‖ ^ 2 - 2 * inner ℝ (x, y).1 (x, y).2 + ‖(x, y).2‖ ^ 2) * orb2 l3 l4 L φ χ M (x, y) = ‖x‖ ^ 2 * orb2 l3 l4 L φ χ M (x, y) + ‖y‖ ^ 2 * orb2 l3 l4 L φ χ M (x, y) + -2 * (inner ℝ x y * orb2 l3 l4 L φ χ M (x, y)) -/ ring
def Hr (l : ℕ) (φ : ℝ → ℝ) (r : ℝ) : ℝ := -deriv (deriv φ) r / 2 + (l * (l + 1) / (2 * r ^ 2) + 18 - 28 / r) * φ r
lemma Hr_A (h : Cl d (l + 1) be φ) : ∃ A, Cl d 0 (be + l + 1) A ∧ ∀ r > 0, φ r = r ^ (l + 1) * A r ∧
    Hr l φ r = r ^ (l + 1) * (-1 / 2 * deriv (deriv A) r + 18 * A r - r⁻¹ * ((l + 1) * deriv A r + 28 * A r)) := by
  obtain ⟨A, a, e⟩ : ∃ A, Cl d 0 (be + l + 1) A ∧ ∀ r > 0, φ r = r ^ (l + 1) * A r :=
    ⟨_, ((cl_zpow (-(l + 1 : ℕ))).mul h).mono (by omega), fun r hr => by rw [zpow_neg, zpow_natCast]; /-> r : ℝ;  hr : r > 0  ⊢ φ r = r ^ (l + 1) * ((r ^ (l + 1))⁻¹ * φ r) -/ field_simp⟩
  refine ⟨A, a, fun r hr => ⟨e r hr, ?_⟩⟩
  --> r : ℝ;  hr : r > 0
  --> ⊢ Hr l φ r = r ^ (l + 1) * (-1 / 2 * deriv (deriv A) r + 18 * A r - r⁻¹ * ((↑l + 1) * deriv A r + 28 * A r))
  have a1 := a.der (al' := 0) (by simp)
  --> a1 : Cl (d + 1) 0 (be + ↑l + 1 + 1) (deriv A)
  have p (r : ℝ) : HasDerivAt (fun r : ℝ => r ^ (l + 1)) ((l + 1) * r ^ l) r := by simpa using hasDerivAt_pow (l + 1) r
  have q : HasDerivAt (fun r : ℝ => r ^ l) (l * r ^ l / r) r := (hasDerivAt_pow l r).congr_deriv (by cases l <;> simp [pow_succ]; /-> h : Cl d (↑(n✝ + 1) + 1) be φ;  a : Cl d 0 (be + ↑(n✝ + 1) + 1) A;  e : ∀ r > 0, φ r = r ^ (n✝ + 1 + 1) * A r;  a1 : Cl (d + 1) 0 (be + ↑(n✝ + 1) + 1 + 1) (deriv A);  p : ∀ (r : ℝ), HasDerivAt (fun r => r ^ (n✝ + 1 + 1)) ((↑(n✝ + 1) + 1) * r ^ (n✝ + 1)) r  ⊢ (↑n✝ + 1) * r ^ n✝ = (↑n✝ + 1) * (r ^ n✝ * r) / r -/ field_simp)
  have e1 (r) (hr : 0 < r) := (((p r).mul (a.hasDeriv hr)).congr_of_eventuallyEq ((eventually_gt_nhds hr).mono e)).deriv
  --> e1 : ∀ (r : ℝ), 0 < r → deriv φ r = (↑l + 1) * r ^ l * A r + r ^ (l + 1) * deriv A r
  have e2 := ((((q.const_mul ((l : ℝ) + 1)).mul (a.hasDeriv hr)).add ((p r).mul (a1.hasDeriv hr))).congr_of_eventuallyEq ((eventually_gt_nhds hr).mono e1)).deriv
  --> e2 : deriv (deriv φ) r = (↑l + 1) * (↑l * r ^ l / r) * A r + (↑l + 1) * r ^ l * deriv A r + ((↑l + 1) * r ^ l * deriv A r + r ^ (l + 1) * deriv (deriv A) r)
  rw [Hr, e2, e r hr]; field_simp; /-> ⊢ -(r * ((↑l + 1) * r ^ l * (↑l * A r + r * deriv A r) + r * ((↑l + 1) * r ^ l * deriv A r + r ^ (l + 1) * deriv (deriv A) r))) + A r * r ^ (l + 1) * (↑l * (↑l + 1) + r ^ 2 * 2 * 18 - r * 2 * 28) = r * r ^ (l + 1) * (r * (-deriv (deriv A) r + A r * 2 * 18) - 2 * ((↑l + 1) * deriv A r + A r * 28)) -/ ring
lemma Hr_cl (h : Cl d (l + 1) be φ) : Cl (d + 2) l be (Hr l φ) := by
  obtain ⟨A, a, e⟩ := Hr_A h
  --> A : ℝ → ℝ;  a : Cl d 0 (be + ↑l + 1) A
  --> e : ∀ r > 0, φ r = r ^ (l + 1) * A r ∧ Hr l φ r = r ^ (l + 1) * (-1 / 2 * deriv (deriv A) r + 18 * A r - r⁻¹ * ((↑l + 1) * deriv A r + 28 * A r))
  have a1 := a.der (al' := 0) (by simp)
  --> a1 : Cl (d + 1) 0 (be + ↑l + 1 + 1) (deriv A)
  have b : Cl (d + 2) 0 (be + l + 1) fun r => (l + 1) * deriv A r + 28 * A r := .add (.smul (a1.mono (by omega)) _) (.smul (a.mono (by omega)) _)
  have c : Cl (d + 2) (-1) (be + l + 1) fun r => -1 / 2 * deriv (deriv A) r + 18 * A r - r⁻¹ * ((l + 1) * deriv A r + 28 * A r) :=
    .sub (.add (.smul ((a1.der (al' := 0) (by simp)).mono (by omega)) _) (.smul (a.mono (by omega)) _)) ((cl_inv.mul b).mono (by omega))
  exact (((cl_zpow (l + 1 : ℕ)).mul c).mono (by omega)).congr fun r hr => by rw [(e r hr).2, zpow_natCast]
lemma orb_dm (h : Cl d (l + 1) 2 φ) (m) : Dm (orb l m φ) (orb l m (Hr l φ)) := by
  refine ⟨orb_m0 (d := d) (h.mono (by omega)), fun k => (orb_m1 (d := d + 2) ((Hr_cl h).mono (by omega))).ip k.up, (eventually_cofinite_ne 0).mono fun x hx => ?_⟩
  --> x : Space;  hx : x ≠ 0
  --> ⊢ Sm (orb l m φ) x ∧ -lap (orb l m φ) x / 2 + Vn x * orb l m φ x = orb l m (Hr l φ) x
  obtain ⟨A, a, e⟩ := Hr_A h
  --> A : ℝ → ℝ;  a : Cl d 0 (2 + ↑l + 1) A
  --> e : ∀ r > 0, φ r = r ^ (l + 1) * A r ∧ Hr l φ r = r ^ (l + 1) * (-1 / 2 * deriv (deriv A) r + 18 * A r - r⁻¹ * ((↑l + 1) * deriv A r + 28 * A r))
  have p := norm_pos_iff.2 hx
  --> p : 0 < ‖x‖
  have o (φ x) : orb l m φ x = φ ‖x‖ / ‖x‖ ^ (l + 1) / √(4 * π) * Y l m x := by simp only [orb, Yh, Y0, Y_smul]; /-> ⊢ φ ‖x‖ * (‖x‖⁻¹ ^ l * Y l m x * (‖x‖ * √(4 * π))⁻¹) = φ ‖x‖ / ‖x‖ ^ (l + 1) / √(4 * π) * Y l m x -/ ring
  have v : orb l m φ =ᶠ[𝓝 x] fun x => A ‖x - 0‖ / √(4 * π) * Y l m x := (eventually_ne_nhds hx).mono fun x hx => by
    --> hx✝ : x✝ ≠ 0;  p : 0 < ‖x✝‖  ⊢ orb l m φ x = (fun x => A ‖x - 0‖ / √(4 * π) * Y l m x) x
    have p := norm_pos_iff.2 hx
    --> p : 0 < ‖x‖
    simp only [o, (e _ p).1, sub_zero]; /-> ⊢ ‖x‖ ^ (l + 1) * A ‖x‖ / ‖x‖ ^ (l + 1) / √(4 * π) * Y l m x = A ‖x‖ / √(4 * π) * Y l m x -/ field_simp
  have s : Sm (fun x => A ‖x - 0‖ / √(4 * π)) x := by simp only [sub_zero]; /-> ⊢ Sm (fun x => A ‖x‖ / √(4 * π)) x -/ exact ((a.smooth p).comp x (contDiffAt_norm ℝ hx)).div_const _
  have t : Sm (Y l m) x := (Y_smooth l m).contDiffAt
  refine ⟨(s.mul t).congr_of_eventuallyEq v, ?_⟩
  --> ⊢ -lap (orb l m φ) x / 2 + Vn x * orb l m φ x = orb l m (Hr l φ) x
  have d1 (r) (hr : r > 0) := (a.hasDeriv hr).div_const (√(4 * π))
  --> d1 : ∀ r > 0, HasDerivAt (fun x => A x / √(4 * π)) (deriv A r / √(4 * π)) r
  have d2 (r) (hr : r > 0) := ((a.der (al' := 0) (by simp)).hasDeriv hr).div_const (√(4 * π))
  --> d2 : ∀ r > 0, HasDerivAt (fun x => deriv A x / √(4 * π)) (deriv (deriv A) r / √(4 * π)) r
  have u : ∑ k, x k * pd (unit k) (Y l m) x = l * Y l m x := by
    have : x = ∑ k, x k • unit k := by ext i; /-> i : Fin 3  ⊢ x.ofLp i = (∑ k, x.ofLp k • unit k).ofLp i -/ simp [unit, Pi.single_apply]
    rw [← Y_euler]; refine Eq.trans ?_ (congrArg (pd · (Y l m) x) this.symm); /-> ⊢ ∑ k, x.ofLp k * pd (unit k) (Y l m) x = pd (∑ k, x.ofLp k • unit k) (Y l m) x -/ simp [pd]
  rw [lap_ev v, lap_times s t, lap_rad d1 d2 hx]; simp only [pd_rad d1 hx]
  --> ⊢ -((deriv (deriv A) ‖x - 0‖ / √(4 * π) + 2 * (deriv A ‖x - 0‖ / √(4 * π)) / ‖x - 0‖) * Y l m x + 2 * ∑ x_1, deriv A ‖x - 0‖ / √(4 * π) / ‖x - 0‖ * (x.ofLp x_1 - WithLp.ofLp 0 x_1) * pd (unit x_1) (Y l m) x + A ‖x - 0‖ / √(4 * π) * lap (Y l m) x) / 2 + Vn x * orb l m φ x = orb l m (Hr l φ) x
  simp only [sub_zero, PiLp.zero_apply, mul_assoc, ← mul_sum, u, o, (e _ p).1, (e _ p).2, Vn, Y_lap]; field_simp; /-> ⊢ -(Y l m x * (deriv (deriv A) ‖x‖ * ‖x‖ + 2 * deriv A ‖x‖ + 2 * deriv A ‖x‖ * ↑l) + ‖x‖ * A ‖x‖ * 0) + 2 * Y l m x * A ‖x‖ * (‖x‖ * 18 - 28) = Y l m x * (‖x‖ * (-deriv (deriv A) ‖x‖ + 2 * A ‖x‖ * 18) - 2 * (deriv A ‖x‖ * (↑l + 1) + A ‖x‖ * 28)) -/ ring
end
end NI
end

-- Module Ten
section
namespace NI
open Finset
noncomputable section
def Ob (n : ℕ) (l : ℕ → ℕ) := Σ a : Fin n, ms (l a)
variable {n n1 N : ℕ} {l l1 π : ℕ → ℕ}
instance : Fintype (Ob n l) := by unfold Ob; /-> ⊢ Fintype ((a : Fin n) × ↥(ms (l ↑a))) -/ infer_instance
instance : DecidableEq (Ob n l) := Classical.decEq _
def Ob.a (p : Ob n l) : ℕ := p.1
def Ob.m (p : Ob n l) : ℤ := p.2.1
lemma Ob.lt (p : Ob n l) : p.a < n := p.1.2
lemma Ob.mem (p : Ob n l) : p.m ∈ ms (l p.a) := p.2.2
lemma Ob.sum (f : ℕ → ℤ → ℝ) : ∑ p : Ob n l, f p.a p.m = ∑ a ∈ range n, ∑ m ∈ ms (l a), f a m := by
  rw [sum_range]; /-> ⊢ ∑ p, f p.a p.m = ∑ i, ∑ m ∈ ms (l ↑i), f (↑i) m -/ exact (Fintype.sum_sigma _).trans (sum_congr rfl fun a _ => sum_coe_sort _ (f a))
lemma Ob.eq_iff {p q : Ob n l} : p = q ↔ p.a = q.a ∧ p.m = q.m :=
  ⟨by rintro rfl; simp, fun h => Sigma.subtype_ext (Fin.ext h.1) h.2⟩
lemma Ob.ex {a m} (h : a < n) (k : m ∈ ms (l a)) : ∃ p : Ob n l, p.a = a ∧ p.m = m := ⟨⟨⟨a, h⟩, m, k⟩, rfl, rfl⟩
lemma Ob.pick {a m} (h : a < n) (f : ℕ → ℤ → ℝ) : ∑ p : Ob n l, (if p.a = a ∧ p.m = m then f p.a p.m else 0) = if m ∈ ms (l a) then f a m else 0 := by
  rw [Ob.sum fun b k => if b = a ∧ k = m then f b k else 0]; /-> ⊢ (∑ a_1 ∈ range n, ∑ m_1 ∈ ms (l a_1), if a_1 = a ∧ m_1 = m then f a_1 m_1 else 0) = if m ∈ ms (l a) then f a m else 0 -/ simp [ite_and, h]
def ev (n : ℕ) : ℝ := if n % 2 = 0 then 1 else 0
lemma ev_congr {a b : ℕ} (h : a % 2 = b % 2) : ev a = ev b := by rw [ev, ev, h]
def Pin (a p b B : ℕ) := Tri a b (B / 2) ∧ (p + b + B) % 2 = 0
instance (a p b B) : Decidable (Pin a p b B) := by unfold Pin; /-> ⊢ Decidable (Tri a b (B / 2) ∧ (p + b + B) % 2 = 0) -/ infer_instance
structure Enum (n m : ℕ) (P : ℕ → ℕ → Prop) (N : ℕ) (A B : ℕ → ℕ) (pos : ℕ → ℕ → ℕ) : Prop where
  f : ∀ i < N, A i < n ∧ B i < m ∧ P (A i) (B i) ∧ pos (A i) (B i) = i
  g : ∀ a < n, ∀ b < m, P a b → pos a b < N ∧ A (pos a b) = a ∧ B (pos a b) = b
lemma Enum.sum {m P A B pos} [∀ a b, Decidable (P a b)] (E : Enum n m P N A B pos) (f : ℕ → ℕ → ℝ) :
    ∑ i ∈ range N, f (A i) (B i) = ∑ a ∈ range n, ∑ b ∈ range m, if P a b then f a b else 0 := by
  rw [← sum_product', ← sum_filter]
  --> ⊢ ∑ i ∈ range N, f (A i) (B i) = ∑ a ∈ range n ×ˢ range m with P a.1 a.2, f a.1 a.2
  refine sum_nbij' (fun i => (A i, B i)) (fun p => pos p.1 p.2) ?_ ?_ ?_ ?_ (fun _ _ => rfl) <;> simp only [mem_filter, mem_product, mem_range]
  --> ⊢ ∀ a < N, (A a < n ∧ B a < m) ∧ P (A a) (B a)
  · intro i h; have := E.f i h; /-> i : ℕ;  h : i < N;  this : A i < n ∧ B i < m ∧ P (A i) (B i) ∧ pos (A i) (B i) = i  ⊢ (A i < n ∧ B i < m) ∧ P (A i) (B i) -/ tauto
  --> ⊢ ∀ (a : ℕ × ℕ), (a.1 < n ∧ a.2 < m) ∧ P a.1 a.2 → pos a.1 a.2 < N
  · intro p h; /-> p : ℕ × ℕ;  h : (p.1 < n ∧ p.2 < m) ∧ P p.1 p.2  ⊢ pos p.1 p.2 < N -/ exact (E.g _ h.1.1 _ h.1.2 h.2).1
  --> ⊢ ∀ a < N, pos (A a) (B a) = a
  · intro i h; /-> i : ℕ;  h : i < N  ⊢ pos (A i) (B i) = i -/ exact (E.f i h).2.2.2
  --> ⊢ ∀ (a : ℕ × ℕ), (a.1 < n ∧ a.2 < m) ∧ P a.1 a.2 → (A (pos a.1 a.2), B (pos a.1 a.2)) = a
  · intro p h; /-> p : ℕ × ℕ;  h : (p.1 < n ∧ p.2 < m) ∧ P p.1 p.2  ⊢ (A (pos p.1 p.2), B (pos p.1 p.2)) = p -/ exact Prod.ext_iff.2 (E.g _ h.1.1 _ h.1.2 h.2).2
lemma Ten_zero {l1 l2 l3 l4 L} (h : ¬ (Tri l1 l2 L ∧ Tri l3 l4 L)) (a b c d) : Ten l1 l2 l3 l4 L a b c d = 0 := by
  rcases not_and_or.1 h with h | h <;> simp [Ten, CG_tri h]
lemma Ten_comm (l1 l2 l3 l4 L a b c d) : Ten l1 l2 l3 l4 L a b c d = Ten l3 l4 l1 l2 L c d a b := sum_congr rfl fun _ _ => mul_comm _ _
lemma Ten_swap (l1 l2 l3 l4 L a b c d) : Ten l1 l2 l4 l3 L a b d c = sg (l3 + l4 + L : ℕ) * Ten l1 l2 l3 l4 L a b c d := by
  simp only [Ten, mul_sum]; /-> ⊢ ∑ M ∈ ms L, CG l1 l2 L a b M * CG l4 l3 L d c M = ∑ i ∈ ms L, sg ↑(l3 + l4 + L) * (CG l1 l2 L a b i * CG l3 l4 L c d i) -/ exact sum_congr rfl fun M _ => by rw [CG_swap l3 l4]; push_cast; /-> M : ℤ;  x✝ : M ∈ ms L  ⊢ CG l1 l2 L a b M * (sg (↑l3 + ↑l4 + ↑L) * CG l3 l4 L c d M) = sg (↑l3 + ↑l4 + ↑L) * (CG l1 l2 L a b M * CG l3 l4 L c d M) -/ ring
lemma Ten_mul (l1 l2 l3 l4 l5 l6 L K c d e f) : ∑ a ∈ ms l1, ∑ b ∈ ms l2, Ten l1 l2 l3 l4 L a b c d * Ten l1 l2 l5 l6 K a b e f = if L = K then if Tri l1 l2 L then Ten l3 l4 l5 l6 L c d e f else 0 else 0 := by
  simp only [Ten, sum_mul_sum, mul_mul_mul_comm (CG l1 l2 L _ _ _) (CG l3 l4 L c d _)]; rw [sum4_comm]; simp only [← sum_mul]
  --> ⊢ ∑ x ∈ ms L, ∑ x_1 ∈ ms K, (∑ i ∈ ms l1, ∑ i_1 ∈ ms l2, CG l1 l2 L i i_1 x * CG l1 l2 K i i_1 x_1) * (CG l3 l4 L c d x * CG l5 l6 K e f x_1) = if L = K then if Tri l1 l2 L then ∑ M ∈ ms L, CG l3 l4 L c d M * CG l5 l6 L e f M else 0 else 0
  rw [sum_congr rfl fun M h => sum_congr rfl fun M' h' => by rw [CG_orth l1 l2 h h']]
  --> ⊢ ∑ M ∈ ms L, ∑ M' ∈ ms K, (if L = K ∧ M = M' ∧ Tri l1 l2 L then 1 else 0) * (CG l3 l4 L c d M * CG l5 l6 K e f M') = …
  split_ifs with a b
  --> a : L = K;  b : Tri l1 l2 L
  --> ⊢ ∑ M ∈ ms L, ∑ M' ∈ ms K, (if L = K ∧ M = M' ∧ Tri l1 l2 L then 1 else 0) * (CG l3 l4 L c d M * CG l5 l6 K e f M') = ∑ M ∈ ms L, CG l3 l4 L c d M * CG l5 l6 L e f M
  · subst a; /-> ⊢ ∑ M ∈ ms L, ∑ M' ∈ ms L, (if L = L ∧ M = M' ∧ Tri l1 l2 L then 1 else 0) * (CG l3 l4 L c d M * CG l5 l6 L e f M') = … -/ exact sum_congr rfl fun M h => by simp [b, h]
  --> a : L = K;  b : ¬Tri l1 l2 L
  --> ⊢ ∑ M ∈ ms L, ∑ M' ∈ ms K, (if L = K ∧ M = M' ∧ Tri l1 l2 L then 1 else 0) * (CG l3 l4 L c d M * CG l5 l6 K e f M') = 0
  · simp [b]
  --> a : ¬L = K
  --> ⊢ ∑ M ∈ ms L, ∑ M' ∈ ms K, (if L = K ∧ M = M' ∧ Tri l1 l2 L then 1 else 0) * (CG l3 l4 L c d M * CG l5 l6 K e f M') = 0
  · simp [a]
lemma Ten_tr {l l'} (k L) {a c} (ha : a ∈ ms l) (hc : c ∈ ms l') : ∑ b ∈ ms k, Ten l k l' k L a b c b = if l = l' ∧ a = c then if Tri l k L then (2 * (L : ℝ) + 1) / (2 * l + 1) else 0 else 0 := by
  have I (l) : Inv3 k L l fun b M a => CG l k L a b M := fun u v b M a => by have := CG_inv l k L u v a b M; /-> ha : a✝ ∈ ms l✝;  u v : ℝ;  b M : ℤ;  this : gen u v l (fun x => CG l k L x b M) a + gen u v k (fun x => CG l k L a x M) b + gen u v L (CG l k L a b) M = 0  ⊢ gen u v k (fun x => (fun b M a => CG l k L a b M) x M a) b + gen u v L (fun x => (fun b M a => CG l k L a b M) b x a) M + gen u v l ((fun b M a => CG l k L a b M) b M) a = 0 -/ linarith
  refine (schur (inv_iii (I l) (I l')) ha hc).trans ?_
  --> ⊢ (if l = l' ∧ a = c then ∑ c ∈ ms k, ∑ d ∈ ms L, CG l k L 0 c d * CG l' k L 0 c d else 0) = …
  by_cases e : l = l' ∧ a = c
  swap; /-> e : ¬(l = l' ∧ a = c) -/ · simp only [if_neg e]
  --> e : l = l' ∧ a = c
  simp only [if_pos e]; obtain ⟨rfl, -⟩ := e
  --> hc : c ∈ ms l
  --> ⊢ ∑ c ∈ ms k, ∑ d ∈ ms L, CG l k L 0 c d * CG l k L 0 c d = if Tri l k L then (2 * ↑L + 1) / (2 * ↑l + 1) else 0
  have s := sum_congr (s₁ := ms l) rfl fun a h => schur (inv_iii (I l) (I l)) h h
  --> s : ∑ a ∈ ms l, ∑ c ∈ ms k, ∑ d ∈ ms L, CG l k L a c d * CG l k L a c d = ∑ a ∈ ms l, if l = l ∧ a = a then ∑ c ∈ ms k, ∑ d ∈ ms L, CG l k L 0 c d * CG l k L 0 c d else 0
  simp only [and_self, if_true, sum_const, card_ms] at s
  --> s : … = (2 * l + 1) • …
  rw [sum_congr rfl fun a _ => sum_comm, sum_comm, sum_congr rfl fun M h => CG_orth l k h h] at s
  --> s : (∑ M ∈ ms L, if L = L ∧ M = M ∧ Tri l k L then 1 else 0) = …
  split_ifs with t
  --> t : Tri l k L
  --> ⊢ ∑ c ∈ ms k, ∑ d ∈ ms L, CG l k L 0 c d * CG l k L 0 c d = (2 * ↑L + 1) / (2 * ↑l + 1)
  · rw [eq_div_iff (by positivity)]; simp [t, card_ms] at s; /-> s : 2 * ↑L + 1 = (2 * ↑l + 1) * ∑ c ∈ ms k, ∑ d ∈ ms L, CG l k L 0 c d * CG l k L 0 c d  ⊢ (∑ c ∈ ms k, ∑ d ∈ ms L, CG l k L 0 c d * CG l k L 0 c d) * (2 * ↑l + 1) = 2 * ↑L + 1 -/ linarith
  --> t : ¬Tri l k L  ⊢ ∑ c ∈ ms k, ∑ d ∈ ms L, CG l k L 0 c d * CG l k L 0 c d = 0
  · simp [CG_tri t]
def e1 (u : ℕ → ℕ → ℝ) (p : Ob n1 l1) (q : Ob n l) : ℝ := if l1 p.a = l q.a ∧ p.m = q.m then u p.a q.a else 0
lemma e1_sum (u) (q : Ob n l) (f : ℕ → ℤ → ℝ) : ∑ k : Ob n1 l1, e1 u k q * f k.a k.m = ∑ a ∈ range n1, if l1 a = l q.a then u a q.a * f a q.m else 0 := by
  refine (Ob.sum fun a m => (if l1 a = l q.a ∧ m = q.m then u a q.a else 0) * f a m).trans (sum_congr rfl fun a _ => ?_)
  --> a : ℕ;  x✝ : a ∈ range n1
  --> ⊢ ∑ m ∈ ms (l1 a), (if l1 a = l q.a ∧ m = q.m then u a q.a else 0) * f a m = …
  by_cases h : l1 a = l q.a <;> simp [h, q.mem]
lemma e1_mul (u v) (p q : Ob n l) : ∑ k : Ob n1 l1, e1 u k p * e1 v k q = e1 (fun a b => ∑ k ∈ range n1, if l1 k = l a then u k a * v k b else 0) p q := by
  refine (e1_sum u p fun a m => if l1 a = l q.a ∧ m = q.m then v a q.a else 0).trans ?_
  --> ⊢ (∑ a ∈ range n1, if l1 a = l p.a then u a p.a * if l1 a = l q.a ∧ p.m = q.m then v a q.a else 0 else 0) = …
  rw [e1, ← sum_const_zero (s := range n1), ← sum_ite_irrel]; simp only [sum_const_zero]; refine sum_congr rfl fun a _ => ?_
  --> a : ℕ;  x✝ : a ∈ range n1
  --> ⊢ (if l1 a = l p.a then … else 0) = if l p.a = l q.a ∧ p.m = q.m then if l1 a = l p.a then u a p.a * v a q.a else 0 else 0
  by_cases h : l1 a = l p.a <;> simp [h]
lemma e1_tr (u) : ∑ p : Ob n l, e1 u p p = ∑ a ∈ range n, (2 * (l a : ℝ) + 1) * u a a := by
  simp only [e1, and_self, if_true]; rw [Ob.sum fun a _ => u a a]; /-> ⊢ ∑ a ∈ range n, ∑ m ∈ ms (l a), u a a = ∑ a ∈ range n, (2 * ↑(l a) + 1) * u a a -/ simp [card_ms]
lemma e1_psd {u : ℕ → ℕ → ℝ} (h : ∀ x : ℕ → ℝ, 0 ≤ ∑ a ∈ range n, ∑ b ∈ range n, x a * (if l a = l b then u a b else 0) * x b) (x : Ob n l → ℝ) : 0 ≤ ∑ p, ∑ q, e1 u p q * (x p * x q) := by
  refine (sum_nonneg (s := (univ : Finset (Ob n l)).image Ob.m) fun m _ => h fun a => ∑ p, if p.a = a then if p.m = m then x p else 0 else 0).trans_eq ?_
  --> ⊢ (∑ i ∈ image Ob.m univ, ∑ a ∈ range n, ∑ b ∈ range n, ((∑ p, if p.a = a then if p.m = i then x p else 0 else 0) * if l a = l b then u a b else 0) * ∑ p, if p.a = b then if p.m = i then x p else 0 else 0) = ∑ p, ∑ q, e1 u p q * (x p * x q)
  have k (m) (f : ℕ → ℝ) : ∑ a ∈ range n, f a * (∑ p, if p.a = a then if p.m = m then x p else 0 else 0) = ∑ p, if p.m = m then f p.a * x p else 0 := by
    simp only [mul_sum]; rw [sum_comm]; /-> ⊢ (∑ y, ∑ x_1 ∈ range n, f x_1 * if y.a = x_1 then if y.m = m then x y else 0 else 0) = … -/ simp [Ob.lt]
  simp only [k]; rw [sum_congr rfl fun m _ => sum_comm, sum_comm]; conv_rhs => rw [sum_comm]
  --> ⊢ (∑ y, ∑ x_1 ∈ image Ob.m univ, ∑ x_2 ∈ range n, if y.m = x_1 then ((∑ p, if p.a = x_2 then if p.m = x_1 then x p else 0 else 0) * if l x_2 = l y.a then u x_2 y.a else 0) * x y else 0) = ∑ y, ∑ x_1, e1 u x_1 y * (x x_1 * x y)
  refine sum_congr rfl fun q _ => ?_
  --> q : Ob n l;  x✝ : q ∈ univ
  --> ⊢ (∑ x_1 ∈ image Ob.m univ, ∑ x_2 ∈ range n, if q.m = x_1 then (… * if l x_2 = l q.a then u x_2 q.a else 0) * x q else 0) = ∑ x_1, e1 u x_1 q * (x x_1 * x q)
  simp only [sum_ite_irrel, sum_const_zero, sum_ite_eq, mem_image_of_mem _ (mem_univ q), if_true, sum_mul]
  --> ⊢ ∑ x_1 ∈ range n, ∑ i, ((if i.a = x_1 then if i.m = q.m then x i else 0 else 0) * if l x_1 = l q.a then u x_1 q.a else 0) * x q = ∑ x_1, e1 u x_1 q * (x x_1 * x q)
  rw [sum_comm]; refine sum_congr rfl fun p _ => ?_
  --> p : Ob n l;  x✝ : p ∈ univ
  --> ⊢ ∑ x_1 ∈ range n, ((if p.a = x_1 then if p.m = q.m then x p else 0 else 0) * …) * x q = e1 u p q * (x p * x q)
  simp only [ite_mul, zero_mul, sum_ite_eq, mem_range, p.lt, if_true, e1, ite_and]; /-> ⊢ (if p.m = q.m then (x p * if l p.a = l q.a then u p.a q.a else 0) * x q else 0) = if l p.a = l q.a then if p.m = q.m then u p.a q.a * (x p * x q) else 0 else 0 -/ split_ifs <;> ring
abbrev R4 := ℕ → ℕ → ℕ → ℕ → ℕ → ℝ
def tx (N : ℕ) (π : ℕ → ℕ) (t : R4) (p : Ob n1 l1) (q r s : Ob n l) : ℝ :=
  ∑ L ∈ range N, ev (π p.a + l q.a + l r.a + l s.a) * t L p.a q.a r.a s.a * Ten (l1 p.a) (l q.a) (l r.a) (l s.a) L p.m q.m r.m s.m
def TX (N : ℕ) (π : ℕ → ℕ) (t : R4) (T : Ob n1 l1 → Ob n l → Ob n l → Ob n l → ℝ) := ∀ p q r s, T p q r s = tx N π t p q r s
def rX (N : ℕ) (l1 l : ℕ → ℕ) (t : R4) : R4 := fun L a b c d => ∑ k ∈ range N, if Tri (l1 a) (l c) k ∧ Tri (l b) (l d) k then om (l1 a) (l b) (l c) (l d) k L * t k a c b d else 0
def rT (N n : ℕ) (l : ℕ → ℕ) (t : R4) (a c : ℕ) : ℝ := ∑ b ∈ range n, ∑ L ∈ range N, if Tri (l a) (l b) L then (2 * (L : ℝ) + 1) / (2 * l a + 1) * t L a b c b else 0
namespace TX
section
variable {t u : R4} {T U : Ob n1 l1 → Ob n l → Ob n l → Ob n l → ℝ}
lemma congr (h : TX N π t T) (e : ∀ L < N, ∀ a < n1, ∀ b < n, ∀ c < n, ∀ d < n, Pin (l1 a) (π a) (l b) (2 * L + (l c + l d) % 2) → Pin (l c) (l c) (l d) (2 * L + (l c + l d) % 2) → u L a b c d = t L a b c d) : TX N π u T := fun p q r s => by
  --> ⊢ T p q r s = tx N π u p q r s
  rw [h]; refine sum_congr rfl fun L hL => ?_
  --> L : ℕ;  hL : L ∈ range N
  --> ⊢ ev (π p.a + l q.a + l r.a + l s.a) * t L p.a q.a r.a s.a * Ten (l1 p.a) (l q.a) (l r.a) (l s.a) L p.m q.m r.m s.m = ev (π p.a + l q.a + l r.a + l s.a) * u L p.a q.a r.a s.a * Ten (l1 p.a) (l q.a) (l r.a) (l s.a) L p.m q.m r.m s.m
  by_cases a : Tri (l1 p.a) (l q.a) L ∧ Tri (l r.a) (l s.a) L
  swap; /-> a : ¬(Tri (l1 p.a) (l q.a) L ∧ Tri (l r.a) (l s.a) L) -/ · simp [Ten_zero a]
  --> a : Tri (l1 p.a) (l q.a) L ∧ Tri (l r.a) (l s.a) L
  unfold ev; split_ifs with b
  swap; /-> b : ¬(π p.a + l q.a + l r.a + l s.a) % 2 = 0  ⊢ 0 * t L p.a q.a r.a s.a * … = 0 * u L p.a q.a r.a s.a * … -/ · simp
  --> b : (π p.a + l q.a + l r.a + l s.a) % 2 = 0
  --> ⊢ 1 * t L p.a q.a r.a s.a * … = 1 * u L p.a q.a r.a s.a * …
  have k : (2 * L + (l r.a + l s.a) % 2) / 2 = L := by omega
  rw [e L (mem_range.1 hL) _ p.lt _ q.lt _ r.lt _ s.lt ⟨by rw [k]; exact a.1, by omega⟩ ⟨by rw [k]; exact a.2, by omega⟩]
lemma eq (h : TX N π t T) (e : ∀ L a b c d, u L a b c d = t L a b c d) : TX N π u T := h.congr fun _ _ _ _ _ _ _ _ _ _ _ _ => e ..
lemma add (h : TX N π t T) (k : TX N π u U) : TX N π (fun L a b c d => t L a b c d + u L a b c d) fun p q r s => T p q r s + U p q r s := fun p q r s => by
  --> ⊢ (fun p q r s => T p q r s + U p q r s) p q r s = tx N π (fun L a b c d => t L a b c d + u L a b c d) p q r s
  simp only [h p, k p, tx, mul_add, add_mul, sum_add_distrib]
lemma sub (h : TX N π t T) (k : TX N π u U) : TX N π (fun L a b c d => t L a b c d - u L a b c d) fun p q r s => T p q r s - U p q r s := fun p q r s => by
  --> ⊢ (fun p q r s => T p q r s - U p q r s) p q r s = tx N π (fun L a b c d => t L a b c d - u L a b c d) p q r s
  simp only [h p, k p, tx, mul_sub, sub_mul, sum_sub_distrib]
lemma smul (h : TX N π t T) (k : ℝ) : TX N π (fun L a b c d => k * t L a b c d) fun p q r s => k * T p q r s := fun p q r s => by
  --> ⊢ (fun p q r s => k * T p q r s) p q r s = tx N π (fun L a b c d => k * t L a b c d) p q r s
  simp only [h p, tx, mul_sum]; /-> ⊢ ∑ i ∈ range N, k * (ev (π p.a + l q.a + l r.a + l s.a) * t i p.a q.a r.a s.a * Ten (l1 p.a) (l q.a) (l r.a) (l s.a) i p.m q.m r.m s.m) = ∑ x ∈ range N, ev (π p.a + l q.a + l r.a + l s.a) * (k * t x p.a q.a r.a s.a) * Ten (l1 p.a) (l q.a) (l r.a) (l s.a) x p.m q.m r.m s.m -/ exact sum_congr rfl fun _ _ => by ring
lemma S (h : TX N π t T) : TX N π (fun L a b c d => sg (l c + l d + L : ℕ) * t L a b d c) fun p q r s => T p q s r := fun p q r s => by
  --> ⊢ (fun p q r s => T p q s r) p q r s = tx N π (fun L a b c d => sg ↑(l c + l d + L) * t L a b d c) p q r s
  simp only [h p, tx]; /-> ⊢ ∑ L ∈ range N, ev (π p.a + l q.a + l s.a + l r.a) * t L p.a q.a s.a r.a * Ten (l1 p.a) (l q.a) (l s.a) (l r.a) L p.m q.m s.m r.m = ∑ x ∈ range N, ev (π p.a + l q.a + l r.a + l s.a) * (sg ↑(l r.a + l s.a + x) * t x p.a q.a s.a r.a) * Ten (l1 p.a) (l q.a) (l r.a) (l s.a) x p.m q.m r.m s.m -/ exact sum_congr rfl fun _ _ => by rw [Ten_swap, add_right_comm _ (l s.a)]; /-> x✝ : x✝¹ ∈ range N  ⊢ ev (π p.a + l q.a + l r.a + l s.a) * t x✝¹ p.a q.a s.a r.a * (sg ↑(l r.a + l s.a + x✝¹) * Ten (l1 p.a) (l q.a) (l r.a) (l s.a) x✝¹ p.m q.m r.m s.m) = ev (π p.a + l q.a + l r.a + l s.a) * (sg ↑(l r.a + l s.a + x✝¹) * t x✝¹ p.a q.a s.a r.a) * Ten (l1 p.a) (l q.a) (l r.a) (l s.a) x✝¹ p.m q.m r.m s.m -/ ring
lemma X (h : TX N π t T) (hl : ∀ a < n, 2 * l a < N) : TX N π (rX N l1 l t) fun p q r s => T p r q s := fun p q r s => by
  --> ⊢ (fun p q r s => T p r q s) p q r s = tx N π (rX N l1 l t) p q r s
  have hn : l r.a + l s.a < N := by have := hl _ r.lt; have := hl _ s.lt; /-> this✝ : 2 * l r.a < N;  this : 2 * l s.a < N -/ omega
  simp only [h p, tx, rX]
  --> ⊢ ∑ L ∈ range N, ev (π p.a + l r.a + l q.a + l s.a) * t L p.a r.a q.a s.a * Ten (l1 p.a) (l r.a) (l q.a) (l s.a) L p.m r.m q.m s.m = ∑ L ∈ range N, (ev (π p.a + l q.a + l r.a + l s.a) * ∑ k ∈ range N, if Tri (l1 p.a) (l r.a) k ∧ Tri (l q.a) (l s.a) k then om (l1 p.a) (l q.a) (l r.a) (l s.a) k L * t k p.a r.a q.a s.a else 0) * Ten (l1 p.a) (l q.a) (l r.a) (l s.a) L p.m q.m r.m s.m
  rw [sum_congr rfl fun k _ => by rw [recouple _ _ k hn _ _ r.mem s.mem]]; simp only [mul_sum, sum_mul]; rw [sum_comm]
  refine sum_congr rfl fun L _ => sum_congr rfl fun k _ => ?_
  --> L : ℕ;  x✝¹ : L ∈ range N;  k : ℕ;  x✝ : k ∈ range N
  --> ⊢ ev (π p.a + l r.a + l q.a + l s.a) * t k p.a r.a q.a s.a * (… * …) = (ev (π p.a + l q.a + l r.a + l s.a) * if Tri (l1 p.a) (l r.a) k ∧ Tri (l q.a) (l s.a) k then om (l1 p.a) (l q.a) (l r.a) (l s.a) k L * t k p.a r.a q.a s.a else 0) * Ten (l1 p.a) (l q.a) (l r.a) (l s.a) L p.m q.m r.m s.m
  split_ifs with e
  --> e : Tri (l1 p.a) (l r.a) k ∧ Tri (l q.a) (l s.a) k
  --> ⊢ … = ev (π p.a + l q.a + l r.a + l s.a) * (… * t k p.a r.a q.a s.a) * …
  · rw [add_right_comm _ (l r.a)]; /-> ⊢ ev (π p.a + l q.a + l r.a + l s.a) * t k p.a r.a q.a s.a * … = … -/ ring
  --> e : ¬(Tri (l1 p.a) (l r.a) k ∧ Tri (l q.a) (l s.a) k)
  --> ⊢ … = ev (π p.a + l q.a + l r.a + l s.a) * 0 * …
  · rw [om_zero (by tauto)]; /-> ⊢ ev (π p.a + l r.a + l q.a + l s.a) * t k p.a r.a q.a s.a * (0 * Ten (l1 p.a) (l q.a) (l r.a) (l s.a) L p.m q.m r.m s.m) = ev (π p.a + l q.a + l r.a + l s.a) * 0 * Ten (l1 p.a) (l q.a) (l r.a) (l s.a) L p.m q.m r.m s.m -/ simp
lemma mul (h : TX N π t T) : TX N l (fun L c d e f => ∑ a ∈ range n1, ∑ b ∈ range n, if Pin (l1 a) (π a) (l b) (2 * L + (l e + l f) % 2) then t L a b c d * t L a b e f else 0)
    fun p q r s => ∑ k, ∑ x, T k x p q * T k x r s := fun p q r s => by
  --> ⊢ (fun p q r s => ∑ k, ∑ x, T k x p q * T k x r s) p q r s = tx N l (fun L c d e f => ∑ a ∈ range n1, ∑ b ∈ range n, if Pin (l1 a) (π a) (l b) (2 * L + (l e + l f) % 2) then t L a b c d * t L a b e f else 0) p q r s
  let F a m b k := (∑ L ∈ range N, ev (π a + l b + l p.a + l q.a) * t L a b p.a q.a * Ten (l1 a) (l b) (l p.a) (l q.a) L m k p.m q.m) *
    ∑ L ∈ range N, ev (π a + l b + l r.a + l s.a) * t L a b r.a s.a * Ten (l1 a) (l b) (l r.a) (l s.a) L m k r.m s.m
  have : ∑ k, ∑ x, T k x p q * T k x r s = ∑ k : Ob n1 l1, ∑ b ∈ range n, ∑ m ∈ ms (l b), F k.a k.m b m :=
    sum_congr rfl fun k _ => by simp only [h k]; /-> k : Ob n1 l1;  x✝ : k ∈ univ  ⊢ ∑ x, tx N π t k x p q * tx N π t k x r s = ∑ b ∈ range n, ∑ m ∈ ms (l b), F k.a k.m b m -/ exact Ob.sum (F k.a k.m)
  simp only [this]; rw [Ob.sum fun a k => ∑ b ∈ range n, ∑ m ∈ ms (l b), F a k b m]
  --> ⊢ ∑ a ∈ range n1, ∑ m ∈ ms (l1 a), ∑ b ∈ range n, ∑ m_1 ∈ ms (l b), F a m b m_1 = …
  simp only [tx, mul_sum, sum_mul]; rw [sum_comm (s := range N)]; refine sum_congr rfl fun a _ => ?_
  --> a : ℕ;  x✝ : a ∈ range n1
  --> ⊢ … = ∑ x ∈ range N, ∑ i ∈ range n, (ev (l p.a + l q.a + l r.a + l s.a) * if Pin (l1 a) (π a) (l i) (2 * x + (l r.a + l s.a) % 2) then t x a i p.a q.a * t x a i r.a s.a else 0) * Ten (l p.a) (l q.a) (l r.a) (l s.a) x p.m q.m r.m s.m
  rw [sum_comm, sum_comm (s := range N)]; refine sum_congr rfl fun b _ => ?_
  --> b : ℕ;  x✝ : b ∈ range n
  --> ⊢ ∑ x ∈ ms (l1 a), ∑ m ∈ ms (l b), F a x b m = ∑ x ∈ range N, (ev (l p.a + l q.a + l r.a + l s.a) * if Pin (l1 a) (π a) (l b) (2 * x + (l r.a + l s.a) % 2) then t x a b p.a q.a * t x a b r.a s.a else 0) * …
  simp only [F, sum_mul_sum, mul_mul_mul_comm _ (Ten _ _ _ _ _ _ _ _ _)]; rw [sum4_comm]; simp only [← mul_sum, Ten_mul]
  --> ⊢ (∑ x ∈ range N, ∑ x_1 ∈ range N, ev (π a + l b + l p.a + l q.a) * t x a b p.a q.a * (ev (π a + l b + l r.a + l s.a) * t x_1 a b r.a s.a) * if x = x_1 then if Tri (l1 a) (l b) x then … else 0 else 0) = ∑ x ∈ range N, (ev (l p.a + l q.a + l r.a + l s.a) * if Pin (l1 a) (π a) (l b) (2 * x + (l r.a + l s.a) % 2) then t x a b p.a q.a * t x a b r.a s.a else 0) * Ten (l p.a) (l q.a) (l r.a) (l s.a) x p.m q.m r.m s.m
  refine sum_congr rfl fun L hL => ?_
  --> L : ℕ;  hL : L ∈ range N  ⊢ (long)
  have k : (2 * L + (l r.a + l s.a) % 2) / 2 = L := by omega
  simp only [mul_ite _ (_ * _), mul_zero, sum_ite_eq, hL, if_true, Pin, k, ite_and]
  unfold ev; split_ifs <;> first | omega | ring
lemma lc (h : TX N π t T) {v : ℕ → ℕ → ℝ} (hv : ∀ k a, ¬ (π k + l a) % 2 = 0 → v k a = 0) : TX N l (fun L a b c d => ∑ k ∈ range n1, if l1 k = l a ∧ (π k + l a) % 2 = 0 then v k a * t L k b c d else 0)
    fun (p : Ob n l) q r s => ∑ k, e1 v k p * T k q r s := fun p q r s => by
  --> ⊢ (fun p q r s => ∑ k, e1 v k p * T k q r s) p q r s = tx N l (fun L a b c d => ∑ k ∈ range n1, if l1 k = l a ∧ (π k + l a) % 2 = 0 then v k a * t L k b c d else 0) p q r s
  simp only [h _ q]
  --> ⊢ ∑ x, e1 v x p * tx N π t x q r s = …
  refine (e1_sum v p fun a m => ∑ L ∈ range N, ev (π a + l q.a + l r.a + l s.a) * t L a q.a r.a s.a * Ten (l1 a) (l q.a) (l r.a) (l s.a) L m q.m r.m s.m).trans ?_
  --> ⊢ (∑ a ∈ range n1, if l1 a = l p.a then v a p.a * ∑ L ∈ range N, ev (π a + l q.a + l r.a + l s.a) * t L a q.a r.a s.a * Ten (l1 a) (l q.a) (l r.a) (l s.a) L p.m q.m r.m s.m else 0) = …
  simp only [tx, mul_sum, sum_mul]; rw [sum_comm]; refine sum_congr rfl fun a _ => ?_
  --> a : ℕ;  x✝ : a ∈ range n1
  --> ⊢ (if l1 a = l p.a then ∑ i ∈ range N, v a p.a * (ev (π a + l q.a + l r.a + l s.a) * t i a q.a r.a s.a * Ten (l1 a) (l q.a) (l r.a) (l s.a) i p.m q.m r.m s.m) else 0) = ∑ x ∈ range N, (ev (l p.a + l q.a + l r.a + l s.a) * if l1 a = l p.a ∧ (π a + l p.a) % 2 = 0 then v a p.a * t x a q.a r.a s.a else 0) * Ten (l p.a) (l q.a) (l r.a) (l s.a) x p.m q.m r.m s.m
  by_cases e : l1 a = l p.a
  swap; /-> e : ¬l1 a = l p.a -/ · simp [e]
  --> e : l1 a = l p.a
  by_cases f : (π a + l p.a) % 2 = 0
  swap; /-> f : ¬(π a + l p.a) % 2 = 0 -/ · simp [hv _ _ f]
  --> f : (π a + l p.a) % 2 = 0
  simp only [e, f, and_self, if_true]; /-> ⊢ ∑ x ∈ range N, v a p.a * (ev (π a + l q.a + l r.a + l s.a) * t x a q.a r.a s.a * …) = ∑ x ∈ range N, ev (l p.a + l q.a + l r.a + l s.a) * (v a p.a * t x a q.a r.a s.a) * Ten (l p.a) (l q.a) (l r.a) (l s.a) x p.m q.m r.m s.m -/ exact sum_congr rfl fun L _ => by rw [ev_congr (b := l p.a + l q.a + l r.a + l s.a) (by omega)]; /-> L : ℕ;  x✝ : L ∈ range N  ⊢ v a p.a * (ev (l p.a + l q.a + l r.a + l s.a) * t L a q.a r.a s.a * Ten (l p.a) (l q.a) (l r.a) (l s.a) L p.m q.m r.m s.m) = ev (l p.a + l q.a + l r.a + l s.a) * (v a p.a * t L a q.a r.a s.a) * Ten (l p.a) (l q.a) (l r.a) (l s.a) L p.m q.m r.m s.m -/ ring
end
variable {t u : R4} {T : Ob n l → Ob n l → Ob n l → Ob n l → ℝ}
lemma tp (h : TX N l t T) : TX N l (fun L a b c d => t L c d a b) fun p q r s => T r s p q := fun p q r s => by
  --> ⊢ (fun p q r s => T r s p q) p q r s = tx N l (fun L a b c d => t L c d a b) p q r s
  simp only [h r, tx]; /-> ⊢ ∑ L ∈ range N, ev (l r.a + l s.a + l p.a + l q.a) * t L r.a s.a p.a q.a * Ten (l r.a) (l s.a) (l p.a) (l q.a) L r.m s.m p.m q.m = ∑ x ∈ range N, ev (l p.a + l q.a + l r.a + l s.a) * t x r.a s.a p.a q.a * Ten (l p.a) (l q.a) (l r.a) (l s.a) x p.m q.m r.m s.m -/ exact sum_congr rfl fun _ _ => by rw [Ten_comm, ev_congr (b := l p.a + l q.a + l r.a + l s.a) (by omega)]
lemma swap (h : TX N l t T) : TX N l (fun L a b c d => t L b a d c) fun p q r s => T q p s r := h.S.tp.S.tp.congr fun L _ a _ b _ c _ d _ e _ => by
  --> ⊢ t L b a d c = sg ↑(l a + l b + L) * (sg ↑(l c + l d + L) * t L b a d c)
  rw [← mul_assoc, ← sg_add, sg, Even.neg_one_zpow, one_mul]; rw [Int.even_iff]; have := e.2; /-> this : (l a + l b + (2 * L + (l c + l d) % 2)) % 2 = 0  ⊢ (↑(l a + l b + L) + ↑(l c + l d + L)) % 2 = 0 -/ omega
lemma tr (h : TX N l t T) (p r) : ∑ q, T p q r q = e1 (rT N n l t) p r := by
  simp only [h p, tx]
  --> ⊢ ∑ q, ∑ L ∈ range N, ev (l p.a + l q.a + l r.a + l q.a) * t L p.a q.a r.a q.a * Ten (l p.a) (l q.a) (l r.a) (l q.a) L p.m q.m r.m q.m = e1 (rT N n l t) p r
  rw [Ob.sum fun b m => ∑ L ∈ range N, ev (l p.a + l b + l r.a + l b) * t L p.a b r.a b * Ten (l p.a) (l b) (l r.a) (l b) L p.m m r.m m, sum_congr rfl fun _ _ => sum_comm]
  --> ⊢ ∑ x ∈ range n, ∑ y ∈ range N, ∑ x_1 ∈ ms (l x), ev (l p.a + l x + l r.a + l x) * t y p.a x r.a x * Ten (l p.a) (l x) (l r.a) (l x) y p.m x_1 r.m x_1 = e1 (rT N n l t) p r
  simp only [← mul_sum, Ten_tr _ _ p.mem r.mem, e1]; split_ifs with e
  swap; /-> e : ¬(l p.a = l r.a ∧ p.m = r.m)  ⊢ ∑ x ∈ range n, ∑ x_1 ∈ range N, ev (l p.a + l x + l r.a + l x) * t x_1 p.a x r.a x * 0 = 0 -/ · simp
  --> e : l p.a = l r.a ∧ p.m = r.m
  --> ⊢ (∑ x ∈ range n, ∑ x_1 ∈ range N, ev (l p.a + l x + l r.a + l x) * t x_1 p.a x r.a x * if Tri (l p.a) (l x) x_1 then (2 * ↑x_1 + 1) / (2 * ↑(l p.a) + 1) else 0) = rT N n l t p.a r.a
  refine sum_congr rfl fun b _ => sum_congr rfl fun L _ => ?_
  --> b : ℕ;  x✝¹ : b ∈ range n;  L : ℕ;  x✝ : L ∈ range N
  --> ⊢ (ev (l p.a + l b + l r.a + l b) * t L p.a b r.a b * if Tri (l p.a) (l b) L then (2 * ↑L + 1) / (2 * ↑(l p.a) + 1) else 0) = if Tri (l p.a) (l b) L then (2 * ↑L + 1) / (2 * ↑(l p.a) + 1) * t L p.a b r.a b else 0
  rw [ev, if_pos (by omega)]; /-> ⊢ (1 * t L p.a b r.a b * …) = … -/ split_ifs <;> ring
lemma lift (hl : ∀ a < n, 2 * l a < N) (K) : TX N l (fun _ a b c d => if l a = l c ∧ b = d then K a c else 0) fun p q r s : Ob n l => if q = s then e1 K p r else 0 := fun p q r s => by
  --> ⊢ (fun p q r s => if q = s then e1 K p r else 0) p q r s = tx N l (fun x a b c d => if l a = l c ∧ b = d then K a c else 0) p q r s
  simp only [tx, Ob.eq_iff, e1, ← mul_sum]
  --> ⊢ (if q.a = s.a ∧ q.m = s.m then if l p.a = l r.a ∧ p.m = r.m then K p.a r.a else 0 else 0) = (ev (l p.a + l q.a + l r.a + l s.a) * if l p.a = l r.a ∧ q.a = s.a then K p.a r.a else 0) * ∑ i ∈ range N, Ten (l p.a) (l q.a) (l r.a) (l s.a) i p.m q.m r.m s.m
  by_cases e : l p.a = l r.a ∧ q.a = s.a
  swap; /-> e : ¬(l p.a = l r.a ∧ q.a = s.a) -/ · rw [if_neg e]; /-> ⊢ … = ev (l p.a + l q.a + l r.a + l s.a) * 0 * … -/ split_ifs <;> first | tauto | simp
  --> e : l p.a = l r.a ∧ q.a = s.a
  have a := r.mem; have b := s.mem
  --> a : r.m ∈ ms (l r.a);  b : s.m ∈ ms (l s.a)
  rw [if_pos e, ev, if_pos (show _ % 2 = 0 by rw [e.2]; omega)]; rw [← e.1] at a ⊢; rw [← e.2] at b ⊢
  --> a : r.m ∈ ms (l p.a);  b : s.m ∈ ms (l q.a)
  --> ⊢ (if q.a = q.a ∧ q.m = s.m then if l p.a = l p.a ∧ p.m = r.m then K p.a r.a else 0 else 0) = 1 * K p.a r.a * ∑ i ∈ range N, Ten (l p.a) (l q.a) (l p.a) (l q.a) i p.m q.m r.m s.m
  simp only [Ten]; rw [CG_complete (by have := hl _ p.lt; have := hl _ q.lt; omega) p.mem q.mem a b]
  --> ⊢ (if True ∧ q.m = s.m then if True ∧ p.m = r.m then K p.a r.a else 0 else 0) = 1 * K p.a r.a * if p.m = r.m ∧ q.m = s.m then 1 else 0
  by_cases x : p.m = r.m <;> simp [x]
end TX
lemma sum_two (N : ℕ) (f : ℕ → ℝ) : ∑ B ∈ range (2 * N), f B = ∑ L ∈ range N, (f (2 * L) + f (2 * L + 1)) := by
  induction N with
  | zero => simp
  | succ n h => rw [mul_add_one, sum_range_succ, sum_range_succ, h, sum_range_succ, add_assoc]
end
end NI
end

-- Module CG
section
namespace NI
open Finset Numerics
noncomputable section
lemma tri_eq (a b c : ℕ) : tri a b c = 1 ↔ Tri a b c := by unfold tri Tri; /-> ⊢ (if c ≤ a + b ∧ a ≤ b + c ∧ b ≤ c + a then 1 else 0) = 1 ↔ c ≤ a + b ∧ a ≤ b + c ∧ b ≤ c + a -/ split_ifs with h <;> simp [h]
lemma cgOk_eq (a b c : ℕ) : cgOk a b c = 1 ↔ Ok a b c := by simp [cgOk, Ok, tri_eq]
lemma sgn_eq (n : ℕ) : sgn n = sg n := by
  unfold sgn sg; split_ifs with h
  --> h : n % 2 = 0  ⊢ 1 = (-1) ^ ↑n
  · rw [Even.neg_one_zpow (Int.even_iff.2 (by omega))]
  --> h : ¬n % 2 = 0  ⊢ -1 = (-1) ^ ↑n
  · rw [Odd.neg_one_zpow (Int.odd_iff.2 (by omega))]
lemma cgB_eq (n p q : ℕ) : cgB n p q = Bn n (p - q) := by
  unfold cgB Bn
  --> ⊢ (if q ≤ p then sgn (p - q) * ↑(n.choose (p - q)) else 0) = if 0 ≤ ↑p - ↑q then sg (↑p - ↑q) * ↑(n.choose (↑p - ↑q).toNat) else 0
  by_cases h : q ≤ p
  --> h : q ≤ p
  · rw [if_pos h, if_pos (by omega), sgn_eq, Nat.cast_sub h]; /-> ⊢ sg (↑p - ↑q) * ↑(n.choose (p - q)) = sg (↑p - ↑q) * ↑(n.choose (↑p - ↑q).toNat) -/ simp
  --> h : ¬q ≤ p
  · rw [if_neg h, if_neg (by omega)]
lemma cgT3_eq (a b c i j k : ℕ) : cgT3 a b c i j k = T3 a b c (i - a) (j - b) (k - c) := by
  simp only [cgT3, T3, cgT, tri_eq, cgB_eq, Tt, show (i:ℤ) - a + (j - b) + (k - c) = 0 ↔ i + j + k = a + b + c by omega]
  --> ⊢ (if i + j + k = a + b + c then if Tri a b c then ∑ x ∈ range (a + b - c + 1), Bn (a + b - c) (↑x - ↑0) * Bn (b + c - a) (↑(j + x) - ↑(a + b - c)) * Bn (c + a - b) (↑(x + (c + a - b)) - ↑i) else 0 else 0) = if Tri a b c ∧ i + j + k = a + b + c then ∑ p ∈ range (a + b - c + 1), Bn (a + b - c) ↑p * Bn (b + c - a) (↑b + (↑j - ↑b) + ↑p - ↑(a + b - c)) * Bn (c + a - b) (↑p + ↑(c + a - b) - (↑a + (↑i - ↑a))) else 0
  by_cases h : Tri a b c <;> simp [h]
lemma cgN_eq {l i : ℕ} (h : i < 2 * l + 1) : cgN l i = Nn l (i - l) := by
  rw [cgN, Nn, if_pos (by rw [mem_ms]; omega)]; /-> ⊢ √(↑i.factorial * ↑(2 * l - i).factorial) = √(↑(↑l + (↑i - ↑l)).toNat.factorial * ↑(↑l - (↑i - ↑l)).toNat.factorial) -/ congr 4 <;> omega
lemma cgW_eq {a b c i j k : ℕ} (hi : i < 2 * a + 1) (hj : j < 2 * b + 1) (hk : k < 2 * c + 1) :
    cgW a b c i j k = Ww a b c (i - a) (j - b) (k - c) := by
  unfold cgW Ww T4
  split_ifs with h
  --> h : cgSel a b c i j k = 1  ⊢ (long)
  · have e : ∀ {a i : ℕ}, i < 2 * a + 1 → ((2 * a - i : ℕ) : ℤ) - a = -(i - a) := fun h => by omega
    have e2 : ∀ a i : ℕ, sgn (i + a) = sg (i - a) := fun a i => by simp [sgn_eq, sub_eq_add_neg, sg_add]
    simp only [cgT3_eq, e hi, e hj, e hk, e2, cgN_eq hi, cgN_eq hj, cgN_eq hk]
  --> h : ¬cgSel a b c i j k = 1
  --> ⊢ 0 = Nn a (↑i - ↑a) * Nn b (↑j - ↑b) * Nn c (↑k - ↑c) * (T3 a b c (↑i - ↑a) (↑j - ↑b) (↑k - ↑c) - sg (↑i - ↑a) * sg (↑j - ↑b) * T3 a b c (-(↑i - ↑a)) (-(↑j - ↑b)) (↑k - ↑c) - sg (↑i - ↑a) * sg (↑k - ↑c) * T3 a b c (-(↑i - ↑a)) (↑j - ↑b) (-(↑k - ↑c)) - sg (↑j - ↑b) * sg (↑k - ↑c) * T3 a b c (↑i - ↑a) (-(↑j - ↑b)) (-(↑k - ↑c)))
  · simp [cgSel] at h
    --> h : ¬i + j + k = a + b + c ∧ ¬i + j + c = a + b + k ∧ ¬i + b + k = a + j + c ∧ ¬a + j + k = i + b + c
    simp only [T3]
    rw [if_neg, if_neg, if_neg, if_neg]; /-> ⊢ 0 = … * (0 - sg (↑i - ↑a) * sg (↑j - ↑b) * 0 - sg (↑i - ↑a) * sg (↑k - ↑c) * 0 - sg (↑j - ↑b) * sg (↑k - ↑c) * 0) -/ simp
    --> ⊢ ¬(Tri a b c ∧ ↑i - ↑a + -(↑j - ↑b) + -(↑k - ↑c) = 0)
    all_goals omega
lemma cgC_eq {a b c i j k : ℕ} (hi : i < 2 * a + 1) (hj : j < 2 * b + 1) (hk : k < 2 * c + 1) :
    cgC a b c i j k = CG a b c (i - a) (j - b) (k - c) := by
  simp only [cgC, cgS, tri_eq]
  --> ⊢ (if Tri a b c then cgSign (a + b + c) / √(∑ i ∈ range (2 * a + 1), ∑ j ∈ range (2 * b + 1), cgW a b c i j c * cgW a b c i j c) else 0) * cgW a b c i j k = …
  split_ifs with h
  --> h : Tri a b c  ⊢ … * cgW a b c i j k = …
  · rw [CG, cgW_eq hi hj hk, cgSign, sgn_eq, Wn]
    --> ⊢ sg ↑((a + b + c) / 2 + 1) / … * Ww a b c (↑i - ↑a) (↑j - ↑b) (↑k - ↑c) = sg ↑((a + b + c) / 2 + 1) / √(∑ a_1 ∈ ms a, ∑ b_1 ∈ ms b, Ww a b c a_1 b_1 0 * Ww a b c a_1 b_1 0) * Ww a b c (↑i - ↑a) (↑j - ↑b) (↑k - ↑c)
    simp only [sum_ms]
    --> ⊢ … = sg ↑((a + b + c) / 2 + 1) / √(∑ i ∈ range (2 * a + 1), ∑ i_1 ∈ range (2 * b + 1), Ww a b c (↑i - ↑a) (↑i_1 - ↑b) 0 * Ww a b c (↑i - ↑a) (↑i_1 - ↑b) 0) * …
    congr 3
    --> ⊢ ∑ i ∈ range (2 * a + 1), … = ∑ i ∈ range (2 * a + 1), …
    refine sum_congr rfl fun i hi => sum_congr rfl fun j hj => ?_
    --> hi✝ : i✝ < 2 * a + 1;  hj✝ : j✝ < 2 * b + 1;  hi : i ∈ range (2 * a + 1);  hj : j ∈ range (2 * b + 1)
    --> ⊢ cgW a b c i j c * cgW a b c i j c = Ww a b c (↑i - ↑a) (↑j - ↑b) 0 * Ww a b c (↑i - ↑a) (↑j - ↑b) 0
    rw [cgW_eq (mem_range.1 hi) (mem_range.1 hj) (by omega), sub_self]
  --> h : ¬Tri a b c  ⊢ 0 * cgW a b c i j k = CG a b c (↑i - ↑a) (↑j - ↑b) (↑k - ↑c)
  · simp [CG_tri h]
lemma cgApp_eq {a b i j : ℕ} (c d k L : ℕ) (hi : i < 2 * a + 1) (hj : j < 2 * b + 1) :
    cgApp a b c d k L i j = ∑ u ∈ ms c, ∑ v ∈ ms d, Ten a c b d k (i - a) u (j - b) v * CG c d L u v 0 := by
  have z : ∀ {a b c i j k}, ¬ cgSel a b c i j k = 1 → cgC a b c i j k = 0 := fun h => by simp [cgC, cgW, h]
  simp only [cgApp, sum_ms, Ten]
  --> ⊢ (∑ u ∈ range (2 * c + 1), ∑ v ∈ range (2 * d + 1), if cgSel c d L u v L = 1 then (∑ q ∈ range (2 * k + 1), if cgSel a c k i u q = 1 then cgC a c k i u q * cgC b d k j v q else 0) * cgC c d L u v L else 0) = ∑ i_1 ∈ range (2 * c + 1), ∑ i_2 ∈ range (2 * d + 1), (∑ i_3 ∈ range (2 * k + 1), CG a c k (↑i - ↑a) (↑i_1 - ↑c) (↑i_3 - ↑k) * CG b d k (↑j - ↑b) (↑i_2 - ↑d) (↑i_3 - ↑k)) * CG c d L (↑i_1 - ↑c) (↑i_2 - ↑d) 0
  refine sum_congr rfl fun u hu => sum_congr rfl fun v hv => ?_
  --> u : ℕ;  hu : u ∈ range (2 * c + 1);  v : ℕ;  hv : v ∈ range (2 * d + 1)
  --> ⊢ (if cgSel c d L u v L = 1 then … else 0) = (∑ i_1 ∈ range (2 * k + 1), CG a c k (↑i - ↑a) (↑u - ↑c) (↑i_1 - ↑k) * CG b d k (↑j - ↑b) (↑v - ↑d) (↑i_1 - ↑k)) * CG c d L (↑u - ↑c) (↑v - ↑d) 0
  rw [mem_range] at hu hv
  --> hu : u < 2 * c + 1;  hv : v < 2 * d + 1
  rw [ite_eq_left_iff.2 (fun h => by simp [z h]), cgC_eq hu hv (by omega), sub_self]
  --> ⊢ … * CG c d L (↑u - ↑c) (↑v - ↑d) 0 = …
  congr 1
  --> ⊢ … = ∑ i_1 ∈ range (2 * k + 1), …
  refine sum_congr rfl fun q hq => ?_
  --> q : ℕ;  hq : q ∈ range (2 * k + 1)
  --> ⊢ (if cgSel a c k i u q = 1 then cgC a c k i u q * cgC b d k j v q else 0) = CG a c k (↑i - ↑a) (↑u - ↑c) (↑q - ↑k) * CG b d k (↑j - ↑b) (↑v - ↑d) (↑q - ↑k)
  rw [mem_range] at hq
  --> hq : q < 2 * k + 1
  rw [ite_eq_left_iff.2 (fun h => by simp [z h]), cgC_eq hi hu hq, cgC_eq hj hv hq]
lemma cgOm1_eq {a b i j : ℕ} (c d k L : ℕ) (hi : i < 2 * a + 1) (hj : j < 2 * b + 1) :
    cgOm1 a b c d k L i j = om a b c d k L := by
  unfold cgOm1
  --> ⊢ (if 0 < |cgC a b L i j L| then cgApp a b c d k L i j / cgC a b L i j L else ∑ u ∈ range (2 * a + 1), ∑ v ∈ range (2 * b + 1), cgC a b L u v L * cgApp a b c d k L u v) = om a b c d k L
  rw [cgC_eq hi hj (by omega), sub_self]
  --> ⊢ (if 0 < |CG a b L (↑i - ↑a) (↑j - ↑b) 0| then cgApp a b c d k L i j / CG a b L (↑i - ↑a) (↑j - ↑b) 0 else …) = om a b c d k L
  split_ifs with h
  --> h : 0 < |CG a b L (↑i - ↑a) (↑j - ↑b) 0|
  --> ⊢ cgApp a b c d k L i j / CG a b L (↑i - ↑a) (↑j - ↑b) 0 = om a b c d k L
  · rw [cgApp_eq _ _ _ _ hi hj, om_apply, mul_div_cancel_right₀]; /-> ⊢ CG a b L (↑i - ↑a) (↑j - ↑b) 0 ≠ 0 -/ simpa using h
  --> h : ¬0 < |CG a b L (↑i - ↑a) (↑j - ↑b) 0|
  --> ⊢ ∑ u ∈ range (2 * a + 1), ∑ v ∈ range (2 * b + 1), cgC a b L u v L * cgApp a b c d k L u v = om a b c d k L
  · rw [om, sum_ms]
    --> ⊢ … = ∑ i ∈ range (2 * a + 1), ∑ b_1 ∈ ms b, CG a b L (↑i - ↑a) b_1 0 * ∑ c_1 ∈ ms c, ∑ d_1 ∈ ms d, Ten a c b d k (↑i - ↑a) c_1 b_1 d_1 * CG c d L c_1 d_1 0
    refine sum_congr rfl fun u hu => ?_
    --> u : ℕ;  hu : u ∈ range (2 * a + 1)
    --> ⊢ … = ∑ b_1 ∈ ms b, CG a b L (↑u - ↑a) b_1 0 * ∑ c_1 ∈ ms c, ∑ d_1 ∈ ms d, Ten a c b d k (↑u - ↑a) c_1 b_1 d_1 * CG c d L c_1 d_1 0
    rw [sum_ms]
    --> ⊢ … = ∑ i ∈ range (2 * b + 1), CG a b L (↑u - ↑a) (↑i - ↑b) 0 * ∑ c_1 ∈ ms c, ∑ d_1 ∈ ms d, Ten a c b d k (↑u - ↑a) c_1 (↑i - ↑b) d_1 * CG c d L c_1 d_1 0
    refine sum_congr rfl fun v hv => ?_
    --> v : ℕ;  hv : v ∈ range (2 * b + 1)
    --> ⊢ … = CG a b L (↑u - ↑a) (↑v - ↑b) 0 * ∑ c_1 ∈ ms c, ∑ d_1 ∈ ms d, Ten a c b d k (↑u - ↑a) c_1 (↑v - ↑b) d_1 * CG c d L c_1 d_1 0
    rw [mem_range] at hu hv
    --> hu : u < 2 * a + 1;  hv : v < 2 * b + 1
    rw [cgC_eq hu hv (by omega), sub_self, cgApp_eq _ _ _ _ hu hv]
lemma cgOm0_eq (a b c d k L : ℕ) : cgOm0 a b c d k L = om a b c d k L := by
  rw [cgOm0, cgOm1_eq _ _ _ _ (by omega) (by split_ifs <;> omega), ite_eq_left_iff]
  --> ⊢ ¬(tri a b L = 1 ∧ tri c d L = 1 ∧ tri a c k = 1 ∧ tri b d k = 1) → 0 = om a b c d k L
  simp only [tri_eq]
  --> ⊢ ¬(Tri a b L ∧ Tri c d L ∧ Tri a c k ∧ Tri b d k) → 0 = om a b c d k L
  exact fun h => (om_zero (by tauto)).symm
lemma cgOmS_eq (a b c d k L : ℕ) : cgOmS k L a b c d = om a b c d k L := cgOm0_eq ..
lemma cgGh_eq (a b k : ℕ) : cgGh a b k = gh a b k := by
  rw [cgGh, cgC_eq (by omega) (by omega) (by omega)]; /-> ⊢ CG a b k (↑a - ↑a) (↑b - ↑b) (↑k - ↑k) * √↑(2 * a + 1) * √↑(2 * b + 1) / √↑(2 * k + 1) = gh a b k -/ simp [gh]
lemma cgAng_eq (a b c d k L : ℕ) : cgAng a b c d k L = ang a b c d k L := by
  simp only [cgAng, cgAngB, cgAngS, ite_self, cgAng0, cgGh_eq, cgOm0_eq, cgOk_eq]
  --> ⊢ (if Ok a c k ∧ Ok b d k then gh a c k * gh b d k * om a b c d k L / ↑(2 * k + 1) else 0) = ang a b c d k L
  split_ifs with h
  --> h : Ok a c k ∧ Ok b d k  ⊢ gh a c k * gh b d k * om a b c d k L / ↑(2 * k + 1) = ang a b c d k L
  · simp [ang]
  --> h : ¬(Ok a c k ∧ Ok b d k)  ⊢ 0 = ang a b c d k L
  · rw [ang_zero (by tauto)]
end
end NI
end

-- Module Prs
def Prs.Facts : Prop :=
  (∀ «a» : ℕ, «a» < Numerics.«nS» → (((2 : ℕ) * (Numerics.«lS» «a»)) < Numerics.«nL»)) ∧
  (∀ «B» : ℕ, «B» < ((2 : ℕ) * Numerics.«nL») → (∀ «i» : ℕ, «i» < (Numerics.«prN» (0 : ℕ) «B») → (((Numerics.«prA» (0 : ℕ) «B» «i») < Numerics.«nS») ∧ (((Numerics.«prB» (0 : ℕ) «B» «i») … (the rest restates the numerics in Lean)
section
namespace NI
open Finset Numerics
noncomputable section
lemma pin_eq (a p b B : ℕ) : pin a p b B = 1 ↔ Pin a p b B := by simp [pin, Pin, tri_eq]
lemma rnd_eq (k x) : rnd k x = x := by simp [rnd]
abbrev PO := Ob nS lS
def cb (B : ℕ) (M : ℤ) (i : ℕ) (p : PO × PO) : ℝ := if p.1.a = prA 0 B i ∧ p.2.a = prB 0 B i then CG (lS p.1.a) (lS p.2.a) (B / 2) p.1.m p.2.m M else 0
variable (h : Prs.Facts)
include h
lemma lS_lt : ∀ a < nS, 2 * lS a < nL := h.1
lemma enum0 {B} (hB : B < 2 * nL) : Enum nS nS (fun a b => Pin (lS a) (lS a) (lS b) B) (prN 0 B) (prA 0 B) (prB 0 B) (prP 0 (B / 2)) :=
  ⟨by simpa only [pin_eq] using h.2.1 B hB, by simpa only [pin_eq, imp_iff_not_or] using h.2.2.1 B hB⟩
lemma enum1 {B} (hB : B < 2 * nL) : Enum nM nS (fun a b => Pin (lM a) (piM a) (lS b) B) (prN 1 B) (prA 1 B) (prB 1 B) (prP 1 (B / 2)) :=
  ⟨by simpa only [pin_eq] using h.2.2.2.1 B hB, by simpa only [pin_eq, imp_iff_not_or] using h.2.2.2.2.1 B hB⟩
lemma cb_sum {B} (hB : B < 2 * nL) (M p) (f : ℕ → ℕ → ℝ) : ∑ i ∈ range (prN 0 B), f (prA 0 B i) (prB 0 B i) * cb B M i p =
    f p.1.a p.2.a * (ev (lS p.1.a + lS p.2.a + B) * CG (lS p.1.a) (lS p.2.a) (B / 2) p.1.m p.2.m M) := by
  refine ((enum0 h hB).sum fun a b => f a b * if p.1.a = a ∧ p.2.a = b then CG (lS p.1.a) (lS p.2.a) (B / 2) p.1.m p.2.m M else 0).trans ?_
  --> ⊢ (∑ a ∈ range nS, ∑ b ∈ range nS, if Pin (lS a) (lS a) (lS b) B then f a b * if Ob.a p.1 = a ∧ Ob.a p.2 = b then … else 0 else 0) = f (Ob.a p.1) (Ob.a p.2) * (ev (lS (Ob.a p.1) + lS (Ob.a p.2) + B) * CG (lS (Ob.a p.1)) (lS (Ob.a p.2)) (B / 2) (Ob.m p.1) (Ob.m p.2) M)
  rw [sum_eq_single_of_mem _ (mem_range.2 p.1.lt) fun a _ n => by simp [n.symm], sum_eq_single_of_mem _ (mem_range.2 p.2.lt) fun a _ n => by simp [n.symm]]
  --> ⊢ (if Pin (lS (Ob.a p.1)) (lS (Ob.a p.1)) (lS (Ob.a p.2)) B then f (Ob.a p.1) (Ob.a p.2) * if Ob.a p.1 = Ob.a p.1 ∧ Ob.a p.2 = Ob.a p.2 then … else 0 else 0) = …
  by_cases t : Tri (lS p.1.a) (lS p.2.a) (B / 2)
  --> t : Tri (lS (Ob.a p.1)) (lS (Ob.a p.2)) (B / 2)
  · simp [Pin, t, ev]
  --> t : ¬Tri (lS (Ob.a p.1)) (lS (Ob.a p.2)) (B / 2)
  · simp [CG_tri t]
lemma tx_blocks (t : R4) (p q : PO × PO) : tx nL lS t p.1 p.2 q.1 q.2 = ∑ B ∈ range (2 * nL), ∑ M ∈ ms (B / 2), ∑ i ∈ range (prN 0 B), ∑ j ∈ range (prN 0 B),
    t (B / 2) (prA 0 B i) (prB 0 B i) (prA 0 B j) (prB 0 B j) * cb B M j q * cb B M i p := by
  symm; simp only [← sum_mul]
  --> ⊢ ∑ x ∈ range (2 * nL), ∑ x_1 ∈ ms (x / 2), ∑ x_2 ∈ range (prN 0 x), (∑ i ∈ range (prN 0 x), t (x / 2) (prA 0 x x_2) (prB 0 x x_2) (prA 0 x i) (prB 0 x i) * cb x x_1 i q) * cb x x_1 x_2 p = tx nL lS t p.1 p.2 q.1 q.2
  rw [sum_congr rfl fun B hB => sum_congr rfl fun M _ => by
    --> B : ℕ;  hB : B ∈ range (2 * nL);  M : ℤ;  x✝ : M ∈ ms (B / 2)
    --> ⊢ ∑ x ∈ range (prN 0 B), (∑ i ∈ range (prN 0 B), t (B / 2) (prA 0 B x) (prB 0 B x) (prA 0 B i) (prB 0 B i) * cb B M i q) * cb B M x p = ?m.111 B M
    rw [cb_sum h (mem_range.1 hB) M p fun a b => ∑ j ∈ range (prN 0 B), t (B / 2) a b (prA 0 B j) (prB 0 B j) * cb B M j q, cb_sum h (mem_range.1 hB) M q], sum_two]
  refine sum_congr rfl fun L _ => ?_
  --> L : ℕ;  x✝ : L ∈ range nL  ⊢ (long)
  rw [show 2 * L / 2 = L by omega, show (2 * L + 1) / 2 = L by omega, ← sum_add_distrib, Ten, mul_sum]
  refine sum_congr rfl fun M _ => ?_
  --> M : ℤ;  x✝ : M ∈ ms L  ⊢ (long)
  unfold ev; split_ifs <;> first | omega | ring
end
end NI
end

-- Module NA
section
namespace NI
open Finset MeasureTheory Real QM Filter Topology Function
noncomputable section
abbrev Cf := Fin 12 → Space
def mn (x : Space) : ℝ := m1 x / √(∫ y, m1 y ^ 2)
lemma m1_ip : 0 < ∫ y, m1 y ^ 2 := by
  rw [integral_pos_iff_support_of_nonneg (fun _ => sq_nonneg _) m1_L2.integrable_sq,
    show support (fun y => m1 y ^ 2) = Set.univ from Set.eq_univ_of_forall fun x => (pow_pos (m1_pos x) 2).ne']
  --> ⊢ 0 < volume Set.univ
  exact isOpen_univ.measure_pos _ Set.univ_nonempty
lemma mn_pos (x) : 0 < mn x := div_pos (m1_pos x) (sqrt_pos.2 m1_ip)
lemma mn_ne (x) : mn x ≠ 0 := (mn_pos x).ne'
lemma mn_dom : Dom m1 mn := (Dom.refl m1_meas).divs _
@[fun_prop] lemma mn_meas : Measurable mn := mn_dom.meas
lemma mn_one : ∫ y, mn y ^ 2 = 1 := by simp only [mn, div_pow, integral_div, sq_sqrt m1_ip.le, div_self m1_ip.ne']
lemma mn_int : Integrable fun y => mn y ^ 2 := integrable_of_integral_eq_one mn_one
lemma m1_mn : Dom mn m1 := ((Dom.refl mn_meas).muls (√(∫ y, m1 y ^ 2))).congr fun x => (div_mul_cancel₀ _ (sqrt_pos.2 m1_ip).ne').symm
abbrev Bd {α : Type} [MeasurableSpace α] (F : α → ℝ) := Dom (fun _ => 1) F
lemma Dom.bd {α : Type} [MeasurableSpace α] {w f : α → ℝ} (h : Dom w f) (hw : Measurable w) (h0 : ∀ x, w x ≠ 0) : Bd fun x => f x / w x :=
  ((h.mul (Dom.refl hw.inv)).congrw fun x => (mul_inv_cancel₀ (h0 x)).symm).congr fun x => div_eq_mul_inv _ _
lemma Dom.bnd {α : Type} [MeasurableSpace α] {f : α → ℝ} (h : Bd f) : ∃ C ≥ 0, ∀ x, |f x| ≤ C := by simpa using h.le
lemma Dom.bint {α : Type} [MeasurableSpace α] {μ : Measure α} {f g : α → ℝ} (h : Bd f) (k : Integrable g μ) : Integrable (fun x => g x * f x) μ :=
  h.mul_int k.1 (by simpa using k)
def BA : Subalgebra ℝ (Cf → ℝ) where
  carrier := {F | Bd F}
  mul_mem' a b := Dom.bmul b a
  add_mem' a b := Dom.add a b
  algebraMap_mem' c := Dom.const c
def BB : Type := BA
instance : CommRing BB := inferInstanceAs (CommRing BA)
instance : Algebra ℝ BB := inferInstanceAs (Algebra ℝ BA)
def BB.v (F : BB) (x : Cf) : ℝ := F.1 x
lemma BB.bd (F : BB) : Bd F.v := F.2
@[ext] lemma BB.ext {F G : BB} (h : ∀ x, F.v x = G.v x) : F = G := Subtype.ext (funext h)
variable {F G : BB} {x : Cf} {i j k : Fin 12} {f g : Space → ℝ}
@[simp] lemma v_add : (F + G).v x = F.v x + G.v x := rfl
@[simp] lemma v_sub : (F - G).v x = F.v x - G.v x := rfl
@[simp] lemma v_mul : (F * G).v x = F.v x * G.v x := rfl
@[simp] lemma v_smul (c : ℝ) : (c • F).v x = c * F.v x := rfl
@[simp] lemma v_zero : (0 : BB).v x = 0 := rfl
@[simp] lemma v_one : (1 : BB).v x = 1 := rfl
@[simp] lemma v_sum {ι : Type} (s : Finset ι) (F : ι → BB) : (∑ a ∈ s, F a).v x = ∑ a ∈ s, (F a).v x :=
  map_sum (⟨⟨fun F => F.v x, rfl⟩, fun _ _ => rfl⟩ : BB →+ ℝ) F s
lemma BB.sl (F : BB) (x : Cf) (i) : Bd fun y => F.v (update x i y) := F.bd.comp (measurable_update x)
lemma BB.int (F : BB) (x : Cf) (i) : Integrable fun y => mn y ^ 2 * F.v (update x i y) := (F.sl x i).bint mn_int
lemma avg_le {C : ℝ} (h : ∀ y, |f y| ≤ C) : |∫ y, mn y ^ 2 * f y| ≤ C := by
  have := norm_integral_le_of_norm_le (f := fun y => mn y ^ 2 * f y) (mn_int.mul_const C) (ae_of_all _ fun y => by
    --> y : Space  ⊢ ‖mn y ^ 2 * f y‖ ≤ mn y ^ 2 * C
    rw [norm_eq_abs, abs_mul, abs_sq]; /-> ⊢ mn y ^ 2 * |f y| ≤ mn y ^ 2 * C -/ exact mul_le_mul_of_nonneg_left (h y) (sq_nonneg _))
  --> this : ‖∫ (x : Space), mn x ^ 2 * f x‖ ≤ ∫ (x : Space), mn x ^ 2 * C
  rwa [integral_mul_const, mn_one, one_mul] at this
def Ex0 (i : Fin 12) (F : BB) : BB := ⟨fun x => ∫ y, mn y ^ 2 * F.v (update x i y), by
  --> ⊢ (fun x => ∫ (y : Space), mn y ^ 2 * F.v (update x i y)) ∈ BA
  obtain ⟨C, -, h⟩ := F.bd.bnd
  --> C : ℝ;  h : ∀ (x : Cf), |F.v x| ≤ C
  refine Dom.of_le ?_ C fun x => by rw [mul_one]; /-> ⊢ |∫ (y : Space), mn y ^ 2 * F.v (update x i y)| ≤ C -/ exact avg_le fun _ => h _
  --> ⊢ Measurable fun x => ∫ (y : Space), mn y ^ 2 * F.v (update x i y)
  exact (StronglyMeasurable.integral_prod_right' (f := fun p : Cf × Space => mn p.2 ^ 2 * F.v (update p.1 i p.2))
    (Measurable.mul (by fun_prop) (F.bd.meas.comp measurable_update')).stronglyMeasurable).measurable⟩
lemma Ex0_v : (Ex0 i F).v x = ∫ y, mn y ^ 2 * F.v (update x i y) := rfl
def Ex (i : Fin 12) : BB →ₗ[ℝ] BB where
  toFun := Ex0 i
  map_add' F G := by ext x; /-> ⊢ (Ex0 i (F + G)).v x = (Ex0 i F + Ex0 i G).v x -/ simp only [Ex0_v, v_add, mul_add, integral_add (F.int x i) (G.int x i)]
  map_smul' c F := by ext x; /-> ⊢ (Ex0 i (c • F)).v x = ((RingHom.id ℝ) c • Ex0 i F).v x -/ simp only [Ex0_v, v_smul, mul_left_comm _ c, integral_const_mul, RingHom.id_apply]
lemma Ex_v : (Ex i F).v x = ∫ y, mn y ^ 2 * F.v (update x i y) := rfl
def MM (x : Cf) : ℝ := ∏ i, mn (x i)
lemma MM_pos (x) : 0 < MM x := prod_pos fun _ _ => mn_pos _
lemma MM_ne (x) : MM x ≠ 0 := (MM_pos x).ne'
@[fun_prop] lemma MM_meas : Measurable MM := by unfold MM; /-> ⊢ Measurable fun x => ∏ i, mn (x i) -/ fun_prop
lemma MM_one : ∫ x, MM x ^ 2 = 1 := by
  simp only [MM, ← prod_pow]; rw [integral_fintype_prod_volume_eq_prod (fun _ y => mn y ^ 2)]; /-> ⊢ ∏ i, ∫ (x : Space), mn x ^ 2 = 1 -/ simp [mn_one]
lemma MM_int : Integrable fun x => MM x ^ 2 := integrable_of_integral_eq_one MM_one
lemma MM_up (y) : MM (update x i y) = MM x / mn (x i) * mn y := by
  unfold MM
  --> ⊢ ∏ i_1, mn (update x i y i_1) = (∏ i, mn (x i)) / mn (x i) * mn y
  rw [← prod_erase_mul _ _ (mem_univ i), ← prod_erase_mul _ _ (mem_univ i), mul_div_cancel_right₀ _ (mn_ne _), update_self]
  --> ⊢ (∏ x_1 ∈ univ.erase i, mn (update x i y x_1)) * mn y = (∏ x_1 ∈ univ.erase i, mn (x x_1)) * mn y
  congr 1; /-> ⊢ ∏ x_1 ∈ univ.erase i, mn (update x i y x_1) = ∏ x_1 ∈ univ.erase i, mn (x x_1) -/ exact prod_congr rfl fun j h => by rw [update_of_ne (ne_of_mem_erase h)]
lemma BB.wint (F : BB) : Integrable fun x => MM x ^ 2 * F.v x := F.bd.bint MM_int
def Im : BB →ₗ[ℝ] ℝ where
  toFun F := ∫ x, MM x ^ 2 * F.v x
  map_add' F G := by simp only [v_add, mul_add, integral_add F.wint G.wint]
  map_smul' c F := by simp only [v_smul, mul_left_comm _ c, integral_const_mul, RingHom.id_apply, smul_eq_mul]
lemma Im_eq : Im F = ∫ x, MM x ^ 2 * F.v x := rfl
lemma Im_mono (h : ∀ x, F.v x ≤ G.v x) : Im F ≤ Im G := integral_mono F.wint G.wint fun x => mul_le_mul_of_nonneg_left (h x) (sq_nonneg _)
lemma Im_sq (F : BB) : 0 ≤ Im (F * F) := by simpa using Im_mono (F := 0) (G := F * F) fun x => mul_self_nonneg _
def Ind (i : Fin 12) (F : BB) := ∀ x y, F.v (update x i y) = F.v x
lemma ind_Ex : Ind i (Ex i F) := fun x y => by simp [Ex_v]
lemma Ind.ex (h : Ind j F) (n : j ≠ i) : Ind j (Ex i F) := fun x y => by simp only [Ex_v, update_comm n, h _ _]
lemma Ind.mul (h : Ind j F) (k : Ind j G) : Ind j (F * G) := fun x y => by simp [h _ _, k _ _]
lemma Ind.sub (h : Ind j F) (k : Ind j G) : Ind j (F - G) := fun x y => by simp [h _ _, k _ _]
lemma Ind.add (h : Ind j F) (k : Ind j G) : Ind j (F + G) := fun x y => by simp [h _ _, k _ _]
lemma Ind.smul (h : Ind j F) (c : ℝ) : Ind j (c • F) := fun x y => by simp [h _ _]
lemma Ind.sum {ι : Type} {s : Finset ι} {F : ι → BB} (h : ∀ a, Ind j (F a)) : Ind j (∑ a ∈ s, F a) := fun x y => by simp [h _ _ _]
lemma Ex_mul (h : Ind i G) : Ex i (F * G) = Ex i F * G := by ext x; /-> x : Cf  ⊢ ((Ex i) (F * G)).v x = ((Ex i) F * G).v x -/ simp only [Ex_v, v_mul, h _ _, ← mul_assoc, integral_mul_const]
lemma BB.sl2 (F : BB) (x : Cf) (i j) : Bd fun z : Space × Space => F.v (update (update x i z.1) j z.2) :=
  F.bd.comp (measurable_update'.comp (((measurable_update x).comp measurable_fst).prodMk measurable_snd))
lemma Ex2_v : (Ex i (Ex j F)).v x = ∫ z : Space × Space, mn z.1 ^ 2 * mn z.2 ^ 2 * F.v (update (update x i z.1) j z.2) := by
  rw [Measure.volume_eq_prod, integral_prod _ ((F.sl2 x i j).bint (mn_int.mul_prod mn_int))]
  --> ⊢ ((Ex i) ((Ex j) F)).v x = ∫ (x_1 : Space), ∫ (y : Space), mn (x_1, y).1 ^ 2 * mn (x_1, y).2 ^ 2 * F.v (update (update x i (x_1, y).1) j (x_1, y).2) ∂volume ∂volume
  simp only [Ex_v, mul_assoc, integral_const_mul]
lemma Ex_comm (n : i ≠ j) : Ex i (Ex j F) = Ex j (Ex i F) := by
  ext x; rw [Ex2_v, Ex2_v, Measure.volume_eq_prod, ← integral_prod_swap]
  --> x : Cf
  --> ⊢ ∫ (z : Space × Space), mn z.swap.1 ^ 2 * mn z.swap.2 ^ 2 * F.v (update (update x i z.swap.1) j z.swap.2) ∂volume.prod volume = ∫ (z : Space × Space), mn z.1 ^ 2 * mn z.2 ^ 2 * F.v (update (update x j z.1) i z.2) ∂volume.prod volume
  congr 1; ext z; simp only [Prod.fst_swap, Prod.snd_swap, update_comm n]; /-> z : Space × Space  ⊢ mn z.2 ^ 2 * mn z.1 ^ 2 * F.v (update (update x j z.1) i z.2) = … -/ ring
lemma Im_Ex (i) (F : BB) : Im (Ex i F) = Im F := by
  rw [Im_eq, Im_eq, ← ((Slice.one i).fubini F.wint).2, ← ((Slice.one i).fubini (Ex i F).wint).2]
  --> ⊢ ∫ (x : Config 12), ∫ (y : Space), MM ((Slice.one i).put x y) ^ 2 * ((Ex i) F).v ((Slice.one i).put x y) ∂(Slice.one i).rest = ∫ (x : Config 12), ∫ (y : Space), MM ((Slice.one i).put x y) ^ 2 * F.v ((Slice.one i).put x y) ∂(Slice.one i).rest
  simp only [Slice.one_put, MM_up, mul_pow, mul_assoc, integral_const_mul, ind_Ex _ _, integral_mul_const, mn_one, one_mul]
  --> ⊢ ∫ (x : Config 12), (MM x / mn (x i)) ^ 2 * ((Ex i) F).v x ∂(Slice.one i).rest = ∫ (x : Config 12), (MM x / mn (x i)) ^ 2 * ∫ (a : Space), mn a ^ 2 * F.v (update x i a) ∂(Slice.one i).rest
  rfl
def at1 (i : Fin 12) (h : Dom m1 f) : BB := ⟨fun x => f (x i) / mn (x i), ((h.trans m1_mn).bd mn_meas mn_ne).comp (measurable_pi_apply i)⟩
lemma at1_v (h : Dom m1 f) : (at1 i h).v x = f (x i) / mn (x i) := rfl
lemma mm_mn : Dom (fun z : Space × Space => mn z.1 * mn z.2) mm := m1_mn.tens m1_mn
def at2 (i j : Fin 12) {c : Space × Space → ℝ} (h : Dom mm c) : BB := ⟨fun x => c (x i, x j) / (mn (x i) * mn (x j)),
  ((h.trans mm_mn).bd (by fun_prop) fun _ => mul_ne_zero (mn_ne _) (mn_ne _)).comp (u := fun x : Cf => (x i, x j)) (by fun_prop)⟩
lemma at2_v {c : Space × Space → ℝ} (h : Dom mm c) : (at2 i j h).v x = c (x i, x j) / (mn (x i) * mn (x j)) := rfl
lemma ind_at (h : Dom m1 f) (n : j ≠ i) : Ind j (at1 i h) := fun x y => by simp [at1_v, n.symm]
def An (i : Fin 12) (h : Dom m1 f) : BB →ₗ[ℝ] BB := Ex i ∘ₗ LinearMap.mulLeft ℝ (at1 i h)
variable {hf : Dom m1 f} {hg : Dom m1 g}
lemma An_eq : An i hf F = Ex i (at1 i hf * F) := rfl
lemma An_v : (An i hf F).v x = ∫ y, f y * (mn y * F.v (update x i y)) := by
  rw [An_eq, Ex_v]; congr 1; ext y; have := mn_ne y; simp only [v_mul, at1_v, update_self]; /-> y : Space;  this : mn y ≠ 0  ⊢ mn y ^ 2 * (f y / mn y * F.v (update x i y)) = f y * (mn y * F.v (update x i y)) -/ field_simp
lemma ind_An : Ind i (An i hf F) := ind_Ex
lemma Ind.an (h : Ind j F) (n : j ≠ i) : Ind j (An i hf F) := ((ind_at hf n).mul h).ex n
lemma An2_eq (n : i ≠ j) : An i hf (An j hg F) = Ex i (Ex j (at1 j hg * F * at1 i hf)) := by
  rw [Ex_mul (ind_at hf n.symm), An_eq, An_eq, mul_comm]
lemma An_comm (n : i ≠ j) : An i hf (An j hg F) = An j hg (An i hf F) := by
  rw [An2_eq n, An2_eq n.symm, Ex_comm n]; congr 2; /-> ⊢ at1 j hg * F * at1 i hf = at1 i hf * F * at1 j hg -/ ring
lemma An2_v (n : i ≠ j) : (An i hf (An j hg F)).v x = ∫ z : Space × Space, f z.1 * g z.2 * (mn z.1 * mn z.2 * F.v (update (update x i z.1) j z.2)) := by
  rw [An2_eq n, Ex2_v]; congr 1; ext z; have := mn_ne z.1; have := mn_ne z.2
  --> z : Space × Space;  this✝ : mn z.1 ≠ 0;  this : mn z.2 ≠ 0
  --> ⊢ mn z.1 ^ 2 * mn z.2 ^ 2 * (at1 j hg * F * at1 i hf).v (update (update x i z.1) j z.2) = …
  simp only [v_mul, at1_v, update_self, update_of_ne n]; /-> ⊢ mn z.1 ^ 2 * mn z.2 ^ 2 * (g z.2 / mn z.2 * F.v (update (update x i z.1) j z.2) * (f z.1 / mn z.1)) = … -/ field_simp
lemma An_adj (h : Ind i G) : Im (at1 i hf * F * G) = Im (An i hf F * G) := by rw [← Im_Ex i, Ex_mul h]; /-> ⊢ Im ((Ex i) (at1 i hf * F) * G) = Im ((An i hf) F * G) -/ rfl
lemma An_at (h : Ind i G) : An i hf (at1 i hg * G) = (∫ y, f y * g y) • G := by
  ext x; simp only [An_v, v_mul, v_smul, h _ _, at1_v, update_self, ← integral_mul_const]
  --> x : Cf  ⊢ ∫ (y : Space), f y * (mn y * (g y / mn y * G.v x)) = ∫ (a : Space), f a * g a * G.v x
  congr 1; ext y; have := mn_ne y; /-> y : Space;  this : mn y ≠ 0  ⊢ f y * (mn y * (g y / mn y * G.v x)) = f y * g y * G.v x -/ field_simp
lemma An_at' (n : i ≠ j) : An i hf (at1 j hg * G) = at1 j hg * An i hf G := by
  rw [An_eq, An_eq, mul_comm (at1 j hg), ← mul_assoc, Ex_mul (ind_at hg n), mul_comm]
structure ON {ι : Type} [DecidableEq ι] (o : ι → Space → ℝ) : Prop where
  d : ∀ p, Dom m1 (o p)
  e : ∀ p q, ∫ x, o p x * o q x = if p = q then 1 else 0
section
variable {ι : Type} [DecidableEq ι] {o : ι → Space → ℝ} (O : ON o) (A : Finset ι)
def Qp (j : Fin 12) : BB →ₗ[ℝ] BB := LinearMap.id - ∑ a ∈ A, LinearMap.mulLeft ℝ (at1 j (O.d a)) ∘ₗ An j (O.d a)
lemma Qp_eq : Qp O A j F = F - ∑ a ∈ A, at1 j (O.d a) * An j (O.d a) F := by simp [Qp]
lemma Qp_mul : Im (G * Qp O A j F) = Im (G * F) - ∑ a ∈ A, Im (An j (O.d a) G * An j (O.d a) F) := by
  simp only [Qp_eq, mul_sub, mul_sum, map_sub, map_sum]
  --> ⊢ Im (G * F) - ∑ x ∈ A, Im (G * (at1 j ⋯ * (An j ⋯) F)) = Im (G * F) - ∑ a ∈ A, Im ((An j ⋯) G * (An j ⋯) F)
  congr 1; refine sum_congr rfl fun a _ => ?_
  --> a : ι;  x✝ : a ∈ A  ⊢ Im (G * (at1 j ⋯ * (An j ⋯) F)) = Im ((An j ⋯) G * (An j ⋯) F)
  rw [← An_adj ind_An]; congr 1; /-> ⊢ G * (at1 j ⋯ * (An j ⋯) F) = at1 j ⋯ * G * (An j ⋯) F -/ ring
lemma An_Qp0 {a} (h : a ∈ A) : An j (O.d a) (Qp O A j F) = 0 := by simp [Qp_eq, An_at ind_An, O.e, h]
lemma Qp_Qp : Im (Qp O A j G * Qp O A j F) = Im (G * F) - ∑ a ∈ A, Im (An j (O.d a) G * An j (O.d a) F) := by
  rw [mul_comm, Qp_mul, sum_eq_zero fun a h => by simp [An_Qp0 O A h], sub_zero, mul_comm, Qp_mul]
lemma An_Qp (n : i ≠ j) : An i hf (Qp O A j F) = Qp O A j (An i hf F) := by simp only [Qp_eq, map_sub, map_sum, An_at' n, An_comm n]
lemma Ind.qp (h : Ind i F) (n : i ≠ j) : Ind i (Qp O A j F) := by rw [Qp_eq]; /-> ⊢ Ind i (F - ∑ a ∈ A, at1 j ⋯ * (An j ⋯) F) -/ exact h.sub (.sum fun a => (ind_at _ n).mul (h.an n))
lemma bessel (j) (F : BB) : ∑ a ∈ A, Im (An j (O.d a) F * An j (O.d a) F) ≤ Im (F * F) := by
  have := Im_sq (Qp O A j F); rw [Qp_Qp] at this; /-> this : 0 ≤ Im (F * F) - ∑ a ∈ A, Im ((An j ⋯) F * (An j ⋯) F) -/ linarith
lemma Qp_drop {c : BB} (h : ∀ a ∈ A, An j (O.d a) c = 0) (k : Ind j G) : Im (c * (Qp O A j F * G)) = Im (c * (F * G)) := by
  rw [mul_comm _ G, mul_comm _ G, ← mul_assoc, ← mul_assoc, Qp_mul, sum_eq_zero, sub_zero]
  --> ⊢ ∀ x ∈ A, Im ((An j ⋯) (c * G) * (An j ⋯) F) = 0
  intro a ha; rw [An_eq, ← mul_assoc, Ex_mul k, ← An_eq, h a ha]; /-> a : ι;  ha : a ∈ A  ⊢ Im (0 * G * (An j ⋯) F) = 0 -/ simp
end
section
variable {α : Type} [Fintype α] {M : α → α → ℝ} {U : α → BB}
def QF (M : α → α → ℝ) (u : α → ℝ) : ℝ := ∑ a, ∑ b, M a b * (u a * u b)
def QB (M : α → α → ℝ) (U : α → BB) : BB := ∑ a, ∑ b, M a b • (U a * U b)
@[simp] lemma QB_v : (QB M U).v x = QF M fun a => (U a).v x := by simp [QB, QF]
lemma Im_QB : Im (QB M U) = ∑ a, ∑ b, M a b * Im (U a * U b) := by simp [QB]
lemma Ind.qb (h : ∀ a, Ind i (U a)) : Ind i (QB M U) := .sum fun a => .sum fun b => ((h a).mul (h b)).smul _
lemma QF_smul (M : α → α → ℝ) (u : α → ℝ) (c : ℝ) : QF M (fun a => c * u a) = c ^ 2 * QF M u := by
  simp only [QF, mul_sum]; exact sum_congr rfl fun _ _ => sum_congr rfl fun _ _ => by ring
lemma QB_pos (h : ∀ u, 0 ≤ QF M u) (U) : 0 ≤ Im (QB M U) := by simpa using Im_mono (F := 0) (G := QB M U) fun x => by simpa using h _
lemma QB_Qp {ι : Type} [DecidableEq ι] {o : ι → Space → ℝ} (O : ON o) (A : Finset ι) :
    Im (QB M fun a => Qp O A j (U a)) = Im (QB M U) - ∑ p ∈ A, Im (QB M fun a => An j (O.d p) (U a)) := by
  simp only [Im_QB, Qp_Qp, mul_sub, sum_sub_distrib, mul_sum]
  --> ⊢ ∑ x, ∑ x_1, M x x_1 * Im (U x * U x_1) - ∑ x, ∑ x_1, ∑ i ∈ A, M x x_1 * Im ((An j ⋯) (U x) * (An j ⋯) (U x_1)) = ∑ a, ∑ b, M a b * Im (U a * U b) - ∑ x ∈ A, ∑ a, ∑ b, M a b * Im ((An j ⋯) (U a) * (An j ⋯) (U b))
  congr 1; rw [sum_comm (s := A)]; /-> ⊢ … = ∑ y, ∑ x ∈ A, ∑ b, M y b * Im ((An j ⋯) (U y) * (An j ⋯) (U b)) -/ exact sum_congr rfl fun _ _ => sum_comm
end
section
variable {E : Type} [NormedAddCommGroup E] [NormedSpace ℝ E] [FiniteDimensional ℝ E] [MeasureSpace E] [BorelSpace E] [(volume : Measure E).IsAddHaarMeasure]
  (s : Slice E Cf) {ρ : E → ℝ} {h : Cf → ℝ} (h1 : ∫ y, ρ y = 1) (e : ∀ x y, MM (s.put x y) ^ 2 = h x * ρ y)
include h1 e
lemma slice_le {G : Cf → ℝ} (hF : ∀ x y, F.v (s.put x y) = F.v x) (hG : Integrable G) (k : ∀ x, h x * F.v x ≤ ∫ y, G (s.put x y)) : Im F ≤ ∫ x, G x :=
  s.integral_le F.wint hG fun x => by simpa only [e, hF, integral_mul_const, integral_const_mul, h1, mul_one] using k x
lemma slice_int {g : E → ℝ} (hg : Measurable g) (k : Integrable fun y => ρ y * g y) : Integrable fun x => MM x ^ 2 * g (s.get x) := by
  have a := (s.fubini MM_int).1
  --> a : Integrable (fun x => ∫ (y : E), MM (s.put x y) ^ 2) s.rest
  simp only [e, integral_const_mul, h1, mul_one] at a
  --> a : Integrable (fun x => h x) s.rest
  refine (s.measurePreserving_put.integrable_comp ((MM_meas.pow_const 2).mul (hg.comp s.get.continuous.measurable)).aestronglyMeasurable).1 ?_
  --> ⊢ Integrable (((fun x => MM x ^ 2) * g ∘ ⇑s.get) ∘ fun p => s.put p.1 p.2) (s.rest.prod volume)
  refine (a.mul_prod k).congr (ae_of_all _ fun p => ?_)
  --> p : Cf × E
  --> ⊢ (fun z => h z.1 * (ρ z.2 * g z.2)) p = (((fun x => MM x ^ 2) * g ∘ ⇑s.get) ∘ fun p => s.put p.1 p.2) p
  simp [e, mul_assoc, s.get_put]
end
lemma le1 {G : Cf → ℝ} (hF : Ind i F) (hG : Integrable G) (k : ∀ x, (MM x / mn (x i)) ^ 2 * F.v x ≤ ∫ y, G (update x i y)) : Im F ≤ ∫ x, G x :=
  slice_le (Slice.one i) (h := fun x => (MM x / mn (x i)) ^ 2) mn_one (fun x y => by rw [Slice.one_put, MM_up, mul_pow]) (fun x y => by rw [Slice.one_put, hF]) hG (by simpa only [Slice.one_put] using k)
instance haar2 : (volume : Measure (Space × Space)).IsAddHaarMeasure := Measure.prod.instIsAddHaarMeasure _ _
def two (n : i ≠ j) : Slice (Space × Space) Cf :=
  ⟨(ContinuousLinearMap.single ℝ (fun _ => Space) i).coprod (.single ℝ (fun _ => Space) j), (ContinuousLinearMap.proj i).prod (.proj j), fun y => by simp [n, n.symm]⟩
lemma two_put (n : i ≠ j) (z) : (two n).put x z = update (update x i z.1) j z.2 := by
  funext k; by_cases a : k = j
  --> k : Fin 12;  a : k = j  ⊢ (two n).put x z k = update (update x i z.1) j z.2 k
  · simp [Slice.put, two, a, n.symm]
  --> k : Fin 12;  a : ¬k = j  ⊢ (two n).put x z k = update (update x i z.1) j z.2 k
  · by_cases b : k = i <;> simp [Slice.put, two, a, b, n]
def M2 (i j : Fin 12) (x : Cf) := MM x / (mn (x i) * mn (x j))
lemma MM_up2 (n : i ≠ j) (y z) : MM (update (update x i y) j z) = M2 i j x * (mn y * mn z) := by
  rw [MM_up, MM_up, update_of_ne n.symm, M2]; /-> ⊢ MM x / mn (x i) * mn y / mn (x j) * mn z = MM x / (mn (x i) * mn (x j)) * (mn y * mn z) -/ ring
lemma mn2_one : ∫ z : Space × Space, mn z.1 ^ 2 * mn z.2 ^ 2 = 1 := by
  rw [Measure.volume_eq_prod, integral_prod_mul (fun y => mn y ^ 2) (fun y => mn y ^ 2), mn_one, one_mul]
lemma le2 {G : Cf → ℝ} (n : i ≠ j) (hi : Ind i F) (hj : Ind j F) (hG : Integrable G)
    (k : ∀ x, M2 i j x ^ 2 * F.v x ≤ ∫ z : Space × Space, G (update (update x i z.1) j z.2)) : Im F ≤ ∫ x, G x :=
  slice_le (two n) (h := fun x => M2 i j x ^ 2) mn2_one (fun x y => by rw [two_put, MM_up2 n]; ring) (fun x y => by rw [two_put, hj, hi]) hG (by simpa only [two_put] using k)
lemma int2 (n : i ≠ j) {g : Space × Space → ℝ} (hg : Measurable g) (k : Integrable fun z => mn z.1 ^ 2 * mn z.2 ^ 2 * g z) :
    Integrable fun x => MM x ^ 2 * g (x i, x j) :=
  slice_int (two n) (h := fun x => M2 i j x ^ 2) mn2_one (fun x y => by rw [two_put, MM_up2 n]; ring) hg k
lemma test_bd {ψ : Cf → ℝ} (t : Test ψ) : Bd fun x => ψ x / MM x := by
  refine Dom.bd (Dom.trans (dom_compact (w := fun x : Cf => ∏ i, m0 (x i) / √(∫ y, m1 y ^ 2)) ?c ?p t.smooth.continuous t.compact) ?_) MM_meas MM_ne
  --> ⊢ Continuous fun x => ∏ i, m0 (x i) / √(∫ (y : Space), m1 y ^ 2)
  case c => have := m0_cont; /-> this : Continuous m0 -/ fun_prop
  --> ⊢ ∀ (x : Cf), 0 < ∏ i, m0 (x i) / √(∫ (y : Space), m1 y ^ 2)
  case p => exact fun x => prod_pos fun _ _ => div_pos (m0_pos _) (sqrt_pos.2 m1_ip)
  --> ⊢ Dom MM fun x => ∏ i, m0 (x i) / √(∫ (y : Space), m1 y ^ 2)
  refine Dom.of_le (by have := m0_cont; fun_prop) 1 fun x => ?_
  --> x : Cf  ⊢ |∏ i, m0 (x i) / √(∫ (y : Space), m1 y ^ 2)| ≤ 1 * MM x
  have p (y) : 0 ≤ m0 y / √(∫ y, m1 y ^ 2) := div_nonneg (m0_pos _).le (sqrt_nonneg _)
  rw [one_mul, abs_of_nonneg (prod_nonneg fun _ _ => p _)]
  --> ⊢ ∏ i, m0 (x i) / √(∫ (y : Space), m1 y ^ 2) ≤ MM x
  exact prod_le_prod (fun _ _ => p _) fun _ _ => div_le_div_of_nonneg_right (m0_le1 _) (sqrt_nonneg _)
def toB {ψ : Cf → ℝ} (t : Test ψ) : BB := ⟨_, test_bd t⟩
lemma toB_v {ψ : Cf → ℝ} (t : Test ψ) (x) : ψ x = MM x * (toB t).v x := (mul_div_cancel₀ _ (MM_ne x)).symm
lemma toB_sq {ψ : Cf → ℝ} (t : Test ψ) : Im (toB t * toB t) = ∫ x, ψ x ^ 2 := by
  rw [Im_eq]; congr 1; ext x; rw [toB_v t x, v_mul]; /-> x : Cf  ⊢ MM x ^ 2 * ((toB t).v x * (toB t).v x) = (MM x * (toB t).v x) ^ 2 -/ ring
lemma toB_An {ψ : Cf → ℝ} (t : Test ψ) (hf : Dom m1 f) : ∫ y, f y * ψ (update x i y) = MM x / mn (x i) * (An i hf (toB t)).v x := by
  rw [An_v, ← integral_const_mul]; congr 1; ext y; rw [toB_v t (update x i y), MM_up]; /-> y : Space  ⊢ f y * (MM x / mn (x i) * mn y * (toB t).v (update x i y)) = MM x / mn (x i) * (f y * (mn y * (toB t).v (update x i y))) -/ ring
lemma toB_An2 {ψ : Cf → ℝ} (t : Test ψ) (hf : Dom m1 f) (hg : Dom m1 g) (n : i ≠ j) :
    ∫ z : Space × Space, f z.1 * g z.2 * ψ (update (update x i z.1) j z.2) = M2 i j x * (An i hf (An j hg (toB t))).v x := by
  rw [An2_v n, ← integral_const_mul]; congr 1; ext y; rw [toB_v t (update _ j _), MM_up2 n]; /-> y : Space × Space  ⊢ f y.1 * g y.2 * (M2 i j x * (mn y.1 * mn y.2) * (toB t).v (update (update x i y.1) j y.2)) = M2 i j x * (f y.1 * g y.2 * (mn y.1 * mn y.2 * (toB t).v (update (update x i y.1) j y.2))) -/ ring
end
end NI
end

-- Module NB
section
namespace NI
open Finset MeasureTheory Real QM Filter Topology Function
noncomputable section
def sw (z : Space × Space) : ℝ := (1 + ‖z.1 - z.2‖⁻¹) * mm z
lemma mm_meas : Measurable mm := (Dom.tens (Dom.refl m1_meas) (Dom.refl m1_meas)).meas
lemma Dom.swap {f : Space × Space → ℝ} (h : Dom sw f) : Dom sw fun z => f (z.2, z.1) :=
  (h.comp measurable_swap).congrw fun z => by simp only [sw, mm, Prod.fst_swap, Prod.snd_swap, norm_sub_rev z.2]; /-> ⊢ (1 + ‖z.1 - z.2‖⁻¹) * (m1 z.1 * m1 z.2) = (1 + ‖z.1 - z.2‖⁻¹) * (m1 z.2 * m1 z.1) -/ ring
lemma Dom.swi {f g : Space × Space → ℝ} (h : Dom sw f) (k : Dom mm g) : Integrable fun z => f z * g z :=
  (h.mul k).int (Dom.int (((kw_one.add kw_inv).mul ((Dom.refl mm_meas).mul (Dom.refl mm_meas))).congr fun _ => mul_assoc _ _ _) int_kw)
lemma Dom.divr {f : Space × Space → ℝ} (h : Dom mm f) : Dom sw fun z => f z / ‖z.1 - z.2‖ :=
  (Dom.mul (Dom.of_le (f := fun z : Space × Space => ‖z.1 - z.2‖⁻¹) (w := fun z => 1 + ‖z.1 - z.2‖⁻¹) (by fun_prop) 1 fun z => by simp) h).congr fun z => div_eq_inv_mul _ _
lemma Dom.tosw {f : Space × Space → ℝ} (h : Dom mm f) : Dom sw f :=
  (Dom.mul (Dom.of_le (f := fun z : Space × Space => 1) (w := fun z => 1 + ‖z.1 - z.2‖⁻¹) (by fun_prop) 1 fun z => by simp) h).congr fun z => (one_mul _).symm
lemma ker_dom {γ w : Space × Space → ℝ} (a : Dom sw γ) (b : Dom (fun z => m0 z.1 * m1 z.2) w) : Dom mm fun z => ∫ x, γ (x, z.1) * w (x, z.2) := by
  obtain ⟨C, C0, hC⟩ := a.le; obtain ⟨D, D0, hD⟩ := b.le
  --> C : ℝ;  C0 : C ≥ 0;  hC : ∀ (x : Space × Space), |γ x| ≤ C * |sw x|;  D : ℝ;  D0 : D ≥ 0
  --> hD : ∀ (x : Space × Space), |w x| ≤ D * |m0 x.1 * m1 x.2|
  refine Dom.of_le ?_ (C * D * (8 * ∫ x, m1 x ^ 2)) fun z => ?_
  --> ⊢ Measurable fun z => ∫ (x : Space), γ (x, z.1) * w (x, z.2)
  · exact (StronglyMeasurable.integral_prod_right' (f := fun p : (Space × Space) × Space => γ (p.2, p.1.1) * w (p.2, p.1.2))
      (by have := a.meas; have := b.meas; exact Measurable.stronglyMeasurable (by fun_prop))).measurable
  --> z : Space × Space
  --> ⊢ |∫ (x : Space), γ (x, z.1) * w (x, z.2)| ≤ C * D * (8 * ∫ (x : Space), m1 x ^ 2) * mm z
  have i1 := HI.of m1_L2.integrable_sq
  --> i1 : HI (fun x => m1 x ^ 2) (∫ (x : Space), m1 x ^ 2)
  have i2 : HI (fun x => m1 (x - z.1) ^ 2) (∫ x, m1 x ^ 2) := ⟨i1.1.comp_sub_right z.1, integral_sub_right_eq_self (fun x => m1 x ^ 2) z.1⟩
  have i := ((i1.smul 6).add (i2.smul 2)).smul (C * D * mm z)
  --> i : HI (fun x => C * D * mm z * (6 * m1 x ^ 2 + 2 * m1 (x - z.1) ^ 2)) (C * D * mm z * ((6 * ∫ (x : Space), m1 x ^ 2) + 2 * ∫ (x : Space), m1 x ^ 2))
  refine (norm_integral_le_of_norm_le (f := fun x => γ (x, z.1) * w (x, z.2)) i.1 (ae_of_all _ fun x => ?_)).trans (le_of_eq (by rw [i.2]; /-> ⊢ C * D * mm z * ((6 * ∫ (x : Space), m1 x ^ 2) + 2 * ∫ (x : Space), m1 x ^ 2) = … -/ ring))
  --> x : Space  ⊢ ‖γ (x, z.1) * w (x, z.2)‖ ≤ C * D * mm z * (6 * m1 x ^ 2 + 2 * m1 (x - z.1) ^ 2)
  have p0 := m0_pos x; have p1 := m1_pos x; have p2 := m1_pos z.1; have p3 := m1_pos z.2
  --> p0 : 0 < m0 x;  p1 : 0 < m1 x;  p2 : 0 < m1 z.1;  p3 : 0 < m1 z.2
  rw [norm_eq_abs, abs_mul]
  --> ⊢ |γ (x, z.1)| * |w (x, z.2)| ≤ C * D * mm z * (6 * m1 x ^ 2 + 2 * m1 (x - z.1) ^ 2)
  refine (mul_le_mul (hC _) (hD _) (abs_nonneg _) (by positivity)).trans ?_
  --> ⊢ C * |sw (x, z.1)| * (D * |m0 (x, z.2).1 * m1 (x, z.2).2|) ≤ …
  simp only [sw, mm]; rw [abs_of_nonneg (by positivity), abs_of_nonneg (by positivity)]
  --> ⊢ C * ((1 + ‖x - z.1‖⁻¹) * (m1 x * m1 z.1)) * (D * (m0 x * m1 z.2)) ≤ C * D * (m1 z.1 * m1 z.2) * …
  have : m1 x * (m0 x + m0 x / ‖x - z.1‖) ≤ 6 * m1 x ^ 2 + 2 * m1 (x - z.1) ^ 2 := by
    nlinarith [m0_div_le x z.1, m0_le1 x, sq_nonneg (m1 x - m1 (x - z.1)), m1_pos (x - z.1)]
  exact le_trans (le_of_eq (by ring)) (mul_le_mul_of_nonneg_left this (by positivity))
variable {ι κ : Type} [Fintype ι] [Fintype κ] [DecidableEq ι] {o : ι → Space → ℝ} {T : ι → ι → ℝ}
def Dq (o : ι → Space → ℝ) (T : ι → ι → ℝ) (w γ : Space → ℝ) := Dm w fun x => γ x + ∑ a, ∑ b, (T a b * ∫ y, o a y * w y) * o b x
def BF {α : Type} [Fintype α] (M : α → α → ℝ) (u v : α → ℝ) : ℝ := ∑ a, ∑ b, M a b * (u a * v b)
lemma BF_comm (hT : ∀ a b, T a b = T b a) (u v) : BF T u v = BF T v u := by
  rw [BF, sum_comm]; /-> ⊢ ∑ y, ∑ x, T x y * (u x * v y) = BF T v u -/ exact sum_congr rfl fun a _ => sum_congr rfl fun b _ => by rw [hT]; /-> a : ι;  x✝¹ : a ∈ univ;  b : ι;  x✝ : b ∈ univ  ⊢ T a b * (u b * v a) = T a b * (v a * u b) -/ ring
section
variable {w γ v δ u : Space → ℝ} (O : ON o)
include O
lemma Dq.hi (a : Dq o T w γ) (hv : Dom m0 v) : HI (fun x => γ x * v x)
    ((∫ x, (γ x + ∑ a, ∑ b, (T a b * ∫ y, o a y * w y) * o b x) * v x) - BF T (fun a => ∫ y, o a y * w y) fun a => ∫ y, o a y * v y) :=
  ((HI.of (Dm.int a hv)).sub (HI.univ fun a => HI.univ fun b => (HI.of ((O.d b).ip hv.up)).smul (T a b * ∫ y, o a y * w y))).congr
    (fun x => by simp only [add_mul, sum_mul, mul_assoc, add_sub_cancel_right]) (by simp only [BF, mul_assoc])
lemma Dq.add (a : Dq o T w γ) (b : Dq o T v δ) (c : ℝ) : Dq o T (fun x => c * w x + v x) fun x => c * γ x + δ x :=
  ((Dm.smul a c).add b).congr (fun _ => rfl) fun x => by
    --> ⊢ (fun x => c * γ x + δ x) x + ∑ a, ∑ b, (T a b * ∫ (y : Space), o a y * (fun x => c * w x + v x) y) * o b x = c * (γ x + ∑ a, ∑ b, (T a b * ∫ (y : Space), o a y * w y) * o b x) + (δ x + ∑ a, ∑ b, (T a b * ∫ (y : Space), o a y * v y) * o b x)
    have this (p : ι) : ∫ y, o p y * (c * w y + v y) = c * (∫ y, o p y * w y) + ∫ y, o p y * v y :=
      ((((HI.of ((O.d p).ip a.dom.up)).smul c).add (HI.of ((O.d p).ip b.dom.up))).congr (fun _ => by ring) rfl).2
    simp only [this]; simp only [mul_add, add_mul, sum_add_distrib, mul_sum, mul_assoc, mul_left_comm _ c]; /-> ⊢ c * γ x + δ x + (∑ x_1, ∑ x_2, c * (T x_1 x_2 * ((∫ (y : Space), o x_1 y * w y) * o x_2 x)) + ∑ x_1, ∑ x_2, T x_1 x_2 * ((∫ (y : Space), o x_1 y * v y) * o x_2 x)) = c * γ x + ∑ x_1, ∑ i, c * (T x_1 i * ((∫ (y : Space), o x_1 y * w y) * o i x)) + (δ x + ∑ x_1, ∑ x_2, T x_1 x_2 * ((∫ (y : Space), o x_1 y * v y) * o x_2 x)) -/ ring
lemma Dq.sum {α : Type} (s : Finset α) {w γ : α → Space → ℝ} (h : ∀ n, Dq o T (w n) (γ n)) (c : α → ℝ) :
    Dq o T (fun x => ∑ n ∈ s, c n * w n x) fun x => ∑ n ∈ s, c n * γ n x := by
  induction s using Finset.cons_induction with
  --> ⊢ Dq o T (fun x => ∑ n ∈ ∅, c n * w n x) fun x => ∑ n ∈ ∅, c n * γ n x
  | empty => exact Dm.zero.congr (by simp) (by simp)
  --> n : α;  h✝ : n ∉ s;  ih : Dq o T (fun x => ∑ n ∈ s, c n * w n x) fun x => ∑ n ∈ s, c n * γ n x
  --> ⊢ Dq o T (fun x => ∑ n ∈ cons n s h✝, c n * w n x) fun x => ∑ n ∈ cons n s h✝, c n * γ n x
  | cons n s _ ih => simpa only [sum_cons] using (h n).add O ih (c n)
lemma Dq.symm (hT : ∀ a b, T a b = T b a) (a : Dq o T w γ) (b : Dq o T v δ) : ∫ x, γ x * v x = ∫ x, δ x * w x := by
  rw [(a.hi O b.dom).2, (b.hi O a.dom).2, Dm.symm a b, BF_comm hT]
end
structure OneB (o : ι → Space → ℝ) (T : ι → ι → ℝ) : Prop where
  O : ON o
  s : ∀ a b, T a b = T b a
  p : ∀ w g, Dm w g → QF T (fun a => ∫ x, o a x * w x) ≤ ∫ x, g x * w x
lemma OneB.pos (H : OneB o T) {w γ v δ} (a : Dq o T w γ) (b : Dq o T v δ) : 0 ≤ (∫ x, γ x * w x) + 2 * (∫ x, γ x * v x) + ∫ x, δ x * v x := by
  have c := a.add H.O b 1
  --> c : Dq o T (fun x => 1 * w x + v x) fun x => 1 * γ x + δ x
  have h := sub_nonneg.2 (H.p _ _ c)
  --> h : 0 ≤ (∫ (x : Space), ((fun x => 1 * γ x + δ x) x + ∑ a, ∑ b, (T a b * ∫ (y : Space), o a y * (fun x => 1 * w x + v x) y) * o b x) * (1 * w x + v x)) - QF T fun a => ∫ (x : Space), o a x * (1 * w x + v x)
  have e := (c.hi H.O c.dom).2
  --> e : ∫ (x : Space), (fun x => (1 * γ x + δ x) * (1 * w x + v x)) x = (∫ (x : Space), (1 * γ x + δ x + ∑ a, ∑ b, (T a b * ∫ (y : Space), o a y * (1 * w y + v y)) * o b x) * (1 * w x + v x)) - BF T (fun a => ∫ (y : Space), o a y * (1 * w y + v y)) fun a => ∫ (y : Space), o a y * (1 * w y + v y)
  rw [((((HI.of (a.hi H.O a.dom).1).add (HI.of (a.hi H.O b.dom).1)).add ((HI.of (b.hi H.O a.dom).1).add (HI.of (b.hi H.O b.dom).1))).congr
    (g := fun x => (1 * γ x + δ x) * (1 * w x + v x)) (fun _ => by ring) rfl).2, ← a.symm H.O H.s b] at e
  --> e : ((∫ (x : Space), γ x * w x) + ∫ (x : Space), γ x * v x) + ((∫ (x : Space), γ x * v x) + ∫ (x : Space), δ x * v x) = …
  have := h.trans_eq e.symm; /-> this : 0 ≤ ((∫ (x : Space), γ x * w x) + ∫ (x : Space), γ x * v x) + ((∫ (x : Space), γ x * v x) + ∫ (x : Space), δ x * v x) -/ linarith
lemma Dq.ss (O : ON o) {α : Type} (s : Finset α) {w γ v δ : α → Space → ℝ} (h : ∀ n, Dq o T (w n) (γ n)) (k : ∀ n, Dq o T (v n) (δ n)) (c d : α → ℝ) :
    ∫ x, (∑ n ∈ s, c n * γ n x) * ∑ n ∈ s, d n * v n x = ∑ n ∈ s, ∑ m ∈ s, (∫ x, γ n x * v m x) * (c n * d m) :=
  ((HI.sum (s := s) fun n _ => HI.sum (s := s) fun m _ => (HI.of ((h n).hi O (k m).dom).1).smul (c n * d m)).congr
    (fun x => by rw [sum_mul_sum]; exact sum_congr rfl fun _ _ => sum_congr rfl fun _ _ => by ring) (sum_congr rfl fun _ _ => sum_congr rfl fun _ _ => by ring)).2
lemma test_dq (O : ON o) {u} (t : Test u) : ∃ δ, Dq o T u δ ∧ ∫ x, δ x * u x = form₁ Vn u u - QF T fun a => ∫ x, o a x * u x := by
  obtain ⟨g, a, e⟩ := test_dm t
  --> g : Space → ℝ;  a : Dm u g;  e : ∫ (x : Space), g x * u x = form₁ Vn u u
  have b : Dq o T u fun x => g x - ∑ a, ∑ b, (T a b * ∫ y, o a y * u y) * o b x := a.congr (fun _ => rfl) fun _ => sub_add_cancel _ _
  refine ⟨_, b, ?_⟩
  --> ⊢ ∫ (x : Space), (g x - ∑ a, ∑ b, (T a b * ∫ (y : Space), o a y * u y) * o b x) * u x = …
  rw [(b.hi O a.dom).2]; simp only [sub_add_cancel, e]; /-> ⊢ (form₁ Vn u u - BF T (fun a => ∫ (y : Space), o a y * u y) fun a => ∫ (y : Space), o a y * u y) = form₁ Vn u u - QF T fun a => ∫ (y : Space), o a y * u y -/ rfl
def Bu (b : κ → ι × ι → ℝ) (u : ι × ι → ℝ) (K : κ) : ℝ := ∑ p, b K p * u p
structure TailH (o : ι → Space → ℝ) (T : ι → ι → ℝ) (A : Finset ι) (t : ℝ) (S : ι × ι → ι × ι → ℝ) (κ : Type) [Fintype κ] where
  H : OneB o T
  (w γ : κ → Space × Space → ℝ)
  b : κ → ι × ι → ℝ
  (C C2 : κ → κ → ℝ)
  dq : ∀ K y, Dq o T (fun x => w K (x, y)) fun x => γ K (x, y)
  dw : ∀ K, Dom (fun z => m0 z.1 * m1 z.2) (w K)
  dγ : ∀ K, Dom sw (γ K)
  orth : ∀ K, ∀ a ∈ A, ∀ x ≠ 0, ∫ y, o a y * w K (x, y) = 0
  eC : ∀ K J, ∫ z, γ K z * w J z = C K J
  t0 : 0 ≤ t
  hC : ∀ u, QF C (Bu b u) + QF C (Bu b fun p => u p.swap) ≤ 2 * t * ∑ p, u p * u p + QF C2 (Bu b u) + QF C2 (Bu b fun p => u p.swap)
  hC2 : ∀ v, 0 ≤ QF C2 v
  hV : ∀ φ, Dom mm φ → ∀ u : ι × ι → ℝ, (∀ p, ∫ z, o p.1 z.1 * o p.2 z.2 * φ z = u p) → ∀ β β', β = Bu b u → β' = Bu b (fun p => u p.swap) →
    2 * QF S u + (QF C β + 10 * QF C2 β) + (QF C β' + 10 * QF C2 β') ≤
    ∫ z, φ z ^ 2 / ‖z.1 - z.2‖ - 2 * (∑ K, β K * γ K z * φ z) - 2 * ∑ K, β' K * γ K (z.2, z.1) * φ z
def U2 (O : ON o) (i j : Fin 12) (F : BB) (p : ι × ι) : BB := An i (O.d p.1) (An j (O.d p.2) F)
def G1 (O : ON o) (F : BB) (p q : ι) : ℝ := ∑ i, Im (An i (O.d p) F * An i (O.d q) F)
def G2 (O : ON o) (F : BB) (p q : ι × ι) : ℝ := ∑ i, ∑ j ∈ univ.erase i, Im (U2 O i j F p * U2 O i j F q)
def DD {α : Type} [Fintype α] (M G : α → α → ℝ) : ℝ := ∑ a, ∑ b, M a b * G a b
lemma DD_sum {α β : Type} [Fintype α] (s : Finset β) (M : α → α → ℝ) (G : β → α → α → ℝ) : DD M (fun a b => ∑ i ∈ s, G i a b) = ∑ i ∈ s, DD M (G i) := by
  simp only [DD, mul_sum]; rw [sum_comm (s := s)]; /-> ⊢ ∑ x, ∑ x_1, ∑ i ∈ s, M x x_1 * G i x x_1 = ∑ y, ∑ x ∈ s, ∑ b, M y b * G x y b -/ exact sum_congr rfl fun _ _ => sum_comm
lemma DD_G1 (O : ON o) (F M) : DD M (G1 O F) = ∑ i, Im (QB M fun p => An i (O.d p) F) := by unfold G1; rw [DD_sum]; /-> ⊢ (∑ i, DD M fun p q => Im ((An i ⋯) F * (An i ⋯) F)) = ∑ i, Im (QB M fun p => (An i ⋯) F) -/ simp only [Im_QB, DD]
lemma DD_G2 (O : ON o) (F M) : DD M (G2 O F) = ∑ i, ∑ j ∈ univ.erase i, Im (QB M (U2 O i j F)) := by unfold G2; simp only [DD_sum]; /-> ⊢ (∑ x, ∑ i ∈ univ.erase x, DD M fun a b => Im (U2 O x i F a * U2 O x i F b)) = … -/ simp only [Im_QB, DD]
lemma off_comm (f : Fin 12 → Fin 12 → ℝ) : ∑ i, ∑ j ∈ univ.erase i, f j i = ∑ i, ∑ j ∈ univ.erase i, f i j := by
  simp only [sum_erase_eq_sub (mem_univ _), sum_sub_distrib]; /-> ⊢ ∑ x, ∑ j, f j x - ∑ x, f x x = ∑ x, ∑ j, f x j - ∑ x, f x x -/ rw [sum_comm]
lemma off_const (i : Fin 12) (c : ℝ) : ∑ _j ∈ univ.erase i, c = 11 * c := by simp
lemma off_snd (f : Fin 12 → ℝ) : ∑ i, ∑ j ∈ univ.erase i, f j = 11 * ∑ i, f i := by rw [off_comm fun i _ => f i]; /-> ⊢ ∑ i, ∑ j ∈ univ.erase i, f i = 11 * ∑ i, f i -/ simp only [off_const, mul_sum]
lemma weight_test {V ψ : Cf → ℝ} (h : Weight V) (t : Test ψ) : Integrable fun x => V x * ψ x ^ 2 := by
  obtain ⟨n, h⟩ := h
  --> n : ℕ;  h : Integrable (fun x => V x / (1 + ‖x‖) ^ n) volume
  have c := t.smooth.continuous
  --> c : Continuous ψ
  refine (Dom.bint (f := fun x => (1 + ‖x‖) ^ n * ψ x * ψ x) (dom_compact continuous_const (fun _ => one_pos) (by fun_prop) t.compact.mul_left) h).congr (ae_of_all _ fun x => ?_)
  --> x : Cf  ⊢ (fun x => V x / (1 + ‖x‖) ^ n * ((1 + ‖x‖) ^ n * ψ x * ψ x)) x = (fun x => V x * ψ x ^ 2) x
  have : 0 < 1 + ‖x‖ := by positivity
  dsimp only; /-> ⊢ V x / (1 + ‖x‖) ^ n * ((1 + ‖x‖) ^ n * ψ x * ψ x) = V x * ψ x ^ 2 -/ field_simp
variable {ψ : Cf → ℝ} {i j k : Fin 12} {x : Cf} {F : BB}
def Hf (ψ : Cf → ℝ) (i : Fin 12) (x : Cf) : ℝ := ∑ k, pd (unitOf i k) ψ x ^ 2 / 2 + Vn (x i) * ψ x ^ 2
lemma Hf_int (t : Test ψ) (i) : Integrable (Hf ψ i) := by
  refine Integrable.add (integrable_finset_sum _ fun k _ => Integrable.div_const ?_ _) ?_
  --> k : Fin 3;  x✝ : k ∈ univ  ⊢ Integrable (fun x => pd (unitOf i k) ψ x ^ 2) volume
  · have c : Continuous (pd (unitOf i k) ψ) := (t.smooth.continuous_fderiv (by simp)).clm_apply continuous_const
    exact (c.memLp_of_hasCompactSupport (p := 2) (t.compact.fderiv_apply ℝ _)).integrable_sq
  --> ⊢ Integrable (fun x => Vn (x i) * ψ x ^ 2) volume
  · refine (((t.smooth.continuous.memLp_of_hasCompactSupport (p := 2) t.compact).integrable_sq.const_mul 18).sub
      ((weight_test (Weight.inv_norm (Onto.apply i)) t).const_mul 28)).congr (ae_of_all _ fun x => ?_)
    --> x : Cf
    --> ⊢ ((fun x => 18 * ψ x ^ 2) - fun x => 28 * (‖x i‖⁻¹ * ψ x ^ 2)) x = (fun x => Vn (x i) * ψ x ^ 2) x
    simp only [Vn, Pi.sub_apply]; /-> ⊢ 18 * ψ x ^ 2 - 28 * (‖x i‖⁻¹ * ψ x ^ 2) = (18 - 28 / ‖x i‖) * ψ x ^ 2 -/ ring
lemma rep_int (t : Test ψ) (n : i ≠ j) : Integrable fun x => ψ x ^ 2 / ‖x i - x j‖ := by
  have := int2 n (g := fun z => ‖z.1 - z.2‖⁻¹) (by fun_prop) ((Dom.swi (Dom.divr (mn_dom.tens mn_dom)) (mn_dom.tens mn_dom)).congr (ae_of_all _ fun z => by dsimp only; /-> z : Space × Space  ⊢ mn z.1 * mn z.2 / ‖z.1 - z.2‖ * (mn z.1 * mn z.2) = mn z.1 ^ 2 * mn z.2 ^ 2 * ‖z.1 - z.2‖⁻¹ -/ ring))
  --> this : Integrable (fun x => MM x ^ 2 * ‖(x i, x j).1 - (x i, x j).2‖⁻¹) volume
  exact ((toB t * toB t).bd.bint this).congr (ae_of_all _ fun x => by dsimp only; rw [toB_v t x, v_mul]; /-> x : Cf  ⊢ MM x ^ 2 * ‖x i - x j‖⁻¹ * ((toB t).v x * (toB t).v x) = (MM x * (toB t).v x) ^ 2 / ‖x i - x j‖ -/ ring)
lemma energy_split (t : Test ψ) : (molecule 12 6 nuclei).energy ψ = ∑ i, (∫ x, Hf ψ i x) + 1 / 2 * ∑ i, ∑ j ∈ univ.erase i, (∫ x, ψ x ^ 2 / ‖x i - x j‖) - 216 * ∫ x, ψ x ^ 2 := by
  refine ((((HI.univ fun i => HI.of (Hf_int t i)).add ((HI.univ fun i => HI.sum (s := univ.erase i) fun j h => HI.of (rep_int t (ne_of_mem_erase h).symm)).smul (1 / 2))).sub
    ((HI.of (t.smooth.continuous.memLp_of_hasCompactSupport (p := 2) t.compact).integrable_sq).smul 216)).congr (fun x => ?_) rfl).2
  --> x : Cf
  --> ⊢ kinetic (molecule 12 6 nuclei).mass ψ x + (molecule 12 6 nuclei).potential x * ψ x ^ 2 = ∑ i, Hf ψ i x + 1 / 2 * ∑ i, ∑ i_1 ∈ univ.erase i, ψ x ^ 2 / ‖x i - x i_1‖ - 216 * ψ x ^ 2
  have z : (!₂[0, 0, 0] : Space) = 0 := by ext k; /-> k : Fin 3  ⊢ !₂[0, 0, 0].ofLp k = WithLp.ofLp 0 k -/ fin_cases k <;> rfl
  have e : ∑ i, ∑ j ∈ univ.erase i, ψ x ^ 2 / ‖x i - x j‖ = 2 * (∑ i, ∑ j ∈ Iio i, 1 / ‖x i - x j‖) * ψ x ^ 2 := by
    have a := sum_sum_Ioi_add_eq_sum_sum_off_diag fun i j : Fin 12 => ψ x ^ 2 / ‖x j - x i‖
    --> a : ∑ i, ∑ j > i, (ψ x ^ 2 / ‖x i - x j‖ + ψ x ^ 2 / ‖x j - x i‖) = ∑ i, ∑ j ∈ {i}ᶜ, ψ x ^ 2 / ‖x i - x j‖
    simp only [compl_singleton] at a
    --> a : … = ∑ x_1, ∑ x_2 ∈ univ.erase x_1, ψ x ^ 2 / ‖x x_1 - x x_2‖
    rw [← a, sum_comm' (t' := univ) (s' := fun i => Iio i) (by simp)]; simp only [mul_sum, sum_mul]
    --> ⊢ ∑ y, ∑ x_1 < y, (ψ x ^ 2 / ‖x x_1 - x y‖ + ψ x ^ 2 / ‖x y - x x_1‖) = ∑ x_1, ∑ i < x_1, 2 * (1 / ‖x x_1 - x i‖) * ψ x ^ 2
    exact sum_congr rfl fun i _ => sum_congr rfl fun j _ => by rw [norm_sub_rev (x j)]; /-> i : Fin 12;  x✝¹ : i ∈ univ;  j : Fin 12;  x✝ : j ∈ Iio i  ⊢ ψ x ^ 2 / ‖x i - x j‖ + ψ x ^ 2 / ‖x i - x j‖ = 2 * (1 / ‖x i - x j‖) * ψ x ^ 2 -/ ring
  rw [e]
  --> ⊢ … = ∑ i, Hf ψ i x + 1 / 2 * ((2 * ∑ i, ∑ j < i, 1 / ‖x i - x j‖) * ψ x ^ 2) - 216 * ψ x ^ 2
  simp only [molecule, kinetic, coulomb, nuclei, nuclearRepulsion, z, Hf, Vn, pd, unitOf, unit, List.map, List.sum_cons, List.sum_nil, sub_zero, add_zero, mul_one,
    sum_add_distrib, sum_sub_distrib, ← sum_mul, sum_const, card_univ, Fintype.card_fin, nsmul_eq_mul]
  --> ⊢ ∑ x_1, ∑ x_2, (fderiv ℝ ψ x) (Pi.single x_1 (EuclideanSpace.single x_2 1)) ^ 2 / 2 + (∑ x_1, ∑ j < x_1, 1 / ‖x x_1 - x j‖ - ∑ x_1, 28 / ‖x x_1‖) * ψ x ^ 2 = ∑ x_1, ∑ k, (fderiv ℝ ψ x) (Pi.single x_1 (EuclideanSpace.single k 1)) ^ 2 / 2 + (↑12 * 18 - ∑ x_1, 28 / ‖x x_1‖) * ψ x ^ 2 + 1 / 2 * ((2 * ∑ x_1, ∑ j < x_1, 1 / ‖x x_1 - x j‖) * ψ x ^ 2) - 216 * ψ x ^ 2
  push_cast; /-> ⊢ … = … + (12 * 18 - ∑ x_1, 28 / ‖x x_1‖) * ψ x ^ 2 + … - 216 * ψ x ^ 2 -/ ring
namespace TailH
variable {A : Finset ι} {t : ℝ} {S : ι × ι → ι × ι → ℝ} (D : TailH o T A t S κ)
def be (i j : Fin 12) (F : BB) (K : κ) : BB := ∑ p, D.b K p • U2 D.H.O i j F p
lemma be_v (K) : (D.be i j F K).v x = Bu D.b (fun p => (U2 D.H.O i j F p).v x) K := by simp only [be, Bu, v_sum, v_smul]
lemma be_i (K) : Ind i (D.be i j F K) := .sum fun _ => ind_An.smul _
lemma be_j (n : i ≠ j) (K) : Ind j (D.be i j F K) := .sum fun _ => (ind_An.an n.symm).smul _
def cc (K J : κ) (z : Space × Space) : ℝ := ∫ x, D.γ K (x, z.1) * D.w J (x, z.2)
lemma cd (K J) : Dom mm (D.cc K J) := ker_dom (D.dγ K) (D.dw J)
def XX (j k : Fin 12) (p q : κ → BB) : BB := ∑ K, ∑ J, at2 j k (D.cd K J) * (p K * q J)
lemma c_symm (K J) : at2 j k (D.cd K J) = at2 k j (D.cd J K) := by
  ext x; simp only [at2_v, cc]; /-> x : Cf  ⊢ (∫ (x_1 : Space), D.γ K (x_1, x j) * D.w J (x_1, x k)) / (mn (x j) * mn (x k)) = (∫ (x_1 : Space), D.γ J (x_1, x k) * D.w K (x_1, x j)) / (mn (x k) * mn (x j)) -/ rw [(D.dq K _).symm D.H.O D.H.s (D.dq J _), mul_comm]
lemma XX_symm (p q) : D.XX j k p q = D.XX k j q p := by
  rw [XX, sum_comm]; /-> ⊢ ∑ y, ∑ x, at2 j k ⋯ * (p x * q y) = D.XX k j q p -/ exact sum_congr rfl fun _ _ => sum_congr rfl fun _ _ => by rw [c_symm]; /-> x✝³ : κ;  x✝² : x✝³ ∈ univ;  x✝¹ : κ;  x✝ : x✝¹ ∈ univ  ⊢ at2 k j ⋯ * (p x✝¹ * q x✝³) = at2 k j ⋯ * (q x✝³ * p x✝¹) -/ ring
lemma c_orth (n : j ≠ k) (K J) (a) (ha : a ∈ A) : An k (D.H.O.d a) (at2 j k (D.cd K J)) = 0 := by
  ext x; simp only [An_v, at2_v, update_self, update_of_ne n, v_zero, cc]
  --> x : Cf
  --> ⊢ ∫ (y : Space), o a y * (mn y * ((∫ (x_1 : Space), D.γ K (x_1, x j) * D.w J (x_1, y)) / (mn (x j) * mn y))) = 0
  have i0 := ((D.dq K (x j)).hi D.H.O (Dom.refl m0_cont.measurable)).1
  --> i0 : Integrable (fun x_1 => D.γ K (x_1, x j) * m0 x_1) volume
  have i : Integrable (fun z : Space × Space => D.γ K (z.1, x j) * o a z.2 * D.w J z) (volume.prod volume) :=
    (D.dw J).mul_int (Measurable.aestronglyMeasurable (by have := (D.dγ K).meas; have := (D.H.O.d a).meas; /-> this✝ : Measurable (D.γ K);  this : Measurable (o a)  ⊢ Measurable fun z => D.γ K (z.1, x j) * o a z.2 -/ fun_prop))
      ((i0.mul_prod ((D.H.O.d a).ip (Dom.refl m1_meas))).congr (ae_of_all _ fun z => by dsimp only; /-> z : Space × Space  ⊢ D.γ K (z.1, x j) * m0 z.1 * (o a z.2 * m1 z.2) = D.γ K (z.1, x j) * o a z.2 * (m0 z.1 * m1 z.2) -/ ring))
  have e := (integral_prod _ i).symm.trans (integral_prod_symm _ i)
  --> e : ∫ (x_1 : Space) (y : Space), D.γ K ((x_1, y).1, x j) * o a (x_1, y).2 * D.w J (x_1, y) = ∫ (y : Space) (x_1 : Space), D.γ K ((x_1, y).1, x j) * o a (x_1, y).2 * D.w J (x_1, y)
  rw [integral_eq_zero_of_ae (by
    --> ⊢ (fun x_1 => ∫ (y : Space), D.γ K ((x_1, y).1, x j) * o a (x_1, y).2 * D.w J (x_1, y)) =ᵐ[volume] 0
    filter_upwards [(Set.countable_singleton (0 : Space)).ae_notMem volume] with y hy
    --> y : Space;  hy : y ∉ {0}  ⊢ ∫ (y_1 : Space), D.γ K (y, x j) * o a y_1 * D.w J (y, y_1) = 0 y
    simp only [mul_assoc, integral_const_mul, D.orth J a ha y hy]; simp)] at e
  --> e : 0 = ∫ (y : Space) (x_1 : Space), D.γ K ((x_1, y).1, x j) * o a (x_1, y).2 * D.w J (x_1, y)
  rw [← zero_div (mn (x j)), e, ← integral_div]; congr 1; ext y
  --> y : Space
  --> ⊢ … = (∫ (x_1 : Space), D.γ K ((x_1, y).1, x j) * o a (x_1, y).2 * D.w J (x_1, y)) / mn (x j)
  simp only [mul_right_comm _ (o a y), integral_mul_const]; have := mn_ne y; /-> this : mn y ≠ 0  ⊢ … = (∫ (a : Space), D.γ K (a, x j) * D.w J (a, y)) * o a y / mn (x j) -/ field_simp
lemma XX_drop (n : j ≠ k) (p) {q : κ → BB} (h : ∀ K, Ind k (q K)) : Im (D.XX j k (fun K => Qp D.H.O A k (p K)) q) = Im (D.XX j k p q) := by
  simp only [XX, map_sum, Qp_drop D.H.O A (D.c_orth n _ _) (h _)]
lemma XX_v (p q : κ → BB) (c d : ℝ) : c * d * (D.XX j k p q).v x = ∑ K, ∑ J, (∫ y, D.γ K (y, x j) * D.w J (y, x k)) * (c * (p K).v x / mn (x j) * (d * (q J).v x / mn (x k))) := by
  simp only [XX, v_sum, v_mul, at2_v, mul_sum, cc]; /-> ⊢ ∑ x_1, ∑ i, c * d * ((∫ (x_2 : Space), D.γ x_1 (x_2, x j) * D.w i (x_2, x k)) / (mn (x j) * mn (x k)) * ((p x_1).v x * (q i).v x)) = … -/ exact sum_congr rfl fun _ _ => sum_congr rfl fun _ _ => by ring
lemma XX_le (j k) (p q : κ → BB) : 2 * Im (D.XX j k p q) ≤ Im (D.XX j j p p) + Im (D.XX k k q q) := by
  rw [← map_add, ← smul_eq_mul, ← map_smul]; refine Im_mono fun x => ?_
  --> x : Cf  ⊢ (2 • D.XX j k p q).v x ≤ (D.XX j j p p + D.XX k k q q).v x
  have := D.H.pos (Dq.sum D.H.O univ (D.dq · (x j)) fun K => 1 * (p K).v x / mn (x j)) (Dq.sum D.H.O univ (D.dq · (x k)) fun K => -1 * (q K).v x / mn (x k))
  --> this : 0 ≤ ((∫ (x_1 : Space), (∑ n, 1 * (p n).v x / mn (x j) * D.γ n (x_1, x j)) * ∑ n, 1 * (p n).v x / mn (x j) * D.w n (x_1, x j)) + 2 * ∫ (x_1 : Space), (∑ n, 1 * (p n).v x / mn (x j) * D.γ n (x_1, x j)) * ∑ n, -1 * (q n).v x / mn (x k) * D.w n (x_1, x k)) + ∫ (x_1 : Space), (∑ n, -1 * (q n).v x / mn (x k) * D.γ n (x_1, x k)) * ∑ n, -1 * (q n).v x / mn (x k) * D.w n (x_1, x k)
  rw [Dq.ss D.H.O univ (D.dq · (x j)) (D.dq · (x j)), Dq.ss D.H.O univ (D.dq · (x j)) (D.dq · (x k)), Dq.ss D.H.O univ (D.dq · (x k)) (D.dq · (x k)), ← XX_v, ← XX_v, ← XX_v] at this
  --> this : 0 ≤ 1 * 1 * (D.XX j j p p).v x + 2 * (1 * -1 * (D.XX j k p q).v x) + -1 * -1 * (D.XX k k q q).v x
  rw [v_smul, v_add]; /-> ⊢ 2 * (D.XX j k p q).v x ≤ (D.XX j j p p).v x + (D.XX k k q q).v x -/ linarith
lemma XX_diag {p : κ → BB} (h : ∀ K, Ind j (p K)) : Im (D.XX j j p p) = Im (QB D.C p) := by
  simp only [XX, QB, map_sum]; refine sum_congr rfl fun K _ => sum_congr rfl fun J _ => ?_
  --> K : κ;  x✝¹ : K ∈ univ;  J : κ;  x✝ : J ∈ univ
  --> ⊢ Im (at2 j j ⋯ * (p K * p J)) = Im (D.C K J • (p K * p J))
  rw [← Im_Ex j, Ex_mul ((h K).mul (h J))]; congr 1; ext x; rw [v_mul, v_smul]; congr 1
  --> x : Cf  ⊢ ((Ex j) (at2 j j ⋯)).v x = D.C K J
  rw [← D.eC, Measure.volume_eq_prod, integral_prod_symm _ ((D.dγ K).swi ((D.dw J).trans (m0_m1.tens (Dom.refl m1_meas)))), Ex_v]
  --> ⊢ ∫ (y : Space), mn y ^ 2 * (at2 j j ⋯).v (update x j y) = ∫ (y : Space) (x : Space), D.γ K (x, y) * D.w J (x, y)
  congr 1; ext y; have := mn_ne y; simp only [at2_v, update_self, cc]; /-> y : Space;  this : mn y ≠ 0  ⊢ mn y ^ 2 * ((∫ (x : Space), D.γ K (x, y) * D.w J (x, y)) / (mn y * mn y)) = ∫ (x : Space), D.γ K (x, y) * D.w J (x, y) -/ field_simp
def YY (F : BB) (i j k : Fin 12) : ℝ := t * Im (Qp D.H.O A k F * Qp D.H.O A k F) + Im (QB D.C2 (D.be i j F))
def ZZ (F : BB) (i j k : Fin 12) : ℝ := Im (QB D.C fun K => Qp D.H.O A k (D.be i j F K))
lemma C_le (n : i ≠ j) (a : i ≠ k) (b : j ≠ k) : D.ZZ F i j k + D.ZZ F j i k ≤ D.YY F i j k + D.YY F j i k := by
  have e {i j} (a : i ≠ k) (b : j ≠ k) : (fun K => Qp D.H.O A k (D.be i j F K)) = D.be i j (Qp D.H.O A k F) := by
    funext K; /-> K : κ  ⊢ (Qp ⋯ A k) (D.be i j F K) = D.be i j ((Qp ⋯ A k) F) K -/ simp only [be, U2, map_sum, map_smul, An_Qp _ _ a, An_Qp _ _ b]
  have h2 := QB_Qp (M := D.C2) (U := D.be i j F) (j := k) D.H.O A
  --> h2 : Im (QB D.C2 fun a => (Qp ⋯ A k) (D.be i j F a)) = Im (QB D.C2 (D.be i j F)) - ∑ p ∈ A, Im (QB D.C2 fun a => (An k ⋯) (D.be i j F a))
  have h2' := QB_Qp (M := D.C2) (U := D.be j i F) (j := k) D.H.O A
  --> h2' : Im (QB D.C2 fun a => (Qp ⋯ A k) (D.be j i F a)) = Im (QB D.C2 (D.be j i F)) - ∑ p ∈ A, Im (QB D.C2 fun a => (An k ⋯) (D.be j i F a))
  unfold ZZ YY
  --> ⊢ Im (QB D.C fun K => (Qp ⋯ A k) (D.be i j F K)) + Im (QB D.C fun K => (Qp ⋯ A k) (D.be j i F K)) ≤ t * Im ((Qp ⋯ A k) F * (Qp ⋯ A k) F) + Im (QB D.C2 (D.be i j F)) + (t * Im ((Qp ⋯ A k) F * (Qp ⋯ A k) F) + Im (QB D.C2 (D.be j i F)))
  rw [e a b] at h2 ⊢; rw [e b a] at h2' ⊢; generalize Qp D.H.O A k F = G at *
  --> G : BB;  e : ∀ {i j : Fin 12}, i ≠ k → j ≠ k → (fun K => (Qp ⋯ A k) (D.be i j F K)) = D.be i j G
  --> h2 : Im (QB D.C2 (D.be i j G)) = Im (QB D.C2 (D.be i j F)) - ∑ p ∈ A, Im (QB D.C2 fun a => (An k ⋯) (D.be i j F a))
  --> h2' : Im (QB D.C2 (D.be j i G)) = Im (QB D.C2 (D.be j i F)) - ∑ p ∈ A, Im (QB D.C2 fun a => (An k ⋯) (D.be j i F a))
  --> ⊢ Im (QB D.C (D.be i j G)) + Im (QB D.C (D.be j i G)) ≤ t * Im (G * G) + Im (QB D.C2 (D.be i j F)) + (t * Im (G * G) + Im (QB D.C2 (D.be j i F)))
  have h1 := Im_mono (F := QB D.C (D.be i j G) + QB D.C (D.be j i G)) (G := (2 * t) • ∑ p, U2 D.H.O i j G p * U2 D.H.O i j G p + QB D.C2 (D.be i j G) + QB D.C2 (D.be j i G)) fun x => by
    --> x : Cf
    --> ⊢ (QB D.C (D.be i j G) + QB D.C (D.be j i G)).v x ≤ ((2 * t) • ∑ p, U2 ⋯ i j G p * U2 ⋯ i j G p + QB D.C2 (D.be i j G) + QB D.C2 (D.be j i G)).v x
    have s (p : ι × ι) : U2 D.H.O j i G p = U2 D.H.O i j G p.swap := by simp only [U2, An_comm n, Prod.fst_swap, Prod.snd_swap]
    simp only [QB_v, be_v, v_add, v_smul, v_sum, v_mul, s]; /-> ⊢ ((QF D.C fun a => Bu D.b (fun p => (U2 ⋯ i j G p).v x) a) + QF D.C fun a => Bu D.b (fun p => (U2 ⋯ i j G p.swap).v x) a) ≤ (2 * t * ∑ a, (U2 ⋯ i j G a).v x * (U2 ⋯ i j G a).v x + QF D.C2 fun a => Bu D.b (fun p => (U2 ⋯ i j G p).v x) a) + QF D.C2 fun a => Bu D.b (fun p => (U2 ⋯ i j G p.swap).v x) a -/ exact D.hC fun p => (U2 D.H.O i j G p).v x
  --> h1 : Im (QB D.C (D.be i j G) + QB D.C (D.be j i G)) ≤ Im ((2 * t) • ∑ p, U2 ⋯ i j G p * U2 ⋯ i j G p + QB D.C2 (D.be i j G) + QB D.C2 (D.be j i G))
  simp only [map_add, map_smul, map_sum, smul_eq_mul] at h1
  --> h1 : Im (QB D.C (D.be i j G)) + Im (QB D.C (D.be j i G)) ≤ 2 * t * ∑ x, Im (U2 ⋯ i j G x * U2 ⋯ i j G x) + Im (QB D.C2 (D.be i j G)) + Im (QB D.C2 (D.be j i G))
  have h3 : ∑ p, Im (U2 D.H.O i j G p * U2 D.H.O i j G p) ≤ Im (G * G) := by
    rw [Fintype.sum_prod_type_right]; /-> ⊢ ∑ y, ∑ x, Im (U2 ⋯ i j G (x, y) * U2 ⋯ i j G (x, y)) ≤ Im (G * G) -/ exact (sum_le_sum fun q _ => bessel D.H.O univ i (An j (D.H.O.d q) G)).trans (bessel D.H.O univ j G)
  have h4 (i j) := sum_nonneg (s := A) fun p _ => QB_pos D.hC2 fun K => An k (D.H.O.d p) (D.be i j F K)
  --> h4 : ∀ (i j : Fin 12), 0 ≤ ∑ i_1 ∈ A, Im (QB D.C2 fun K => (An k ⋯) (D.be i j F K))
  nlinarith [D.t0, h4 i j, h4 j i]
def AA (F : BB) (i j k : Fin 12) : ℝ := if i = k ∨ j = k then 0 else (D.ZZ F i j k - D.YY F i j k) / 2
def YA (F : BB) (i j k : Fin 12) : ℝ := D.YY F i j k + (D.AA F i j k - D.AA F j i k)
lemma C_le' (n : i ≠ j) (a : i ≠ k) (b : j ≠ k) : D.ZZ F i j k ≤ D.YA F i j k := by
  simp only [YA, AA, a, b, or_self, if_false]; /-> ⊢ D.ZZ F i j k ≤ D.YY F i j k + ((D.ZZ F i j k - D.YY F i j k) / 2 - (D.ZZ F j i k - D.YY F j i k) / 2) -/ linarith [D.C_le (F := F) n a b]
lemma three (a : i ≠ j) (b : i ≠ k) (c : j ≠ k) : 2 * Im (D.XX j k (D.be i j F) (D.be i k F)) ≤ D.YA F i j k + D.YA F i k j := by
  rw [← D.XX_drop c _ (D.be_j b), XX_symm, ← D.XX_drop c.symm _ fun K => (D.be_j a K).qp _ _ c, XX_symm]
  --> ⊢ 2 * Im (D.XX j k (fun K => (Qp ⋯ A k) (D.be i j F K)) fun K => (Qp ⋯ A j) (D.be i k F K)) ≤ D.YA F i j k + D.YA F i k j
  refine (D.XX_le ..).trans ?_
  --> ⊢ Im (D.XX j j … fun K => (Qp ⋯ A k) (D.be i j F K)) + Im (D.XX k k (fun K => (Qp ⋯ A j) (D.be i k F K)) fun K => (Qp ⋯ A j) (D.be i k F K)) ≤ D.YA F i j k + D.YA F i k j
  rw [D.XX_diag fun K => (D.be_j a K).qp _ _ c, D.XX_diag fun K => (D.be_j b K).qp _ _ c.symm]
  --> ⊢ Im (QB D.C fun K => (Qp ⋯ A k) (D.be i j F K)) + Im (QB D.C fun K => (Qp ⋯ A j) (D.be i k F K)) ≤ D.YA F i j k + D.YA F i k j
  exact add_le_add (D.C_le' a b c) (D.C_le' b a c.symm)
def CC (F : BB) (i j : Fin 12) : BB := QB D.C (D.be i j F) + (10 : ℝ) • QB D.C2 (D.be i j F)
lemma three_sum (F i) : ∑ j ∈ univ.erase i, ∑ k ∈ univ.erase i, Im (D.XX j k (D.be i j F) (D.be i k F)) ≤
    ∑ j ∈ univ.erase i, (Im (D.CC F i j) + 10 * t * Im (Qp D.H.O A j F * Qp D.H.O A j F) + (∑ k, D.AA F i j k - ∑ k, D.AA F j i k)) := by
  refine (sum_le_sum (g := fun j => ∑ k ∈ univ.erase i, (D.YA F i j k / 2 + D.YA F i k j / 2 + if j = k then Im (QB D.C (D.be i j F)) - D.YA F i j j else 0))
    fun j a => sum_le_sum fun k b => ?_).trans (le_of_eq ?_)
  --> j : Fin 12;  a : j ∈ univ.erase i;  k : Fin 12;  b : k ∈ univ.erase i
  --> ⊢ … ≤ D.YA F i j k / 2 + D.YA F i k j / 2 + if j = k then Im (QB D.C (D.be i j F)) - D.YA F i j j else 0
  · have a := (ne_of_mem_erase a).symm
    --> a : i ≠ j
    split_ifs with c
    --> c : j = k  ⊢ … ≤ D.YA F i j k / 2 + D.YA F i k j / 2 + (Im (QB D.C (D.be i j F)) - D.YA F i j j)
    · subst c; rw [D.XX_diag (D.be_j a)]; /-> b : j ∈ univ.erase i  ⊢ Im (QB D.C (D.be i j F)) ≤ D.YA F i j j / 2 + D.YA F i j j / 2 + (Im (QB D.C (D.be i j F)) - D.YA F i j j) -/ linarith
    --> c : ¬j = k  ⊢ Im (D.XX j k (D.be i j F) (D.be i k F)) ≤ D.YA F i j k / 2 + D.YA F i k j / 2 + 0
    · linarith [D.three (F := F) a (ne_of_mem_erase b).symm c]
  --> ⊢ ∑ i_1 ∈ univ.erase i, ∑ k ∈ univ.erase i, (D.YA F i i_1 k / 2 + D.YA F i k i_1 / 2 + if i_1 = k then Im (QB D.C (D.be i i_1 F)) - D.YA F i i_1 i_1 else 0) = …
  · conv_lhs => simp only [sum_add_distrib]
    --> ⊢ (∑ x ∈ univ.erase i, ∑ x_1 ∈ univ.erase i, D.YA F i x x_1 / 2 + ∑ x ∈ univ.erase i, ∑ x_1 ∈ univ.erase i, D.YA F i x_1 x / 2 + ∑ x ∈ univ.erase i, ∑ x_1 ∈ univ.erase i, if x = x_1 then Im (QB D.C (D.be i x F)) - D.YA F i x x else 0) = …
    rw [sum_comm (f := fun j k => D.YA F i k j / 2)]
    --> ⊢ (… + ∑ y ∈ univ.erase i, ∑ x ∈ univ.erase i, D.YA F i y x / 2 + …) = …
    simp only [← sum_div, add_halves]
    --> ⊢ (∑ i_1 ∈ univ.erase i, ∑ i_2 ∈ univ.erase i, D.YA F i i_1 i_2 + …) = …
    rw [sum_congr rfl fun j h => sum_ite_eq_of_mem (univ.erase i) j (fun _ => Im (QB D.C (D.be i j F)) - D.YA F i j j) h]
    --> ⊢ … + ∑ j ∈ univ.erase i, (Im (QB D.C (D.be i j F)) - D.YA F i j j) = …
    have z1 (i j) : D.AA F i j j = 0 := by simp [AA]
    have z2 (i j) : D.AA F i j i = 0 := by simp [AA]
    simp only [YA, YY, CC, map_add, map_smul, smul_eq_mul, sum_add_distrib, sum_sub_distrib, off_const, ← mul_sum, z1, z2, fun j => sum_erase univ (z1 j i), fun j => sum_erase univ (z2 i j)]; ring
def Gm (h : Test ψ) (i j : Fin 12) (x : Cf) : ℝ := ∑ K, M2 i j x * (D.be i j (toB h) K).v x * D.γ K (x i, x j) * ψ x
lemma Gm_int (h : Test ψ) (n : i ≠ j) : Integrable (D.Gm h i j) := by
  refine integrable_finset_sum _ fun K _ => ?_
  --> K : κ;  x✝ : K ∈ univ
  --> ⊢ Integrable (fun a => M2 i j a * (D.be i j (toB h) K).v a * D.γ K (a i, a j) * ψ a) volume
  have := int2 n (g := fun z => D.γ K z / (mn z.1 * mn z.2)) (by have := (D.dγ K).meas; /-> this : Measurable (D.γ K)  ⊢ Measurable fun z => D.γ K z / (mn z.1 * mn z.2) -/ fun_prop)
    (((D.dγ K).swi (mn_dom.tens mn_dom)).congr (ae_of_all _ fun z => by have := mn_ne z.1; have := mn_ne z.2; dsimp only; /-> z : Space × Space;  this✝ : mn z.1 ≠ 0;  this : mn z.2 ≠ 0  ⊢ D.γ K z * (mn z.1 * mn z.2) = mn z.1 ^ 2 * mn z.2 ^ 2 * (D.γ K z / (mn z.1 * mn z.2)) -/ field_simp))
  --> this : Integrable (fun x => MM x ^ 2 * (D.γ K (x i, x j) / (mn (x i, x j).1 * mn (x i, x j).2))) volume
  exact ((D.be i j (toB h) K * toB h).bd.bint this).congr (ae_of_all _ fun x => by dsimp only; rw [toB_v h x, v_mul, M2]; /-> x : Cf  ⊢ MM x ^ 2 * (D.γ K (x i, x j) / (mn (x i) * mn (x j))) * ((D.be i j (toB h) K).v x * (toB h).v x) = MM x / (mn (x i) * mn (x j)) * (D.be i j (toB h) K).v x * D.γ K (x i, x j) * (MM x * (toB h).v x) -/ ring)
lemma step1 (h : Test ψ) (i) : Im (QB T (fun p => An i (D.H.O.d p) (toB h)) - ∑ j ∈ univ.erase i, ∑ k ∈ univ.erase i, D.XX j k (D.be i j (toB h)) (D.be i k (toB h))) ≤
    (∫ x, Hf ψ i x) + 2 * ∑ j ∈ univ.erase i, ∫ x, D.Gm h i j x := by
  have I := (HI.of (Hf_int h i)).add ((HI.sum (s := univ.erase i) fun j a => HI.of (D.Gm_int h (ne_of_mem_erase a).symm)).smul 2)
  --> I : HI (fun x => Hf ψ i x + 2 * ∑ i_1 ∈ univ.erase i, D.Gm h i i_1 x) ((∫ (x : Cf), Hf ψ i x) + 2 * ∑ i_1 ∈ univ.erase i, ∫ (x : Cf), D.Gm h i i_1 x)
  rw [← I.2]
  --> ⊢ … ≤ ∫ (x : Cf), (fun x => Hf ψ i x + 2 * ∑ i_1 ∈ univ.erase i, D.Gm h i i_1 x) x
  refine le1 (i := i) ((Ind.qb fun _ => ind_An).sub fun x y => ?_) I.1 fun x => ?_
  --> x : Fin 12 → Space;  y : Space
  --> ⊢ (∑ j ∈ univ.erase i, …).v (update x i y) = (∑ j ∈ univ.erase i, ∑ k ∈ univ.erase i, D.XX j k (D.be i j (toB h)) (D.be i k (toB h))).v x
  · simp only [v_sum]; refine sum_congr rfl fun j a => sum_congr rfl fun k b => ?_
    --> j : Fin 12;  a : j ∈ univ.erase i;  k : Fin 12;  b : k ∈ univ.erase i
    --> ⊢ (D.XX j k (D.be i j (toB h)) (D.be i k (toB h))).v (update x i y) = (D.XX j k (D.be i j (toB h)) (D.be i k (toB h))).v x
    simp only [XX, v_sum, v_mul, at2_v, update_of_ne (ne_of_mem_erase a), update_of_ne (ne_of_mem_erase b), D.be_i _ _ _]
  --> x : Cf
  --> ⊢ (MM x / mn (x i)) ^ 2 * ….v x ≤ ∫ (y : Space), Hf ψ i (update x i y) + 2 * ∑ i_1 ∈ univ.erase i, D.Gm h i i_1 (update x i y)
  have tu : Test fun y => ψ (update x i y) := by simpa only [Slice.one_put] using (Slice.one i).test h x
  obtain ⟨δ, b, e⟩ := test_dq (T := T) D.H.O tu
  --> δ : Space → ℝ;  b : Dq o T (fun y => ψ (update x i y)) δ
  --> e : ∫ (x_1 : Space), δ x_1 * ψ (update x i x_1) = (form₁ Vn (fun y => ψ (update x i y)) fun y => ψ (update x i y)) - QF T fun a => ∫ (x_1 : Space), o a x_1 * ψ (update x i x_1)
  have d (n : Fin 12 × κ) := D.dq n.2 (x n.1)
  --> d : ∀ (n : Fin 12 × κ), Dq o T (fun x_1 => D.w n.2 (x_1, x n.1)) fun x_1 => D.γ n.2 (x_1, x n.1)
  have a := Dq.sum D.H.O (univ.erase i ×ˢ univ) d fun n => MM x / mn (x i) * (D.be i n.1 (toB h) n.2).v x / mn (x n.1)
  --> a : Dq o T (fun x_1 => ∑ n ∈ univ.erase i ×ˢ univ, MM x / mn (x i) * (D.be i n.1 (toB h) n.2).v x / mn (x n.1) * D.w n.2 (x_1, x n.1)) fun x_1 => ∑ n ∈ univ.erase i ×ˢ univ, MM x / mn (x i) * (D.be i n.1 (toB h) n.2).v x / mn (x n.1) * D.γ n.2 (x_1, x n.1)
  have p := D.H.pos a b
  rw [e, Dq.ss D.H.O _ d d] at p
  simp only [toB_An h (D.H.O.d _), QF_smul] at p
  rw [(((test_form tu tu).add ((HI.of (a.hi D.H.O b.dom).1).smul 2)).congr (g := fun y => Hf ψ i (update x i y) + 2 * ∑ j ∈ univ.erase i, D.Gm h i j (update x i y)) (fun y => ?_) rfl).2]
  --> ⊢ … ≤ (form₁ Vn (fun y => ψ (update x i y)) fun y => ψ (update x i y)) + 2 * ∫ (x_1 : Space), (∑ n ∈ univ.erase i ×ˢ univ, MM x / mn (x i) * (D.be i n.1 (toB h) n.2).v x / mn (x n.1) * D.γ n.2 (x_1, x n.1)) * ψ (update x i x_1)
  · refine le_of_sub_nonneg (p.trans_eq ?_)
    rw [v_sub, QB_v, mul_sub, show ∀ a b c d : ℝ, a + b - (c - d) = d + b + (a - c) by intros; /-> ⊢ a✝ + b✝ - (c✝ - d✝) = d✝ + b✝ + (a✝ - c✝) -/ ring]
    congr 2
    --> ⊢ ∑ n ∈ univ.erase i ×ˢ univ, ∑ m ∈ univ.erase i ×ˢ univ, (∫ (x_1 : Space), D.γ n.2 (x_1, x n.1) * D.w m.2 (x_1, x m.1)) * (… * (MM x / mn (x i) * (D.be i m.1 (toB h) m.2).v x / mn (x m.1))) = (MM x / mn (x i)) ^ 2 * (∑ j ∈ univ.erase i, ∑ k ∈ univ.erase i, D.XX j k (D.be i j (toB h)) (D.be i k (toB h))).v x
    simp only [sum_product, v_sum (univ.erase i), mul_sum (univ.erase i), sq, XX_v]
    exact sum_congr rfl fun _ _ => sum_comm
  --> y : Space
  --> ⊢ Hf ψ i (update x i y) + 2 * ∑ j ∈ univ.erase i, D.Gm h i j (update x i y) = ∑ k, pd (unit k) (fun y => ψ (update x i y)) y * pd (unit k) (fun y => ψ (update x i y)) y / 2 + Vn y * (ψ (update x i y) * ψ (update x i y)) + 2 * ((∑ n ∈ univ.erase i ×ˢ univ, MM x / mn (x i) * (D.be i n.1 (toB h) n.2).v x / mn (x n.1) * D.γ n.2 (y, x n.1)) * ψ (update x i y))
  · have q (k) : pd (unit k) (fun y => ψ (update x i y)) y = pd (unitOf i k) ψ (update x i y) := by
      have := (Slice.one i).pd_put (h.smooth.differentiable (by simp)) x (unit k) y
      --> this : pd (unit k) (fun y => ψ ((Slice.one i).put x y)) y = pd ((Slice.one i).embed (unit k)) ψ ((Slice.one i).put x y)
      simp only [Slice.one_put] at this; /-> this : pd (unit k) (fun y => ψ (update x i y)) y = pd ((Slice.one i).embed (unit k)) ψ (update x i y) -/ exact this
    simp only [Hf, q, sq, update_self, sum_product, sum_mul, Gm]; congr 2
    --> ⊢ ∑ j ∈ univ.erase i, ∑ x_1, M2 i j (update x i y) * (D.be i j (toB h) x_1).v (update x i y) * D.γ x_1 (y, update x i y j) * ψ (update x i y) = ∑ x_1 ∈ univ.erase i, ∑ i_1, MM x / mn (x i) * (D.be i x_1 (toB h) i_1).v x / mn (x x_1) * D.γ i_1 (y, x x_1) * ψ (update x i y)
    refine sum_congr rfl fun j a => sum_congr rfl fun K _ => ?_
    --> j : Fin 12;  a : j ∈ univ.erase i;  K : κ;  x✝ : K ∈ univ
    --> ⊢ M2 i j (update x i y) * (D.be i j (toB h) K).v (update x i y) * D.γ K (y, update x i y j) * ψ (update x i y) = MM x / mn (x i) * (D.be i j (toB h) K).v x / mn (x j) * D.γ K (y, x j) * ψ (update x i y)
    simp only [M2, MM_up, update_self, update_of_ne (ne_of_mem_erase a), D.be_i _ _ _]; have := mn_ne y; /-> this : mn y ≠ 0  ⊢ MM x / mn (x i) * mn y / (mn y * mn (x j)) * (D.be i j (toB h) K).v x * D.γ K (y, x j) * ψ (update x i y) = … -/ field_simp
lemma step2 (h : Test ψ) (n : i ≠ j) : Im ((2 : ℝ) • QB S (U2 D.H.O i j (toB h)) + D.CC (toB h) i j + D.CC (toB h) j i) ≤
    (∫ x, ψ x ^ 2 / ‖x i - x j‖) - 2 * (∫ x, D.Gm h i j x) - 2 * ∫ x, D.Gm h j i x := by
  have I := ((HI.of (rep_int h n)).sub ((HI.of (D.Gm_int h n)).smul 2)).sub ((HI.of (D.Gm_int h n.symm)).smul 2)
  --> I : HI (fun x => ψ x ^ 2 / ‖x i - x j‖ - 2 * D.Gm h i j x - 2 * D.Gm h j i x) (((∫ (x : Cf), ψ x ^ 2 / ‖x i - x j‖) - 2 * ∫ (x : Cf), D.Gm h i j x) - 2 * ∫ (x : Cf), D.Gm h j i x)
  rw [← I.2]
  --> ⊢ … ≤ ∫ (x : Cf), (fun x => ψ x ^ 2 / ‖x i - x j‖ - 2 * D.Gm h i j x - 2 * D.Gm h j i x) x
  have c1 {i j} : Ind i (D.CC (toB h) i j) := (Ind.qb D.be_i).add ((Ind.qb D.be_i).smul _)
  have c2 {i j} (n : i ≠ j) : Ind j (D.CC (toB h) i j) := (Ind.qb (D.be_j n)).add ((Ind.qb (D.be_j n)).smul _)
  refine le2 n ((((Ind.qb fun _ => ind_An).smul _).add c1).add (c2 n.symm)) ((((Ind.qb fun _ => ind_An.an n.symm).smul _).add (c2 n)).add c1) I.1 fun x => ?_
  --> x : Cf
  --> ⊢ M2 i j x ^ 2 * ….v x ≤ ∫ (z : Space × Space), ψ (update (update x i z.1) j z.2) ^ 2 / ‖update (update x i z.1) j z.2 i - update (update x i z.1) j z.2 j‖ - 2 * D.Gm h i j (update (update x i z.1) j z.2) - 2 * D.Gm h j i (update (update x i z.1) j z.2)
  have p := D.hV (fun z => ψ (update (update x i z.1) j z.2)) ((((mn_dom.tens mn_dom).bmul ((toB h).sl2 x i j)).smul (M2 i j x)).congr fun z => by
      --> z : Space × Space
      --> ⊢ ψ (update (update x i z.1) j z.2) = M2 i j x * ((toB h).v (update (update x i z.1) j z.2) * (mn z.1 * mn z.2))
      rw [toB_v h (update _ j _), MM_up2 n]; ring) (fun p => M2 i j x * (U2 D.H.O i j (toB h) p).v x) (fun p => toB_An2 h _ _ n)
    (fun K => M2 i j x * (D.be i j (toB h) K).v x) (fun K => M2 i j x * (D.be j i (toB h) K).v x)
    (by funext K; simp only [be_v, Bu, mul_sum, mul_left_comm]) (by funext K; /-> K : κ  ⊢ M2 i j x * (D.be j i (toB h) K).v x = Bu D.b (fun p => M2 i j x * (U2 ⋯ i j (toB h) p.swap).v x) K -/ simp only [be_v, Bu, mul_sum, mul_left_comm, U2, An_comm n, Prod.fst_swap, Prod.snd_swap])
  refine le_trans (le_of_eq ?_) (p.trans_eq ?_)
  --> ⊢ … = (2 * QF S fun p => M2 i j x * (U2 ⋯ i j (toB h) p).v x) + ((QF D.C fun K => M2 i j x * (D.be i j (toB h) K).v x) + 10 * QF D.C2 fun K => M2 i j x * (D.be i j (toB h) K).v x) + ((QF D.C fun K => M2 i j x * (D.be j i (toB h) K).v x) + 10 * QF D.C2 fun K => M2 i j x * (D.be j i (toB h) K).v x)
  · simp only [QF_smul, CC, v_add, v_smul, QB_v]; ring
  --> ⊢ ∫ (z : Space × Space), … / ‖z.1 - z.2‖ - 2 * ∑ K, M2 i j x * (D.be i j (toB h) K).v x * D.γ K z * ψ (update (update x i z.1) j z.2) - 2 * ∑ K, M2 i j x * (D.be j i (toB h) K).v x * D.γ K (z.2, z.1) * ψ (update (update x i z.1) j z.2) = ∫ (z : Space × Space), ψ (update (update x i z.1) j z.2) ^ 2 / … - … - …
  · congr 1; ext z
    --> z : Space × Space  ⊢ (long)
    have e : M2 i j (update (update x i z.1) j z.2) = M2 i j x := by
      rw [M2, MM_up2 n]; simp only [update_self, update_of_ne n]; /-> ⊢ M2 i j x * (mn z.1 * mn z.2) / (mn z.1 * mn z.2) = M2 i j x -/ exact mul_div_cancel_right₀ _ (mul_ne_zero (mn_ne _) (mn_ne _))
    simp only [Gm, show M2 j i = M2 i j from funext fun x => by rw [M2, M2, mul_comm], e, update_self, update_of_ne n, D.be_i _ _ _, D.be_j n _ _ _, D.be_j n.symm _ _ _]
theorem tail_main (h : Test ψ) (h1 : ∫ x, ψ x ^ 2 = 1) :
    DD T (G1 D.H.O (toB h)) + DD S (G2 D.H.O (toB h)) - 110 * t * (12 - ∑ a ∈ A, G1 D.H.O (toB h) a a) - 216 ≤ (molecule 12 6 nuclei).energy ψ := by
  have a := sum_le_sum (s := univ) fun i _ => D.step1 h i
  --> a : ∑ i, Im ((QB T fun p => (An i ⋯) (toB h)) - ∑ j ∈ univ.erase i, ∑ k ∈ univ.erase i, D.XX j k (D.be i j (toB h)) (D.be i k (toB h))) ≤ ∑ i, ((∫ (x : Cf), Hf ψ i x) + 2 * ∑ j ∈ univ.erase i, ∫ (x : Cf), D.Gm h i j x)
  have b := sum_le_sum (s := univ) fun i _ => sum_le_sum (s := univ.erase i) fun j a => D.step2 h (ne_of_mem_erase a).symm
  --> b : ∑ i, ∑ i_1 ∈ univ.erase i, Im (2 • QB S (U2 ⋯ i i_1 (toB h)) + D.CC (toB h) i i_1 + D.CC (toB h) i_1 i) ≤ ∑ i, ∑ i_1 ∈ univ.erase i, (((∫ (x : Cf), ψ x ^ 2 / ‖x i - x i_1‖) - 2 * ∫ (x : Cf), D.Gm h i i_1 x) - 2 * ∫ (x : Cf), D.Gm h i_1 i x)
  have c := sum_le_sum (s := univ) fun i _ => D.three_sum (toB h) i
  --> c : ∑ i, ∑ j ∈ univ.erase i, ∑ k ∈ univ.erase i, Im (D.XX j k (D.be i j (toB h)) (D.be i k (toB h))) ≤ ∑ i, ∑ j ∈ univ.erase i, (Im (D.CC (toB h) i j) + 10 * t * Im ((Qp ⋯ A j) (toB h) * (Qp ⋯ A j) (toB h)) + (∑ k, D.AA (toB h) i j k - ∑ k, D.AA (toB h) j i k))
  simp only [map_add, map_sub, map_sum, map_smul, smul_eq_mul, sum_add_distrib, sum_sub_distrib, ← mul_sum] at a b c
  --> a : ∑ x, Im (QB T fun p => (An x ⋯) (toB h)) - ∑ x, ∑ x_1 ∈ univ.erase x, ∑ x_2 ∈ univ.erase x, Im (D.XX x_1 x_2 (D.be x x_1 (toB h)) (D.be x x_2 (toB h))) ≤ (∑ x, ∫ (x_1 : Cf), Hf ψ x x_1) + 2 * ∑ i, …
  --> b : 2 * ∑ i, ∑ i_1 ∈ univ.erase i, Im (QB S (U2 ⋯ i i_1 (toB h))) + ∑ x, ∑ x_1 ∈ univ.erase x, Im (D.CC (toB h) x x_1) + ∑ x, ∑ x_1 ∈ univ.erase x, Im (D.CC (toB h) x_1 x) ≤ ((∑ x, ∑ x_1 ∈ univ.erase x, ∫ (x_2 : Cf), ψ x_2 ^ 2 / ‖x_2 x - x_2 x_1‖) - 2 * ∑ i, ∑ i_1 ∈ univ.erase i, ∫ (x : Cf), D.Gm h i i_1 x) - 2 * ∑ i, ∑ i_1 ∈ univ.erase i, ∫ (x : Cf), D.Gm h i_1 i x
  --> c : … ≤ ∑ x, ∑ x_1 ∈ univ.erase x, Im (D.CC (toB h) x x_1) + 10 * t * ∑ i, ∑ i ∈ univ.erase i, Im ((Qp ⋯ A i) (toB h) * (Qp ⋯ A i) (toB h)) + (∑ x, ∑ x_1 ∈ univ.erase x, ∑ k, D.AA (toB h) x x_1 k - ∑ x, ∑ x_1 ∈ univ.erase x, ∑ k, D.AA (toB h) x_1 x k)
  rw [off_comm fun i j => Im (D.CC (toB h) i j), off_comm fun i j => ∫ x, D.Gm h i j x] at b
  --> b : … + ∑ i, ∑ j ∈ univ.erase i, Im (D.CC (toB h) i j) ≤ … - 2 * ∑ i, ∑ j ∈ univ.erase i, ∫ (x : Cf), D.Gm h i j x
  rw [off_snd, off_comm fun i j => ∑ k, D.AA (toB h) i j k] at c
  --> c : … ≤ … + 10 * t * (11 * ∑ i, …) + (… - ∑ i, ∑ j ∈ univ.erase i, ∑ k, D.AA (toB h) i j k)
  simp only [Qp_Qp, toB_sq, h1, sum_sub_distrib] at c
  --> c : … ≤ … + 10 * t * (11 * (∑ x, 1 - ∑ x, ∑ a ∈ A, Im ((An x ⋯) (toB h) * (An x ⋯) (toB h)))) + …
  rw [sum_comm (t := A), show ∑ _i : Fin 12, (1 : ℝ) = 12 by simp] at c
  --> c : … ≤ … + 10 * t * (11 * (12 - ∑ y ∈ A, ∑ x, …)) + …
  rw [energy_split h, DD_G1, DD_G2, h1]; simp only [G1]; /-> ⊢ ∑ i, Im (QB T fun p => (An i ⋯) (toB h)) + ∑ i, ∑ j ∈ univ.erase i, Im (QB S (U2 ⋯ i j (toB h))) - 110 * t * (12 - ∑ a ∈ A, ∑ i, Im ((An i ⋯) (toB h) * (An i ⋯) (toB h))) - 216 ≤ ((∑ i, ∫ (x : Cf), Hf ψ i x) + 1 / 2 * ∑ i, ∑ j ∈ univ.erase i, ∫ (x : Cf), ψ x ^ 2 / ‖x i - x j‖) - 216 * 1 -/ linarith
end TailH
lemma lift_le (O : ON o) (h1 : Im (F * F) = 1) {K : ι → ι → ℝ} {a : ℝ} (a0 : 0 ≤ a) (hK : ∀ u, 0 ≤ QF (fun p q => K p q + if p = q then a else 0) u) :
    DD K (fun p q => ∑ r, G2 O F (p, r) (q, r)) ≤ 11 * (DD K (G1 O F) + a * (12 - ∑ p, G1 O F p p)) := by
  have key (i j) (n : i ≠ j) : ∑ r, Im (QB K fun p => U2 O i j F (p, r)) ≤ Im (QB K fun p => An i (O.d p) F) + a * (1 - ∑ p, Im (An j (O.d p) F * An j (O.d p) F)) := by
    have p := QB_pos hK fun p => An i (O.d p) (Qp O univ j F)
    --> p : 0 ≤ Im (QB (fun p q => K p q + if p = q then a else 0) fun p => (An i ⋯) ((Qp O univ j) F))
    rw [Im_QB] at p; simp only [add_mul, sum_add_distrib, ite_mul, zero_mul, sum_ite_eq, mem_univ, if_true, ← mul_sum] at p
    --> p : 0 ≤ ∑ x, ∑ x_1, K x x_1 * Im ((An i ⋯) ((Qp O univ j) F) * (An i ⋯) ((Qp O univ j) F)) + a * ∑ i_1, Im ((An i ⋯) ((Qp O univ j) F) * (An i ⋯) ((Qp O univ j) F))
    have q := mul_le_mul_of_nonneg_left (bessel O univ i (Qp O univ j F)) a0
    --> q : a * ∑ a, Im ((An i ⋯) ((Qp O univ j) F) * (An i ⋯) ((Qp O univ j) F)) ≤ a * Im ((Qp O univ j) F * (Qp O univ j) F)
    have r := QB_Qp (M := K) (U := fun p => An i (O.d p) F) (j := j) O univ
    --> r : Im (QB K fun a => (Qp O univ j) ((An i ⋯) F)) = Im (QB K fun p => (An i ⋯) F) - ∑ p, Im (QB K fun a => (An j ⋯) ((An i ⋯) F))
    rw [Im_QB] at r; simp only [← An_Qp O univ n, ← An_comm n] at r
    --> r : ∑ x, ∑ x_1, K x x_1 * Im ((An i ⋯) ((Qp O univ j) F) * (An i ⋯) ((Qp O univ j) F)) = Im (QB K fun p => (An i ⋯) F) - ∑ x, Im (QB K fun a => (An i ⋯) ((An j ⋯) F))
    rw [Qp_Qp, h1] at q; simp only [U2]; /-> q : … ≤ a * (1 - ∑ a, Im ((An j ⋯) F * (An j ⋯) F))  ⊢ ∑ r, Im (QB K fun p => (An i ⋯) ((An j ⋯) F)) ≤ … -/ linarith
  have b := sum_le_sum (s := univ) fun i _ => sum_le_sum (s := univ.erase i) fun j a => key i j (ne_of_mem_erase a).symm
  --> b : ∑ i, ∑ i_1 ∈ univ.erase i, ∑ r, Im (QB K fun p => U2 O i i_1 F (p, r)) ≤ ∑ i, ∑ i_1 ∈ univ.erase i, (Im (QB K fun p => (An i ⋯) F) + a * (1 - ∑ p, Im ((An i_1 ⋯) F * (An i_1 ⋯) F)))
  simp only [sum_add_distrib] at b; rw [off_snd] at b
  --> b : … ≤ ∑ x, ∑ x_1 ∈ univ.erase x, Im (QB K fun p => (An x ⋯) F) + 11 * ∑ i, a * (1 - ∑ p, Im ((An i ⋯) F * (An i ⋯) F))
  simp only [off_const, ← mul_sum, sum_sub_distrib] at b
  --> b : … ≤ 11 * ∑ i, Im (QB K fun p => (An i ⋯) F) + 11 * (a * (∑ x, 1 - ∑ x, ∑ p, Im ((An x ⋯) F * (An x ⋯) F)))
  rw [← DD_G1 O, show ∑ _i : Fin 12, (1 : ℝ) = 12 by simp, sum_comm (f := fun j p => Im (An j (O.d p) F * An j (O.d p) F))] at b
  --> b : … ≤ 11 * DD K (G1 O F) + 11 * (a * (12 - ∑ y, ∑ x, Im ((An x ⋯) F * (An x ⋯) F)))
  rw [mul_add]; refine le_trans (le_of_eq ?_) b
  --> ⊢ … = ∑ i, ∑ i_1 ∈ univ.erase i, ∑ r, Im (QB K fun p => U2 O i i_1 F (p, r))
  simp only [G2, DD_sum]; rw [sum_comm]; refine sum_congr rfl fun i _ => ?_
  --> i : Fin 12;  x✝ : i ∈ univ
  --> ⊢ (∑ x, ∑ i_1 ∈ univ.erase i, DD K fun a b => Im (U2 O i i_1 F (a, x) * U2 O i i_1 F (b, x))) = …
  rw [sum_comm]; /-> ⊢ (∑ y ∈ univ.erase i, ∑ x, DD K fun a b => Im (U2 O i y F (a, x) * U2 O i y F (b, x))) = … -/ simp only [DD, Im_QB]
end
end NI
end

-- Module Bas
def Bas.Facts : Prop :=
  (∀ «w» : ℕ, «w» < (2 : ℕ) → (∀ «l» : ℕ, «l» < Numerics.«cgA» → (∀ «k» : ℕ, «k» < (Numerics.«baCnt» «w» «l») → ((0 : ℝ) < (Numerics.«baS» «k» «w» «l» «k» «k»))))) ∧
  (((((2 : ℕ) * (Numerics.«baDeg» (0 : ℕ))) + (4 : ℕ)) ≤ (Numerics.«gsz» (2 : ℕ))) ∧ ((((2 : ℕ) * … (the rest restates the numerics in Lean)
section
namespace NI
open Finset MeasureTheory Real QM Filter Topology Numerics
noncomputable section
variable {z l g w : ℕ} {d : ℤ} {φ : ℝ → ℝ}
def Jf (y l n : ℕ) (r : ℝ) : ℝ := ∑ j ∈ range (n + 1), baC y l n j * (ss r ^ (baAl y l + j) * tt r ^ (baBe y l + (n - j)))
lemma Jf_val (z y l n g) : Jf y l n (qR z g) = baB z y l n g := rfl
lemma Jf_cl {y l n d : ℕ} (h : n < baN y l d) : Cl d (baAl y l) (baBe y l) (Jf y l n) :=
  Sp.sum fun j hj => ((cl_mon _ _).mono (by have := mem_range.1 hj; unfold baN at h; omega)).smul _
lemma Hr_val (hz : 0 < z) (h : Cl (gsz z) 0 2 φ) (hg : g < gsz z) : Hr l φ (qR z g) = ∑ k ∈ range (gsz z), baH z l g k * φ (qR z k) := by
  simp only [baH, add_mul _ (ite _ _ _), sum_add_distrib, ite_mul, zero_mul, sum_ite_eq, mem_range, hg, if_true, Hr, quadD2 hz h hg]
  --> ⊢ (-∑ g_1 ∈ range (gsz z), qD2 z g g_1 * φ (qR z g_1)) / 2 + (↑l * (↑l + 1) / (2 * qR z g ^ 2) + 18 - 28 / qR z g) * φ (qR z g) = ∑ x ∈ range (gsz z), -qD2 z g x / 2 * φ (qR z x) + (↑l * (↑l + 1) / (2 * qR z g ^ 2) + 18 - 28 / qR z g) * φ (qR z g)
  congr 1; rw [← sum_neg_distrib, sum_div]; /-> ⊢ ∑ i ∈ range (gsz z), -(qD2 z g i * φ (qR z i)) / 2 = ∑ x ∈ range (gsz z), -qD2 z g x / 2 * φ (qR z x) -/ sring
def Rf (w l i : ℕ) (r : ℝ) : ℝ := ∑ n ∈ range (baN 1 l (baDeg w)), baX0 w l i n * Jf 1 l n r
def Ff (w l a : ℕ) (r : ℝ) : ℝ := ∑ i ∈ range (baCnt w l), baX (baCnt w l) w l a i * Rf w l i r
lemma Ff_val (z w l a g) : Ff w l a (qR z g) = baF z w l a g := rfl
lemma Ff_cl (w l a) : Cl (baDeg w) (l + 1 : ℕ) (l + 2 : ℕ) (Ff w l a) :=
  Sp.sum fun _ _ => (Sp.sum fun _ h => (Jf_cl (y := 1) (mem_range.1 h)).smul _).smul _
lemma HF_cl (w l a) : Cl (baDeg w + 2) (l : ℕ) (l + 2) (Hr l (Ff w l a)) := Hr_cl (Ff_cl w l a)
lemma HF_val (hz : 0 < z) (h : baDeg w ≤ gsz z) (hg : g < gsz z) (l a) : Hr l (Ff w l a) (qR z g) = baHF z w l a g := by
  rw [Hr_val hz ((Ff_cl ..).mono (by omega)) hg, baHF, if_pos hz]; /-> ⊢ ∑ k ∈ range (gsz z), baH z l g k * Ff w l a (qR z k) = ∑ h ∈ range (gsz z), baH z l g h * baF z w l a h -/ rfl
def gsV (k w l a g : ℕ) : ℝ := ∑ i ∈ range (baCnt w l), baX k w l a i * baU0 w l i g
lemma gs_inv (hp : ∀ k < baCnt w l, 0 < baS k w l k k) (k : ℕ) (hk : k ≤ baCnt w l) : ∀ a < baCnt w l, ∀ b < baCnt w l,
    ∑ g ∈ range (gsz (w + 2)), qW (w + 2) g * (gsV k w l a g * gsV k w l b g) = baS k w l a b ∧ (a < k → baS k w l a b = if a = b then 1 else 0) := by
  induction k with
  | zero =>
    --> hk : 0 ≤ baCnt w l
    --> ⊢ ∀ a < baCnt w l, ∀ b < baCnt w l, ∑ g ∈ range (gsz (w + 2)), qW (w + 2) g * (gsV 0 w l a g * gsV 0 w l b g) = baS 0 w l a b ∧ (a < 0 → baS 0 w l a b = if a = b then 1 else 0)
    intro a ha b hb
    --> a : ℕ;  ha : a < baCnt w l;  b : ℕ;  hb : b < baCnt w l
    have (a i : ℕ) : baX 0 w l a i = if a = i then 1 else 0 := by rw [baX]; /-> ⊢ (if 0 = 0 then ↑(if a = i then 1 else 0) else if a = 0 - 1 then baX (0 - 1) w l a i / √(baS (0 - 1) w l a a) else baX (0 - 1) w l a i - baS (0 - 1) w l a (0 - 1) / baS (0 - 1) w l (0 - 1) (0 - 1) * baX (0 - 1) w l (0 - 1) i) = if a = i then 1 else 0 -/ simp
    rw [baS]; simp [gsV, this, ha, hb, baS0]
  | succ k ih =>
    --> ih : k ≤ baCnt w l → ∀ a < baCnt w l, ∀ b < baCnt w l, ∑ g ∈ range (gsz (w + 2)), qW (w + 2) g * (gsV k w l a g * gsV k w l b g) = baS k w l a b ∧ (a < k → baS k w l a b = if a = b then 1 else 0)
    --> hk : k + 1 ≤ baCnt w l
    --> ⊢ ∀ a < baCnt w l, ∀ b < baCnt w l, ∑ g ∈ range (gsz (w + 2)), qW (w + 2) g * (gsV (k + 1) w l a g * gsV (k + 1) w l b g) = baS (k + 1) w l a b ∧ (a < k + 1 → baS (k + 1) w l a b = if a = b then 1 else 0)
    intro a ha b hb
    --> a : ℕ;  ha : a < baCnt w l;  b : ℕ;  hb : b < baCnt w l
    have ih := ih (by omega)
    --> ih : ∀ a < baCnt w l, ∀ b < baCnt w l, ∑ g ∈ range (gsz (w + 2)), qW (w + 2) g * (gsV k w l a g * gsV k w l b g) = baS k w l a b ∧ (a < k → baS k w l a b = if a = b then 1 else 0)
    have p := hp k hk
    --> p : 0 < baS k w l k k
    have v (a g) : gsV (k + 1) w l a g = (if a = k then 0 else 1) * gsV k w l a g + (if a = k then 1 / √(baS k w l k k) else -(baS k w l a k / baS k w l k k)) * gsV k w l k g := by
      simp only [gsV, mul_sum, ← sum_add_distrib]; refine sum_congr rfl fun i _ => ?_
      --> i : ℕ;  x✝ : i ∈ range (baCnt w l)
      --> ⊢ baX (k + 1) w l a i * baU0 w l i g = (if a = k then 0 else 1) * (baX k w l a i * baU0 w l i g) + … * (baX k w l k i * baU0 w l i g)
      rw [baX]; simp only [Nat.succ_ne_zero, if_false, Nat.add_sub_cancel]
      --> ⊢ (if a = k then baX k w l a i / √(baS k w l a a) else baX k w l a i - baS k w l a k / baS k w l k k * baX k w l k i) * baU0 w l i g = …
      split_ifs with e
      --> e : a = k
      --> ⊢ baX k w l a i / √(baS k w l a a) * baU0 w l i g = 0 * (baX k w l a i * baU0 w l i g) + 1 / √(baS k w l k k) * (baX k w l k i * baU0 w l i g)
      · subst e; ring
      --> e : ¬a = k
      --> ⊢ (baX k w l a i - …) * baU0 w l i g = 1 * (baX k w l a i * baU0 w l i g) + -(baS k w l a k / baS k w l k k) * (baX k w l k i * baU0 w l i g)
      · ring
    have x (c d e f : ℝ) : ∑ g ∈ range (gsz (w + 2)), qW (w + 2) g * ((c * gsV k w l a g + d * gsV k w l k g) * (e * gsV k w l b g + f * gsV k w l k g)) =
        c * e * baS k w l a b + c * f * baS k w l a k + d * e * baS k w l b k + d * f * baS k w l k k := by
      rw [← (ih a ha b hb).1, ← (ih a ha k hk).1, ← (ih b hb k hk).1, ← (ih k hk k hk).1]; simp only [mul_sum, ← sum_add_distrib]; /-> ⊢ … = ∑ x ∈ range (gsz (w + 2)), (c * e * (qW (w + 2) x * (gsV k w l a x * gsV k w l b x)) + c * f * (qW (w + 2) x * (gsV k w l a x * gsV k w l k x)) + d * e * (qW (w + 2) x * (gsV k w l b x * gsV k w l k x)) + d * f * (qW (w + 2) x * (gsV k w l k x * gsV k w l k x))) -/ sring
    have s : baS (k + 1) w l a b = if a = k ∨ b = k then if a = b then 1 else 0 else baS k w l a b - baS k w l a k * baS k w l b k / baS k w l k k := by
      rw [baS]; /-> ⊢ (if k + 1 = 0 then baS0 w l a b else if a = k + 1 - 1 ∨ b = k + 1 - 1 then ↑(if a = b then 1 else 0) else baS (k + 1 - 1) w l a b - baS (k + 1 - 1) w l a (k + 1 - 1) * baS (k + 1 - 1) w l b (k + 1 - 1) / baS (k + 1 - 1) w l (k + 1 - 1) (k + 1 - 1)) = … -/ simp
    simp only [v, x, s]
    have q := sqrt_pos.2 p
    --> q : 0 < √(baS k w l k k)  ⊢ (long)
    have r := sq_sqrt p.le
    --> r : √(baS k w l k k) ^ 2 = baS k w l k k  ⊢ (long)
    constructor
    · by_cases e : a = k <;> by_cases f : b = k
      --> e : a = k;  f : b = k  ⊢ (long)
      · simp only [e, f, if_true, or_self]; field_simp; rw [r]; /-> ⊢ baS k w l k k * (0 * √(baS k w l k k) * (0 * √(baS k w l k k) + 1 + 1) + 1) = baS k w l k k -/ ring
      --> e : a = k;  f : ¬b = k  ⊢ (long)
      · simp only [e, f, Ne.symm f, if_true, if_false, or_false]; field_simp; /-> ⊢ 0 * (baS k w l k b + -baS k w l b k) * √(baS k w l k k) + baS k w l b k + -baS k w l b k = 0 * √(baS k w l k k) -/ ring
      --> e : ¬a = k;  f : b = k  ⊢ (long)
      · simp only [e, f, if_true, if_false, or_true]; field_simp; /-> ⊢ baS k w l a k * (0 * √(baS k w l k k) + 1 + -(0 * √(baS k w l k k)) + -1) = 0 * √(baS k w l k k) -/ ring
      --> e : ¬a = k;  f : ¬b = k  ⊢ (long)
      · simp only [e, f, if_false, or_self]; field_simp; /-> ⊢ baS k w l a b * baS k w l k k + -(baS k w l b k * baS k w l a k) + -(baS k w l b k * baS k w l a k) + baS k w l b k * baS k w l a k = baS k w l a b * baS k w l k k - baS k w l b k * baS k w l a k -/ ring
    --> ⊢ a < k + 1 → (if a = k ∨ b = k then if a = b then 1 else 0 else baS k w l a b - baS k w l a k * baS k w l b k / baS k w l k k) = if a = b then 1 else 0
    · intro h
      --> h : a < k + 1
      by_cases e : a = k ∨ b = k
      --> e : a = k ∨ b = k
      · rw [if_pos e]
      --> e : ¬(a = k ∨ b = k)
      · rw [if_neg e, (ih a ha b hb).2 (by omega), (ih a ha k hk).2 (by omega), if_neg (show ¬ a = k by omega)]; /-> ⊢ (if a = b then 1 else 0) - 0 * baS k w l b k / baS k w l k k = if a = b then 1 else 0 -/ simp
def Pf (a : ℕ) : ℝ → ℝ := Hr (lS a) (Ff 0 (lS a) (baIx a))
lemma Pf_cl (a) : Cl (baDeg 0 + 2) (lS a) (lS a + 2) (Pf a) := HF_cl ..
lemma Pf_val (hz : 0 < z) (h : baDeg 0 ≤ gsz z) (hg : g < gsz z) (a) : Pf a (qR z g) = baP z a g := HF_val hz h hg _ _
def oP (p : PO) : Space → ℝ := orb (lS p.a) p.m (Pf p.a)
lemma orb_sm {S} (h : Sp S φ) (m) {x : Space} (hx : x ≠ 0) : Sm (orb l m φ) x := by
  have p := norm_pos_iff.2 hx
  --> p : 0 < ‖x‖
  have n : ContDiffAt ℝ (⊤ : ℕ∞) (fun x : Space => ‖x‖) x := contDiffAt_norm ℝ hx
  exact ((h.smooth p).comp x n).mul (((Y_smooth l m).contDiffAt.comp x ((n.inv p.ne').smul contDiffAt_id)).mul ((n.mul contDiffAt_const).inv (by positivity)))
lemma e1_mul' {n n1 n2 : ℕ} {l l1 l2 : ℕ → ℕ} (u v) (p : Ob n l) (q : Ob n2 l2) :
    ∑ k : Ob n1 l1, e1 u k p * e1 v k q = e1 (fun a b => ∑ k ∈ range n1, if l1 k = l a then u k a * v k b else 0) p q := by
  refine (e1_sum u p fun a m => if l1 a = l2 q.a ∧ m = q.m then v a q.a else 0).trans ?_
  --> ⊢ (∑ a ∈ range n1, if l1 a = l p.a then u a p.a * if l1 a = l2 q.a ∧ p.m = q.m then v a q.a else 0 else 0) = …
  unfold e1; split_ifs with h
  --> h : l p.a = l2 q.a ∧ p.m = q.m  ⊢ … = … p.a q.a
  · refine sum_congr rfl fun a _ => ?_; /-> a : ℕ;  x✝ : a ∈ range n1  ⊢ (if l1 a = l p.a then … else 0) = if l1 a = l p.a then u a p.a * v a q.a else 0 -/ split_ifs <;> grind
  --> h : ¬(l p.a = l2 q.a ∧ p.m = q.m)
  --> ⊢ (∑ a ∈ range n1, if l1 a = l p.a then u a p.a * if l1 a = l2 q.a ∧ p.m = q.m then v a q.a else 0 else 0) = 0
  · refine sum_eq_zero fun a _ => ?_; /-> a : ℕ;  x✝ : a ∈ range n1  ⊢ (if l1 a = l p.a then u a p.a * if l1 a = l2 q.a ∧ p.m = q.m then v a q.a else 0 else 0) = 0 -/ split_ifs <;> grind
lemma e1_eps {n : ℕ} {l : ℕ → ℕ} {u v : ℕ → ℕ → ℝ} {ε : ℝ} (h : psd n fun a b => if l a = l b then u a b - v a b - (if a = b then ε else 0) else 0) (x : Ob n l → ℝ) :
    QF (e1 v) x + ε * (x ⬝ᵥ x) ≤ QF (e1 u) x := by
  have := e1_psd h x
  --> this : 0 ≤ ∑ p, ∑ q, e1 (fun a b => u a b - v a b - if a = b then ε else 0) p q * (x p * x q)
  have e (p q : Ob n l) : e1 (fun a b => u a b - v a b - (if a = b then ε else 0)) p q = e1 u p q - e1 v p q - if p = q then ε else 0 := by
    simp only [e1, Ob.eq_iff (p := p)]; /-> ⊢ (if l p.a = l q.a ∧ p.m = q.m then u p.a q.a - v p.a q.a - if p.a = q.a then ε else 0 else 0) = ((if l p.a = l q.a ∧ p.m = q.m then u p.a q.a else 0) - if l p.a = l q.a ∧ p.m = q.m then v p.a q.a else 0) - if p.a = q.a ∧ p.m = q.m then ε else 0 -/ split_ifs <;> grind
  simp only [e, sub_mul, sum_sub_distrib, ite_mul, zero_mul, sum_ite_eq, mem_univ, if_true, ← mul_sum] at this
  --> this : 0 ≤ ∑ x_1, ∑ x_2, e1 u x_1 x_2 * (x x_1 * x x_2) - ∑ x_1, ∑ x_2, e1 v x_1 x_2 * (x x_1 * x x_2) - ε * ∑ i, x i * x i
  unfold QF dotProduct; /-> ⊢ ∑ a, ∑ b, e1 v a b * (x a * x b) + ε * ∑ i, x i * x i ≤ ∑ a, ∑ b, e1 u a b * (x a * x b) -/ linarith
lemma dot_QF {α : Type} [Fintype α] (M : Matrix α α ℝ) (x) : x ⬝ᵥ M.mulVec x = QF M x := by
  simp only [dotProduct, Matrix.mulVec, QF, mul_sum]; /-> ⊢ ∑ x_1, ∑ i, x x_1 * (M x_1 i * x i) = ∑ a, ∑ b, M a b * (x a * x b) -/ sring
variable (F : Bas.Facts)
include F
lemma bas_deg : 2 * baDeg 0 + 4 ≤ gsz 2 ∧ 2 * baDeg 1 + 1 ≤ gsz 3 := F.2.1
lemma gs_on (hw : w < 2) (hl : l < cgA) {a b} (ha : a < baCnt w l) (hb : b < baCnt w l) :
    ∑ g ∈ range (gsz (w + 2)), qW (w + 2) g * (gsV (baCnt w l) w l a g * gsV (baCnt w l) w l b g) = if a = b then 1 else 0 := by
  have := gs_inv (F.1 w hw l hl) _ le_rfl a ha b hb
  --> this : ∑ g ∈ range (gsz (w + 2)), qW (w + 2) g * (gsV (baCnt w l) w l a g * gsV (baCnt w l) w l b g) = baS (baCnt w l) w l a b ∧ (a < baCnt w l → baS (baCnt w l) w l a b = if a = b then 1 else 0)
  exact this.1.trans (this.2 ha)
lemma Ff_on (hl : l < cgA) {a b} (ha : a < baCnt 1 l) (hb : b < baCnt 1 l) : ∫ r in Set.Ioi 0, Ff 1 l a r * Ff 1 l b r = if a = b then 1 else 0 := by
  have := bas_deg F
  --> this : 2 * baDeg 0 + 4 ≤ gsz 2 ∧ 2 * baDeg 1 + 1 ≤ gsz 3
  rw [quad (z := 3) (((Ff_cl ..).mul (Ff_cl ..)).mono (by omega)), ← gs_on F (by omega) hl ha hb]; /-> ⊢ ∑ g ∈ range (gsz 3), qW 3 g * (Ff 1 l a (qR 3 g) * Ff 1 l b (qR 3 g)) = ∑ g ∈ range (gsz (1 + 2)), qW (1 + 2) g * (gsV (baCnt 1 l) 1 l a g * gsV (baCnt 1 l) 1 l b g) -/ rfl
lemma oP_on : ON oP := by
  have D := bas_deg F
  --> D : 2 * baDeg 0 + 4 ≤ gsz 2 ∧ 2 * baDeg 1 + 1 ≤ gsz 3
  have c (a) : Cl (baDeg 0 + 2) 0 2 (Pf a) := (Pf_cl a).mono (by omega)
  refine ⟨fun p => orb_m1 (c _), fun p q => (orb_ip (c _) (c _) p.mem q.mem).2.trans ?_⟩
  --> p q : PO
  --> ⊢ (if lS (Ob.a p) = lS (Ob.a q) ∧ Ob.m p = Ob.m q then ∫ (r : ℝ) in Set.Ioi 0, Pf (Ob.a p) r * Pf (Ob.a q) r else 0) = if p = q then 1 else 0
  by_cases h : lS p.a = lS q.a ∧ p.m = q.m
  swap
  --> h : ¬(lS (Ob.a p) = lS (Ob.a q) ∧ Ob.m p = Ob.m q)
  · rw [if_neg h, if_neg]; rintro rfl; /-> h : ¬(lS (Ob.a p) = lS (Ob.a p) ∧ Ob.m p = Ob.m p)  ⊢ False -/ simp at h
  --> h : lS (Ob.a p) = lS (Ob.a q) ∧ Ob.m p = Ob.m q
  have v (a g) (hg : g ∈ range (gsz 2)) : Pf a (qR 2 g) = gsV (baCnt 0 (lS a)) 0 (lS a) (baIx a) g := by
    rw [Pf_val (by omega) (by omega) (mem_range.1 hg)]; simp only [baP, baHF, gsV, baU0, baF, if_true, mul_sum, Nat.ofNat_pos, zero_add]; rw [sum_comm]; /-> ⊢ ∑ y ∈ range (baCnt 0 (lS a)), ∑ x ∈ range (gsz 2), baH 2 (lS a) g x * (baX (baCnt 0 (lS a)) 0 (lS a) (baIx a) y * baR0 2 0 (lS a) y x) = ∑ x ∈ range (baCnt 0 (lS a)), ∑ i ∈ range (gsz 2), baX (baCnt 0 (lS a)) 0 (lS a) (baIx a) x * (baH 2 (lS a) g i * baR0 2 0 (lS a) x i) -/ sring
  have a := F.2.2.1 _ p.lt
  --> a : lS (Ob.a p) < cgA ∧ baIx (Ob.a p) < baCnt 0 (lS (Ob.a p))
  have b := F.2.2.1 _ q.lt
  --> b : lS (Ob.a q) < cgA ∧ baIx (Ob.a q) < baCnt 0 (lS (Ob.a q))
  have e := F.2.2.2.1 _ p.lt _ q.lt
  --> e : ¬lS (Ob.a p) = lS (Ob.a q) ∨ ¬baIx (Ob.a p) = baIx (Ob.a q) ∨ Ob.a p = Ob.a q
  rw [if_pos h, quad (z := 2) (((c _).mul (c _)).mono (by omega)), sum_congr rfl fun g hg => by rw [v _ g hg, v _ g hg]]
  --> ⊢ ∑ g ∈ range (gsz 2), qW 2 g * (gsV (baCnt 0 (lS (Ob.a p))) 0 (lS (Ob.a p)) (baIx (Ob.a p)) g * gsV (baCnt 0 (lS (Ob.a q))) 0 (lS (Ob.a q)) (baIx (Ob.a q)) g) = if p = q then 1 else 0
  rw [← h.1] at b ⊢
  --> b : lS (Ob.a p) < cgA ∧ baIx (Ob.a q) < baCnt 0 (lS (Ob.a p))
  --> ⊢ ∑ g ∈ range (gsz 2), qW 2 g * (… * gsV (baCnt 0 (lS (Ob.a p))) 0 (lS (Ob.a p)) (baIx (Ob.a q)) g) = if p = q then 1 else 0
  refine (gs_on F (w := 0) (by omega) a.1 a.2 b.2).trans (if_congr ?_ rfl rfl)
  --> ⊢ baIx (Ob.a p) = baIx (Ob.a q) ↔ p = q
  rw [Ob.eq_iff]; /-> ⊢ baIx (Ob.a p) = baIx (Ob.a q) ↔ Ob.a p = Ob.a q ∧ Ob.m p = Ob.m q -/ grind
lemma oP_one : OneB oP (e1 hT) := by
  have D := bas_deg F
  --> D : 2 * baDeg 0 + 4 ≤ gsz 2 ∧ 2 * baDeg 1 + 1 ≤ gsz 3
  have s (p q : PO) : e1 hT p q = e1 hT q p := by simp only [e1, hT, eq_comm, max_comm, min_comm]
  refine ⟨oP_on F, s, fun w g a => ?_⟩
  --> w g : Space → ℝ;  a : Dm w g
  --> ⊢ (QF (e1 hT) fun a => ∫ (x : Space), oP a x * w x) ≤ ∫ (x : Space), g x * w x
  let Φ (p : PO) := orb (lS p.a) p.m (Ff 0 (lS p.a) (baIx p.a))
  have hD (p) : Dm (Φ p) (oP p) := orb_dm (d := baDeg 0) ((Ff_cl ..).mono (by omega)) _
  have hM (p q) : ∫ x, oP p x * Φ q x = e1 baG p q := by
    refine (orb_ip (d := baDeg 0 + 2) (d' := baDeg 0) ((Pf_cl _).mono (by omega)) ((Ff_cl ..).mono (by omega)) p.mem q.mem).2.trans (if_congr Iff.rfl ?_ rfl)
    --> ⊢ ∫ (r : ℝ) in Set.Ioi 0, Pf (Ob.a p) r * Ff 0 (lS (Ob.a q)) (baIx (Ob.a q)) r = baG (Ob.a p) (Ob.a q)
    rw [quad (z := 2) (((Pf_cl _).mul (Ff_cl ..)).mono (by omega))]
    --> ⊢ ∑ g ∈ range (gsz 2), qW 2 g * (Pf (Ob.a p) (qR 2 g) * Ff 0 (lS (Ob.a q)) (baIx (Ob.a q)) (qR 2 g)) = baG (Ob.a p) (Ob.a q)
    exact sum_congr rfl fun g hg => by rw [Pf_val (by omega) (by omega) (mem_range.1 hg)]; /-> a : Dm w g✝;  g : ℕ;  hg : g ∈ range (gsz 2)  ⊢ qW 2 g * (baP 2 (Ob.a p) g * …) = qW 2 g * (baP 2 (Ob.a p) g * baF 2 0 (lS (Ob.a q)) (baIx (Ob.a q)) g) -/ rfl
  have sG (p q : PO) : e1 baG p q = e1 baG q p := by rw [← hM, ← hM, (hD p).symm (hD q)]
  let N : Matrix PO (Ob 10 baLK) ℝ := e1 fun k b => baNg b k
  let M : Matrix PO PO ℝ := e1 baG
  let T : Matrix PO PO ℝ := e1 hT
  refine lehmann hD (M := M) (T := T) hM (ε := 1e-30) (by norm_num) (fun x => ?_) (κ := Ob 10 baLK) ?_ N.mulVecLin (fun y hy => ?_) a
  --> x : PO → ℝ  ⊢ 0 ≤ x ⬝ᵥ (M - M * T * M).mulVec x - 1e-30 * x ⬝ᵥ x
  · have := e1_eps F.2.2.2.2.1 x
    --> this : QF (e1 fun a b => ∑ k ∈ range nS, if lS k = lS a then baG k a * baTG k b else 0) x + 1e-30 * x ⬝ᵥ x ≤ QF (e1 baG) x
    have e : M * T * M = e1 fun a b => ∑ k ∈ range nS, if lS k = lS a then baG k a * baTG k b else 0 := by
      have : T * M = e1 baTG := by ext p q; rw [Matrix.mul_apply]; simp only [T, M, s p]; /-> p q : PO  ⊢ ∑ x, e1 hT x p * e1 baG x q = e1 baTG p q -/ exact e1_mul' ..
      rw [Matrix.mul_assoc, this]; ext p q; show ∑ k : PO, e1 baG p k * e1 baTG k q = _; simp only [sG p]; /-> p q : PO  ⊢ ∑ x, e1 baG x p * e1 baTG x q = e1 (fun a b => …) p q -/ exact e1_mul' ..
    rw [Matrix.sub_mulVec, dotProduct_sub, dot_QF, dot_QF, e]; simp only [M]; /-> ⊢ 0 ≤ QF (e1 baG) x - QF (e1 fun a b => ∑ k ∈ range nS, if lS k = lS a then baG k a * baTG k b else 0) x - 1e-30 * x ⬝ᵥ x -/ linarith
  --> ⊢ Fintype.card (Ob 10 baLK) = 30
  · have := Ob.sum (n := 10) (l := baLK) fun _ _ => 1
    --> this : ∑ p, 1 = ∑ a ∈ range 10, ∑ m ∈ ms (baLK a), 1
    simp only [sum_const, card_univ, card_ms, nsmul_eq_mul, mul_one] at this
    --> this : ↑(Fintype.card (Ob 10 baLK)) = ∑ x ∈ range 10, ↑(2 * baLK x + 1)
    norm_cast at this
  --> y : Ob 10 baLK → ℝ;  hy : y ≠ 0  ⊢ N.mulVecLin y ⬝ᵥ M.mulVec (N.mulVecLin y) < 0
  · have := e1_eps F.2.2.2.2.2.1 y
    --> this : QF (e1 fun a b => ∑ k ∈ range nS, if lS k = baLK a then baNg a k * baGN k b else 0) y + 1e-30 * y ⬝ᵥ y ≤ QF (e1 fun a b => 0) y
    have e : N.transpose * (M * N) = e1 fun a b => ∑ k ∈ range nS, if lS k = baLK a then baNg a k * baGN k b else 0 := by
      have : M * N = e1 baGN := by ext p q; show ∑ k : PO, e1 baG p k * e1 (fun k b => baNg b k) k q = _; simp only [sG p]; /-> p : PO;  q : Ob 10 baLK  ⊢ ∑ x, e1 baG x p * e1 (fun k b => baNg b k) x q = e1 baGN p q -/ exact e1_mul' ..
      rw [this]; ext p q; /-> p q : Ob 10 baLK  ⊢ (N.transpose * e1 baGN) p q = e1 (fun a b => …) p q -/ exact e1_mul' (n1 := nS) (l1 := lS) (fun k b => baNg b k) baGN p q
    have p : 0 < y ⬝ᵥ y := by simpa using (Matrix.dotProduct_star_self_pos_iff (v := y)).2 hy
    have z : QF (e1 fun _ _ => 0) y = 0 := by simp [QF, e1]
    --> z : QF (e1 fun x x_1 => 0) y = 0
    rw [← e, ← dot_QF, ← Matrix.mulVec_mulVec, ← Matrix.mulVec_mulVec, Matrix.dotProduct_mulVec, Matrix.vecMul_transpose, z] at this
    --> this : N.mulVec y ⬝ᵥ M.mulVec (N.mulVec y) + 1e-30 * y ⬝ᵥ y ≤ 0
    simp only [Matrix.mulVecLin_apply]; /-> ⊢ N.mulVec y ⬝ᵥ M.mulVec (N.mulVec y) < 0 -/ linarith
end
end NI
end

-- Module Rep
def Rep.Facts : Prop :=
  (((((2 : ℕ) * Numerics.«tlD») + (2 : ℕ)) ≤ (Numerics.«gsz» (1 : ℕ))) ∧ (((Numerics.«tlDe» + (1 : ℕ)) ≤ Numerics.«tlD») ∧ ((Numerics.«tlDx» ≤ (((2 : ℕ) * Numerics.«tlL») + (2 : ℕ))) ∧ ((0 : ℕ) < Numerics.«tlDx»)))) ∧
  (∀ «a» : ℕ, «a» < Numerics.«nS» → ((Numerics.«lS» «a») … (the rest restates the numerics in Lean)
section
namespace NI
open Finset MeasureTheory Real QM Filter Topology Numerics
noncomputable section
abbrev Fam := ℤ → Space × Space → ℝ
abbrev Arr := ℕ → ℕ → ℕ → ℝ
def og (B c : ℕ) (φ χ : ℝ → ℝ) : Fam := orb2 (prA 2 B c) (prB 2 B c) (B / 2) φ χ
inductive Rep (B : ℕ) (d α β d' α' β' : ℤ) : Fam → Arr → Prop
  | gen {c φ χ} : c < prN 2 B → Cl d (prA 2 B c + α) (prA 2 B c + β) φ → Cl d' (prB 2 B c + α') (prB 2 B c + β') χ →
    Rep B d α β d' α' β' (og B c φ χ) fun e g h => if e = c then φ (qR 1 g) * χ (qR 1 h) else 0
  | zero : Rep B d α β d' α' β' (fun _ _ => 0) fun _ _ _ => 0
  | lin (t : ℝ) {f f' f'' : Fam} {A A' A'' : Arr} : Rep B d α β d' α' β' f A → Rep B d α β d' α' β' f' A' → (∀ M z, f'' M z = t * f M z + f' M z) →
    (∀ c < prN 2 B, ∀ g < gsz 1, ∀ h < gsz 1, A'' c g h = t * A c g h + A' c g h) → Rep B d α β d' α' β' f'' A''
variable {B B' c ν : ℕ} {d α β d' α' β' M : ℤ} {f f' : Fam} {A A' : Arr} {φ χ : ℝ → ℝ}
lemma Rep.congr (r : Rep B d α β d' α' β' f A) (e : ∀ M z, f' M z = f M z) (k : ∀ c < prN 2 B, ∀ g < gsz 1, ∀ h < gsz 1, A' c g h = A c g h) : Rep B d α β d' α' β' f' A' :=
  .lin 0 r r (by simpa using e) (by simpa using k)
lemma Rep.arr (r : Rep B d α β d' α' β' f A) (k : ∀ c < prN 2 B, ∀ g < gsz 1, ∀ h < gsz 1, A' c g h = A c g h) : Rep B d α β d' α' β' f A' := r.congr (fun _ _ => rfl) k
lemma Rep.add (r : Rep B d α β d' α' β' f A) (s : Rep B d α β d' α' β' f' A') : Rep B d α β d' α' β' (fun M z => f M z + f' M z) fun c g h => A c g h + A' c g h :=
  .lin 1 r s (by simp) (by simp)
lemma Rep.sub (r : Rep B d α β d' α' β' f A) (s : Rep B d α β d' α' β' f' A') : Rep B d α β d' α' β' (fun M z => f M z - f' M z) fun c g h => A c g h - A' c g h :=
  .lin (-1) s r (by intros; ring) (by intros; /-> a✝² : c✝ < prN 2 B;  a✝¹ : g✝ < gsz 1;  a✝ : h✝ < gsz 1  ⊢ A c✝ g✝ h✝ - A' c✝ g✝ h✝ = -1 * A' c✝ g✝ h✝ + A c✝ g✝ h✝ -/ ring)
lemma Rep.smul (r : Rep B d α β d' α' β' f A) (t : ℝ) : Rep B d α β d' α' β' (fun M z => t * f M z) fun c g h => t * A c g h := .lin t r .zero (by simp) (by simp)
lemma Rep.sum {n : ℕ} {f : ℕ → Fam} {A : ℕ → Arr} (r : ∀ i < n, Rep B d α β d' α' β' (f i) (A i)) :
    Rep B d α β d' α' β' (fun M z => ∑ i ∈ range n, f i M z) fun c g h => ∑ i ∈ range n, A i c g h := by
  induction n with
  --> r : ∀ i < 0, Rep B d α β d' α' β' (f i) (A i)
  --> ⊢ Rep B d α β d' α' β' (fun M z => ∑ i ∈ range 0, f i M z) fun c g h => ∑ i ∈ range 0, A i c g h
  | zero => simpa using Rep.zero
  --> ih : (∀ i < n, Rep B d α β d' α' β' (f i) (A i)) → Rep B d α β d' α' β' (fun M z => ∑ i ∈ range n, f i M z) fun c g h => ∑ i ∈ range n, A i c g h
  --> r : ∀ i < n + 1, Rep B d α β d' α' β' (f i) (A i)
  --> ⊢ Rep B d α β d' α' β' (fun M z => ∑ i ∈ range (n + 1), f i M z) fun c g h => ∑ i ∈ range (n + 1), A i c g h
  | succ n ih => simp only [sum_range_succ]; /-> ⊢ Rep B d α β d' α' β' (fun M z => ∑ i ∈ range n, f i M z + f n M z) fun c g h => ∑ i ∈ range n, A i c g h + A n c g h -/ exact (ih fun i h => r i (by omega)).add (r n (by omega))
lemma Rep.smul0 (t : ℝ) (r : t ≠ 0 → Rep B d α β d' α' β' f A) : Rep B d α β d' α' β' (fun M z => t * f M z) fun c g h => t * A c g h := by
  by_cases h : t = 0
  --> h : t = 0
  · simpa [h] using Rep.zero
  --> h : ¬t = 0
  · exact (r h).smul t
lemma Rep.chs (t : ℕ → ℝ) (φ : ℕ → ℝ → ℝ) (χ : ℝ → ℝ) (k : ∀ c < prN 2 B, t c ≠ 0 → Cl d (prA 2 B c + α) (prA 2 B c + β) (φ c) ∧ Cl d' (prB 2 B c + α') (prB 2 B c + β') χ) :
    Rep B d α β d' α' β' (fun M z => ∑ c ∈ range (prN 2 B), t c * og B c (φ c) χ M z) fun c g h => t c * (φ c (qR 1 g) * χ (qR 1 h)) :=
  (Rep.sum fun c hc => Rep.smul0 (t c) fun n => Rep.gen hc (k c hc n).1 (k c hc n).2).arr fun c hc g _ h _ => by simp [hc]
lemma Rep.mono {e a b e' a' b' : ℤ} (r : Rep B d α β d' α' β' f A) (k : d ≤ e ∧ a ≤ α ∧ b ≤ β ∧ d' ≤ e' ∧ a' ≤ α' ∧ b' ≤ β') : Rep B e a b e' a' b' f A := by
  induction r with
  --> φ✝ χ✝ : ℝ → ℝ;  hc : c✝ < prN 2 B;  p : Cl d (↑(prA 2 B c✝) + α) (↑(prA 2 B c✝) + β) φ✝
  --> q : Cl d' (↑(prB 2 B c✝) + α') (↑(prB 2 B c✝) + β') χ✝
  --> ⊢ Rep B e a b e' a' b' (og B c✝ φ✝ χ✝) fun e g h => if e = c✝ then φ✝ (qR 1 g) * χ✝ (qR 1 h) else 0
  | gen hc p q => exact .gen hc (Sp.mono p (by omega)) (Sp.mono q (by omega))
  --> ⊢ Rep B e a b e' a' b' (fun x x_1 => 0) fun x x_1 x_2 => 0
  | zero => exact .zero
  --> k✝ : d ≤ e✝ ∧ a ≤ α ∧ b ≤ β ∧ d' ≤ e' ∧ a' ≤ α' ∧ b' ≤ β';  t : ℝ;  a✝¹ : Rep B d α β d' α' β' f✝ A✝
  --> a✝ : Rep B d α β d' α' β' f'✝ A'✝;  e : ∀ (M : ℤ) (z : Space × Space), f''✝ M z = t * f✝ M z + f'✝ M z
  --> k : ∀ c < prN 2 B, ∀ g < gsz 1, ∀ h < gsz 1, A''✝ c g h = t * A✝ c g h + A'✝ c g h
  --> i : Rep B e✝ a b e' a' b' f✝ A✝;  j : Rep B e✝ a b e' a' b' f'✝ A'✝
  --> ⊢ Rep B e✝ a b e' a' b' f''✝ A''✝
  | lin t _ _ e k i j => exact .lin t i j e k
lemma Dom.sl {v w : Space → ℝ} {f} (h : Dom (fun z : Space × Space => v z.1 * w z.2) f) (x) : Dom w fun y => f (x, y) := by
  obtain ⟨C, c, k⟩ := h.2
  --> C : ℝ;  c : C ≥ 0;  k : ∀ (x : Space × Space), |f x| ≤ C * |v x.1 * w x.2|
  exact ⟨h.1.comp measurable_prodMk_left, C * |v x|, by positivity, fun y => (k _).trans (by simp only [abs_mul]; /-> y : Space  ⊢ C * (|v x| * |w y|) ≤ C * |v x| * |w y| -/ linarith)⟩
lemma Dom.sr {v w : Space → ℝ} {f} (h : Dom (fun z : Space × Space => v z.1 * w z.2) f) (y) : Dom v fun x => f (x, y) := by
  obtain ⟨C, c, k⟩ := h.2
  --> C : ℝ;  c : C ≥ 0;  k : ∀ (x : Space × Space), |f x| ≤ C * |v x.1 * w x.2|
  exact ⟨h.1.comp measurable_prodMk_right, C * |w y|, by positivity, fun y => (k _).trans (by simp only [abs_mul]; /-> ⊢ C * (|v y| * |w y✝|) ≤ C * |w y✝| * |v y| -/ linarith)⟩
lemma Rep.dom (r : Rep B d α β d' α' β' f A) (k : 0 ≤ α ∧ 2 ≤ β ∧ 0 ≤ α' ∧ 2 ≤ β') (M) : Dom (fun z : Space × Space => m1 z.1 * m1 z.2) (f M) := by
  induction r with
  --> φ✝ χ✝ : ℝ → ℝ;  hc : c✝ < prN 2 B;  p : Cl d (↑(prA 2 B c✝) + α) (↑(prA 2 B c✝) + β) φ✝
  --> q : Cl d' (↑(prB 2 B c✝) + α') (↑(prB 2 B c✝) + β') χ✝
  --> ⊢ Dom (fun z => m1 z.1 * m1 z.2) (og B c✝ φ✝ χ✝ M)
  | gen hc p q => exact orb2_dom (fun _ => orb_m1 (d := d) (Sp.mono p (by omega))) fun _ => orb_m1 (d := d') (Sp.mono q (by omega))
  --> ⊢ Dom (fun z => m1 z.1 * m1 z.2) ((fun x x_1 => 0) M)
  | zero => exact .zero
  --> t : ℝ;  a✝¹ : Rep B d α β d' α' β' f✝ A✝;  a✝ : Rep B d α β d' α' β' f'✝ A'✝
  --> e : ∀ (M : ℤ) (z : Space × Space), f''✝ M z = t * f✝ M z + f'✝ M z
  --> k : ∀ c < prN 2 B, ∀ g < gsz 1, ∀ h < gsz 1, A''✝ c g h = t * A✝ c g h + A'✝ c g h
  --> i : Dom (fun z => m1 z.1 * m1 z.2) (f✝ M);  j : Dom (fun z => m1 z.1 * m1 z.2) (f'✝ M)
  --> ⊢ Dom (fun z => m1 z.1 * m1 z.2) (f''✝ M)
  | lin t _ _ e k i j => exact ((i.smul t).add j).congr (e M)
lemma Rep.dom0 (r : Rep B d 1 2 d' 0 2 f A) (M) : Dom (fun z : Space × Space => m0 z.1 * m1 z.2) (f M) := …  -- left out, as it's much like another proof
lemma Rep.domr (r : Rep B d 1 4 d' 1 4 f A) (M) : Dom (fun z : Space × Space => m0 z.1 * m1 z.2) fun z => ‖z.1 - z.2‖ * f M z := by
  induction r with
  | @gen c φ χ hc p q =>
    --> c : ℕ;  φ χ : ℝ → ℝ;  hc : c < prN 2 B;  p : Cl d (↑(prA 2 B c) + 1) (↑(prA 2 B c) + 4) φ
    --> q : Cl d' (↑(prB 2 B c) + 1) (↑(prB 2 B c) + 4) χ
    --> ⊢ Dom (fun z => m0 z.1 * m1 z.2) fun z => ‖z.1 - z.2‖ * og B c φ χ M z
    have a := (Rep.gen (d := d) (d' := d') hc (Sp.mono (Sp.mul cl_id p) (by omega)) (Sp.mono q (by omega))).dom0 M
    --> a : Dom (fun z => m0 z.1 * m1 z.2) (og B c (fun r => r * φ r) χ M)
    have b := (Rep.gen (d := d) (d' := d') hc (Sp.mono p (by omega)) (Sp.mono (Sp.mul cl_id q) (by omega))).dom0 M
    --> b : Dom (fun z => m0 z.1 * m1 z.2) (og B c φ (fun r => r * χ r) M)
    refine Dom.trans (.of_le (Measurable.mul (by fun_prop) ((Rep.gen hc p q).dom (by omega) M).1) 1 fun z => ?_) (a.abs.add b.abs)
    --> z : Space × Space
    --> ⊢ |‖z.1 - z.2‖ * og B c φ χ M z| ≤ 1 * (|og B c (fun r => r * φ r) χ M z| + |og B c φ (fun r => r * χ r) M z|)
    have e1 : og B c (fun r => r * φ r) χ M z = ‖z.1‖ * og B c φ χ M z := by simp only [og, orb2, orb, mul_sum]; /-> ⊢ ∑ a ∈ ms (prA 2 B c), ∑ b ∈ ms (prB 2 B c), CG (prA 2 B c) (prB 2 B c) (B / 2) a b M * (‖z.1‖ * φ ‖z.1‖ * (Yh (prA 2 B c) a z.1 * Y0 z.1) * (χ ‖z.2‖ * (Yh (prB 2 B c) b z.2 * Y0 z.2))) = ∑ x ∈ ms (prA 2 B c), ∑ i ∈ ms (prB 2 B c), ‖z.1‖ * (CG (prA 2 B c) (prB 2 B c) (B / 2) x i M * (φ ‖z.1‖ * (Yh (prA 2 B c) x z.1 * Y0 z.1) * (χ ‖z.2‖ * (Yh (prB 2 B c) i z.2 * Y0 z.2)))) -/ sring
    have e2 : og B c φ (fun r => r * χ r) M z = ‖z.2‖ * og B c φ χ M z := by simp only [og, orb2, orb, mul_sum]; /-> ⊢ ∑ a ∈ ms (prA 2 B c), ∑ b ∈ ms (prB 2 B c), CG (prA 2 B c) (prB 2 B c) (B / 2) a b M * (φ ‖z.1‖ * (Yh (prA 2 B c) a z.1 * Y0 z.1) * (‖z.2‖ * χ ‖z.2‖ * (Yh (prB 2 B c) b z.2 * Y0 z.2))) = ∑ x ∈ ms (prA 2 B c), ∑ i ∈ ms (prB 2 B c), ‖z.2‖ * (CG (prA 2 B c) (prB 2 B c) (B / 2) x i M * (φ ‖z.1‖ * (Yh (prA 2 B c) x z.1 * Y0 z.1) * (χ ‖z.2‖ * (Yh (prB 2 B c) i z.2 * Y0 z.2)))) -/ sring
    simp only [e1, e2, abs_mul, abs_norm, one_mul, ← add_mul]; gcongr; /-> ⊢ ‖z.1 - z.2‖ ≤ ‖z.1‖ + ‖z.2‖ -/ exact norm_sub_le _ _
  --> ⊢ Dom (fun z => m0 z.1 * m1 z.2) fun z => ‖z.1 - z.2‖ * (fun x x_1 => 0) M z
  | zero => simpa using Dom.zero
  --> t : ℝ;  a✝¹ : Rep B d 1 4 d' 1 4 f✝ A✝;  a✝ : Rep B d 1 4 d' 1 4 f'✝ A'✝
  --> e : ∀ (M : ℤ) (z : Space × Space), f''✝ M z = t * f✝ M z + f'✝ M z
  --> k : ∀ c < prN 2 B, ∀ g < gsz 1, ∀ h < gsz 1, A''✝ c g h = t * A✝ c g h + A'✝ c g h
  --> i : Dom (fun z => m0 z.1 * m1 z.2) fun z => ‖z.1 - z.2‖ * f✝ M z
  --> j : Dom (fun z => m0 z.1 * m1 z.2) fun z => ‖z.1 - z.2‖ * f'✝ M z
  --> ⊢ Dom (fun z => m0 z.1 * m1 z.2) fun z => ‖z.1 - z.2‖ * f''✝ M z
  | lin t _ _ e k i j => exact ((i.smul t).add j).congr fun z => by rw [e]; /-> z : Space × Space  ⊢ ‖z.1 - z.2‖ * (t * f✝ M z + f'✝ M z) = t * (‖z.1 - z.2‖ * f✝ M z) + ‖z.1 - z.2‖ * f'✝ M z -/ ring
lemma og_dm (h : Cl d (prA 2 B c + 1) 2 φ) (χ M y) : Dm (fun x => og B c φ χ M (x, y)) fun x => og B c (Hr (prA 2 B c) φ) χ M (x, y) := by
  simp only [og, orb2]
  --> ⊢ Dm (fun x => ∑ x_1 ∈ ms (prA 2 B c), ∑ x_2 ∈ ms (prB 2 B c), CG (prA 2 B c) (prB 2 B c) (B / 2) x_1 x_2 M * (orb (prA 2 B c) x_1 φ x * orb (prB 2 B c) x_2 χ y)) fun x => ∑ x_1 ∈ ms (prA 2 B c), ∑ x_2 ∈ ms (prB 2 B c), CG (prA 2 B c) (prB 2 B c) (B / 2) x_1 x_2 M * (orb (prA 2 B c) x_1 (Hr (prA 2 B c) φ) x * orb (prB 2 B c) x_2 χ y)
  exact Dm.sum fun a _ => Dm.sum fun b _ => ((orb_dm h a).smul (CG (prA 2 B c) (prB 2 B c) (B / 2) a b M * orb (prB 2 B c) b χ y)).congr (fun x => by ring) fun x => by ring
lemma Rep.H (r : Rep B d 1 2 d' α' β' f A) (hd : d ≤ gsz 1) : ∃ f', Rep B (d + 2) 0 2 d' α' β' f' (fun c g h => ∑ k ∈ range (gsz 1), baH 1 (prA 2 B c) g k * A c k h) ∧
    ∀ M y, Dm (fun x => f M (x, y)) fun x => f' M (x, y) := by
  induction r with
  | @gen c φ χ hc p q =>
    --> c : ℕ;  φ χ : ℝ → ℝ;  hc : c < prN 2 B;  p : Cl d (↑(prA 2 B c) + 1) (↑(prA 2 B c) + 2) φ
    --> q : Cl d' (↑(prB 2 B c) + α') (↑(prB 2 B c) + β') χ
    --> ⊢ ∃ f', (Rep B (d + 2) 0 2 d' α' β' f' fun c_1 g h => ∑ k ∈ range (gsz 1), baH 1 (prA 2 B c_1) g k * (fun e g h => if e = c then φ (qR 1 g) * χ (qR 1 h) else 0) c_1 k h) ∧ ∀ (M : ℤ) (y : Space), Dm (fun x => og B c φ χ M (x, y)) fun x => f' M (x, y)
    refine ⟨_, (Rep.gen hc (Sp.mono (Hr_cl p) (by omega)) q).arr fun e _ g hg h _ => ?_, og_dm (d := d) (Sp.mono p (by omega)) χ⟩
    --> e : ℕ;  x✝¹ : e < prN 2 B;  g : ℕ;  hg : g < gsz 1;  h : ℕ;  x✝ : h < gsz 1
    --> ⊢ ∑ k ∈ range (gsz 1), baH 1 (prA 2 B e) g k * … e k h = if e = c then Hr (prA 2 B c) φ (qR 1 g) * χ (qR 1 h) else 0
    split_ifs with k
    --> k : e = c
    --> ⊢ ∑ k ∈ range (gsz 1), baH 1 (prA 2 B e) g k * (fun e g h => if e = c then φ (qR 1 g) * χ (qR 1 h) else 0) e k h = Hr (prA 2 B c) φ (qR 1 g) * χ (qR 1 h)
    · rw [k, Hr_val one_pos (Sp.mono p (by omega)) hg, sum_mul]; simp only [if_true]; /-> ⊢ ∑ x ∈ range (gsz 1), baH 1 (prA 2 B c) g x * (φ (qR 1 x) * χ (qR 1 h)) = ∑ i ∈ range (gsz 1), baH 1 (prA 2 B c) g i * φ (qR 1 i) * χ (qR 1 h) -/ sring
    --> k : ¬e = c
    --> ⊢ ∑ k ∈ range (gsz 1), baH 1 (prA 2 B e) g k * (fun e g h => if e = c then φ (qR 1 g) * χ (qR 1 h) else 0) e k h = 0
    · simp [k]
  --> ⊢ ∃ f', (Rep B (d + 2) 0 2 d' α' β' f' fun c g h => ∑ k ∈ range (gsz 1), baH 1 (prA 2 B c) g k * (fun x x_1 x_2 => 0) c k h) ∧ ∀ (M : ℤ) (y : Space), Dm (fun x => (fun x x_1 => 0) M (x, y)) fun x => f' M (x, y)
  | zero => exact ⟨_, Rep.zero.arr (by simp), fun _ _ => Dm.zero⟩
  | lin t _ _ e k i j =>
    --> t : ℝ;  a✝¹ : Rep B d 1 2 d' α' β' f✝ A✝;  a✝ : Rep B d 1 2 d' α' β' f'✝ A'✝
    --> e : ∀ (M : ℤ) (z : Space × Space), f''✝ M z = t * f✝ M z + f'✝ M z
    --> k : ∀ c < prN 2 B, ∀ g < gsz 1, ∀ h < gsz 1, A''✝ c g h = t * A✝ c g h + A'✝ c g h
    --> i : ∃ f', (Rep B (d + 2) 0 2 d' α' β' f' fun c g h => ∑ k ∈ range (gsz 1), baH 1 (prA 2 B c) g k * A✝ c k h) ∧ ∀ (M : ℤ) (y : Space), Dm (fun x => f✝ M (x, y)) fun x => f' M (x, y)
    --> j : ∃ f', (Rep B (d + 2) 0 2 d' α' β' f' fun c g h => ∑ k ∈ range (gsz 1), baH 1 (prA 2 B c) g k * A'✝ c k h) ∧ ∀ (M : ℤ) (y : Space), Dm (fun x => f'✝ M (x, y)) fun x => f' M (x, y)
    --> ⊢ ∃ f', (Rep B (d + 2) 0 2 d' α' β' f' fun c g h => ∑ k ∈ range (gsz 1), baH 1 (prA 2 B c) g k * A''✝ c k h) ∧ ∀ (M : ℤ) (y : Space), Dm (fun x => f''✝ M (x, y)) fun x => f' M (x, y)
    obtain ⟨u, a, b⟩ := i; obtain ⟨v, a', b'⟩ := j
    --> u : Fam
    --> a : Rep B (d + 2) 0 2 d' α' β' u fun c g h => ∑ k ∈ range (gsz 1), baH 1 (prA 2 B c) g k * A✝ c k h
    --> b : ∀ (M : ℤ) (y : Space), Dm (fun x => f✝ M (x, y)) fun x => u M (x, y);  v : Fam
    --> a' : Rep B (d + 2) 0 2 d' α' β' v fun c g h => ∑ k ∈ range (gsz 1), baH 1 (prA 2 B c) g k * A'✝ c k h
    --> b' : ∀ (M : ℤ) (y : Space), Dm (fun x => f'✝ M (x, y)) fun x => v M (x, y)
    refine ⟨_, ((a.smul t).add a').arr fun c hc g _ h hh => ?_, fun M y => (((b M y).smul t).add (b' M y)).congr (fun _ => e _ _) fun _ => rfl⟩
    --> c : ℕ;  hc : c < prN 2 B;  g : ℕ;  x✝ : g < gsz 1;  h : ℕ;  hh : h < gsz 1
    --> ⊢ … = t * ∑ k ∈ range (gsz 1), baH 1 (prA 2 B c) g k * A✝ c k h + ∑ k ∈ range (gsz 1), baH 1 (prA 2 B c) g k * A'✝ c k h
    rw [mul_sum, ← sum_add_distrib]; /-> ⊢ … = ∑ x ∈ range (gsz 1), (t * (baH 1 (prA 2 B c) g x * A✝ c x h) + baH 1 (prA 2 B c) g x * A'✝ c x h) -/ exact sum_congr rfl fun x hx => by rw [k c hc x (mem_range.1 hx) h hh]; /-> x : ℕ;  hx : x ∈ range (gsz 1)  ⊢ baH 1 (prA 2 B c) g x * (t * A✝ c x h + A'✝ c x h) = … + baH 1 (prA 2 B c) g x * A'✝ c x h -/ ring
lemma ang_ite (a b c d k L : ℕ) (x : ℝ) : (if cgOk a c k = 1 ∧ cgOk b d k = 1 then cgAng a b c d k L * x else 0) = ang a b c d k L * x := by
  simp only [cgOk_eq, cgAng_eq]; split_ifs with h
  --> h : Ok a c k ∧ Ok b d k  ⊢ ang a b c d k L * x = ang a b c d k L * x
  · rfl
  --> h : ¬(Ok a c k ∧ Ok b d k)  ⊢ 0 = ang a b c d k L * x
  · rw [ang_zero (by tauto), zero_mul]
structure Bk (B : ℕ) : Prop where
  F : Rep.Facts
  G : Bas.Facts
  P : Prs.Facts
  lt : B < 2 * nL
def Prj (ν a : ℕ) (χ : ℝ → ℝ) (f : Fam) : Fam := fun M z => ∑ b ∈ ms (lS a), (∫ y, orb (lS a) b (Pf a) y * (kr ν ‖z.1 - y‖ * f M (z.1, y))) * orb (lS a) b χ z.2
lemma kr_two (r) : kr 2 r = 1 := rfl
lemma kr_one (r) : kr 1 r = r := rfl
lemma kr_zero (r) : kr 0 r = r⁻¹ := rfl
lemma prj_int {F} (h : Dom (fun z : Space × Space => m1 z.1 * m1 z.2) F) (hν : ν = 1 ∨ ν = 2) (a b x) : Integrable fun y => orb (lS a) b (Pf a) y * (kr ν ‖x - y‖ * F (x, y)) := by
  have k : Dom m1 (orb (lS a) b (Pf a)) := orb_m1 (d := baDeg 0 + 2) (Sp.mono (Pf_cl a) (by omega))
  rcases hν with rfl | rfl
  --> ⊢ Integrable (fun y => orb (lS a) b (Pf a) y * (kr 1 ‖x - y‖ * F (x, y))) volume
  · exact ((k.mul (h.sl x)).ipn x).congr (ae_of_all _ fun y => by simp only [kr_one]; /-> y : Space  ⊢ ‖x - y‖ * (orb (lS a) b (Pf a) y * F (x, y)) = orb (lS a) b (Pf a) y * (‖x - y‖ * F (x, y)) -/ ring)
  --> ⊢ Integrable (fun y => orb (lS a) b (Pf a) y * (kr 2 ‖x - y‖ * F (x, y))) volume
  · simpa only [kr_two, one_mul] using k.ip (h.sl x)
def Prw (a : ℕ) (χ : ℝ → ℝ) (f : Fam) : Fam := fun M z => ∑ b ∈ ms (lS a), (∫ y, orb (lS a) b (Pf a) y * f M (z.1, y)) * orb (lS a) b χ z.2
def uG (B c : ℕ) (φ χ : ℝ → ℝ) : Fam := fun M z =>
  1 / 2 * (og B c φ χ M z + og B c (Hr (prA 2 B c) fun r => r * (r * φ r)) χ M z + og B c (fun r => r * (r * Hr (prA 2 B c) φ r)) χ M z) + og B c (Hr (prA 2 B c) φ) (fun r => r * (r * χ r)) M z
  - (∑ e ∈ range (prN 2 B), ang (prA 2 B e) (prB 2 B e) (prA 2 B c) (prB 2 B c) 1 (B / 2) * og B e (Hr (prA 2 B e) fun r => r * φ r) (fun r => r * χ r) M z)
  - ∑ e ∈ range (prN 2 B), ang (prA 2 B e) (prB 2 B e) (prA 2 B c) (prB 2 B c) 1 (B / 2) * og B e (fun r => r * Hr (prA 2 B c) φ r) (fun r => r * χ r) M z
abbrev RB (B : ℕ) := Rep B (tlD + 1) 0 2 (tlD + 1) 0 2
def KA (ν B : ℕ) (A : Arr) : Arr := fun c g h => ∑ e ∈ range (prN 2 B), KK 1 ν (prA 2 B c) (prB 2 B c) (prA 2 B e) (prB 2 B e) (B / 2) g h * A e g h
def dotA (B : ℕ) (A A' : Arr) : ℝ := ∑ c ∈ range (prN 2 B), ∑ g ∈ range (gsz 1), ∑ h ∈ range (gsz 1), A c g h * A' c g h
namespace Bk
variable (H : Bk B)
include H
lemma dg : tlD = tlDx + tlDy + tlDP ∧ tlDP = baDeg 0 + 2 ∧ 2 * tlD + 2 ≤ gsz 1 ∧ tlDe + 1 ≤ tlD ∧ tlDx ≤ 2 * tlL + 2 ∧ 0 < tlDx := by
  have := H.F.1; /-> this : 2 * tlD + 2 ≤ gsz 1 ∧ tlDe + 1 ≤ tlD ∧ tlDx ≤ 2 * tlL + 2 ∧ 0 < tlDx -/ exact ⟨rfl, rfl, by omega⟩
lemma ll : ∀ a < nS, lS a < tlL := H.F.2.1
lemma cf (hc : c < prN 2 B) : Pin (prA 2 B c) (prA 2 B c) (prB 2 B c) B ∧ min (prA 2 B c) (prB 2 B c) < tlL ∧ prP 2 (B / 2) (prA 2 B c) (prB 2 B c) = c := by
  have := H.F.2.2.1 B H.lt c hc; rw [pin_eq] at this; /-> this : prA 2 B c < tlL + B / 2 ∧ prB 2 B c < tlL + B / 2 ∧ (Pin (prA 2 B c) (prA 2 B c) (prB 2 B c) B ∧ min (prA 2 B c) (prB 2 B c) < tlL) ∧ prP 2 (B / 2) (prA 2 B c) (prB 2 B c) = c -/ tauto
lemma cg {a b} (p : Pin a a b B) (q : min a b < tlL) : prP 2 (B / 2) a b < prN 2 B ∧ prA 2 B (prP 2 (B / 2) a b) = a ∧ prB 2 B (prP 2 (B / 2) a b) = b := by
  have t := p.1; unfold Tri at t
  --> t : B / 2 ≤ a + b ∧ a ≤ b + B / 2 ∧ b ≤ B / 2 + a
  have := H.F.2.2.2.1 B H.lt a (by omega) b (by omega); rw [pin_eq] at this; /-> this : ¬(Pin a a b B ∧ min a b < tlL) ∨ prP 2 (B / 2) a b < prN 2 B ∧ prA 2 B (prP 2 (B / 2) a b) = a ∧ prB 2 B (prP 2 (B / 2) a b) = b -/ tauto
lemma csum {n} (hn : tlL + B / 2 ≤ n) (f : ℕ → ℕ → ℝ) (k : ∀ a b, ¬ (Pin a a b B ∧ min a b < tlL) → f a b = 0) :
    ∑ a ∈ range n, ∑ b ∈ range n, f a b = ∑ c ∈ range (prN 2 B), f (prA 2 B c) (prB 2 B c) := by
  classical
  have E : Enum n n (fun a b => Pin a a b B ∧ min a b < tlL) (prN 2 B) (prA 2 B) (prB 2 B) (prP 2 (B / 2)) :=
    ⟨fun c hc => by obtain ⟨p, q, r⟩ := H.cf hc; have t := p.1; unfold Tri at t; exact ⟨by omega, by omega, ⟨p, q⟩, r⟩, fun a _ b _ p => H.cg p.1 p.2⟩
  rw [E.sum]; refine sum_congr rfl fun a _ => sum_congr rfl fun b _ => ?_
  --> a : ℕ;  x✝¹ : a ∈ range n;  b : ℕ;  x✝ : b ∈ range n
  --> ⊢ f a b = if Pin a a b B ∧ min a b < tlL then f a b else 0
  split_ifs with h; /-> h : Pin a a b B ∧ min a b < tlL  ⊢ f a b = f a b -/ exacts [rfl, k a b h]
lemma cinj {e} (hc : c < prN 2 B) (he : e < prN 2 B) : prA 2 B c = prA 2 B e ∧ prB 2 B c = prB 2 B e ↔ c = e :=
  ⟨fun h => by rw [← (H.cf hc).2.2, h.1, h.2, (H.cf he).2.2], by rintro rfl; /-> he : c < prN 2 B  ⊢ prA 2 B c = prA 2 B c ∧ prB 2 B c = prB 2 B c -/ simp⟩
lemma cdel (hc : c < prN 2 B) (w : ℝ) (f : ℕ → ℝ) : ∑ e ∈ range (prN 2 B), (if prA 2 B c = prA 2 B e ∧ prB 2 B c = prB 2 B e then w else 0) * f e = w * f c := by
  rw [sum_eq_single_of_mem c (mem_range.2 hc) fun e he n => by rw [if_neg (by rw [H.cinj hc (mem_range.1 he)]; exact n.symm), zero_mul]]; /-> ⊢ (if prA 2 B c = prA 2 B c ∧ prB 2 B c = prB 2 B c then w else 0) * f c = w * f c -/ simp
lemma csw (hc : c < prN 2 B) : tlSw B c < prN 2 B ∧ prA 2 B (tlSw B c) = prB 2 B c ∧ prB 2 B (tlSw B c) = prA 2 B c := by
  obtain ⟨p, q, _⟩ := H.cf hc; /-> p : Pin (prA 2 B c) (prA 2 B c) (prB 2 B c) B;  q : min (prA 2 B c) (prB 2 B c) < tlL;  right✝ : prP 2 (B / 2) (prA 2 B c) (prB 2 B c) = c -/ apply H.cg <;> unfold Pin Tri at * <;> omega
lemma csw2 (hc : c < prN 2 B) : tlSw B (tlSw B c) = c := by rw [tlSw, (H.csw hc).2.1, (H.csw hc).2.2, (H.cf hc).2.2]
lemma swap (r : Rep B d α β d' α' β' f A) : Rep B d' α' β' d α β (fun M z => f M (z.2, z.1)) fun c g h => tlSg B c * A (tlSw B c) h g := by
  induction r with
  | @gen c φ χ hc p q =>
    --> c : ℕ;  φ χ : ℝ → ℝ;  hc : c < prN 2 B;  p : Cl d (↑(prA 2 B c) + α) (↑(prA 2 B c) + β) φ
    --> q : Cl d' (↑(prB 2 B c) + α') (↑(prB 2 B c) + β') χ
    --> ⊢ Rep B d' α' β' d α β (fun M z => og B c φ χ M (z.2, z.1)) fun c_1 g h => tlSg B c_1 * (fun e g h => if e = c then φ (qR 1 g) * χ (qR 1 h) else 0) (tlSw B c_1) h g
    obtain ⟨a, b, b'⟩ := H.csw hc
    --> a : tlSw B c < prN 2 B;  b : prA 2 B (tlSw B c) = prB 2 B c;  b' : prB 2 B (tlSw B c) = prA 2 B c
    refine ((Rep.gen (φ := χ) (χ := φ) a (by rwa [b]) (by rwa [b'])).smul (tlSg B (tlSw B c))).congr (fun M z => ?_) fun e he g _ h _ => ?_
    --> M : ℤ;  z : Space × Space  ⊢ og B c φ χ M (z.2, z.1) = tlSg B (tlSw B c) * og B (tlSw B c) χ φ M z
    · simp only [og, tlSg, b, b', sgn_eq]; rw [orb2_swap]; push_cast; /-> ⊢ sg (↑(prB 2 B c) + ↑(prA 2 B c) + ↑B / 2) * orb2 (prB 2 B c) (prA 2 B c) (B / 2) χ φ M z = sg (↑(prB 2 B c) + ↑(prA 2 B c) + ↑B / 2) * orb2 (prB 2 B c) (prA 2 B c) (B / 2) χ φ M z -/ rfl
    --> e : ℕ;  he : e < prN 2 B;  g : ℕ;  x✝¹ : g < gsz 1;  h : ℕ;  x✝ : h < gsz 1
    --> ⊢ tlSg B e * … (tlSw B e) h g = tlSg B (tlSw B c) * if e = tlSw B c then χ (qR 1 g) * φ (qR 1 h) else 0
    · by_cases k : e = tlSw B c
      --> k : e = tlSw B c
      · simp only [k, H.csw2 hc, if_true]; /-> ⊢ tlSg B (tlSw B c) * (φ (qR 1 h) * χ (qR 1 g)) = tlSg B (tlSw B c) * (χ (qR 1 g) * φ (qR 1 h)) -/ ring
      --> k : ¬e = tlSw B c
      · have : ¬ tlSw B e = c := fun n => k (by rw [← n, H.csw2 he])
        simp [k, this]
  --> ⊢ Rep B d' α' β' d α β (fun M z => (fun x x_1 => 0) M (z.2, z.1)) fun c g h => tlSg B c * (fun x x_1 x_2 => 0) (tlSw B c) h g
  | zero => exact Rep.zero.arr (by simp)
  --> t : ℝ;  a✝¹ : Rep B d α β d' α' β' f✝ A✝;  a✝ : Rep B d α β d' α' β' f'✝ A'✝
  --> e : ∀ (M : ℤ) (z : Space × Space), f''✝ M z = t * f✝ M z + f'✝ M z
  --> k : ∀ c < prN 2 B, ∀ g < gsz 1, ∀ h < gsz 1, A''✝ c g h = t * A✝ c g h + A'✝ c g h
  --> i : Rep B d' α' β' d α β (fun M z => f✝ M (z.2, z.1)) fun c g h => tlSg B c * A✝ (tlSw B c) h g
  --> j : Rep B d' α' β' d α β (fun M z => f'✝ M (z.2, z.1)) fun c g h => tlSg B c * A'✝ (tlSw B c) h g
  --> ⊢ Rep B d' α' β' d α β (fun M z => f''✝ M (z.2, z.1)) fun c g h => tlSg B c * A''✝ (tlSw B c) h g
  | lin t _ _ e k i j => exact .lin t i j (fun _ _ => e _ _) fun c hc g hg h hh => by rw [k _ (H.csw hc).1 h hh g hg]; /-> c : ℕ;  hc : c < prN 2 B;  g : ℕ;  hg : g < gsz 1;  h : ℕ;  hh : h < gsz 1  ⊢ tlSg B c * (t * A✝ (tlSw B c) h g + A'✝ (tlSw B c) h g) = t * (tlSg B c * A✝ (tlSw B c) h g) + tlSg B c * A'✝ (tlSw B c) h g -/ ring
lemma prj_og {a} (ha : a < nS) (hc : c < prN 2 B) {φ4} (h4 : Cl d' 0 2 φ4) (z) : Prj ν a χ (og B c φ φ4) M z = ∑ e ∈ range (prN 2 B), (if lS a = prB 2 B e then 1 else 0) *
    og B e (fun r => XP ν (prA 2 B e) (lS a) (prA 2 B c) (prB 2 B c) (B / 2) (fun r => Pf a r * φ4 r) r * φ r) χ M z := by
  obtain ⟨n, n1, n2⟩ : ∃ n, tlL + B / 2 ≤ n ∧ lS a + prA 2 B c + prB 2 B c < n := ⟨tlL + B / 2 + lS a + prA 2 B c + prB 2 B c + 1, by omega⟩
  refine Eq.trans ?_ (H.csum n1 (fun l k => (if lS a = k then 1 else 0) * orb2 l k (B / 2) (fun r => XP ν l (lS a) (prA 2 B c) (prB 2 B c) (B / 2) (fun r => Pf a r * φ4 r) r * φ r) χ M z) fun l k m => ?_)
  --> ⊢ Prj ν a χ (og B c φ φ4) M z = ∑ a_1 ∈ range n, ∑ b ∈ range n, (if lS a = b then 1 else 0) * orb2 a_1 b (B / 2) (fun r => XP ν a_1 (lS a) (prA 2 B c) (prB 2 B c) (B / 2) (fun r => Pf a r * φ4 r) r * φ r) χ M z
  · have : lS a ∈ range n := mem_range.2 (by omega)
    simp only [ite_mul, zero_mul, one_mul, sum_ite_eq, this, if_true, Prj, og]
    --> ⊢ ∑ b ∈ ms (lS a), (∫ (y : Space), orb (lS a) b (Pf a) y * (kr ν ‖z.1 - y‖ * orb2 (prA 2 B c) (prB 2 B c) (B / 2) φ φ4 M (z.1, y))) * orb (lS a) b χ z.2 = ∑ x ∈ range n, orb2 x (lS a) (B / 2) (fun r => XP ν x (lS a) (prA 2 B c) (prB 2 B c) (B / 2) (fun r => Pf a r * φ4 r) r * φ r) χ M z
    rw [sum_congr rfl fun b hb => by rw [(xi_int (d2 := baDeg 0 + 2) (Sp.mono (Pf_cl a) (by omega)) h4 n2 hb ν (B / 2) φ M z.1).2]]
    --> ⊢ ∑ b ∈ ms (lS a), (∑ p ∈ (range n).sigma ms, CG p.fst (lS a) (B / 2) p.snd b M * (XP ν p.fst (lS a) (prA 2 B c) (prB 2 B c) (B / 2) (fun r => Pf a r * φ4 r) ‖z.1‖ * orb p.fst p.snd φ z.1)) * orb (lS a) b χ z.2 = …
    simp only [sum_sigma, orb2, sum_mul]; rw [sum_comm]; refine sum_congr rfl fun _ _ => ?_
    --> x✝ : x✝¹ ∈ range n
    --> ⊢ ∑ x ∈ ms (lS a), ∑ i ∈ ms x✝¹, CG x✝¹ (lS a) (B / 2) i x M * (XP ν x✝¹ (lS a) (prA 2 B c) (prB 2 B c) (B / 2) (fun r => Pf a r * φ4 r) ‖z.1‖ * orb x✝¹ i φ z.1) * orb (lS a) x χ z.2 = ∑ a_1 ∈ ms x✝¹, ∑ b ∈ ms (lS a), CG x✝¹ (lS a) (B / 2) a_1 b M * (orb x✝¹ a_1 (fun r => XP ν x✝¹ (lS a) (prA 2 B c) (prB 2 B c) (B / 2) (fun r => Pf a r * φ4 r) r * φ r) z.1 * orb (lS a) b χ z.2)
    rw [sum_comm]; simp only [orb]; /-> ⊢ ∑ y ∈ ms x✝¹, ∑ x ∈ ms (lS a), CG x✝¹ (lS a) (B / 2) y x M * (… * (φ ‖z.1‖ * (Yh x✝¹ y z.1 * Y0 z.1))) * (χ ‖z.2‖ * (Yh (lS a) x z.2 * Y0 z.2)) = ∑ a_1 ∈ ms x✝¹, ∑ b ∈ ms (lS a), CG x✝¹ (lS a) (B / 2) a_1 b M * (XP ν x✝¹ (lS a) (prA 2 B c) (prB 2 B c) (B / 2) (fun r => Pf a r * φ4 r) ‖z.1‖ * φ ‖z.1‖ * (Yh x✝¹ a_1 z.1 * Y0 z.1) * (χ ‖z.2‖ * (Yh (lS a) b z.2 * Y0 z.2))) -/ sring
  --> l k : ℕ;  m : ¬(Pin l l k B ∧ min l k < tlL)
  --> ⊢ (if lS a = k then 1 else 0) * orb2 l k (B / 2) (fun r => XP ν l (lS a) (prA 2 B c) (prB 2 B c) (B / 2) (fun r => Pf a r * φ4 r) r * φ r) χ M z = 0
  · split_ifs with e
    --> e : lS a = k
    --> ⊢ 1 * orb2 l k (B / 2) (fun r => XP ν l (lS a) (prA 2 B c) (prB 2 B c) (B / 2) (fun r => Pf a r * φ4 r) r * φ r) χ M z = 0
    · subst e; have p := (H.cf hc).1; have := H.ll a ha
      --> m : ¬(Pin l l (lS a) B ∧ min l (lS a) < tlL);  p : Pin (prA 2 B c) (prA 2 B c) (prB 2 B c) B
      --> this : lS a < tlL  ⊢ 1 * orb2 l (lS a) (B / 2) … χ M z = 0
      have (ρ : ℝ → ℝ) (r : ℝ) : XP ν l (lS a) (prA 2 B c) (prB 2 B c) (B / 2) ρ r = 0 := XP_zero p.1 fun t => m ⟨⟨t.1, by have := p.2; omega⟩, by omega⟩
      simp [this, orb2, orb]
    --> e : ¬lS a = k
    --> ⊢ 0 * orb2 l k (B / 2) (fun r => XP ν l (lS a) (prA 2 B c) (prB 2 B c) (B / 2) (fun r => Pf a r * φ4 r) r * φ r) χ M z = 0
    · simp
lemma prj {a} (ha : a < nS) (hν : ν = 1 ∨ ν = 2) (r : Rep B d α β d' α' β' f A) (k : 0 ≤ α ∧ 2 ≤ β ∧ 0 ≤ α' ∧ 2 ≤ β') {D al D'} (hχ : Cl D' (lS a) (lS a + 2) χ)
    (cl : ∀ (l1 l3 l4 : ℕ) φ3 φ4, Cl d (l3 + α) (l3 + β) φ3 → Cl d' (l4 + α') (l4 + β') φ4 → Cl D (l1 + al) (l1 + 2) (fun r => XP ν l1 (lS a) l3 l4 (B / 2) (fun r => Pf a r * φ4 r) r * φ3 r) ∧
      ∀ g < gsz 1, XP ν l1 (lS a) l3 l4 (B / 2) (fun r => Pf a r * φ4 r) (qR 1 g) = ∑ h ∈ range (gsz 1), PK 1 ν l1 (lS a) l3 l4 (B / 2) g h * (Pf a (qR 1 h) * φ4 (qR 1 h))) :
    Rep B D al 2 D' 0 2 (Prj ν a χ f) fun c g h => if lS a = prB 2 B c then (∑ j ∈ range (gsz 1), Pf a (qR 1 j) * ∑ e ∈ range (prN 2 B), PK 1 ν (prA 2 B c) (prB 2 B c) (prA 2 B e) (prB 2 B e) (B / 2) g j * A e g j) * χ (qR 1 h) else 0 := by
  induction r with
  | @gen c φ φ4 hc p q =>
    --> c : ℕ;  φ φ4 : ℝ → ℝ;  hc : c < prN 2 B;  p : Cl d (↑(prA 2 B c) + α) (↑(prA 2 B c) + β) φ
    --> q : Cl d' (↑(prB 2 B c) + α') (↑(prB 2 B c) + β') φ4
    --> ⊢ Rep B D al 2 D' 0 2 (Prj ν a χ (og B c φ φ4)) fun c_1 g h => if lS a = prB 2 B c_1 then (∑ j ∈ range (gsz 1), Pf a (qR 1 j) * ∑ e ∈ range (prN 2 B), PK 1 ν (prA 2 B c_1) (prB 2 B c_1) (prA 2 B e) (prB 2 B e) (B / 2) g j * (fun e g h => if e = c then φ (qR 1 g) * φ4 (qR 1 h) else 0) e g j) * χ (qR 1 h) else 0
    refine (Rep.chs _ _ χ fun e _ n => ⟨(cl (prA 2 B e) _ _ _ _ p q).1, ?_⟩).congr (fun M z => H.prj_og (d' := d') ha hc (Sp.mono q (by omega)) z) fun e _ g hg h _ => ?_
    --> e : ℕ;  x✝ : e < prN 2 B;  n : (if lS a = prB 2 B e then 1 else 0) ≠ 0
    --> ⊢ Cl D' (↑(prB 2 B e) + 0) (↑(prB 2 B e) + 2) χ
    · have : lS a = prB 2 B e := by by_contra m; /-> m : ¬lS a = prB 2 B e  ⊢ False -/ exact n (if_neg m)
      exact Sp.mono hχ (by omega)
    --> e : ℕ;  x✝¹ : e < prN 2 B;  g : ℕ;  hg : g < gsz 1;  h : ℕ;  x✝ : h < gsz 1
    --> ⊢ (if lS a = prB 2 B e then (∑ j ∈ range (gsz 1), Pf a (qR 1 j) * ∑ e_1 ∈ range (prN 2 B), PK 1 ν (prA 2 B e) (prB 2 B e) (prA 2 B e_1) (prB 2 B e_1) (B / 2) g j * … e_1 g j) * χ (qR 1 h) else 0) = (if lS a = prB 2 B e then 1 else 0) * (XP ν (prA 2 B e) (lS a) (prA 2 B c) (prB 2 B c) (B / 2) (fun r => Pf a r * φ4 r) (qR 1 g) * φ (qR 1 g) * χ (qR 1 h))
    · split_ifs with m
      --> m : lS a = prB 2 B e
      --> ⊢ (∑ j ∈ range (gsz 1), Pf a (qR 1 j) * ∑ e_1 ∈ range (prN 2 B), PK 1 ν (prA 2 B e) (prB 2 B e) (prA 2 B e_1) (prB 2 B e_1) (B / 2) g j * (fun e g h => if e = c then φ (qR 1 g) * φ4 (qR 1 h) else 0) e_1 g j) * χ (qR 1 h) = 1 * (XP ν (prA 2 B e) (lS a) (prA 2 B c) (prB 2 B c) (B / 2) (fun r => Pf a r * φ4 r) (qR 1 g) * φ (qR 1 g) * χ (qR 1 h))
      · simp only [(cl _ _ _ _ _ p q).2 g hg, mul_ite, mul_zero, sum_ite_eq', mem_range.2 hc, if_true, ← m, one_mul, sum_mul]; /-> ⊢ ∑ i ∈ range (gsz 1), Pf a (qR 1 i) * (PK 1 ν (prA 2 B e) (lS a) (prA 2 B c) (prB 2 B c) (B / 2) g i * (φ (qR 1 g) * φ4 (qR 1 i))) * χ (qR 1 h) = ∑ i ∈ range (gsz 1), PK 1 ν (prA 2 B e) (lS a) (prA 2 B c) (prB 2 B c) (B / 2) g i * (Pf a (qR 1 i) * φ4 (qR 1 i)) * φ (qR 1 g) * χ (qR 1 h) -/ sring
      --> m : ¬lS a = prB 2 B e
      --> ⊢ 0 = 0 * (XP ν (prA 2 B e) (lS a) (prA 2 B c) (prB 2 B c) (B / 2) (fun r => Pf a r * φ4 r) (qR 1 g) * φ (qR 1 g) * χ (qR 1 h))
      · simp
  --> ⊢ Rep B D al 2 D' 0 2 (Prj ν a χ fun x x_1 => 0) fun c g h => if lS a = prB 2 B c then (∑ j ∈ range (gsz 1), Pf a (qR 1 j) * ∑ e ∈ range (prN 2 B), … * (fun x x_1 x_2 => 0) e g j) * χ (qR 1 h) else 0
  | zero => exact Rep.zero.congr (by simp [Prj]) (by simp)
  | lin t r s e w i j =>
    --> t : ℝ;  r : Rep B d α β d' α' β' f✝ A✝;  s : Rep B d α β d' α' β' f'✝ A'✝
    --> e : ∀ (M : ℤ) (z : Space × Space), f''✝ M z = t * f✝ M z + f'✝ M z
    --> w : ∀ c < prN 2 B, ∀ g < gsz 1, ∀ h < gsz 1, A''✝ c g h = t * A✝ c g h + A'✝ c g h
    --> i : Rep B D al 2 D' 0 2 (Prj ν a χ f✝) fun c g h => if lS a = prB 2 B c then (∑ j ∈ range (gsz 1), Pf a (qR 1 j) * ∑ e ∈ range (prN 2 B), PK 1 ν (prA 2 B c) (prB 2 B c) (prA 2 B e) (prB 2 B e) (B / 2) g j * A✝ e g j) * χ (qR 1 h) else 0
    --> j : Rep B D al 2 D' 0 2 (Prj ν a χ f'✝) fun c g h => if lS a = prB 2 B c then (∑ j ∈ range (gsz 1), Pf a (qR 1 j) * ∑ e ∈ range (prN 2 B), PK 1 ν (prA 2 B c) (prB 2 B c) (prA 2 B e) (prB 2 B e) (B / 2) g j * A'✝ e g j) * χ (qR 1 h) else 0
    --> ⊢ Rep B D al 2 D' 0 2 (Prj ν a χ f''✝) fun c g h => if lS a = prB 2 B c then (∑ j ∈ range (gsz 1), Pf a (qR 1 j) * ∑ e ∈ range (prN 2 B), … * A''✝ e g j) * χ (qR 1 h) else 0
    refine .lin t i j (fun M z => ?_) fun c hc g hg h hh => ?_
    --> M : ℤ;  z : Space × Space  ⊢ Prj ν a χ f''✝ M z = t * Prj ν a χ f✝ M z + Prj ν a χ f'✝ M z
    · simp only [Prj, mul_sum, ← sum_add_distrib]; refine sum_congr rfl fun b _ => ?_
      --> b : ℤ;  x✝ : b ∈ ms (lS a)
      --> ⊢ (∫ (y : Space), orb (lS a) b (Pf a) y * (kr ν ‖z.1 - y‖ * f''✝ M (z.1, y))) * orb (lS a) b χ z.2 = t * ((∫ (y : Space), orb (lS a) b (Pf a) y * (kr ν ‖z.1 - y‖ * f✝ M (z.1, y))) * orb (lS a) b χ z.2) + (∫ (y : Space), orb (lS a) b (Pf a) y * (kr ν ‖z.1 - y‖ * f'✝ M (z.1, y))) * orb (lS a) b χ z.2
      rw [← mul_assoc, ← add_mul]; congr 1
      --> ⊢ ∫ (y : Space), … = (t * ∫ (y : Space), …) + ∫ (y : Space), …
      exact ((((HI.of (prj_int (r.dom k M) hν a b z.1)).smul t).add (.of (prj_int (s.dom k M) hν a b z.1))).congr (fun y => by rw [e]; ring) rfl).2
    --> c : ℕ;  hc : c < prN 2 B;  g : ℕ;  hg : g < gsz 1;  h : ℕ;  hh : h < gsz 1
    --> ⊢ (if lS a = prB 2 B c then … else 0) = (t * if lS a = prB 2 B c then (∑ j ∈ range (gsz 1), Pf a (qR 1 j) * ∑ e ∈ range (prN 2 B), PK 1 ν (prA 2 B c) (prB 2 B c) (prA 2 B e) (prB 2 B e) (B / 2) g j * A✝ e g j) * χ (qR 1 h) else 0) + if lS a = prB 2 B c then (∑ j ∈ range (gsz 1), Pf a (qR 1 j) * ∑ e ∈ range (prN 2 B), PK 1 ν (prA 2 B c) (prB 2 B c) (prA 2 B e) (prB 2 B e) (B / 2) g j * A'✝ e g j) * χ (qR 1 h) else 0
    · split_ifs
      --> h✝ : lS a = prB 2 B c  ⊢ … = t * (… * χ (qR 1 h)) + …
      · simp only [mul_sum, sum_mul, ← sum_add_distrib]
        exact sum_congr rfl fun j hj => sum_congr rfl fun e he => by rw [w e (mem_range.1 he) g hg j (mem_range.1 hj)]; /-> j : ℕ;  hj : j ∈ range (gsz 1);  e : ℕ;  he : e ∈ range (prN 2 B)  ⊢ Pf a (qR 1 j) * (… * (t * A✝ e g j + A'✝ e g j)) * χ (qR 1 h) = t * (Pf a (qR 1 j) * (… * A✝ e g j) * χ (qR 1 h)) + Pf a (qR 1 j) * (… * A'✝ e g j) * χ (qR 1 h) -/ ring
      --> h✝ : ¬lS a = prB 2 B c  ⊢ 0 = t * 0 + 0
      · simp
lemma pv {g} (hg : g < gsz 1) (a) : Pf a (qR 1 g) = baP 1 a g := Pf_val one_pos (by have := H.dg; omega) hg a
lemma prw {a} (ha : a < nS) (r : Rep B d 1 4 d' 1 4 f A) {e e' al D'} (s : Rep B e al 2 e' α' 2 f' A') (k : 0 ≤ d ∧ d + d' ≤ tlDx + tlDy ∧ e < tlD ∧ e' < tlD ∧ 0 ≤ al ∧ al ≤ 1 ∧ 0 ≤ α') (hχ : Cl D' (lS a) (lS a + 2) χ) :
    Rep B (tlD - 1) al 2 D' 0 2 (Prw a χ fun M z => ‖z.1 - z.2‖ * f M z + f' M z) fun c g h => if lS a = prB 2 B c then
      (∑ j ∈ range (gsz 1), baP 1 a j * ((∑ e ∈ range (prN 2 B), tbPK B c e g j * A e g j) + qW 1 j * A' c g j)) * χ (qR 1 h) else 0 := by
  have dg := H.dg
  --> dg : tlD = tlDx + tlDy + tlDP ∧ tlDP = baDeg 0 + 2 ∧ 2 * tlD + 2 ≤ gsz 1 ∧ tlDe + 1 ≤ tlD ∧ tlDx ≤ 2 * tlL + 2 ∧ 0 < tlDx
  refine ((H.prj ha (.inl rfl) r (by omega) hχ fun l1 l3 l4 φ3 φ4 p q => ?_).add (H.prj ha (.inr rfl) s (by omega) hχ fun l1 l3 l4 φ3 φ4 p q => ?_)).congr (fun M z => ?_) fun c hc g hg h hh => ?_
  --> l1 l3 l4 : ℕ;  φ3 φ4 : ℝ → ℝ;  p : Cl d (↑l3 + 1) (↑l3 + 4) φ3;  q : Cl d' (↑l4 + 1) (↑l4 + 4) φ4
  --> ⊢ (Cl (↑tlD - 1) (↑l1 + al) (↑l1 + 2) fun r => XP 1 l1 (lS a) l3 l4 (B / 2) (fun r => Pf a r * φ4 r) r * φ3 r) ∧ ∀ g < gsz 1, XP 1 l1 (lS a) l3 l4 (B / 2) (fun r => Pf a r * φ4 r) (qR 1 g) = ∑ h ∈ range (gsz 1), PK 1 1 l1 (lS a) l3 l4 (B / 2) g h * (Pf a (qR 1 h) * φ4 (qR 1 h))
  · have ρ := Sp.mul (Pf_cl a) q
    --> ρ : Cl (↑(baDeg 0) + 2 + d') (↑(lS a) + (↑l4 + 1)) (↑(lS a) + 2 + (↑l4 + 4)) fun r => Pf a r * φ4 r
    simp only [XP, PK, show ¬ (1 : ℕ) = 2 by omega, if_false, sum_mul]
    --> ⊢ (Cl (↑tlD - 1) (↑l1 + al) (↑l1 + 2) fun r => ∑ i ∈ range (lS a + l4 + 1), ang l1 (lS a) l3 l4 i (B / 2) * Pot 1 i (fun r => Pf a r * φ4 r) r * φ3 r) ∧ ∀ g < gsz 1, ∑ k ∈ range (lS a + l4 + 1), ang l1 (lS a) l3 l4 k (B / 2) * Pot 1 k (fun r => Pf a r * φ4 r) (qR 1 g) = ∑ x ∈ range (gsz 1), ∑ i ∈ range (lS a + l4 + 1), ang l1 (lS a) l3 l4 i (B / 2) * qPM 1 1 i g x * (Pf a (qR 1 x) * φ4 (qR 1 x))
    refine ⟨Sp.sum fun k hk => ?_, fun g hg => ?_⟩
    --> k : ℕ;  hk : k ∈ range (lS a + l4 + 1)
    --> ⊢ Sp (fun i j => ↑l1 + al ≤ i ∧ ↑l1 + 2 ≤ j ∧ i + j ≤ ↑tlD - 1) fun r => ang l1 (lS a) l3 l4 k (B / 2) * Pot 1 k (fun r => Pf a r * φ4 r) r * φ3 r
    · rcases ang_cases l1 (lS a) l3 l4 k (B / 2) with h | ⟨⟨h, _⟩, ⟨h', _⟩, _⟩
      --> h : ang l1 (lS a) l3 l4 k (B / 2) = 0
      · simp only [h, zero_mul]; /-> ⊢ Sp (fun i j => ↑l1 + al ≤ i ∧ ↑l1 + 2 ≤ j ∧ i + j ≤ ↑tlD - 1) fun r => 0 -/ exact Sp.zero
      --> h : Tri l1 l3 k;  right✝² : (l1 + l3 + k) % 2 = 0
      --> right✝¹ : Tri l1 (lS a) (B / 2) ∧ Tri l3 l4 (B / 2);  h' : Tri (lS a) l4 k
      --> right✝ : (lS a + l4 + k) % 2 = 0
      · unfold Tri at h h'
        --> h : k ≤ l1 + l3 ∧ l1 ≤ l3 + k ∧ l3 ≤ k + l1;  h' : k ≤ lS a + l4 ∧ lS a ≤ l4 + k ∧ l4 ≤ k + lS a
        exact Sp.mono (Sp.mul (Sp.smul (pot_cl (d := d' + tlDP) (ν := 1) (k := k) (by omega) (Sp.mono ρ (by omega))) _) p) (by omega)
    --> g : ℕ;  hg : g < gsz 1
    · rw [sum_comm]; refine sum_congr rfl fun k hk => ?_
      --> k : ℕ;  hk : k ∈ range (lS a + l4 + 1)
      --> ⊢ … = ∑ x ∈ range (gsz 1), ang l1 (lS a) l3 l4 k (B / 2) * qPM 1 1 k g x * (Pf a (qR 1 x) * φ4 (qR 1 x))
      rw [mem_range] at hk; rw [pot_quad one_pos (by omega) (Sp.mono ρ (by omega)) hg, mul_sum]; /-> hk : k < lS a + l4 + 1  ⊢ ∑ i ∈ range (gsz 1), ang l1 (lS a) l3 l4 k (B / 2) * (qPM 1 1 k g i * (Pf a (qR 1 i) * φ4 (qR 1 i))) = … -/ sring
  --> l1 l3 l4 : ℕ;  φ3 φ4 : ℝ → ℝ;  p : Cl e (↑l3 + al) (↑l3 + 2) φ3;  q : Cl e' (↑l4 + α') (↑l4 + 2) φ4
  --> ⊢ (Cl (↑tlD - 1) (↑l1 + al) (↑l1 + 2) fun r => XP 2 l1 (lS a) l3 l4 (B / 2) (fun r => Pf a r * φ4 r) r * φ3 r) ∧ ∀ g < gsz 1, XP 2 l1 (lS a) l3 l4 (B / 2) (fun r => Pf a r * φ4 r) (qR 1 g) = ∑ h ∈ range (gsz 1), PK 1 2 l1 (lS a) l3 l4 (B / 2) g h * (Pf a (qR 1 h) * φ4 (qR 1 h))
  · simp only [XP, PK, if_true]; split_ifs with h
    --> h : l1 = l3 ∧ lS a = l4
    --> ⊢ (Cl (↑tlD - 1) (↑l1 + al) (↑l1 + 2) fun r => (∫ (r : ℝ) in Set.Ioi 0, Pf a r * φ4 r) * φ3 r) ∧ ∀ g < gsz 1, ∫ (r : ℝ) in Set.Ioi 0, Pf a r * φ4 r = ∑ x ∈ range (gsz 1), qW 1 x * (Pf a (qR 1 x) * φ4 (qR 1 x))
    · exact ⟨Sp.smul (Sp.mono p (by omega)) _, fun _ _ => quad (Sp.mono (Sp.mul (Pf_cl a) q) (by omega))⟩
    --> h : ¬(l1 = l3 ∧ lS a = l4)
    --> ⊢ (Cl (↑tlD - 1) (↑l1 + al) (↑l1 + 2) fun r => 0 * φ3 r) ∧ ∀ g < gsz 1, 0 = ∑ x ∈ range (gsz 1), 0 * (Pf a (qR 1 x) * φ4 (qR 1 x))
    · simp only [zero_mul]; /-> ⊢ (Cl (↑tlD - 1) (↑l1 + al) (↑l1 + 2) fun r => 0) ∧ ∀ g < gsz 1, 0 = ∑ x ∈ range (gsz 1), 0 -/ exact ⟨Sp.zero, by simp⟩
  --> M : ℤ;  z : Space × Space
  --> ⊢ Prw a χ (fun M z => ‖z.1 - z.2‖ * f M z + f' M z) M z = Prj 1 a χ f M z + Prj 2 a χ f' M z
  · simp only [Prw, Prj, ← sum_add_distrib, ← add_mul]; refine sum_congr rfl fun b _ => ?_
    --> b : ℤ;  x✝ : b ∈ ms (lS a)
    --> ⊢ (∫ (y : Space), orb (lS a) b (Pf a) y * (‖z.1 - y‖ * f M (z.1, y) + f' M (z.1, y))) * orb (lS a) b χ z.2 = ((∫ (y : Space), orb (lS a) b (Pf a) y * (kr 1 ‖z.1 - y‖ * f M (z.1, y))) + ∫ (y : Space), orb (lS a) b (Pf a) y * (kr 2 ‖z.1 - y‖ * f' M (z.1, y))) * orb (lS a) b χ z.2
    rw [← integral_add (prj_int (r.dom (by omega) M) (.inl rfl) a b z.1) (prj_int (s.dom (by omega) M) (.inr rfl) a b z.1)]; /-> ⊢ … = (∫ (a_1 : Space), orb (lS a) b (Pf a) a_1 * (kr 1 ‖z.1 - a_1‖ * f M (z.1, a_1)) + orb (lS a) b (Pf a) a_1 * (kr 2 ‖z.1 - a_1‖ * f' M (z.1, a_1))) * orb (lS a) b χ z.2 -/ simp only [kr_one, kr_two, one_mul, mul_add]
  --> c : ℕ;  hc : c < prN 2 B;  g : ℕ;  hg : g < gsz 1;  h : ℕ;  hh : h < gsz 1
  --> ⊢ (if lS a = prB 2 B c then … else 0) = (if lS a = prB 2 B c then (∑ j ∈ range (gsz 1), Pf a (qR 1 j) * ∑ e ∈ range (prN 2 B), PK 1 1 (prA 2 B c) (prB 2 B c) (prA 2 B e) (prB 2 B e) (B / 2) g j * A e g j) * χ (qR 1 h) else 0) + if lS a = prB 2 B c then (∑ j ∈ range (gsz 1), Pf a (qR 1 j) * ∑ e ∈ range (prN 2 B), PK 1 2 (prA 2 B c) (prB 2 B c) (prA 2 B e) (prB 2 B e) (B / 2) g j * A' e g j) * χ (qR 1 h) else 0
  · split_ifs
    --> h✝ : lS a = prB 2 B c  ⊢ (long)
    · rw [← add_mul, ← sum_add_distrib]; congr 1; refine sum_congr rfl fun j hj => ?_
      --> j : ℕ;  hj : j ∈ range (gsz 1)
      --> ⊢ baP 1 a j * (∑ e ∈ range (prN 2 B), tbPK B c e g j * A e g j + qW 1 j * A' c g j) = Pf a (qR 1 j) * ∑ e ∈ range (prN 2 B), PK 1 1 (prA 2 B c) (prB 2 B c) (prA 2 B e) (prB 2 B e) (B / 2) g j * A e g j + Pf a (qR 1 j) * ∑ e ∈ range (prN 2 B), PK 1 2 (prA 2 B c) (prB 2 B c) (prA 2 B e) (prB 2 B e) (B / 2) g j * A' e g j
      simp only [PK, show ¬ (1 : ℕ) = 2 by omega, if_false, if_true, H.cdel hc, H.pv (mem_range.1 hj), tbPK, ang_ite, mul_add]
    --> h✝ : ¬lS a = prB 2 B c  ⊢ 0 = 0 + 0
    · simp
lemma og_r2 (hc : c < prN 2 B) (hl : prA 2 B c + 1 < tlL) (φ χ M) (z : Space × Space) : ‖z.1 - z.2‖ ^ 2 * og B c φ χ M z = og B c (fun r => r * (r * φ r)) χ M z + og B c φ (fun r => r * (r * χ r)) M z +
    -2 * ∑ e ∈ range (prN 2 B), ang (prA 2 B e) (prB 2 B e) (prA 2 B c) (prB 2 B c) 1 (B / 2) * og B e (fun r => r * φ r) (fun r => r * χ r) M z := by
  unfold og; rw [orb2_r2 (n := tlL + B / 2 + prB 2 B c + 2) (by omega) (by omega), sum_comm, H.csum (by omega)]
  --> ⊢ ∀ (a b : ℕ), ¬(Pin a a b B ∧ min a b < tlL) → ang a b (prA 2 B c) (prB 2 B c) 1 (B / 2) * orb2 a b (B / 2) (fun r => r * φ r) (fun r => r * χ r) M z = 0
  intro a b n; have := (H.cf hc).1.2
  --> a b : ℕ;  n : ¬(Pin a a b B ∧ min a b < tlL);  this : (prA 2 B c + prB 2 B c + B) % 2 = 0
  rcases ang_cases a b (prA 2 B c) (prB 2 B c) 1 (B / 2) with h | h
  --> h : ang a b (prA 2 B c) (prB 2 B c) 1 (B / 2) = 0
  · rw [h, zero_mul]
  --> h : (Tri a (prA 2 B c) 1 ∧ (a + prA 2 B c + 1) % 2 = 0) ∧ (Tri b (prB 2 B c) 1 ∧ (b + prB 2 B c + 1) % 2 = 0) ∧ Tri a b (B / 2) ∧ Tri (prA 2 B c) (prB 2 B c) (B / 2)
  · exfalso; refine n ⟨⟨h.2.2.1, by omega⟩, ?_⟩; have := h.1.1.2.1; /-> this : a ≤ prA 2 B c + 1  ⊢ min a b < tlL -/ omega
lemma uG_ok (hc : c < prN 2 B) {n} (hn : n < baN 2 (prA 2 B c) tlDx) (q : Cl tlDy (prB 2 B c + 1) (prB 2 B c + 4) χ) :
    RB B (uG B c (Jf 2 (prA 2 B c) n) χ) (fun e g h => (if e = c then (baB 1 2 (prA 2 B c) n g * χ (qR 1 h) + tlHJ 2 (prA 2 B c) (prA 2 B c) n g * χ (qR 1 h) +
      (qPw 1 g 2 + 2 * qPw 1 h 2) * (tlHJ 0 (prA 2 B c) (prA 2 B c) n g * χ (qR 1 h))) / 2 else 0) -
      qR 1 h * (ang (prA 2 B e) (prB 2 B e) (prA 2 B c) (prB 2 B c) 1 (B / 2) * (tlHJ 1 (prA 2 B e) (prA 2 B c) n g * χ (qR 1 h) + qR 1 g * (tlHJ 0 (prA 2 B c) (prA 2 B c) n g * χ (qR 1 h))))) ∧
    ∀ M y, Dm (fun x => ‖x - y‖ * og B c (Jf 2 (prA 2 B c) n) χ M (x, y)) fun x => uG B c (Jf 2 (prA 2 B c) n) χ M (x, y) / ‖x - y‖ := by
  have dg := H.dg
  --> dg : tlD = tlDx + tlDy + tlDP ∧ tlDP = baDeg 0 + 2 ∧ 2 * tlD + 2 ≤ gsz 1 ∧ tlDe + 1 ≤ tlD ∧ tlDx ≤ 2 * tlL + 2 ∧ 0 < tlDx
  have p : Cl tlDx (prA 2 B c + 1) (prA 2 B c + 4) (Jf 2 (prA 2 B c) n) := by simpa [baAl, baBe] using Jf_cl hn
  have hl : prA 2 B c + 1 < tlL := by simp [baN, baAl, baBe] at hn; /-> hn : n < tlDx - prA 2 B c - (prA 2 B c + 4) -/ omega
  have p1 := Sp.mul cl_id p; have p2 := Sp.mul cl_id p1; have q1 := Sp.mul cl_id q; have q2 := Sp.mul cl_id q1
  --> p1 : Cl (0 + ↑tlDx) (1 + (↑(prA 2 B c) + 1)) (-1 + (↑(prA 2 B c) + 4)) fun r => r * Jf 2 (prA 2 B c) n r
  --> p2 : Cl (0 + (0 + ↑tlDx)) (1 + (1 + (↑(prA 2 B c) + 1))) (-1 + (-1 + (↑(prA 2 B c) + 4))) fun r => r * (r * Jf 2 (prA 2 B c) n r)
  --> q1 : Cl (0 + ↑tlDy) (1 + (↑(prB 2 B c) + 1)) (-1 + (↑(prB 2 B c) + 4)) fun r => r * χ r
  --> q2 : Cl (0 + (0 + ↑tlDy)) (1 + (1 + (↑(prB 2 B c) + 1))) (-1 + (-1 + (↑(prB 2 B c) + 4))) fun r => r * (r * χ r)
  have h0 := Hr_cl p; have h1 := Sp.mul cl_id h0; have h2 := Sp.mul cl_id h1
  --> h0 : Cl (↑tlDx + 2) (↑(prA 2 B c)) (↑(prA 2 B c) + 4) (Hr (prA 2 B c) (Jf 2 (prA 2 B c) n))
  --> h1 : Cl (0 + (↑tlDx + 2)) (1 + ↑(prA 2 B c)) (-1 + (↑(prA 2 B c) + 4)) fun r => r * Hr (prA 2 B c) (Jf 2 (prA 2 B c) n) r
  --> h2 : Cl (0 + (0 + (↑tlDx + 2))) (1 + (1 + ↑(prA 2 B c))) (-1 + (-1 + (↑(prA 2 B c) + 4))) fun r => r * (r * Hr (prA 2 B c) (Jf 2 (prA 2 B c) n) r)
  have nz (e : ℕ) (n : ang (prA 2 B e) (prB 2 B e) (prA 2 B c) (prB 2 B c) 1 (B / 2) ≠ 0) : prA 2 B e ≤ prA 2 B c + 1 ∧ prB 2 B e ≤ prB 2 B c + 1 := by
    have := (ang_cases _ _ _ _ _ _).resolve_left n; /-> this : (Tri (prA 2 B e) (prA 2 B c) 1 ∧ (prA 2 B e + prA 2 B c + 1) % 2 = 0) ∧ (Tri (prB 2 B e) (prB 2 B c) 1 ∧ (prB 2 B e + prB 2 B c + 1) % 2 = 0) ∧ Tri (prA 2 B e) (prB 2 B e) (B / 2) ∧ Tri (prA 2 B c) (prB 2 B c) (B / 2) -/ exact ⟨this.1.1.2.1, this.2.1.1.2.1⟩
  refine (fun {P Q : Prop} (a : P) (b : P → Q) => (⟨a, b a⟩ : P ∧ Q)) ?_ fun R M y => ?_
  --> ⊢ RB B (uG B c (Jf 2 (prA 2 B c) n) χ) …
  · have r1 : RB B _ _ := Rep.gen hc (Sp.mono p (by omega)) (Sp.mono q (by omega))
    --> r1 : RB B (og B c (Jf 2 (prA 2 B c) n) χ) fun e g h => if e = c then Jf 2 (prA 2 B c) n (qR 1 g) * χ (qR 1 h) else 0
    have r2 : RB B _ _ := Rep.gen hc (Sp.mono (Hr_cl (l := prA 2 B c) (d := tlDx) (be := prA 2 B c + 2) (Sp.mono p2 (by omega))) (by omega)) (Sp.mono q (by omega))
    --> r2 : RB B (og B c (Hr (prA 2 B c) fun r => r * (r * Jf 2 (prA 2 B c) n r)) χ) fun e g h => if e = c then Hr (prA 2 B c) (fun r => r * (r * Jf 2 (prA 2 B c) n r)) (qR 1 g) * χ (qR 1 h) else 0
    have r3 : RB B _ _ := Rep.gen hc (Sp.mono h2 (by omega)) (Sp.mono q (by omega))
    --> r3 : RB B (og B c (fun r => r * (r * Hr (prA 2 B c) (Jf 2 (prA 2 B c) n) r)) χ) fun e g h => if e = c then qR 1 g * (qR 1 g * Hr (prA 2 B c) (Jf 2 (prA 2 B c) n) (qR 1 g)) * χ (qR 1 h) else 0
    have r4 : RB B _ _ := Rep.gen hc (Sp.mono h0 (by omega)) (Sp.mono q2 (by omega))
    --> r4 : RB B (og B c (Hr (prA 2 B c) (Jf 2 (prA 2 B c) n)) fun r => r * (r * χ r)) fun e g h => if e = c then Hr (prA 2 B c) (Jf 2 (prA 2 B c) n) (qR 1 g) * (qR 1 h * (qR 1 h * χ (qR 1 h))) else 0
    have r5 : RB B _ _ := Rep.chs (fun e => ang (prA 2 B e) (prB 2 B e) (prA 2 B c) (prB 2 B c) 1 (B / 2)) (fun e => Hr (prA 2 B e) fun r => r * Jf 2 (prA 2 B c) n r) (fun r => r * χ r) fun e _ n => by
      --> hn : n✝ < baN 2 (prA 2 B c) tlDx
      --> p : Cl (↑tlDx) (↑(prA 2 B c) + 1) (↑(prA 2 B c) + 4) (Jf 2 (prA 2 B c) n✝)
      --> p1 : Cl (0 + ↑tlDx) (1 + (↑(prA 2 B c) + 1)) (-1 + (↑(prA 2 B c) + 4)) fun r => r * Jf 2 (prA 2 B c) n✝ r
      --> p2 : Cl (0 + (0 + ↑tlDx)) (1 + (1 + (↑(prA 2 B c) + 1))) (-1 + (-1 + (↑(prA 2 B c) + 4))) fun r => r * (r * Jf 2 (prA 2 B c) n✝ r)
      --> h0 : Cl (↑tlDx + 2) (↑(prA 2 B c)) (↑(prA 2 B c) + 4) (Hr (prA 2 B c) (Jf 2 (prA 2 B c) n✝))
      --> h1 : Cl (0 + (↑tlDx + 2)) (1 + ↑(prA 2 B c)) (-1 + (↑(prA 2 B c) + 4)) fun r => r * Hr (prA 2 B c) (Jf 2 (prA 2 B c) n✝) r
      --> h2 : Cl (0 + (0 + (↑tlDx + 2))) (1 + (1 + ↑(prA 2 B c))) (-1 + (-1 + (↑(prA 2 B c) + 4))) fun r => r * (r * Hr (prA 2 B c) (Jf 2 (prA 2 B c) n✝) r)
      --> r1 : RB B (og B c (Jf 2 (prA 2 B c) n✝) χ) fun e g h => if e = c then Jf 2 (prA 2 B c) n✝ (qR 1 g) * χ (qR 1 h) else 0
      --> r2 : RB B (og B c (Hr (prA 2 B c) fun r => r * (r * Jf 2 (prA 2 B c) n✝ r)) χ) fun e g h => if e = c then Hr (prA 2 B c) (fun r => r * (r * Jf 2 (prA 2 B c) n✝ r)) (qR 1 g) * χ (qR 1 h) else 0
      --> r3 : RB B (og B c (fun r => r * (r * Hr (prA 2 B c) (Jf 2 (prA 2 B c) n✝) r)) χ) fun e g h => if e = c then qR 1 g * (qR 1 g * Hr (prA 2 B c) (Jf 2 (prA 2 B c) n✝) (qR 1 g)) * χ (qR 1 h) else 0
      --> r4 : RB B (og B c (Hr (prA 2 B c) (Jf 2 (prA 2 B c) n✝)) fun r => r * (r * χ r)) fun e g h => if e = c then Hr (prA 2 B c) (Jf 2 (prA 2 B c) n✝) (qR 1 g) * (qR 1 h * (qR 1 h * χ (qR 1 h))) else 0
      --> e : ℕ;  x✝ : e < prN 2 B;  n : ang (prA 2 B e) (prB 2 B e) (prA 2 B c) (prB 2 B c) 1 (B / 2) ≠ 0
      --> ⊢ Cl (↑tlD + 1) (↑(prA 2 B e) + 0) (↑(prA 2 B e) + 2) (Hr (prA 2 B e) fun r => r * Jf 2 (prA 2 B c) n✝ r) ∧ Cl (↑tlD + 1) (↑(prB 2 B e) + 0) (↑(prB 2 B e) + 2) fun r => r * χ r
      have := nz e n; /-> this : prA 2 B e ≤ prA 2 B c + 1 ∧ prB 2 B e ≤ prB 2 B c + 1 -/ exact ⟨Sp.mono (Hr_cl (l := prA 2 B e) (d := tlDx) (be := prA 2 B e + 2) (Sp.mono p1 (by omega))) (by omega), Sp.mono q1 (by omega)⟩
    --> r5 : RB B (fun M z => ∑ c_1 ∈ range (prN 2 B), ang (prA 2 B c_1) (prB 2 B c_1) (prA 2 B c) (prB 2 B c) 1 (B / 2) * og B c_1 (Hr (prA 2 B c_1) fun r => r * Jf 2 (prA 2 B c) n r) (fun r => r * χ r) M z) fun c_1 g h => ang (prA 2 B c_1) (prB 2 B c_1) (prA 2 B c) (prB 2 B c) 1 (B / 2) * (Hr (prA 2 B c_1) (fun r => r * Jf 2 (prA 2 B c) n r) (qR 1 g) * (qR 1 h * χ (qR 1 h)))
    have r6 : RB B _ _ := Rep.chs (fun e => ang (prA 2 B e) (prB 2 B e) (prA 2 B c) (prB 2 B c) 1 (B / 2)) (fun e r => r * Hr (prA 2 B c) (Jf 2 (prA 2 B c) n) r) (fun r => r * χ r) fun e _ n => by
      --> hn : n✝ < baN 2 (prA 2 B c) tlDx
      --> p : Cl (↑tlDx) (↑(prA 2 B c) + 1) (↑(prA 2 B c) + 4) (Jf 2 (prA 2 B c) n✝)
      --> p1 : Cl (0 + ↑tlDx) (1 + (↑(prA 2 B c) + 1)) (-1 + (↑(prA 2 B c) + 4)) fun r => r * Jf 2 (prA 2 B c) n✝ r
      --> p2 : Cl (0 + (0 + ↑tlDx)) (1 + (1 + (↑(prA 2 B c) + 1))) (-1 + (-1 + (↑(prA 2 B c) + 4))) fun r => r * (r * Jf 2 (prA 2 B c) n✝ r)
      --> h0 : Cl (↑tlDx + 2) (↑(prA 2 B c)) (↑(prA 2 B c) + 4) (Hr (prA 2 B c) (Jf 2 (prA 2 B c) n✝))
      --> h1 : Cl (0 + (↑tlDx + 2)) (1 + ↑(prA 2 B c)) (-1 + (↑(prA 2 B c) + 4)) fun r => r * Hr (prA 2 B c) (Jf 2 (prA 2 B c) n✝) r
      --> h2 : Cl (0 + (0 + (↑tlDx + 2))) (1 + (1 + ↑(prA 2 B c))) (-1 + (-1 + (↑(prA 2 B c) + 4))) fun r => r * (r * Hr (prA 2 B c) (Jf 2 (prA 2 B c) n✝) r)
      --> r1 : RB B (og B c (Jf 2 (prA 2 B c) n✝) χ) fun e g h => if e = c then Jf 2 (prA 2 B c) n✝ (qR 1 g) * χ (qR 1 h) else 0
      --> r2 : RB B (og B c (Hr (prA 2 B c) fun r => r * (r * Jf 2 (prA 2 B c) n✝ r)) χ) fun e g h => if e = c then Hr (prA 2 B c) (fun r => r * (r * Jf 2 (prA 2 B c) n✝ r)) (qR 1 g) * χ (qR 1 h) else 0
      --> r3 : RB B (og B c (fun r => r * (r * Hr (prA 2 B c) (Jf 2 (prA 2 B c) n✝) r)) χ) fun e g h => if e = c then qR 1 g * (qR 1 g * Hr (prA 2 B c) (Jf 2 (prA 2 B c) n✝) (qR 1 g)) * χ (qR 1 h) else 0
      --> r4 : RB B (og B c (Hr (prA 2 B c) (Jf 2 (prA 2 B c) n✝)) fun r => r * (r * χ r)) fun e g h => if e = c then Hr (prA 2 B c) (Jf 2 (prA 2 B c) n✝) (qR 1 g) * (qR 1 h * (qR 1 h * χ (qR 1 h))) else 0
      --> r5 : RB B (fun M z => ∑ c_1 ∈ range (prN 2 B), … * og B c_1 (Hr (prA 2 B c_1) fun r => r * Jf 2 (prA 2 B c) n✝ r) (fun r => r * χ r) M z) fun c_1 g h => … * (Hr (prA 2 B c_1) (fun r => r * Jf 2 (prA 2 B c) n✝ r) (qR 1 g) * (qR 1 h * χ (qR 1 h)))
      --> e : ℕ;  x✝ : e < prN 2 B;  n : ang (prA 2 B e) (prB 2 B e) (prA 2 B c) (prB 2 B c) 1 (B / 2) ≠ 0
      --> ⊢ (Cl (↑tlD + 1) (↑(prA 2 B e) + 0) (↑(prA 2 B e) + 2) fun r => r * Hr (prA 2 B c) (Jf 2 (prA 2 B c) n✝) r) ∧ Cl (↑tlD + 1) (↑(prB 2 B e) + 0) (↑(prB 2 B e) + 2) fun r => r * χ r
      have := nz e n; exact ⟨Sp.mono h1 (by omega), Sp.mono q1 (by omega)⟩
    --> r6 : RB B (fun M z => ∑ c_1 ∈ range (prN 2 B), ang (prA 2 B c_1) (prB 2 B c_1) (prA 2 B c) (prB 2 B c) 1 (B / 2) * og B c_1 (fun r => r * Hr (prA 2 B c) (Jf 2 (prA 2 B c) n) r) (fun r => r * χ r) M z) fun c_1 g h => ang (prA 2 B c_1) (prB 2 B c_1) (prA 2 B c) (prB 2 B c) 1 (B / 2) * (qR 1 g * Hr (prA 2 B c) (Jf 2 (prA 2 B c) n) (qR 1 g) * (qR 1 h * χ (qR 1 h)))
    refine ((((((r1.add r2).add r3).smul (1 / 2)).add r4).sub r5).sub r6).arr fun e _ g hg h _ => ?_
    --> e : ℕ;  x✝¹ : e < prN 2 B;  g : ℕ;  hg : g < gsz 1;  h : ℕ;  x✝ : h < gsz 1  ⊢ (long)
    have v0 (l : ℕ) : Hr l (Jf 2 (prA 2 B c) n) (qR 1 g) = tlHJ 0 l (prA 2 B c) n g := by rw [Hr_val one_pos (Sp.mono p (by omega)) hg]; simp only [tlHJ, Jf_val]; /-> ⊢ ∑ k ∈ range (gsz 1), baH 1 l g k * baB 1 2 (prA 2 B c) n k = ∑ h ∈ range (gsz 1), baH 1 l g h * (qR 1 h ^ 0 * baB 1 2 (prA 2 B c) n h) -/ sring
    have v1 (l : ℕ) : Hr l (fun r => r * Jf 2 (prA 2 B c) n r) (qR 1 g) = tlHJ 1 l (prA 2 B c) n g := by rw [Hr_val one_pos (Sp.mono p1 (by omega)) hg]; simp only [tlHJ, Jf_val]; /-> ⊢ ∑ k ∈ range (gsz 1), baH 1 l g k * (qR 1 k * baB 1 2 (prA 2 B c) n k) = ∑ h ∈ range (gsz 1), baH 1 l g h * (qR 1 h ^ 1 * baB 1 2 (prA 2 B c) n h) -/ sring
    have v2 (l : ℕ) : Hr l (fun r => r * (r * Jf 2 (prA 2 B c) n r)) (qR 1 g) = tlHJ 2 l (prA 2 B c) n g := by rw [Hr_val one_pos (Sp.mono p2 (by omega)) hg]; simp only [tlHJ, Jf_val]; /-> ⊢ ∑ k ∈ range (gsz 1), baH 1 l g k * (qR 1 k * (qR 1 k * baB 1 2 (prA 2 B c) n k)) = ∑ h ∈ range (gsz 1), baH 1 l g h * (qR 1 h ^ 2 * baB 1 2 (prA 2 B c) n h) -/ sring
    simp only [v0, v1, v2, Jf_val, qPw]; split_ifs <;> ring
  --> M : ℤ;  y : Space
  · have b3 : Dm (fun x => ∑ e ∈ range (prN 2 B), ang (prA 2 B e) (prB 2 B e) (prA 2 B c) (prB 2 B c) 1 (B / 2) * og B e (fun r => r * Jf 2 (prA 2 B c) n r) (fun r => r * χ r) M (x, y))
        fun x => ∑ e ∈ range (prN 2 B), ang (prA 2 B e) (prB 2 B e) (prA 2 B c) (prB 2 B c) 1 (B / 2) * og B e (Hr (prA 2 B e) fun r => r * Jf 2 (prA 2 B c) n r) (fun r => r * χ r) M (x, y) := by
      refine Dm.sum fun e _ => ?_
      --> e : ℕ;  x✝ : e ∈ range (prN 2 B)  ⊢ Dm (fun x => …) fun x => …
      by_cases n : ang (prA 2 B e) (prB 2 B e) (prA 2 B c) (prB 2 B c) 1 (B / 2) = 0
      --> hn : n✝ < baN 2 (prA 2 B c) tlDx
      --> p : Cl (↑tlDx) (↑(prA 2 B c) + 1) (↑(prA 2 B c) + 4) (Jf 2 (prA 2 B c) n✝)
      --> p1 : Cl (0 + ↑tlDx) (1 + (↑(prA 2 B c) + 1)) (-1 + (↑(prA 2 B c) + 4)) fun r => r * Jf 2 (prA 2 B c) n✝ r
      --> p2 : Cl (0 + (0 + ↑tlDx)) (1 + (1 + (↑(prA 2 B c) + 1))) (-1 + (-1 + (↑(prA 2 B c) + 4))) fun r => r * (r * Jf 2 (prA 2 B c) n✝ r)
      --> h0 : Cl (↑tlDx + 2) (↑(prA 2 B c)) (↑(prA 2 B c) + 4) (Hr (prA 2 B c) (Jf 2 (prA 2 B c) n✝))
      --> h1 : Cl (0 + (↑tlDx + 2)) (1 + ↑(prA 2 B c)) (-1 + (↑(prA 2 B c) + 4)) fun r => r * Hr (prA 2 B c) (Jf 2 (prA 2 B c) n✝) r
      --> h2 : Cl (0 + (0 + (↑tlDx + 2))) (1 + (1 + ↑(prA 2 B c))) (-1 + (-1 + (↑(prA 2 B c) + 4))) fun r => r * (r * Hr (prA 2 B c) (Jf 2 (prA 2 B c) n✝) r)
      --> n : ang (prA 2 B e) (prB 2 B e) (prA 2 B c) (prB 2 B c) 1 (B / 2) = 0
      --> ⊢ Dm (fun x => … * og B e (fun r => r * Jf 2 (prA 2 B c) n✝ r) (fun r => r * χ r) M (x, y)) fun x => … * og B e (Hr (prA 2 B e) fun r => r * Jf 2 (prA 2 B c) n✝ r) (fun r => r * χ r) M (x, y)
      · simpa [n] using Dm.zero
      --> hn : n✝ < baN 2 (prA 2 B c) tlDx
      --> p : Cl (↑tlDx) (↑(prA 2 B c) + 1) (↑(prA 2 B c) + 4) (Jf 2 (prA 2 B c) n✝)
      --> p1 : Cl (0 + ↑tlDx) (1 + (↑(prA 2 B c) + 1)) (-1 + (↑(prA 2 B c) + 4)) fun r => r * Jf 2 (prA 2 B c) n✝ r
      --> p2 : Cl (0 + (0 + ↑tlDx)) (1 + (1 + (↑(prA 2 B c) + 1))) (-1 + (-1 + (↑(prA 2 B c) + 4))) fun r => r * (r * Jf 2 (prA 2 B c) n✝ r)
      --> h0 : Cl (↑tlDx + 2) (↑(prA 2 B c)) (↑(prA 2 B c) + 4) (Hr (prA 2 B c) (Jf 2 (prA 2 B c) n✝))
      --> h1 : Cl (0 + (↑tlDx + 2)) (1 + ↑(prA 2 B c)) (-1 + (↑(prA 2 B c) + 4)) fun r => r * Hr (prA 2 B c) (Jf 2 (prA 2 B c) n✝) r
      --> h2 : Cl (0 + (0 + (↑tlDx + 2))) (1 + (1 + ↑(prA 2 B c))) (-1 + (-1 + (↑(prA 2 B c) + 4))) fun r => r * (r * Hr (prA 2 B c) (Jf 2 (prA 2 B c) n✝) r)
      --> n : ¬ang (prA 2 B e) (prB 2 B e) (prA 2 B c) (prB 2 B c) 1 (B / 2) = 0
      --> ⊢ Dm (fun x => … * og B e (fun r => r * Jf 2 (prA 2 B c) n✝ r) (fun r => r * χ r) M (x, y)) fun x => … * og B e (Hr (prA 2 B e) fun r => r * Jf 2 (prA 2 B c) n✝ r) (fun r => r * χ r) M (x, y)
      · have := nz e n; exact (og_dm (d := tlDx) (Sp.mono p1 (by omega)) _ M y).smul _
    have a (χ) := og_dm (B := B) (c := c) (d := tlDx) (Sp.mono p (by omega)) χ M y
    --> a : ∀ (χ : ℝ → ℝ), Dm (fun x => og B c (Jf 2 (prA 2 B c) n) χ M (x, y)) fun x => og B c (Hr (prA 2 B c) (Jf 2 (prA 2 B c) n)) χ M (x, y)
    refine (a χ).r12 ((((og_dm (B := B) (c := c) (d := tlDx) (Sp.mono p2 (by omega)) χ M y).add (a _)).add (b3.smul (-2))).congr (fun x => H.og_r2 hc hl _ χ M (x, y)) fun _ => rfl) ((R.dom (by omega) M).sr y) fun x => ?_
    --> x : Space  ⊢ (long)
    have := H.og_r2 hc hl (Hr (prA 2 B c) (Jf 2 (prA 2 B c) n)) χ M (x, y)
    simp only at this; simp only [this, uG]; ring
lemma pair (H' : Bk B') (r : RB B f A) (s : RB B' f' A') {M'} (hM : M ∈ ms (B / 2)) (hM' : M' ∈ ms (B' / 2)) (hν : ν ≤ 2) :
    HI (fun z : Space × Space => kr ν ‖z.1 - z.2‖ * (f M z * f' M' z)) (if B = B' ∧ M = M' then dotA B A (KA ν B A') else 0) := by
  induction r with
  --> ⊢ HI (fun z => kr ν ‖z.1 - z.2‖ * ((fun x x_1 => 0) M z * f' M' z)) (if B = B' ∧ M = M' then dotA B (fun x x_1 x_2 => 0) (KA ν B A') else 0)
  | zero => simpa [dotA] using HI.zero
  | lin t _ _ e k i j =>
    --> t : ℝ;  a✝¹ : Rep B (↑tlD + 1) 0 2 (↑tlD + 1) 0 2 f✝ A✝
    --> a✝ : Rep B (↑tlD + 1) 0 2 (↑tlD + 1) 0 2 f'✝ A'✝
    --> e : ∀ (M : ℤ) (z : Space × Space), f''✝ M z = t * f✝ M z + f'✝ M z
    --> k : ∀ c < prN 2 B, ∀ g < gsz 1, ∀ h < gsz 1, A''✝ c g h = t * A✝ c g h + A'✝ c g h
    --> i : HI (fun z => kr ν ‖z.1 - z.2‖ * (f✝ M z * f' M' z)) (if B = B' ∧ M = M' then dotA B A✝ (KA ν B A') else 0)
    --> j : HI (fun z => kr ν ‖z.1 - z.2‖ * (f'✝ M z * f' M' z)) (if B = B' ∧ M = M' then dotA B A'✝ (KA ν B A') else 0)
    --> ⊢ HI (fun z => kr ν ‖z.1 - z.2‖ * (f''✝ M z * f' M' z)) (if B = B' ∧ M = M' then dotA B A''✝ (KA ν B A') else 0)
    refine ((i.smul t).add j).congr (fun z => by rw [e]; ring) ?_
    --> ⊢ … = (t * if B = B' ∧ M = M' then dotA B A✝ (KA ν B A') else 0) + if B = B' ∧ M = M' then dotA B A'✝ (KA ν B A') else 0
    split_ifs
    --> h✝ : B = B' ∧ M = M'  ⊢ dotA B A''✝ (KA ν B A') = t * dotA B A✝ (KA ν B A') + dotA B A'✝ (KA ν B A')
    · simp only [dotA, mul_sum, ← sum_add_distrib]
      --> ⊢ ∑ c ∈ range (prN 2 B), ∑ g ∈ range (gsz 1), ∑ h ∈ range (gsz 1), A''✝ c g h * KA ν B A' c g h = ∑ x ∈ range (prN 2 B), ∑ x_1 ∈ range (gsz 1), ∑ x_2 ∈ range (gsz 1), (t * (A✝ x x_1 x_2 * KA ν B A' x x_1 x_2) + A'✝ x x_1 x_2 * KA ν B A' x x_1 x_2)
      exact sum_congr rfl fun c hc => sum_congr rfl fun g hg => sum_congr rfl fun h hh => by rw [k c (mem_range.1 hc) g (mem_range.1 hg) h (mem_range.1 hh)]; /-> c : ℕ;  hc : c ∈ range (prN 2 B);  g : ℕ;  hg : g ∈ range (gsz 1);  h : ℕ;  hh : h ∈ range (gsz 1)  ⊢ (t * A✝ c g h + A'✝ c g h) * KA ν B A' c g h = t * (A✝ c g h * KA ν B A' c g h) + A'✝ c g h * KA ν B A' c g h -/ ring
    --> h✝ : ¬(B = B' ∧ M = M')  ⊢ 0 = t * 0 + 0
    · simp
  | @gen c φ χ hc p q =>
    --> c : ℕ;  φ χ : ℝ → ℝ;  hc : c < prN 2 B;  p : Cl (↑tlD + 1) (↑(prA 2 B c) + 0) (↑(prA 2 B c) + 2) φ
    --> q : Cl (↑tlD + 1) (↑(prB 2 B c) + 0) (↑(prB 2 B c) + 2) χ
    --> ⊢ HI (fun z => kr ν ‖z.1 - z.2‖ * (og B c φ χ M z * f' M' z)) (if B = B' ∧ M = M' then dotA B (fun e g h => if e = c then φ (qR 1 g) * χ (qR 1 h) else 0) (KA ν B A') else 0)
    induction s with
    --> ⊢ HI (fun z => kr ν ‖z.1 - z.2‖ * (og B c φ χ M z * (fun x x_1 => 0) M' z)) (if B = B' ∧ M = M' then dotA B … (KA ν B fun x x_1 x_2 => 0) else 0)
    | zero => simpa [dotA, KA] using HI.zero
    | lin t _ _ e k i j =>
      --> t : ℝ;  a✝¹ : Rep B' (↑tlD + 1) 0 2 (↑tlD + 1) 0 2 f✝ A✝
      --> a✝ : Rep B' (↑tlD + 1) 0 2 (↑tlD + 1) 0 2 f'✝ A'✝
      --> e : ∀ (M : ℤ) (z : Space × Space), f''✝ M z = t * f✝ M z + f'✝ M z
      --> k : ∀ c < prN 2 B', ∀ g < gsz 1, ∀ h < gsz 1, A''✝ c g h = t * A✝ c g h + A'✝ c g h
      --> i : HI (fun z => kr ν ‖z.1 - z.2‖ * (og B c φ χ M z * f✝ M' z)) (if B = B' ∧ M = M' then dotA B (fun e g h => if e = c then φ (qR 1 g) * χ (qR 1 h) else 0) (KA ν B A✝) else 0)
      --> j : HI (fun z => kr ν ‖z.1 - z.2‖ * (og B c φ χ M z * f'✝ M' z)) (if B = B' ∧ M = M' then dotA B (fun e g h => if e = c then φ (qR 1 g) * χ (qR 1 h) else 0) (KA ν B A'✝) else 0)
      --> ⊢ HI (fun z => kr ν ‖z.1 - z.2‖ * (og B c φ χ M z * f''✝ M' z)) (if B = B' ∧ M = M' then dotA B … (KA ν B A''✝) else 0)
      refine ((i.smul t).add j).congr (fun z => by rw [e]; ring) ?_
      --> ⊢ … = (t * if B = B' ∧ M = M' then dotA B (fun e g h => if e = c then φ (qR 1 g) * χ (qR 1 h) else 0) (KA ν B A✝) else 0) + if B = B' ∧ M = M' then dotA B (fun e g h => if e = c then φ (qR 1 g) * χ (qR 1 h) else 0) (KA ν B A'✝) else 0
      by_cases n : B = B' ∧ M = M'
      --> n : B = B' ∧ M = M'
      · simp only [if_pos n, dotA, KA, mul_sum, ← sum_add_distrib]
        exact sum_congr rfl fun _ _ => sum_congr rfl fun g hg => sum_congr rfl fun h hh => sum_congr rfl fun c hc => by rw [k c (n.1 ▸ mem_range.1 hc) g (mem_range.1 hg) h (mem_range.1 hh)]; ring
      --> n : ¬(B = B' ∧ M = M')
      · simp [if_neg n]
    | @gen e φ' χ' he p' q' =>
      --> e : ℕ;  φ' χ' : ℝ → ℝ;  he : e < prN 2 B'
      --> p' : Cl (↑tlD + 1) (↑(prA 2 B' e) + 0) (↑(prA 2 B' e) + 2) φ'
      --> q' : Cl (↑tlD + 1) (↑(prB 2 B' e) + 0) (↑(prB 2 B' e) + 2) χ'
      --> ⊢ HI (fun z => kr ν ‖z.1 - z.2‖ * (og B c φ χ M z * og B' e φ' χ' M' z)) (if B = B' ∧ M = M' then dotA B … (KA ν B fun e_1 g h => if e_1 = e then φ' (qR 1 g) * χ' (qR 1 h) else 0) else 0)
      have dg := H.dg; have a := (H.cf hc).1; have b := (H'.cf he).1.2; have a2 := a.2
      --> dg : tlD = tlDx + tlDy + tlDP ∧ tlDP = baDeg 0 + 2 ∧ 2 * tlD + 2 ≤ gsz 1 ∧ tlDe + 1 ≤ tlD ∧ tlDx ≤ 2 * tlL + 2 ∧ 0 < tlDx
      --> a : Pin (prA 2 B c) (prA 2 B c) (prB 2 B c) B;  b : (prA 2 B' e + prB 2 B' e + B') % 2 = 0
      --> a2 : (prA 2 B c + prB 2 B c + B) % 2 = 0
      refine (two2 (z := 1) (d := tlD + 1) one_pos hν (by omega) (l1 := prA 2 B c) (l2 := prB 2 B c) (l3 := prA 2 B' e) (l4 := prB 2 B' e) (Sp.mono p (by omega)) (Sp.mono q (by omega)) (Sp.mono p' (by omega)) (Sp.mono q' (by omega)) a.1 hM hM').congr (fun _ => rfl) ?_
      --> ⊢ … = if B / 2 = B' / 2 ∧ M = M' then I2 1 ν (prA 2 B c) (prB 2 B c) (prA 2 B' e) (prB 2 B' e) (B' / 2) φ χ φ' χ' else 0
      by_cases n : B = B' ∧ M = M'
      --> n : B = B' ∧ M = M'
      · obtain ⟨rfl, rfl⟩ := n
        --> H' : Bk B;  he : e < prN 2 B;  p' : Cl (↑tlD + 1) (↑(prA 2 B e) + 0) (↑(prA 2 B e) + 2) φ'
        --> q' : Cl (↑tlD + 1) (↑(prB 2 B e) + 0) (↑(prB 2 B e) + 2) χ';  b : (prA 2 B e + prB 2 B e + B) % 2 = 0
        --> hM' : M ∈ ms (B / 2)
        --> ⊢ (if B = B ∧ M = M then … else 0) = if B / 2 = B / 2 ∧ M = M then I2 1 ν (prA 2 B c) (prB 2 B c) (prA 2 B e) (prB 2 B e) (B / 2) φ χ φ' χ' else 0
        simp only [and_self, if_true, dotA, KA, I2]
        rw [sum_eq_single_of_mem c (mem_range.2 hc) fun e _ n => by simp [n]]
        --> ⊢ (∑ x ∈ range (gsz 1), ∑ x_1 ∈ range (gsz 1), (if c = c then φ (qR 1 x) * χ (qR 1 x_1) else 0) * ∑ x_2 ∈ range (prN 2 B), KK 1 ν (prA 2 B c) (prB 2 B c) (prA 2 B x_2) (prB 2 B x_2) (B / 2) x x_1 * if x_2 = e then φ' (qR 1 x) * χ' (qR 1 x_1) else 0) = ∑ g ∈ range (gsz 1), ∑ h ∈ range (gsz 1), KK 1 ν (prA 2 B c) (prB 2 B c) (prA 2 B e) (prB 2 B e) (B / 2) g h * (φ (qR 1 g) * φ' (qR 1 g) * (χ (qR 1 h) * χ' (qR 1 h)))
        simp only [mul_ite, mul_zero, sum_ite_eq', mem_range.2 he, if_true]; /-> ⊢ ∑ x ∈ range (gsz 1), ∑ x_1 ∈ range (gsz 1), φ (qR 1 x) * χ (qR 1 x_1) * (KK 1 ν (prA 2 B c) (prB 2 B c) (prA 2 B e) (prB 2 B e) (B / 2) x x_1 * (φ' (qR 1 x) * χ' (qR 1 x_1))) = … -/ sring
      --> n : ¬(B = B' ∧ M = M')
      · rw [if_neg n]; split_ifs with m
        --> m : B / 2 = B' / 2 ∧ M = M'
        --> ⊢ 0 = I2 1 ν (prA 2 B c) (prB 2 B c) (prA 2 B' e) (prB 2 B' e) (B' / 2) φ χ φ' χ'
        · exact (I2_zero (by omega)).symm
        --> m : ¬(B / 2 = B' / 2 ∧ M = M')  ⊢ 0 = 0
        · rfl
end Bk
end
end NI
end

-- Module Gem
section
namespace NI
open Finset MeasureTheory Real QM Filter Topology Numerics
noncomputable section
variable {B B' c ν : ℕ} {M M' : ℤ} {f f' : Fam} {A A' : Arr}
def gFy (B K c n : ℕ) (r : ℝ) : ℝ := ∑ m ∈ range (baN 2 (prB 2 B c) tlDy), tlFd (tlO B + K) c n m * Jf 2 (prB 2 B c) m r
def gEy (B K c n : ℕ) (r : ℝ) : ℝ := ∑ m ∈ range (baN 0 (prB 2 B c) tlDP), tlEd (tlO B + K) c n m * Jf 0 (prB 2 B c) m r
lemma gFy_val (B K c n h) : gFy B K c n (qR 1 h) = tbFy B K c n h := by simp only [gFy, tbFy, Jf_val]
lemma gEy_val (B K c n h) : gEy B K c n (qR 1 h) = tbEy B K c n h := by simp only [gEy, tbEy, Jf_val]
lemma gFy_cl (B K c n) : Cl tlDy (prB 2 B c + 1) (prB 2 B c + 4) (gFy B K c n) := Sp.sum fun m h => Sp.smul (Sp.mono (Jf_cl (mem_range.1 h)) (by simp [baAl, baBe])) _
lemma gEy_cl (B K c n) : Cl tlDP (prB 2 B c + 0) (prB 2 B c + 2) (gEy B K c n) := Sp.sum fun m h => Sp.smul (Sp.mono (Jf_cl (mem_range.1 h)) (by simp [baAl, baBe])) _
def gF (B K : ℕ) : Fam := fun M z => ∑ c ∈ range (prN 2 B), ∑ n ∈ range (baN 2 (prA 2 B c) tlDx), og B c (Jf 2 (prA 2 B c) n) (gFy B K c n) M z
def gU (B K : ℕ) : Fam := fun M z => ∑ c ∈ range (prN 2 B), ∑ n ∈ range (baN 2 (prA 2 B c) tlDx), uG B c (Jf 2 (prA 2 B c) n) (gFy B K c n) M z
def gE (B K : ℕ) : Fam := fun M z => ∑ c ∈ range (prN 2 B), ∑ n ∈ range (baN 1 (prA 2 B c) tlDe), og B c (Jf 1 (prA 2 B c) n) (gEy B K c n) M z
def gE2 (B K : ℕ) : Fam := fun M z => gE B K M z - ∑ a ∈ range nS, (if inA a = 1 then 1 else 0) * Prw a (Pf a) (fun M z => ‖z.1 - z.2‖ * gF B K M z + gE B K M z) M z
def gW (B K : ℕ) : Fam := fun M z => ‖z.1 - z.2‖ * gF B K M z + gE2 B K M z
def TPf (a : ℕ) (r : ℝ) : ℝ := ∑ b ∈ range nS, (if lS b = lS a then hT b a else 0) * Pf b r
lemma TPf_cl (a) : Cl (baDeg 0 + 2) (lS a) (lS a + 2) (TPf a) := Sp.sum fun b _ => by
  --> ⊢ Sp (fun i j => ↑(lS a) ≤ i ∧ ↑(lS a) + 2 ≤ j ∧ i + j ≤ ↑(baDeg 0) + 2) fun r => (if lS b = lS a then hT b a else 0) * Pf b r
  split_ifs with h
  --> h : lS b = lS a
  --> ⊢ Sp (fun i j => ↑(lS a) ≤ i ∧ ↑(lS a) + 2 ≤ j ∧ i + j ≤ ↑(baDeg 0) + 2) fun r => hT b a * Pf b r
  · exact Sp.smul (h ▸ Pf_cl b) _
  --> h : ¬lS b = lS a
  --> ⊢ Sp (fun i j => ↑(lS a) ≤ i ∧ ↑(lS a) + 2 ≤ j ∧ i + j ≤ ↑(baDeg 0) + 2) fun r => 0 * Pf b r
  · simpa using Sp.zero
def gT (B K : ℕ) : Fam := fun M z => ∑ a ∈ range nS, Prw a (TPf a) (fun M z => ‖z.1 - z.2‖ * gF B K M (z.2, z.1) + gE2 B K M (z.2, z.1)) M (z.2, z.1)
lemma gF_rep (B K) : Rep B tlDx 1 4 tlDy 1 4 (gF B K) (tbF B K) := by
  have k {l n d} (h : n < baN 2 l d) : Cl d (l + 1) (l + 4) (Jf 2 l n) := Sp.mono (Jf_cl h) (by simp [baAl, baBe])
  have := Rep.sum fun c (hc : c < prN 2 B) => Rep.sum fun n (hn : n < baN 2 (prA 2 B c) tlDx) => Rep.gen hc (k hn) (gFy_cl B K c n)
  --> this : Rep B (↑tlDx) 1 4 (↑tlDy) 1 4 (fun M z => ∑ i ∈ range (prN 2 B), ∑ i_1 ∈ range (baN 2 (prA 2 B i) tlDx), og B i (Jf 2 (prA 2 B i) i_1) (gFy B K i i_1) M z) fun c g h => ∑ i ∈ range (prN 2 B), ∑ i_1 ∈ range (baN 2 (prA 2 B i) tlDx), if c = i then Jf 2 (prA 2 B i) i_1 (qR 1 g) * gFy B K i i_1 (qR 1 h) else 0
  exact this.arr fun c hc g _ h _ => by simp [hc, tbF, Jf_val, gFy_val]
lemma gE_rep (B K) : Rep B tlDe 1 2 tlDP 0 2 (gE B K) (tbE B K) := by
  have k {l n d} (h : n < baN 1 l d) : Cl d (l + 1) (l + 2) (Jf 1 l n) := Sp.mono (Jf_cl h) (by simp [baAl, baBe])
  have := Rep.sum fun c (hc : c < prN 2 B) => Rep.sum fun n (hn : n < baN 1 (prA 2 B c) tlDe) => Rep.gen hc (k hn) (gEy_cl B K c n)
  --> this : Rep B (↑tlDe) 1 2 (↑tlDP) 0 2 (fun M z => ∑ i ∈ range (prN 2 B), ∑ i_1 ∈ range (baN 1 (prA 2 B i) tlDe), og B i (Jf 1 (prA 2 B i) i_1) (gEy B K i i_1) M z) fun c g h => ∑ i ∈ range (prN 2 B), ∑ i_1 ∈ range (baN 1 (prA 2 B i) tlDe), if c = i then Jf 1 (prA 2 B i) i_1 (qR 1 g) * gEy B K i i_1 (qR 1 h) else 0
  exact this.arr fun c hc g _ h _ => by simp [hc, tbE, Jf_val, gEy_val]
lemma gT_eq (B K M x y) : gT B K M (x, y) = ∑ p : PO, ∑ q : PO, (e1 hT p q * ∫ x, oP p x * gW B K M (x, y)) * oP q x := by
  simp only [gT, Prw, gW, norm_sub_rev y]
  --> ⊢ ∑ a ∈ range nS, ∑ x_1 ∈ ms (lS a), (∫ (y_1 : Space), orb (lS a) x_1 (Pf a) y_1 * (‖y_1 - y‖ * gF B K M (y_1, y) + gE2 B K M (y_1, y))) * orb (lS a) x_1 (TPf a) x = ∑ p, ∑ q, (e1 hT p q * ∫ (x : Space), oP p x * (‖x - y‖ * gF B K M (x, y) + gE2 B K M (x, y))) * oP q x
  rw [← Ob.sum (n := nS) (l := lS) fun a b => (∫ x, orb (lS a) b (Pf a) x * (‖x - y‖ * gF B K M (x, y) + gE2 B K M (x, y))) * orb (lS a) b (TPf a) x]
  --> ⊢ ∑ p, (∫ (x : Space), orb (lS p.a) p.m (Pf p.a) x * …) * orb (lS p.a) p.m (TPf p.a) x = ∑ p, ∑ q, (e1 hT p q * ∫ (x : Space), oP p x * (‖x - y‖ * gF B K M (x, y) + gE2 B K M (x, y))) * oP q x
  refine sum_congr rfl fun p _ => ?_
  --> p : Ob nS lS;  x✝ : p ∈ univ
  --> ⊢ (∫ (x : Space), orb (lS p.a) p.m (Pf p.a) x * (‖x - y‖ * gF B K M (x, y) + gE2 B K M (x, y))) * orb (lS p.a) p.m (TPf p.a) x = ∑ q, (e1 hT p q * ∫ (x : Space), oP p x * (‖x - y‖ * gF B K M (x, y) + gE2 B K M (x, y))) * oP q x
  simp only [mul_comm (e1 hT p _), mul_assoc, ← mul_sum]; congr 1
  --> ⊢ orb (lS p.a) p.m (TPf p.a) x = ∑ i, oP i x * e1 hT p i
  unfold TPf; rw [orb_sum]
  --> ⊢ ∑ i ∈ range nS, (if lS i = lS p.a then hT i p.a else 0) * orb (lS p.a) p.m (Pf i) x = ∑ i, oP i x * e1 hT p i
  refine Eq.trans ?_ ((Ob.sum (n := nS) (l := lS) fun a m => (if lS p.a = lS a ∧ p.m = m then hT p.a a else 0) * orb (lS a) m (Pf a) x).symm.trans (sum_congr rfl fun _ _ => mul_comm _ _))
  --> ⊢ … = ∑ a ∈ range nS, ∑ m ∈ ms (lS a), (if lS p.a = lS a ∧ p.m = m then hT p.a a else 0) * orb (lS a) m (Pf a) x
  refine sum_congr rfl fun a _ => ?_
  --> a : ℕ;  x✝ : a ∈ range nS  ⊢ (if lS a = lS p.a then hT a p.a else 0) * orb (lS p.a) p.m (Pf a) x = …
  by_cases h : lS a = lS p.a
  --> h : lS a = lS p.a
  · simp [h, p.mem, hT, max_comm, min_comm]
  --> h : ¬lS a = lS p.a
  · simp [h, Ne.symm h]
lemma ae_offd : ∀ᵐ z : Space × Space, ‖z.1 - z.2‖ ≠ 0 := by
  rw [Measure.volume_eq_prod, Measure.ae_prod_iff_ae_ae (by exact (measurableSet_eq_fun (by fun_prop) measurable_const).compl)]
  refine ae_of_all _ fun x => ?_
  filter_upwards [compl_mem_ae_iff.2 (measure_singleton x)] with y h
  simpa [sub_eq_zero] using Ne.symm h
lemma HI.swap {F : Space × Space → ℝ} {a} (h : HI F a) : HI (fun z : Space × Space => F (z.2, z.1)) a := ⟨h.1.swap, (integral_prod_swap F).trans h.2⟩
def Phi (L a b : ℕ) : Fam := orb2 (lS a) (lS b) L (Pf a) (Pf b)
def Ph (B i : ℕ) : Fam := Phi (B / 2) (prA 0 B i) (prB 0 B i)
def Cfull (B K J : ℕ) : ℝ := ∑ c ∈ range (prN 2 B), ∑ g ∈ range (gsz 1), ∑ h ∈ range (gsz 1), (tbE2 B J c g h * tbKU B K c g h + tbF B J c g h * tbKF B K c g h)
lemma eta_mask (B K J) (x : ℝ) : x + sgn (tlEt B K) * sgn (tlEt B J) * x = 2 * if tlEt B K = tlEt B J then x else 0 := by
  have (K : ℕ) : tlEt B K = 0 ∨ tlEt B K = 1 := by unfold tlEt; /-> ⊢ tlEta (tlO B + K) % 2 = 0 ∨ tlEta (tlO B + K) % 2 = 1 -/ omega
  have s1 : sg 1 = -1 := by simpa [sg_zero] using sg_succ 0
  rcases this K with h | h <;> rcases this J with k | k <;> simp [h, k, sgn_eq, sg_zero, s1, two_mul]
namespace Bk
variable (H : Bk B) (K : ℕ)
include H
lemma gU_rep : RB B (gU B K) (tbU B K) := by
  have := Rep.sum fun c (hc : c < prN 2 B) => Rep.sum fun n (hn : n < baN 2 (prA 2 B c) tlDx) => (H.uG_ok hc hn (gFy_cl B K c n)).1
  exact this.arr fun c hc g _ h _ => by
    --> c : ℕ;  hc : c < prN 2 B;  g : ℕ;  x✝¹ : g < gsz 1;  h : ℕ;  x✝ : h < gsz 1  ⊢ (long)
    simp only [sum_sub_distrib, sum_ite_irrel, sum_const_zero, sum_ite_eq, mem_range.2 hc, if_true, gFy_val, ← sum_div, ← mul_sum, sum_add_distrib, tbU, tbF, tbHF, ang_ite]
lemma gE2_rep : Rep B (tlD - 1) 1 2 tlDP 0 2 (gE2 B K) (tbE2 B K) := by
  have dg := H.dg
  --> dg : tlD = tlDx + tlDy + tlDP ∧ tlDP = baDeg 0 + 2 ∧ 2 * tlD + 2 ≤ gsz 1 ∧ tlDe + 1 ≤ tlD ∧ tlDx ≤ 2 * tlL + 2 ∧ 0 < tlDx
  have k (a : ℕ) : Cl tlDP (lS a) (lS a + 2) (Pf a) := Sp.mono (Pf_cl a) (by omega)
  have k2 (a : ℕ) (ha : a < nS) := (H.prw ha (gF_rep B K) (gE_rep B K) (by omega) (k a)).smul (if inA a = 1 then 1 else 0)
  --> k2 : ∀ a < nS, Rep B (↑tlD - 1) 1 2 (↑tlDP) 0 2 (fun M z => (if inA a = 1 then 1 else 0) * Prw a (Pf a) (fun M z => ‖z.1 - z.2‖ * gF B K M z + gE B K M z) M z) fun c g h => (if inA a = 1 then 1 else 0) * if lS a = prB 2 B c then (∑ j ∈ range (gsz 1), baP 1 a j * (∑ e ∈ range (prN 2 B), tbPK B c e g j * tbF B K e g j + qW 1 j * tbE B K c g j)) * Pf a (qR 1 h) else 0
  refine (((gE_rep B K).mono (by omega)).sub (Rep.sum k2)).arr fun c _ g _ h hh => ?_
  --> c : ℕ;  x✝¹ : c < prN 2 B;  g : ℕ;  x✝ : g < gsz 1;  h : ℕ;  hh : h < gsz 1
  --> ⊢ tbE2 B K c g h = tbE B K c g h - ∑ i ∈ range nS, (if inA i = 1 then 1 else 0) * if lS i = prB 2 B c then (∑ j ∈ range (gsz 1), baP 1 i j * (∑ e ∈ range (prN 2 B), tbPK B c e g j * tbF B K e g j + qW 1 j * tbE B K c g j)) * Pf i (qR 1 h) else 0
  unfold tbE2; congr 1; refine sum_congr rfl fun a _ => ?_
  --> a : ℕ;  x✝ : a ∈ range nS
  --> ⊢ (if lS a = prB 2 B c ∧ inA a = 1 then tbX1 B K a c g * baP 1 a h else 0) = (if inA a = 1 then 1 else 0) * if lS a = prB 2 B c then (∑ j ∈ range (gsz 1), baP 1 a j * …) * Pf a (qR 1 h) else 0
  by_cases p : lS a = prB 2 B c <;> by_cases q : inA a = 1 <;> simp [p, q, tbX1, tbZ1, H.pv hh]
lemma gFi_ex : ∃ F : Fam, RB B F (tbFi B K) ∧ ∀ M y, Dq oP (e1 hT) (fun x => gW B K M (x, y)) fun x => gU B K M (x, y) / ‖x - y‖ + F M (x, y) := by
  have dg := H.dg
  --> dg : tlD = tlDx + tlDy + tlDP ∧ tlDP = baDeg 0 + 2 ∧ 2 * tlD + 2 ≤ gsz 1 ∧ tlDe + 1 ≤ tlD ∧ tlDx ≤ 2 * tlL + 2 ∧ 0 < tlDx
  obtain ⟨F, r, dm⟩ := (H.gE2_rep K).H (by omega)
  --> F : Fam
  --> r : Rep B (↑tlD - 1 + 2) 0 2 (↑tlDP) 0 2 F fun c g h => ∑ k ∈ range (gsz 1), baH 1 (prA 2 B c) g k * tbE2 B K c k h
  --> dm : ∀ (M : ℤ) (y : Space), Dm (fun x => gE2 B K M (x, y)) fun x => F M (x, y)
  have k2 (a : ℕ) (ha : a < nS) := H.prw ha (H.swap (gF_rep B K)) (H.swap (H.gE2_rep K)) (by omega) (TPf_cl a)
  --> k2 : ∀ a < nS, Rep B (↑tlD - 1) 0 2 (↑(baDeg 0) + 2) 0 2 (Prw a (TPf a) fun M z => ‖z.1 - z.2‖ * gF B K M (z.2, z.1) + gE2 B K M (z.2, z.1)) fun c g h => if lS a = prB 2 B c then (∑ j ∈ range (gsz 1), baP 1 a j * (∑ e ∈ range (prN 2 B), tbPK B c e g j * (tlSg B e * tbF B K (tlSw B e) j g) + qW 1 j * (tlSg B c * tbE2 B K (tlSw B c) j g))) * TPf a (qR 1 h) else 0
  have s := H.swap (Rep.sum k2)
  refine ⟨fun M z => F M z - gT B K M z, ((r.mono (by omega)).sub (s.mono (by omega))).arr fun c hc g hg h hh => ?_, fun M y => ?_⟩
  --> c : ℕ;  hc : c < prN 2 B;  g : ℕ;  hg : g < gsz 1;  h : ℕ;  hh : h < gsz 1
  --> ⊢ tbFi B K c g h = ∑ k ∈ range (gsz 1), baH 1 (prA 2 B c) g k * tbE2 B K c k h - tlSg B c * ∑ i ∈ range nS, if lS i = prB 2 B (tlSw B c) then (∑ j ∈ range (gsz 1), baP 1 i j * (∑ e ∈ range (prN 2 B), tbPK B (tlSw B c) e h j * (tlSg B e * tbF B K (tlSw B e) j h) + qW 1 j * (tlSg B (tlSw B c) * tbE2 B K (tlSw B (tlSw B c)) j h))) * TPf i (qR 1 g) else 0
  · unfold tbFi; congr 1
    --> ⊢ tbHE B K c g h = ∑ k ∈ range (gsz 1), baH 1 (prA 2 B c) g k * tbE2 B K c k h
    · simp only [tbHE, tbE2, tbE, tbHB, tbHX, mul_sub, sum_sub_distrib, mul_sum, sum_mul]; congr 1
      --> ⊢ ∑ n ∈ range (baN 1 (prA 2 B c) tlDe), ∑ i ∈ range (gsz 1), baH 1 (prA 2 B c) g i * baB 1 1 (prA 2 B c) n i * tbEy B K c n h = ∑ x ∈ range (gsz 1), ∑ i ∈ range (baN 1 (prA 2 B c) tlDe), baH 1 (prA 2 B c) g x * (baB 1 1 (prA 2 B c) i x * tbEy B K c i h)
      · rw [sum_comm]; /-> ⊢ ∑ y ∈ range (gsz 1), ∑ x ∈ range (baN 1 (prA 2 B c) tlDe), baH 1 (prA 2 B c) g y * baB 1 1 (prA 2 B c) x y * tbEy B K c x h = … -/ sring
      --> ⊢ (∑ a ∈ range nS, if lS a = prB 2 B c ∧ inA a = 1 then (if lS a = prB 2 B c then ∑ h ∈ range (gsz 1), baH 1 (prA 2 B c) g h * tbX1 B K a c h else 0) * baP 1 a h else 0) = ∑ x ∈ range (gsz 1), ∑ i ∈ range nS, baH 1 (prA 2 B c) g x * if lS i = prB 2 B c ∧ inA i = 1 then tbX1 B K i c x * baP 1 i h else 0
      · rw [sum_comm]; refine sum_congr rfl fun a _ => ?_
        --> a : ℕ;  x✝ : a ∈ range nS
        --> ⊢ (if lS a = prB 2 B c ∧ inA a = 1 then … else 0) = ∑ x ∈ range (gsz 1), baH 1 (prA 2 B c) g x * if lS a = prB 2 B c ∧ inA a = 1 then tbX1 B K a c x * baP 1 a h else 0
        by_cases p : lS a = prB 2 B c <;> by_cases q : inA a = 1 <;> simp [p, q, sum_mul, mul_assoc]
    --> ⊢ (tlSg B c * ∑ a ∈ range nS, if lS a = prA 2 B c then tbX2 B K a (tlSw B c) h * tlTP a g else 0) = …
    · congr 1; refine sum_congr rfl fun a _ => ?_
      --> a : ℕ;  x✝ : a ∈ range nS
      --> ⊢ (if lS a = prA 2 B c then tbX2 B K a (tlSw B c) h * tlTP a g else 0) = if lS a = prB 2 B (tlSw B c) then (∑ j ∈ range (gsz 1), baP 1 a j * …) * TPf a (qR 1 g) else 0
      simp only [tbX2, tbZ2, (H.csw hc).2.2, TPf, tlTP, H.pv hg]; split_ifs <;> simp
  --> M : ℤ;  y : Space
  --> ⊢ Dq oP (e1 hT) (fun x => gW B K M (x, y)) fun x => gU B K M (x, y) / ‖x - y‖ + (fun M z => F M z - gT B K M z) M (x, y)
  · refine ((Dm.sum fun c hc => Dm.sum fun n hn => (H.uG_ok (mem_range.1 hc) (mem_range.1 hn) (gFy_cl B K c n)).2 M y).add (dm M y)).congr (fun x => ?_) fun x => ?_
    --> x : Space
    --> ⊢ gW B K M (x, y) = ∑ i ∈ range (prN 2 B), ∑ i_1 ∈ range (baN 2 (prA 2 B i) tlDx), ‖x - y‖ * og B i (Jf 2 (prA 2 B i) i_1) (gFy B K i i_1) M (x, y) + gE2 B K M (x, y)
    · simp only [gW, gF, mul_sum]
    --> x : Space
    --> ⊢ (fun x => …) x + ∑ a, ∑ b, (e1 hT a b * ∫ (y_1 : Space), oP a y_1 * (fun x => gW B K M (x, y)) y_1) * oP b x = ∑ i ∈ range (prN 2 B), ∑ i_1 ∈ range (baN 2 (prA 2 B i) tlDx), uG B i (Jf 2 (prA 2 B i) i_1) (gFy B K i i_1) M (x, y) / ‖x - y‖ + F M (x, y)
    · simp only [← gT_eq, gU, sum_div]; /-> ⊢ ∑ x_1 ∈ range (prN 2 B), ∑ i ∈ range (baN 2 (prA 2 B x_1) tlDx), uG B x_1 (Jf 2 (prA 2 B x_1) i) (gFy B K x_1 i) M (x, y) / ‖x - y‖ + (F M (x, y) - gT B K M (x, y)) + gT B K M (x, y) = … -/ ring
def gam : Fam := fun M z => gU B K M z / ‖z.1 - z.2‖ + (H.gFi_ex K).choose M z
lemma gam_dq (M y) : Dq oP (e1 hT) (fun x => gW B K M (x, y)) fun x => H.gam K M (x, y) := (H.gFi_ex K).choose_spec.2 M y
lemma gam_dom (M) : Dom sw (H.gam K M) := (Dom.divr ((H.gU_rep K).dom (by omega) M)).add (Dom.tosw ((H.gFi_ex K).choose_spec.1.dom (by omega) M))
lemma gW_dom (M) : Dom (fun z : Space × Space => m0 z.1 * m1 z.2) (gW B K M) := ((gF_rep B K).domr M).add ((H.gE2_rep K).dom0 M)
lemma gW_orth (M) {p : PO} (hp : inA p.a = 1) (x) : ∫ y, oP p y * gW B K M (x, y) = 0 := by
  have O := oP_on H.G
  --> O : ON oP
  have d := (((gF_rep B K).domr M).add ((gE_rep B K).dom0 M)).sl x
  --> d : Dom m1 fun y => ‖(x, y).1 - (x, y).2‖ * gF B K M (x, y) + gE B K M (x, y)
  refine (((HI.of ((O.d p).ip d)).sub (HI.univ fun q : PO => HI.smul ⟨(O.d p).ip (O.d q), O.e p q⟩ ((if inA q.a = 1 then 1 else 0) * ∫ y, oP q y * (‖x - y‖ * gF B K M (x, y) + gE B K M (x, y))))).congr (fun y => ?_) ?_).2
  --> y : Space
  --> ⊢ oP p y * gW B K M (x, y) = oP p y * (‖(x, y).1 - (x, y).2‖ * gF B K M (x, y) + gE B K M (x, y)) - ∑ i, ((if inA (Ob.a i) = 1 then 1 else 0) * ∫ (y : Space), oP i y * (‖x - y‖ * gF B K M (x, y) + gE B K M (x, y))) * (oP p y * oP i y)
  · have := Ob.sum (n := nS) (l := lS) fun a b => ((if inA a = 1 then 1 else 0) * ∫ y, orb (lS a) b (Pf a) y * (‖x - y‖ * gF B K M (x, y) + gE B K M (x, y))) * (oP p y * orb (lS a) b (Pf a) y)
    --> this : ∑ p_1, ((if inA p_1.a = 1 then 1 else 0) * ∫ (y : Space), orb (lS p_1.a) p_1.m (Pf p_1.a) y * (‖x - y‖ * gF B K M (x, y) + gE B K M (x, y))) * (oP p y * orb (lS p_1.a) p_1.m (Pf p_1.a) y) = ∑ a ∈ range nS, ∑ m ∈ ms (lS a), ((if inA a = 1 then 1 else 0) * ∫ (y : Space), orb (lS a) m (Pf a) y * (‖x - y‖ * gF B K M (x, y) + gE B K M (x, y))) * (oP p y * orb (lS a) m (Pf a) y)
    erw [this]; simp only [gW, gE2, Prw]; rw [← add_sub_assoc, mul_sub]; congr 1; simp only [mul_sum]; /-> ⊢ ∑ x_1 ∈ range nS, ∑ i ∈ ms (lS x_1), oP p y * ((if inA x_1 = 1 then 1 else 0) * ((∫ (y : Space), orb (lS x_1) i (Pf x_1) y * …) * orb (lS x_1) i (Pf x_1) y)) = ∑ a ∈ range nS, ∑ m ∈ ms (lS a), ((if inA a = 1 then 1 else 0) * ∫ (y : Space), orb (lS a) m (Pf a) y * (‖x - y‖ * gF B K M (x, y) + gE B K M (x, y))) * (oP p y * orb (lS a) m (Pf a) y) -/ sring
  --> ⊢ 0 = (∫ (x_1 : Space), oP p x_1 * (‖(x, x_1).1 - (x, x_1).2‖ * gF B K M (x, x_1) + gE B K M (x, x_1))) - ∑ i, ((if inA (Ob.a i) = 1 then 1 else 0) * ∫ (y : Space), oP i y * (‖x - y‖ * gF B K M (x, y) + gE B K M (x, y))) * if p = i then 1 else 0
  · rw [sum_eq_single p (fun q _ n => by simp [n.symm]) (by simp)]; /-> ⊢ 0 = … - ((if inA (Ob.a p) = 1 then 1 else 0) * ∫ (y : Space), oP p y * …) * if p = p then 1 else 0 -/ simp [hp]
lemma gam_pair (H' : Bk B') (r : RB B' f A) (s : RB B' f' A') (hM : M ∈ ms (B / 2)) (hM' : M' ∈ ms (B' / 2)) :
    HI (fun z : Space × Space => H.gam K M z * (‖z.1 - z.2‖ * f M' z + f' M' z)) (if B' = B ∧ M' = M then
      ∑ c ∈ range (prN 2 B), ∑ g ∈ range (gsz 1), ∑ h ∈ range (gsz 1), (A' c g h * tbKU B K c g h + A c g h * tbKF B K c g h) else 0) := by
  have u := H.gU_rep K; have v := (H.gFi_ex K).choose_spec.1
  --> u : RB B (gU B K) (tbU B K);  v : RB B ⋯.choose (tbFi B K)
  refine HI.ae ((((H'.pair H s u hM' hM (ν := 0) (by omega)).add (H'.pair H s v hM' hM le_rfl)).add ((H'.pair H r v hM' hM (ν := 1) (by omega)).add (H'.pair H r u hM' hM le_rfl))).congr (fun _ => rfl) ?_) ?_
  --> ⊢ … = ((if B' = B ∧ M' = M then dotA B' A' (KA 0 B' (tbU B K)) else 0) + if B' = B ∧ M' = M then dotA B' A' (KA 2 B' (tbFi B K)) else 0) + ((if B' = B ∧ M' = M then dotA B' A (KA 1 B' (tbFi B K)) else 0) + if B' = B ∧ M' = M then dotA B' A (KA 2 B' (tbU B K)) else 0)
  · split_ifs with n
    --> n : B' = B ∧ M' = M
    --> ⊢ … = dotA B' A' (KA 0 B' (tbU B K)) + dotA B' A' (KA 2 B' (tbFi B K)) + (dotA B' A (KA 1 B' (tbFi B K)) + dotA B' A (KA 2 B' (tbU B K)))
    · obtain ⟨rfl, -⟩ := n
      --> H : Bk B';  hM : M ∈ ms (B' / 2);  u : RB B' (gU B' K) (tbU B' K);  v : RB B' ⋯.choose (tbFi B' K)
      --> ⊢ ∑ c ∈ range (prN 2 B'), ∑ g ∈ range (gsz 1), ∑ h ∈ range (gsz 1), (A' c g h * tbKU B' K c g h + A c g h * tbKF B' K c g h) = dotA B' A' (KA 0 B' (tbU B' K)) + dotA B' A' (KA 2 B' (tbFi B' K)) + (dotA B' A (KA 1 B' (tbFi B' K)) + dotA B' A (KA 2 B' (tbU B' K)))
      simp only [dotA, ← sum_add_distrib]; refine sum_congr rfl fun c hc => sum_congr rfl fun g _ => sum_congr rfl fun h _ => ?_
      --> c : ℕ;  hc : c ∈ range (prN 2 B');  g : ℕ;  x✝¹ : g ∈ range (gsz 1);  h : ℕ;  x✝ : h ∈ range (gsz 1)
      --> ⊢ A' c g h * tbKU B' K c g h + A c g h * tbKF B' K c g h = A' c g h * KA 0 B' (tbU B' K) c g h + A' c g h * KA 2 B' (tbFi B' K) c g h + (A c g h * KA 1 B' (tbFi B' K) c g h + A c g h * KA 2 B' (tbU B' K) c g h)
      simp only [KA, KK, show ¬ (1 : ℕ) = 2 by omega, show ¬ (0 : ℕ) = 2 by omega, if_false, if_true, H.cdel (mem_range.1 hc), tbKU, tbKF, tbKK, ang_ite, tlW, mul_add]
    --> n : ¬(B' = B ∧ M' = M)  ⊢ 0 = 0 + 0 + (0 + 0)
    · simp
  --> ⊢ ∀ᵐ (x : Space × Space), H.gam K M x * (‖x.1 - x.2‖ * f M' x + f' M' x) = kr 0 ‖x.1 - x.2‖ * (f' M' x * gU B K M x) + kr 2 ‖x.1 - x.2‖ * (f' M' x * ⋯.choose M x) + (kr 1 ‖x.1 - x.2‖ * (f M' x * ⋯.choose M x) + kr 2 ‖x.1 - x.2‖ * (f M' x * gU B K M x))
  · filter_upwards [ae_offd] with z h
    --> z : Space × Space;  h : ‖z.1 - z.2‖ ≠ 0
    --> ⊢ H.gam K M z * (‖z.1 - z.2‖ * f M' z + f' M' z) = kr 0 ‖z.1 - z.2‖ * (f' M' z * gU B K M z) + kr 2 ‖z.1 - z.2‖ * (f' M' z * ⋯.choose M z) + (kr 1 ‖z.1 - z.2‖ * (f M' z * ⋯.choose M z) + kr 2 ‖z.1 - z.2‖ * (f M' z * gU B K M z))
    simp only [gam, kr_zero, kr_one, kr_two]; generalize (H.gFi_ex K).choose M z = t; field_simp; /-> t : ℝ  ⊢ (gU B K M z + ‖z.1 - z.2‖ * t) * (‖z.1 - z.2‖ * f M' z + f' M' z) = (gU B K M z + ‖z.1 - z.2‖ * t) * f' M' z + ‖z.1 - z.2‖ * f M' z * (‖z.1 - z.2‖ * t + gU B K M z) -/ ring
def gs : Fam := fun M z => H.gam K M z + sgn (tlEt B K) * H.gam K M (z.2, z.1)
lemma gs_swap (M) (z : Space × Space) : H.gs K M (z.2, z.1) = sgn (tlEt B K) * H.gs K M z := by
  simp only [gs, mul_add, ← mul_assoc, sgn_eq, sg_sq]; /-> ⊢ H.gam K M (z.2, z.1) + sg ↑(tlEt B K) * H.gam K M (z.1, z.2) = sg ↑(tlEt B K) * H.gam K M z + 1 * H.gam K M (z.2, z.1) -/ ring
lemma gs_gs (H' : Bk B') (J) (hM : M ∈ ms (B / 2)) (hM' : M' ∈ ms (B' / 2)) :
    HI (fun z : Space × Space => ‖z.1 - z.2‖ * (H.gs K M z * H'.gs J M' z)) (if B = B' ∧ M = M' then tbG B K J else 0) := by
  have u := H.gU_rep K; have v := (H.gFi_ex K).choose_spec.1
  --> u : RB B (gU B K) (tbU B K);  v : RB B ⋯.choose (tbFi B K)
  have a := (H'.gam_pair J H (v.add ((H.swap v).smul (sgn (tlEt B K)))) (u.add ((H.swap u).smul (sgn (tlEt B K)))) hM' hM).ae (g := fun z => ‖z.1 - z.2‖ * (H.gs K M z * H'.gam J M' z)) (by
    --> ⊢ ∀ᵐ (x : Space × Space), ‖x.1 - x.2‖ * (H.gs K M x * H'.gam J M' x) = H'.gam J M' x * (‖x.1 - x.2‖ * (⋯.choose M x + sgn (tlEt B K) * ⋯.choose M (x.2, x.1)) + (gU B K M x + sgn (tlEt B K) * gU B K M (x.2, x.1)))
    filter_upwards [ae_offd] with z h
    --> z : Space × Space;  h : ‖z.1 - z.2‖ ≠ 0
    --> ⊢ ‖z.1 - z.2‖ * (H.gs K M z * H'.gam J M' z) = H'.gam J M' z * (‖z.1 - z.2‖ * (⋯.choose M z + sgn (tlEt B K) * ⋯.choose M (z.2, z.1)) + (gU B K M z + sgn (tlEt B K) * gU B K M (z.2, z.1)))
    generalize H'.gam J M' z = t; simp only [gs, gam, norm_sub_rev z.2]; generalize (H.gFi_ex K).choose = F; field_simp; /-> t : ℝ;  F : Fam  ⊢ (gU B K M z + ‖z.1 - z.2‖ * F M z + sgn (tlEt B K) * (gU B K M (z.2, z.1) + ‖z.1 - z.2‖ * F M (z.2, z.1))) * t = t * (‖z.1 - z.2‖ * (F M z + sgn (tlEt B K) * F M (z.2, z.1)) + …) -/ ring)
  --> a : HI (fun z => ‖z.1 - z.2‖ * (H.gs K M z * H'.gam J M' z)) (if B = B' ∧ M = M' then ∑ c ∈ range (prN 2 B'), ∑ g ∈ range (gsz 1), ∑ h ∈ range (gsz 1), ((tbU B K c g h + sgn (tlEt B K) * (tlSg B c * tbU B K (tlSw B c) h g)) * tbKU B' J c g h + (tbFi B K c g h + sgn (tlEt B K) * (tlSg B c * tbFi B K (tlSw B c) h g)) * tbKF B' J c g h) else 0)
  refine (a.add (a.swap.smul (sgn (tlEt B K) * sgn (tlEt B' J)))).congr (fun z => ?_) ?_
  --> z : Space × Space
  --> ⊢ … = ‖z.1 - z.2‖ * (H.gs K M z * H'.gam J M' z) + sgn (tlEt B K) * sgn (tlEt B' J) * (‖(z.2, z.1).1 - (z.2, z.1).2‖ * (H.gs K M (z.2, z.1) * H'.gam J M' (z.2, z.1)))
  · simp only [H.gs_swap, norm_sub_rev z.2]; generalize H.gs K M z = t
    --> t : ℝ
    --> ⊢ ‖z.1 - z.2‖ * (t * H'.gs J M' z) = ‖z.1 - z.2‖ * (t * H'.gam J M' z) + sgn (tlEt B K) * sgn (tlEt B' J) * (‖z.1 - z.2‖ * (sgn (tlEt B K) * t * H'.gam J M' (z.2, z.1)))
    simp only [gs, sgn_eq]; /-> ⊢ ‖z.1 - z.2‖ * (t * (H'.gam J M' z + sg ↑(tlEt B' J) * H'.gam J M' (z.2, z.1))) = ‖z.1 - z.2‖ * (t * H'.gam J M' z) + sg ↑(tlEt B K) * sg ↑(tlEt B' J) * (‖z.1 - z.2‖ * (sg ↑(tlEt B K) * t * H'.gam J M' (z.2, z.1))) -/ linear_combination (-(‖z.1 - z.2‖ * t * sg (tlEt B' J) * H'.gam J M' (z.2, z.1))) * sg_sq (tlEt B K)
  · split_ifs with n
    --> n : B = B' ∧ M = M'  ⊢ (long)
    · obtain ⟨rfl, -⟩ := n
      --> H' : Bk B;  hM' : M' ∈ ms (B / 2)
      --> a : HI … (if B = B ∧ M = M' then ∑ c ∈ range (prN 2 B), ∑ g ∈ range (gsz 1), ∑ h ∈ range (gsz 1), (… * tbKU B J c g h + … * tbKF B J c g h) else 0)
      --> ⊢ (long)
      rw [eta_mask]; /-> ⊢ tbG B K J = 2 * if tlEt B K = tlEt B J then ∑ c ∈ range (prN 2 B), ∑ g ∈ range (gsz 1), ∑ h ∈ range (gsz 1), ((tbU B K c g h + sgn (tlEt B K) * (tlSg B c * tbU B K (tlSw B c) h g)) * tbKU B J c g h + (tbFi B K c g h + sgn (tlEt B K) * (tlSg B c * tbFi B K (tlSw B c) h g)) * tbKF B J c g h) else 0 -/ simp only [tbG, tbG0, tbUs, tbFs, sum_ite_irrel, sum_const_zero]
    --> n : ¬(B = B' ∧ M = M')  ⊢ 0 = 0 + sgn (tlEt B K) * sgn (tlEt B' J) * 0
    · simp
lemma gam_w (H' : Bk B') (J) (hM : M ∈ ms (B / 2)) (hM' : M' ∈ ms (B' / 2)) : ∫ z, H.gam K M z * gW B' J M' z = if B' = B ∧ M' = M then Cfull B K J else 0 := by
  have dg := H.dg
  --> dg : tlD = tlDx + tlDy + tlDP ∧ tlDP = baDeg 0 + 2 ∧ 2 * tlD + 2 ≤ gsz 1 ∧ tlDe + 1 ≤ tlD ∧ tlDx ≤ 2 * tlL + 2 ∧ 0 < tlDx
  refine (H.gam_pair K H' ((gF_rep B' J).mono (by omega)) ((H'.gE2_rep J).mono (by omega)) hM hM').2.trans ?_
  --> ⊢ (if B' = B ∧ M' = M then ∑ c ∈ range (prN 2 B), ∑ g ∈ range (gsz 1), ∑ h ∈ range (gsz 1), (tbE2 B' J c g h * tbKU B K c g h + tbF B' J c g h * tbKF B K c g h) else 0) = …
  split_ifs with n
  --> n : B' = B ∧ M' = M  ⊢ … = Cfull B K J
  · rw [n.1]; /-> ⊢ ∑ c ∈ range (prN 2 B), ∑ g ∈ range (gsz 1), ∑ h ∈ range (gsz 1), (tbE2 B J c g h * tbKU B K c g h + tbF B J c g h * tbKF B K c g h) = Cfull B K J -/ rfl
  --> n : ¬(B' = B ∧ M' = M)  ⊢ 0 = 0
  · rfl
lemma phi_gam (H' : Bk B') {a b} (ha : a < nS) (p : Pin (lS a) (lS a) (lS b) B') (hM : M ∈ ms (B / 2)) (hM' : M' ∈ ms (B' / 2)) :
    HI (fun z : Space × Space => ‖z.1 - z.2‖ * (Phi (B' / 2) a b M' z * H.gam K M z)) (if B' = B ∧ M' = M then tbRo B K a b else 0) := by
  have dg := H.dg; have := H.ll a ha
  --> dg : tlD = tlDx + tlDy + tlDP ∧ tlDP = baDeg 0 + 2 ∧ 2 * tlD + 2 ≤ gsz 1 ∧ tlDe + 1 ≤ tlD ∧ tlDx ≤ 2 * tlL + 2 ∧ 0 < tlDx
  --> this : lS a < tlL
  obtain ⟨c, c1, c2⟩ := H'.cg p (by omega)
  --> c : prP 2 (B' / 2) (lS a) (lS b) < prN 2 B';  c1 : prA 2 B' (prP 2 (B' / 2) (lS a) (lS b)) = lS a
  --> c2 : prB 2 B' (prP 2 (B' / 2) (lS a) (lS b)) = lS b
  refine (H.gam_pair K H' (Rep.gen c (Sp.mono (Pf_cl a) (by omega)) (Sp.mono (Pf_cl b) (by omega))) .zero hM hM').congr (fun z => by simp only [og, c1, c2, Phi]; ring) ?_
  --> ⊢ … = if B' = B ∧ M' = M then ∑ c ∈ range (prN 2 B), ∑ g ∈ range (gsz 1), ∑ h ∈ range (gsz 1), (0 * tbKU B K c g h + (if c = prP 2 (B' / 2) (lS a) (lS b) then Pf a (qR 1 g) * Pf b (qR 1 h) else 0) * tbKF B K c g h) else 0
  by_cases n : B' = B ∧ M' = M
  --> n : B' = B ∧ M' = M
  · rw [if_pos n, if_pos n]; obtain ⟨rfl, -⟩ := n
    --> H : Bk B';  hM : M ∈ ms (B' / 2)
    --> ⊢ tbRo B' K a b = ∑ c ∈ range (prN 2 B'), ∑ g ∈ range (gsz 1), ∑ h ∈ range (gsz 1), (0 * tbKU B' K c g h + … * tbKF B' K c g h)
    rw [sum_eq_single_of_mem _ (mem_range.2 c) fun e _ n => by simp [n]]
    --> ⊢ tbRo B' K a b = ∑ g ∈ range (gsz 1), ∑ h ∈ range (gsz 1), (0 * tbKU B' K (prP 2 (B' / 2) (lS a) (lS b)) g h + (if prP 2 (B' / 2) (lS a) (lS b) = prP 2 (B' / 2) (lS a) (lS b) then Pf a (qR 1 g) * Pf b (qR 1 h) else 0) * tbKF B' K (prP 2 (B' / 2) (lS a) (lS b)) g h)
    simp only [tbRo, tbX3, c2, if_true, mul_sum]
    --> ⊢ ∑ x ∈ range (gsz 1), ∑ i ∈ range (gsz 1), baP 1 a x * (baP 1 b i * tbKF B' K (prP 2 (B' / 2) (lS a) (lS b)) x i) = ∑ x ∈ range (gsz 1), ∑ x_1 ∈ range (gsz 1), (0 * tbKU B' K (prP 2 (B' / 2) (lS a) (lS b)) x x_1 + Pf a (qR 1 x) * Pf b (qR 1 x_1) * tbKF B' K (prP 2 (B' / 2) (lS a) (lS b)) x x_1)
    exact sum_congr rfl fun g hg => sum_congr rfl fun h hh => by rw [H.pv (mem_range.1 hg), H.pv (mem_range.1 hh)]; /-> g : ℕ;  hg : g ∈ range (gsz 1);  h : ℕ;  hh : h ∈ range (gsz 1)  ⊢ baP 1 a g * (baP 1 b h * tbKF B' K (prP 2 (B' / 2) (lS a) (lS b)) g h) = 0 * tbKU B' K (prP 2 (B' / 2) (lS a) (lS b)) g h + baP 1 a g * baP 1 b h * tbKF B' K (prP 2 (B' / 2) (lS a) (lS b)) g h -/ ring
  --> n : ¬(B' = B ∧ M' = M)
  · rw [if_neg n, if_neg n]
lemma phi_gs (H' : Bk B') {i} (hi : i < prN 0 B') (hM : M ∈ ms (B / 2)) (hM' : M' ∈ ms (B' / 2)) :
    HI (fun z : Space × Space => ‖z.1 - z.2‖ * (Ph B' i M' z * H.gs K M z)) (if B' = B ∧ M' = M then tbRK B' i K else 0) := by
  obtain ⟨a, b, p, -⟩ := (enum0 H.P H'.lt).f i hi
  --> a : prA 0 B' i < nS;  b : prB 0 B' i < nS
  --> p : Pin (lS (prA 0 B' i)) (lS (prA 0 B' i)) (lS (prB 0 B' i)) B'
  refine ((H.phi_gam K H' a p hM hM').add ((H.phi_gam K H' b (b := prA 0 B' i) (by unfold Pin Tri at *; omega) hM hM').swap.smul
    (sgn (tlEt B K) * sgn (lS (prB 0 B' i) + lS (prA 0 B' i) + B' / 2)))).congr (fun z => ?_) ?_
  --> z : Space × Space
  --> ⊢ … = ‖z.1 - z.2‖ * (Phi (B' / 2) (prA 0 B' i) (prB 0 B' i) M' z * H.gam K M z) + sgn (tlEt B K) * sgn (lS (prB 0 B' i) + lS (prA 0 B' i) + B' / 2) * (‖(z.2, z.1).1 - (z.2, z.1).2‖ * (Phi (B' / 2) (prB 0 B' i) (prA 0 B' i) M' (z.2, z.1) * H.gam K M (z.2, z.1)))
  · have := orb2_swap (lS (prA 0 B' i)) (lS (prB 0 B' i)) (B' / 2) (Pf (prA 0 B' i)) (Pf (prB 0 B' i)) M' (z.2, z.1)
    --> this : orb2 (lS (prA 0 B' i)) (lS (prB 0 B' i)) (B' / 2) (Pf (prA 0 B' i)) (Pf (prB 0 B' i)) M' ((z.2, z.1).2, (z.2, z.1).1) = sg (↑(lS (prB 0 B' i)) + ↑(lS (prA 0 B' i)) + ↑(B' / 2)) * orb2 (lS (prB 0 B' i)) (lS (prA 0 B' i)) (B' / 2) (Pf (prB 0 B' i)) (Pf (prA 0 B' i)) M' (z.2, z.1)
    simp only [Ph, Phi, gs, sgn_eq, Nat.cast_add] at this ⊢; rw [this, norm_sub_rev z.2 z.1]; /-> this : orb2 (lS (prA 0 B' i)) (lS (prB 0 B' i)) (B' / 2) (Pf (prA 0 B' i)) (Pf (prB 0 B' i)) M' (z.1, z.2) = …  ⊢ (long) -/ ring
  --> ⊢ … = (if B' = B ∧ M' = M then tbRo B K (prA 0 B' i) (prB 0 B' i) else 0) + sgn (tlEt B K) * sgn (lS (prB 0 B' i) + lS (prA 0 B' i) + B' / 2) * if B' = B ∧ M' = M then tbRo B K (prB 0 B' i) (prA 0 B' i) else 0
  · split_ifs with n
    --> n : B' = B ∧ M' = M
    --> ⊢ tbRK B' i K = tbRo B K (prA 0 B' i) (prB 0 B' i) + … * tbRo B K (prB 0 B' i) (prA 0 B' i)
    · obtain ⟨rfl, -⟩ := n; unfold tbRK; /-> H : Bk B';  hM : M ∈ ms (B' / 2)  ⊢ tbRo B' K (prA 0 B' i) (prB 0 B' i) + sgn (tlEt B' K) * (… * tbRo B' K (prB 0 B' i) (prA 0 B' i)) = tbRo B' K (prA 0 B' i) (prB 0 B' i) + sgn (tlEt B' K) * sgn (lS (prB 0 B' i) + lS (prA 0 B' i) + B' / 2) * tbRo B' K (prB 0 B' i) (prA 0 B' i) -/ ring
    --> n : ¬(B' = B ∧ M' = M)
    --> ⊢ 0 = 0 + sgn (tlEt B K) * sgn (lS (prB 0 B' i) + lS (prA 0 B' i) + B' / 2) * 0
    · simp
lemma phi_phi0 (H' : Bk B') {i j} (hi : i < prN 0 B) (hj : j < prN 0 B') (hM : M ∈ ms (B / 2)) (hM' : M' ∈ ms (B' / 2)) :
    HI (fun z : Space × Space => ‖z.1 - z.2‖ * (Ph B i M z * Ph B' j M' z)) (if B = B' ∧ M = M' then tlR1 B i j else 0) := by
  have p := ((enum0 H.P H.lt).f i hi).2.2.1; have q := ((enum0 H.P H'.lt).f j hj).2.2.1.2; have p2 := p.2; have dg := (bas_deg H.G).1
  --> p : Pin (lS (prA 0 B i)) (lS (prA 0 B i)) (lS (prB 0 B i)) B
  --> q : (lS (prA 0 B' j) + lS (prB 0 B' j) + B') % 2 = 0
  --> p2 : (lS (prA 0 B i) + lS (prB 0 B i) + B) % 2 = 0;  dg : 2 * baDeg 0 + 4 ≤ gsz 2
  refine (two2 (z := 2) (ν := 1) two_pos (by omega) (by omega) (Pf_cl _) (Pf_cl _) (Pf_cl (prA 0 B' j)) (Pf_cl (prB 0 B' j)) p.1 hM hM').congr (fun _ => rfl) ?_
  --> ⊢ … = if B / 2 = B' / 2 ∧ M = M' then I2 2 1 (lS (prA 0 B i)) (lS (prB 0 B i)) (lS (prA 0 B' j)) (lS (prB 0 B' j)) (B' / 2) (Pf (prA 0 B i)) (Pf (prB 0 B i)) (Pf (prA 0 B' j)) (Pf (prB 0 B' j)) else 0
  by_cases n : B = B' ∧ M = M'
  --> n : B = B' ∧ M = M'
  · obtain ⟨rfl, rfl⟩ := n
    --> H' : Bk B;  hj : j < prN 0 B;  q : (lS (prA 0 B j) + lS (prB 0 B j) + B) % 2 = 0
    --> hM' : M ∈ ms (B / 2)
    --> ⊢ (if B = B ∧ M = M then tlR1 B i j else 0) = if B / 2 = B / 2 ∧ M = M then I2 2 1 (lS (prA 0 B i)) (lS (prB 0 B i)) (lS (prA 0 B j)) (lS (prB 0 B j)) (B / 2) (Pf (prA 0 B i)) (Pf (prB 0 B i)) (Pf (prA 0 B j)) (Pf (prB 0 B j)) else 0
    simp only [and_self, if_true, I2, KK, show ¬ (1 : ℕ) = 2 by omega, if_false, tlR1, tlR0, ang_ite, sum_mul]
    rw [sum3c]; refine sum_congr rfl fun k _ => ?_
    --> k : ℕ;  x✝ : k ∈ range (lS (prB 0 B i) + lS (prB 0 B j) + 1)
    --> ⊢ ang (lS (prA 0 B i)) (lS (prB 0 B i)) (lS (prA 0 B j)) (lS (prB 0 B j)) k (B / 2) * ∑ g ∈ range (gsz 2), tlPP (prA 0 B i) (prA 0 B j) g * tlV k (prB 0 B i) (prB 0 B j) g = ∑ a ∈ range (gsz 2), ∑ b ∈ range (gsz 2), ang (lS (prA 0 B i)) (lS (prB 0 B i)) (lS (prA 0 B j)) (lS (prB 0 B j)) k (B / 2) * qKM 2 1 k a b * (Pf (prA 0 B i) (qR 2 a) * Pf (prA 0 B j) (qR 2 a) * (Pf (prB 0 B i) (qR 2 b) * Pf (prB 0 B j) (qR 2 b)))
    by_cases o : Ok (lS (prB 0 B i)) (lS (prB 0 B j)) k
    --> o : Ok (lS (prB 0 B i)) (lS (prB 0 B j)) k
    · simp only [tlV, cgOk_eq, o, if_true, tlPP, mul_sum]
      --> ⊢ ∑ x ∈ range (gsz 2), ∑ i_1 ∈ range (gsz 2), … * (baP 2 (prA 0 B i) x * baP 2 (prA 0 B j) x * (qKM 2 1 k x i_1 * (baP 2 (prB 0 B i) i_1 * baP 2 (prB 0 B j) i_1))) = …
      refine sum_congr rfl fun g hg => sum_congr rfl fun h hh => ?_
      --> g : ℕ;  hg : g ∈ range (gsz 2);  h : ℕ;  hh : h ∈ range (gsz 2)
      --> ⊢ … * (baP 2 (prA 0 B i) g * baP 2 (prA 0 B j) g * (qKM 2 1 k g h * (baP 2 (prB 0 B i) h * baP 2 (prB 0 B j) h))) = … * qKM 2 1 k g h * (Pf (prA 0 B i) (qR 2 g) * Pf (prA 0 B j) (qR 2 g) * (Pf (prB 0 B i) (qR 2 h) * Pf (prB 0 B j) (qR 2 h)))
      simp only [Pf_val two_pos (by omega) (mem_range.1 hg), Pf_val two_pos (by omega) (mem_range.1 hh)]; /-> ⊢ … = … * (baP 2 (prA 0 B i) g * baP 2 (prA 0 B j) g * (baP 2 (prB 0 B i) h * baP 2 (prB 0 B j) h)) -/ ring
    --> o : ¬Ok (lS (prB 0 B i)) (lS (prB 0 B j)) k
    · rw [ang_zero (by tauto)]; /-> ⊢ 0 * … = ∑ a ∈ range (gsz 2), ∑ b ∈ range (gsz 2), 0 * qKM 2 1 k a b * … -/ simp
  --> n : ¬(B = B' ∧ M = M')
  · rw [if_neg n]; split_ifs with m
    --> m : B / 2 = B' / 2 ∧ M = M'
    --> ⊢ 0 = I2 2 1 (lS (prA 0 B i)) (lS (prB 0 B i)) (lS (prA 0 B' j)) (lS (prB 0 B' j)) (B' / 2) (Pf (prA 0 B i)) (Pf (prB 0 B i)) (Pf (prA 0 B' j)) (Pf (prB 0 B' j))
    · exact (I2_zero (by omega)).symm
    --> m : ¬(B / 2 = B' / 2 ∧ M = M')  ⊢ 0 = 0
    · rfl
lemma phi_phi (H' : Bk B') {i j} (hi : i < prN 0 B) (hj : j < prN 0 B') (hM : M ∈ ms (B / 2)) (hM' : M' ∈ ms (B' / 2)) :
    HI (fun z : Space × Space => ‖z.1 - z.2‖ * (Ph B i M z * Ph B' j M' z)) (if B = B' ∧ M = M' then tbR B i j else 0) := by
  by_cases h : j ≤ i
  --> h : j ≤ i
  · simpa only [tbR, tbRl, h, if_true, rnd_eq] using H.phi_phi0 H' hi hj hM hM'
  --> h : ¬j ≤ i
  · refine (H'.phi_phi0 H hj hi hM' hM).congr (fun _ => by ring) ?_
    --> ⊢ (if B = B' ∧ M = M' then tbR B i j else 0) = if B' = B ∧ M' = M then tlR1 B' j i else 0
    simp only [tbR, tbRl, h, show i ≤ j by omega, if_true, if_false, rnd_eq, eq_comm (a := B'), eq_comm (a := M')]
    --> ⊢ (if B = B' ∧ M = M' then tlR1 B j i else 0) = if B = B' ∧ M = M' then tlR1 B' j i else 0
    split_ifs with n; /-> n : B = B' ∧ M = M'  ⊢ tlR1 B j i = tlR1 B' j i -/ exacts [by rw [n.1], rfl]
end Bk
end
end NI
end

-- Module Car
section
namespace NI
open Finset MeasureTheory Real QM Filter Topology Function
noncomputable section
local notation "⟪" x ", " y "⟫" => inner ℝ x y
structure Car (ι : Type) [DecidableEq ι] where
  Ψ : Fock
  (a c : ι × Fin 2 → Module.End ℝ Fock)
  normal : ⟪Ψ, Ψ⟫ = 1
  adj p u w : ⟪c p u, w⟫ = ⟪u, a p w⟫
  aa p q u : a p (a q u) = -a q (a p u)
  ac p q u : a p (c q u) = (if p = q then 1 else 0 : ℝ) • u - c q (a p u)
variable {ι μ : Type} [Fintype ι] [DecidableEq ι] [Fintype μ]
lemma add_single (F : (ι → ℝ) → ℝ) (h : ∀ u v, F (u + v) = F u + F v) (u) : F u = ∑ x, F (Pi.single x (u x)) := by
  conv_lhs => rw [← univ_sum_single u]
  --> ⊢ F (∑ i, Pi.single i (u i)) = ∑ x, F (Pi.single x (u x))
  exact map_sum (AddMonoidHom.mk' F h) _ _
lemma bil_pos (F : (ι → ℝ) → (ι → ℝ) → ℝ) (w : μ → ℝ) (hw : ∀ k, 0 ≤ w k) (v : μ → ι → Fock) (u) (hl : ∀ w u v, F (u + v) w = F u w + F v w) (hr : ∀ w u v, F w (u + v) = F w u + F w v)
    (h : ∀ x y a b, F (Pi.single x a) (Pi.single y b) = a * b * ∑ k, w k * ⟪v k x, v k y⟫) : 0 ≤ F u u := by
  rw [add_single (F · u) (hl u) u]; simp only [add_single (F _) (hr _) u, h, mul_sum]
  --> ⊢ 0 ≤ ∑ x, ∑ x_1, ∑ i, u x * u x_1 * (w i * ⟪v i x, v i x_1⟫)
  refine (sum_nonneg (s := univ) fun k _ => mul_nonneg (hw k) (real_inner_self_nonneg (x := ∑ x, u x • v k x))).trans_eq ?_
  --> ⊢ ∑ i, w i * ⟪∑ x, u x • v i x, ∑ x, u x • v i x⟫ = ∑ x, ∑ x_1, ∑ i, u x * u x_1 * (w i * ⟪v i x, v i x_1⟫)
  simp only [sum_inner]; simp only [inner_sum, mul_sum, real_inner_smul_left, real_inner_smul_right]
  --> ⊢ ∑ x, ∑ x_1, ∑ i, w x * (u i * (u x_1 * ⟪v x x_1, v x i⟫)) = …
  rw [sum_comm]; refine sum_congr rfl fun x _ => ?_
  --> x : ι;  x✝ : x ∈ univ
  --> ⊢ ∑ x_1, ∑ i, w x_1 * (u i * (u x * ⟪v x_1 x, v x_1 i⟫)) = ∑ x_1, ∑ i, u x * u x_1 * (w i * ⟪v i x, v i x_1⟫)
  rw [sum_comm]; /-> ⊢ ∑ y, ∑ x_1, w x_1 * (u y * (u x * ⟪v x_1 x, v x_1 y⟫)) = ∑ x_1, ∑ i, u x * u x_1 * (w i * ⟪v i x, v i x_1⟫) -/ exact sum_congr rfl fun y _ => sum_congr rfl fun k _ => by ring
abbrev TF (μ ι : Type) := μ → ι → ι → ι → ℝ
def tr4 (N : TF ι ι) (p r : ι) : ℝ := ∑ q, N p q r q
def uq (N : TF ι ι) : TF ι ι := fun p q r s => 2 * N p q r s - N p q s r + 2 * N q p s r - N q p r s
def ud (N : TF ι ι) : TF ι ι := fun p q r s => 2 * N q p r s - N q p s r
def mul4 (A : TF μ ι) : TF ι ι := fun p q r s => ∑ k, ∑ x, A k x p q * A k x r s
def lc (l : μ → ι → ℝ) (A : TF μ ι) : TF ι ι := fun p q r s => ∑ k, l k p * A k q r s
namespace Car
variable (m : Car ι)
def ga (p q) := ⟪m.a p m.Ψ, m.a q m.Ψ⟫
def Ga (p q r s) := ⟪m.a q (m.a p m.Ψ), m.a s (m.a r m.Ψ)⟫
def g1 (p q : ι) := ∑ σ, m.ga (p, σ) (q, σ)
def g2 (p q r s : ι) := ∑ σ, ∑ τ, m.Ga (p, σ) (q, τ) (r, σ) (s, τ)
def P1 (T : ι → ι → ℝ) := ∑ p, ∑ q, T p q * m.g1 p q
def P2 (T : TF ι ι) := ∑ p, ∑ q, ∑ r, ∑ s, T p q r s * m.g2 p q r s
lemma adj' (p u w) : ⟪u, m.c p w⟫ = ⟪m.a p u, w⟫ := by rw [real_inner_comm, m.adj, real_inner_comm]
lemma n1 (p q) : ⟪m.a p m.Ψ, m.a q m.Ψ⟫ = (m.ga p q + m.ga q p) / 2 := by
  unfold ga; rw [real_inner_comm]; /-> ⊢ ⟪(m.a q) m.Ψ, (m.a p) m.Ψ⟫ = (⟪(m.a q) m.Ψ, (m.a p) m.Ψ⟫ + ⟪(m.a q) m.Ψ, (m.a p) m.Ψ⟫) / 2 -/ ring
lemma n2 (p q r s) : ⟪m.a q (m.a p m.Ψ), m.a s (m.a r m.Ψ)⟫ = (m.Ga p q r s - m.Ga q p r s - m.Ga p q s r + m.Ga q p s r +
    (m.Ga r s p q - m.Ga r s q p - m.Ga s r p q + m.Ga s r q p)) / 8 := by
  unfold Ga; rw [m.aa p q, m.aa r s]; simp only [inner_neg_left, inner_neg_right]; rw [real_inner_comm]; ring
lemma n3 (p q r s t u) : ⟪m.a p (m.a q (m.a r m.Ψ)), m.a s (m.a t (m.a u m.Ψ))⟫ = ⟪m.a u (m.a s (m.a t m.Ψ)), m.a r (m.a p (m.a q m.Ψ))⟫ := by
  rw [real_inner_comm, m.aa t u, m.aa q r, map_neg, map_neg, m.aa s u, m.aa p r, neg_neg, neg_neg]
def dl (p q : ι) : ℝ := if p = q then 1 else 0
lemma dl_comm (p q : ι) : dl p q = dl q p := by simp only [dl, eq_comm]
lemma ac' (p q σ τ u) : m.a (p, σ) (m.c (q, τ) u) = (dl p q * if σ = τ then 1 else 0) • u - m.c (q, τ) (m.a (p, σ) u) := by
  rw [m.ac, dl, ite_zero_mul_ite_zero]; /-> ⊢ (if (p, σ) = (q, τ) then 1 else 0) • u - (m.c (q, τ)) ((m.a (p, σ)) u) = (if p = q ∧ σ = τ then 1 * 1 else 0) • u - (m.c (q, τ)) ((m.a (p, σ)) u) -/ simp only [Prod.mk.injEq, mul_one]
lemma ite_dl (p q : ι) (x : ℝ) : (if p = q then x else 0) = dl p q * x := by simp [dl]
set_option hygiene false in
macro "car_sum" : tactic => `(tactic| simp only [P1, P2, tr4, uq, ud, Pi.single_apply, Prod.mk.injEq, Sum.inl.injEq, Sum.inr.injEq, reduceCtorEq, if_false, ite_and, add_mul, sub_mul, mul_add, mul_sub,
  ite_mul, mul_ite, zero_mul, mul_zero, ite_self, sum_add_distrib, sum_sub_distrib, sum_ite_irrel, sum_const_zero, sum_ite_eq', sum_ite_eq, mem_univ, if_true])
set_option hygiene false in
macro "car_norm" : tactic => `(tactic| (
  try simp only [ite_dl (ι := ι)]
  simp only [g1, g2, ga, Ga, m.adj, m.adj', m.ac', map_sub, map_smul, inner_sub_right, inner_sub_left, real_inner_smul_right, real_inner_smul_left, m.normal, inner_zero_left, inner_zero_right]
  simp only [Fin.sum_univ_two, if_true, zero_ne_one, one_ne_zero, if_false, mul_zero, zero_mul, mul_one, m.n1, m.n2, dl_comm]
  ring))
macro "car_add" : tactic => `(tactic| (
  intros
  simp only [P1, P2, tr4, uq, ud, Pi.add_apply, add_mul, mul_add, sub_mul, mul_sub, sum_add_distrib, sum_sub_distrib]
  ring))
def fS (N : TF ι ι) := m.P2 fun p q r s => 1 / 2 * N p r s q
def fB (N : TF ι ι) := -m.P2 (fun p q r s => N p s r q) - m.fS N
def fQ (N : TF ι ι) := m.P2 N - m.P1 (tr4 (uq N)) + ∑ p, tr4 (uq N) p p
lemma posS (v : ι → ι → ℝ) : 0 ≤ (fun N => m.fS N + 1 / 2 * m.P1 (tr4 N)) fun p q r s => v p q * v r s := by
  refine bil_pos (ι := ι × ι) (μ := Unit) (fun u v => (fun N => m.fS N + 1 / 2 * m.P1 (tr4 N)) fun p q r s => u (p, q) * v (r, s)) (fun _ => 1 / 2) (by simp)
    (fun _ x => ∑ σ, m.c (x.2, σ) (m.a (x.1, σ) m.Ψ)) (fun x => v x.1 x.2) ?_ ?_ ?_ <;> simp only [fS]
  --> ⊢ ∀ (w u v : ι × ι → ℝ), (m.P2 fun p q r s => 1 / 2 * ((u + v) (p, r) * w (s, q))) + 1 / 2 * m.P1 (tr4 fun p q r s => (u + v) (p, q) * w (r, s)) = (m.P2 fun p q r s => 1 / 2 * (u (p, r) * w (s, q))) + 1 / 2 * m.P1 (tr4 fun p q r s => u (p, q) * w (r, s)) + ((m.P2 fun p q r s => 1 / 2 * (v (p, r) * w (s, q))) + 1 / 2 * m.P1 (tr4 fun p q r s => v (p, q) * w (r, s)))
  · car_add
  --> ⊢ ∀ (w u v : ι × ι → ℝ), (m.P2 fun p q r s => 1 / 2 * (w (p, r) * (u + v) (s, q))) + 1 / 2 * m.P1 (tr4 fun p q r s => w (p, q) * (u + v) (r, s)) = (m.P2 fun p q r s => 1 / 2 * (w (p, r) * u (s, q))) + 1 / 2 * m.P1 (tr4 fun p q r s => w (p, q) * u (r, s)) + ((m.P2 fun p q r s => 1 / 2 * (w (p, r) * v (s, q))) + 1 / 2 * m.P1 (tr4 fun p q r s => w (p, q) * v (r, s)))
  · car_add
  --> ⊢ ∀ (x y : ι × ι) (a b : ℝ), (m.P2 fun p q r s => 1 / 2 * (Pi.single x a (p, r) * Pi.single y b (s, q))) + 1 / 2 * m.P1 (tr4 fun p q r s => Pi.single x a (p, q) * Pi.single y b (r, s)) = a * b * ∑ k, 1 / 2 * ⟪∑ σ, (m.c (x.2, σ)) ((m.a (x.1, σ)) m.Ψ), ∑ σ, (m.c (y.2, σ)) ((m.a (y.1, σ)) m.Ψ)⟫
  rintro ⟨p, q⟩ ⟨r, s⟩ a b; simp only [Fintype.sum_unique, sum_inner, inner_sum]; car_sum; /-> p q r s : ι;  a b : ℝ  ⊢ (1 / 2 * (a * b) * m.g2 p s q r + if s = q then 1 / 2 * (a * b * m.g1 p r) else 0) = a * b * (1 / 2 * ∑ x, ∑ i, ⟪(m.c (q, i)) ((m.a (p, i)) m.Ψ), (m.c (s, x)) ((m.a (r, x)) m.Ψ)⟫) -/ car_norm
lemma posB (v : ι → ι → ℝ) : 0 ≤ (fun N => m.fB N + 3 / 2 * m.P1 (tr4 N)) fun p q r s => v p q * v r s := by
  let e (σ τ) (x : ι × ι) := m.c (x.2, τ) (m.a (x.1, σ) m.Ψ)
  refine bil_pos (ι := ι × ι) (μ := Fin 3) (fun u v => (fun N => m.fB N + 3 / 2 * m.P1 (tr4 N)) fun p q r s => u (p, q) * v (r, s)) ![1, 1, 1 / 2] (by intro k; /-> k : Fin 3  ⊢ 0 ≤ ![1, 1, 1 / 2] k -/ fin_cases k <;> simp)
    ![e 0 1, e 1 0, fun x => e 0 0 x - e 1 1 x] (fun x => v x.1 x.2) ?_ ?_ ?_ <;> simp only [fB, fS]
  · car_add
  · car_add
  --> ⊢ ∀ (x y : ι × ι) (a b : ℝ), ((-m.P2 fun p q r s => Pi.single x a (p, s) * Pi.single y b (r, q)) - m.P2 fun p q r s => 1 / 2 * (Pi.single x a (p, r) * Pi.single y b (s, q))) + 3 / 2 * m.P1 (tr4 fun p q r s => Pi.single x a (p, q) * Pi.single y b (r, s)) = a * b * ∑ k, ![1, 1, 1 / 2] k * ⟪![e 0 1, e 1 0, fun x => e 0 0 x - e 1 1 x] k x, ![e 0 1, e 1 0, fun x => e 0 0 x - e 1 1 x] k y⟫
  rintro ⟨p, q⟩ ⟨r, s⟩ a b; simp only [Fin.sum_univ_three, Matrix.cons_val, e]; car_sum; /-> p q r s : ι;  a b : ℝ  ⊢ (long) -/ car_norm
lemma posQ (v : ι → ι → ℝ) : 0 ≤ m.fQ fun p q r s => v p q * v r s := by
  refine bil_pos (ι := ι × ι) (μ := Fin 2 × Fin 2) (fun u v => m.fQ fun p q r s => u (p, q) * v (r, s)) (fun _ => 1) (by simp)
    (fun k x => m.c (x.1, k.1) (m.c (x.2, k.2) m.Ψ)) (fun x => v x.1 x.2) ?_ ?_ ?_ <;> simp only [fQ]
  · car_add
  · car_add
  --> ⊢ ∀ (x y : ι × ι) (a b : ℝ), (m.P2 fun p q r s => Pi.single x a (p, q) * Pi.single y b (r, s)) - m.P1 (tr4 (uq fun p q r s => Pi.single x a (p, q) * Pi.single y b (r, s))) + ∑ p, tr4 (uq fun p q r s => Pi.single x a (p, q) * Pi.single y b (r, s)) p p = a * b * ∑ k, 1 * ⟪(m.c (x.1, k.1)) ((m.c (x.2, k.2)) m.Ψ), (m.c (y.1, k.1)) ((m.c (y.2, k.2)) m.Ψ)⟫
  rintro ⟨p, q⟩ ⟨r, s⟩ a b; simp only [Fintype.sum_prod_type]; car_sum; car_norm
def fT (L Lp : ι → ι → ℝ) (d dp N NS NB : TF ι ι) : ℝ := m.P1 L - m.P1 Lp + 2 * ∑ p, Lp p p + m.P2 (fun p q r s => d p q s r) + m.P1 (tr4 (ud dp)) + m.P2 N +
  (m.fS NS + 1 / 4 * m.P1 (tr4 NS)) + (m.fB NB + 3 / 4 * m.P1 (tr4 NB))
def bT (l k lp kp : ι → ℝ) (c e : ι → ι → ι → ℝ) := m.fT (fun p q => l p * k q) (fun p q => lp p * kp q) (fun p q r s => (l p - lp p) * e q r s + (k p - kp p) * c q r s)
  (fun p q r s => lp p * e q r s + kp p * c q r s) (fun p q r s => ∑ x, c x p q * e x r s) (fun p q r s => ∑ x, (2 * c p q x - c p x q) * (2 * e r s x - e r x s)) fun p q r s => ∑ x, c p x q * e r x s
set_option maxHeartbeats 3200000 in
lemma posT (l lp : ι → ℝ) (c) : 0 ≤ m.bT l l lp lp c c := by
  refine bil_pos (ι := ι ⊕ ι ⊕ ι × ι × ι) (μ := Fin 2 ⊕ Fin 2) (fun u v => m.bT (fun p => u (.inl p)) (fun p => v (.inl p)) (fun p => u (.inr (.inl p))) (fun p => v (.inr (.inl p)))
      (fun p q r => u (.inr (.inr (p, q, r)))) fun p q r => v (.inr (.inr (p, q, r)))) (fun _ => 1) (by simp)
    (Sum.elim (fun σ => Sum.elim (fun p => m.a (p, σ) m.Ψ) (Sum.elim (fun _ => 0) fun x => ∑ τ, m.c (x.1, τ) (m.a (x.2.1, τ) (m.a (x.2.2, σ) m.Ψ))))
      fun σ => Sum.elim (fun _ => 0) (Sum.elim (fun p => m.c (p, σ) m.Ψ) fun x => ∑ τ, m.c (x.2.2, σ) (m.c (x.2.1, τ) (m.a (x.1, τ) m.Ψ))))
    (Sum.elim l (Sum.elim lp fun x => c x.1 x.2.1 x.2.2)) ?_ ?_ ?_ <;> simp only [bT, fT, fB, fS]
  · car_add
  · car_add
  rintro (p | p | ⟨q, r, s⟩) (p' | p' | ⟨q', r', s'⟩) a b <;> simp only [Fintype.sum_sum_type, Sum.elim_inl, Sum.elim_inr, sum_inner, inner_sum, inner_zero_left, inner_zero_right] <;> car_sum <;>
    try (simp; done)
  case inr.inr.inr.inr =>
    --> q r s q' r' s' : ι;  a b : ℝ  ⊢ (long)
    have h3 (σ1 σ2 σ3 σ4 σ5 σ6) := m.n3 (r', σ1) (s', σ2) (q, σ3) (r, σ4) (s, σ5) (q', σ6)
    --> h3 : ∀ (σ1 σ2 σ3 σ4 σ5 σ6 : Fin 2), ⟪(m.a (r', σ1)) ((m.a (s', σ2)) ((m.a (q, σ3)) m.Ψ)), (m.a (r, σ4)) ((m.a (s, σ5)) ((m.a (q', σ6)) m.Ψ))⟫ = ⟪(m.a (q', σ6)) ((m.a (r, σ4)) ((m.a (s, σ5)) m.Ψ)), (m.a (q, σ3)) ((m.a (r', σ1)) ((m.a (s', σ2)) m.Ψ))⟫
    --> ⊢ (long)
    try simp only [ite_dl (ι := ι)]
    simp only [g1, g2, ga, Ga, m.adj, m.adj', m.ac', map_sub, map_smul, inner_sub_right, inner_sub_left, real_inner_smul_right, real_inner_smul_left, m.normal, inner_zero_left, inner_zero_right]
    simp only [h3]
    simp only [Fin.sum_univ_two, if_true, zero_ne_one, one_ne_zero, if_false, mul_zero, zero_mul, mul_one, m.n1, m.n2, dl_comm]
    ring
  --> p p' : ι;  a b : ℝ
  --> ⊢ a * b * m.g1 p p' - 0 + 0 + (0 + 0) + (0 + 0 - (0 + 0)) + 0 + (0 - 0 + (0 - 0)) + (-0 - 0 + 0) = a * b * ∑ a₁, 1 * ⟪(m.a (p, a₁)) m.Ψ, (m.a (p', a₁)) m.Ψ⟫ + 0
  all_goals car_norm
def PS (N : TF ι ι) := ∀ F : TF ι ι →+ ℝ, (∀ v : ι → ι → ℝ, 0 ≤ F fun p q r s => v p q * v r s) → 0 ≤ F N
lemma PS.sq (v : ι → ι → ℝ) : PS fun p q r s => v p q * v r s := fun _ h => h v
lemma PS.sum {α : Type} {t : Finset α} {N : α → TF ι ι} (h : ∀ k, PS (N k)) : PS fun p q r s => ∑ k ∈ t, N k p q r s := fun F e => by
  --> ⊢ 0 ≤ F fun p q r s => ∑ k ∈ t, N k p q r s
  rw [show (fun p q r s => ∑ k ∈ t, N k p q r s) = ∑ k ∈ t, N k by ext; simp, map_sum]; /-> ⊢ 0 ≤ ∑ x ∈ t, F (N x) -/ exact sum_nonneg fun k _ => h k F e
lemma posTT (l lp : μ → ι → ℝ) (c : TF μ ι) : 0 ≤ m.fT (fun p q => ∑ k, l k p * l k q) (fun p q => ∑ k, lp k p * lp k q)
    (fun p q r s => lc (fun k p => l k p - lp k p) c p q r s + lc (fun k p => l k p - lp k p) c p q r s) (fun p q r s => lc lp c p q r s + lc lp c p q r s)
    (mul4 c) (mul4 fun k x p q => 2 * c k p q x - c k p x q) (mul4 fun k x p q => c k p x q) := by
  classical
  unfold lc mul4
  induction (univ : Finset μ) using Finset.induction_on with
  | empty => simp [fT, fB, fS, P1, P2, tr4, ud]
  | insert k t n ih =>
    --> k : μ;  t : Finset μ;  n : k ∉ t  ⊢ (long)
    refine (add_nonneg (m.posT (l k) (lp k) (c k)) ih).trans_eq ?_
    simp only [sum_insert n, bT, fT, fB, fS]; car_add
lemma P1_add (A B : ι → ι → ℝ) : m.P1 (fun p q => A p q + B p q) = m.P1 A + m.P1 B := by simp only [P1, add_mul, sum_add_distrib]
lemma P1_sub (A B : ι → ι → ℝ) : m.P1 (fun p q => A p q - B p q) = m.P1 A - m.P1 B := by simp only [P1, sub_mul, sum_sub_distrib]
lemma P1_mul (k : ℝ) (A : ι → ι → ℝ) : m.P1 (fun p q => k * A p q) = k * m.P1 A := by simp only [P1, mul_sum, mul_assoc]
lemma P2_add (A B : TF ι ι) : m.P2 (fun p q r s => A p q r s + B p q r s) = m.P2 A + m.P2 B := by simp only [P2, add_mul, sum_add_distrib]
lemma P2_sub (A B : TF ι ι) : m.P2 (fun p q r s => A p q r s - B p q r s) = m.P2 A - m.P2 B := by simp only [P2, sub_mul, sum_sub_distrib]
lemma P2_mul (k : ℝ) (A : TF ι ι) : m.P2 (fun p q r s => k * A p q r s) = k * m.P2 A := by simp only [P2, mul_sum, mul_assoc]
lemma P2_swap (A : TF ι ι) : m.P2 (fun p q r s => A q p s r) = m.P2 A := by
  unfold P2; rw [sum_comm]; refine sum_congr rfl fun p _ => sum_congr rfl fun q _ => ?_
  --> p : ι;  x✝¹ : p ∈ univ;  q : ι;  x✝ : q ∈ univ
  --> ⊢ ∑ r, ∑ s, (fun p q r s => A q p s r) q p r s * m.g2 q p r s = ∑ r, ∑ s, A p q r s * m.g2 p q r s
  rw [sum_comm]; refine sum_congr rfl fun r _ => sum_congr rfl fun s _ => ?_
  --> r : ι;  x✝¹ : r ∈ univ;  s : ι;  x✝ : s ∈ univ
  --> ⊢ (fun p q r s => A q p s r) q p s r * m.g2 q p s r = A p q r s * m.g2 p q r s
  congr 1; unfold g2 Ga; rw [sum_comm]; refine sum_congr rfl fun σ _ => sum_congr rfl fun τ _ => ?_
  --> σ : Fin 2;  x✝¹ : σ ∈ univ;  τ : Fin 2;  x✝ : τ ∈ univ
  --> ⊢ ⟪(m.a (p, σ)) ((m.a (q, τ)) m.Ψ), (m.a (r, σ)) ((m.a (s, τ)) m.Ψ)⟫ = ⟪(m.a (q, τ)) ((m.a (p, σ)) m.Ψ), (m.a (s, τ)) ((m.a (r, σ)) m.Ψ)⟫
  rw [m.aa (p, σ), m.aa (r, σ), inner_neg_neg]
end Car
open Car
def Valid (S0 : ℝ) (S1 : ι → ι → ℝ) (S2 : TF ι ι) := ∀ m : Car ι, 0 ≤ S0 + m.P1 S1 + m.P2 S2
lemma Valid.sym {S0 S1} {S2 : TF ι ι} (h : Valid S0 S1 S2) (K : TF ι ι) : Valid S0 S1 fun p q r s => 1 / 2 * (S2 p q r s - K p q r s + (S2 q p s r - K q p s r)) + K p q r s := fun m => by
  --> ⊢ 0 ≤ S0 + m.P1 S1 + m.P2 fun p q r s => 1 / 2 * (S2 p q r s - K p q r s + (S2 q p s r - K q p s r)) + K p q r s
  have := h m; simp only [P2_add, P2_sub, P2_mul]; rw [m.P2_swap S2, m.P2_swap K]; /-> this : 0 ≤ S0 + m.P1 S1 + m.P2 S2  ⊢ 0 ≤ S0 + m.P1 S1 + (1 / 2 * (m.P2 S2 - m.P2 K + (m.P2 S2 - m.P2 K)) + m.P2 K) -/ linarith
theorem master (l lp : μ → ι → ℝ) (c : TF μ ι) {Q GS GT : TF ι ι} (hQ : PS Q) (hS : PS GS) (hT : PS GT) :
    let N1 := fun p q r s => mul4 (fun k x p q => 2 * c k p q x - c k p x q) p q r s + GS p q r s
    let N2 := fun p q r s => mul4 (fun k x p q => c k p x q) p q r s + GT p q r s
    Valid (∑ p, (2 * ∑ k, lp k p * lp k p + tr4 (uq Q) p p))
      (fun p q => ∑ k, l k p * l k q - ∑ k, lp k p * lp k q + tr4 (fun p q r s => 1 / 4 * (N1 p q r s + GS p q r s) + 3 / 4 * (N2 p q r s + GT p q r s) + 2 * ud (lc lp c) p q r s) p q - tr4 (uq Q) p q)
      fun p q r s => mul4 c p q r s + Q p q r s + 2 * lc (fun k p => l k p - lp k p) c p q s r + 1 / 2 * (N1 p r s q - N2 p r s q) - N2 p s r q := by
  intro N1 N2 m
  --> N1 N2 : ι → ι → ι → ι → ℝ;  m : Car ι  ⊢ 0 ≤ (∑ p, … + m.P1 fun p q => …) + m.P2 …
  have a := hQ (.mk' m.fQ (by simp only [fQ]; car_add)) m.posQ
  --> a : 0 ≤ (AddMonoidHom.mk' m.fQ ⋯) Q
  have b := hS (.mk' (fun N => m.fS N + 1 / 2 * m.P1 (tr4 N)) (by simp only [fS]; car_add)) m.posS
  --> b : 0 ≤ (AddMonoidHom.mk' (fun N => m.fS N + 1 / 2 * m.P1 (tr4 N)) ⋯) GS
  have d := hT (.mk' (fun N => m.fB N + 3 / 2 * m.P1 (tr4 N)) (by simp only [fB, fS]; car_add)) m.posB
  --> d : 0 ≤ (AddMonoidHom.mk' (fun N => m.fB N + 3 / 2 * m.P1 (tr4 N)) ⋯) GT
  have e := m.posTT l lp c
  --> e : 0 ≤ m.fT (fun p q => ∑ k, l k p * l k q) (fun p q => ∑ k, lp k p * lp k q) (fun p q r s => lc (fun k p => l k p - lp k p) c p q r s + lc (fun k p => l k p - lp k p) c p q r s) (fun p q r s => lc lp c p q r s + lc lp c p q r s) (mul4 c) (mul4 fun k x p q => 2 * c k p q x - c k p x q) (mul4 fun k x p q => c k p x q)
  simp only [AddMonoidHom.mk'_apply, fT, fQ, fB, fS, N1, N2] at a b d e ⊢
  --> a : 0 ≤ m.P2 Q - m.P1 (tr4 (uq Q)) + ∑ p, tr4 (uq Q) p p
  --> b : 0 ≤ (m.P2 fun p q r s => 1 / 2 * GS p r s q) + 1 / 2 * m.P1 (tr4 GS)
  --> d : 0 ≤ ((-m.P2 fun p q r s => GT p s r q) - m.P2 fun p q r s => 1 / 2 * GT p r s q) + 3 / 2 * m.P1 (tr4 GT)
  --> ⊢ (long)
  unfold tr4 ud at *
  --> a : 0 ≤ (m.P2 Q - m.P1 fun p r => ∑ q, uq Q p q r q) + ∑ p, ∑ q, uq Q p q p q
  --> b : 0 ≤ (m.P2 fun p q r s => 1 / 2 * GS p r s q) + 1 / 2 * m.P1 fun p r => ∑ q, GS p q r q
  --> d : 0 ≤ … + 3 / 2 * m.P1 fun p r => ∑ q, GT p q r q  ⊢ (long)
  simp only [sum_add_distrib, sum_sub_distrib, ← mul_sum, P1_add, P1_sub, P1_mul, P2_add, P2_sub, P2_mul] at a b d e ⊢
  --> b : 0 ≤ (1 / 2 * m.P2 fun p q r s => GS p r s q) + 1 / 2 * m.P1 fun p r => ∑ q, GS p q r q
  --> d : 0 ≤ ((-m.P2 fun p q r s => GT p s r q) - 1 / 2 * m.P2 fun p q r s => GT p r s q) + …  ⊢ (long)
  linarith

def BC (F : ℕ → BB) (G : BB) := (∃ C, ∀ n x, |(F n).v x| ≤ C) ∧ ∀ x, Tendsto (fun n => (F n).v x) atTop (𝓝 (G.v x))
lemma BC.const (F : BB) : BC (fun _ => F) F := by
  obtain ⟨C, -, h⟩ := F.bd.le; /-> C : ℝ;  h : ∀ (x : Cf), |F.v x| ≤ C * |1| -/ exact ⟨⟨_, fun _ => h⟩, fun _ => tendsto_const_nhds⟩
lemma BC.im {F G F' G'} (a : BC F G) (b : BC F' G') : Tendsto (fun n => Im (F n * F' n)) atTop (𝓝 (Im (G * G'))) := by
  obtain ⟨⟨C, c⟩, a⟩ := a; obtain ⟨⟨D, d⟩, b⟩ := b
  --> a : ∀ (x : Cf), Tendsto (fun n => (F n).v x) atTop (𝓝 (G.v x));  C : ℝ
  --> c : ∀ (n : ℕ) (x : Cf), |(F n).v x| ≤ C
  --> b : ∀ (x : Cf), Tendsto (fun n => (F' n).v x) atTop (𝓝 (G'.v x));  D : ℝ
  --> d : ∀ (n : ℕ) (x : Cf), |(F' n).v x| ≤ D
  refine tendsto_integral_of_dominated_convergence (fun x => MM x ^ 2 * (C * D)) (fun n => (F n * F' n).wint.1) (MM_int.mul_const _) (fun n => ae_of_all _ fun x => ?_) (ae_of_all _ fun x => ((a x).mul (b x)).const_mul _)
  --> n : ℕ;  x : Cf  ⊢ ‖MM x ^ 2 * (F n * F' n).v x‖ ≤ MM x ^ 2 * (C * D)
  rw [norm_eq_abs, v_mul, abs_mul, abs_mul, abs_sq]
  --> ⊢ MM x ^ 2 * (|(F n).v x| * |(F' n).v x|) ≤ MM x ^ 2 * (C * D)
  exact mul_le_mul_of_nonneg_left (mul_le_mul (c n x) (d n x) (abs_nonneg _) ((abs_nonneg _).trans (c n x))) (sq_nonneg _)
lemma BC.an {F G} (a : BC F G) (i) {f : ℕ → Space → ℝ} {g} (hf : ∀ n, Dom m1 (f n)) (hg : Dom m1 g) (le : ∀ n x, |f n x| ≤ |g x|) (lim : ∀ᵐ x, Tendsto (f · x) atTop (𝓝 (g x))) :
    BC (fun n => An i (hf n) (F n)) (An i hg G) := by
  obtain ⟨⟨C, c⟩, a⟩ := a
  --> a : ∀ (x : Cf), Tendsto (fun n => (F n).v x) atTop (𝓝 (G.v x));  C : ℝ
  --> c : ∀ (n : ℕ) (x : Cf), |(F n).v x| ≤ C
  have I : Integrable fun y => |g y| * (|mn y| * C) := hg.abs.ip (mn_dom.abs.muls C)
  have B (n x) : ∀ᵐ y, ‖f n y * (mn y * (F n).v (update x i y))‖ ≤ |g y| * (|mn y| * C) := ae_of_all _ fun y => by
    --> n : ℕ;  x : Fin 12 → Space;  y : Space
    --> ⊢ ‖f n y * (mn y * (F n).v (update x i y))‖ ≤ |g y| * (|mn y| * C)
    rw [norm_eq_abs, abs_mul, abs_mul]; /-> ⊢ |f n y| * (|mn y| * |(F n).v (update x i y)|) ≤ |g y| * (|mn y| * C) -/ exact mul_le_mul (le n y) (mul_le_mul_of_nonneg_left (c _ _) (abs_nonneg _)) (by positivity) (abs_nonneg _)
  simp only [BC, An_v]
  --> ⊢ (∃ C, ∀ (n : ℕ) (x : Cf), |∫ (y : Space), f n y * (mn y * (F n).v (update x i y))| ≤ C) ∧ ∀ (x : Cf), Tendsto (fun n => ∫ (y : Space), f n y * (mn y * (F n).v (update x i y))) atTop (𝓝 (∫ (y : Space), g y * (mn y * G.v (update x i y))))
  refine ⟨⟨_, fun n x => norm_integral_le_of_norm_le I (B n x)⟩, fun x => tendsto_integral_of_dominated_convergence _
    (fun n => ((hf n).meas.mul (mn_dom.meas.mul ((F n).sl x i).meas)).aestronglyMeasurable) I (B · x) (lim.mono fun y h => h.mul ((a _).const_mul _))⟩
variable {ψ : Cf → ℝ} {f g f' g' : Space → ℝ}
lemma rdm1_eq (t : Test ψ) (i) (hf : Dom m1 f) (hg : Dom m1 g) : rdm₁ ψ i f g = Im (An i hf (toB t) * An i hg (toB t)) := by
  rw [← An_adj ind_An, Im_eq, rdm₁]; congr 1; ext x
  --> x : Config 12
  --> ⊢ f (x i) * ψ x * ∫ (y : Space), g y * ψ (update x i y) = MM x ^ 2 * (at1 i hf * toB t * (An i hg) (toB t)).v x
  rw [toB_An t hg, v_mul, v_mul, at1_v, toB_v t x]; /-> ⊢ f (x i) * (MM x * (toB t).v x) * (MM x / mn (x i) * ((An i hg) (toB t)).v x) = MM x ^ 2 * (f (x i) / mn (x i) * (toB t).v x * ((An i hg) (toB t)).v x) -/ ring
lemma rdm2_eq (t : Test ψ) {i j} (n : i ≠ j) (hf : Dom m1 f) (hg : Dom m1 g) (hf' : Dom m1 f') (hg' : Dom m1 g') :
    rdm₂ ψ i j (fun y => f (y 0) * g (y 1)) (fun y => f' (y 0) * g' (y 1)) = Im (An i hf (An j hg (toB t)) * An i hf' (An j hg' (toB t))) := by
  have I : Ind j (at1 i hf * An i hf' (An j hg' (toB t))) := fun x y => by
    --> x : Fin 12 → Space;  y : Space
    --> ⊢ (at1 i hf * (An i hf') ((An j hg') (toB t))).v (update x j y) = (at1 i hf * (An i hf') ((An j hg') (toB t))).v x
    rw [v_mul, v_mul, ind_An.an n.symm x y, at1_v, at1_v, update_of_ne n]
  rw [← An_adj ind_An, mul_comm (at1 i hf), mul_assoc, ← An_adj I, Im_eq, rdm₂]; congr 1; ext x
  --> x : Config 12
  --> ⊢ f (![x i, x j] 0) * g (![x i, x j] 1) * ψ x * ∫ (y : Config 2), f' (y 0) * g' (y 1) * ψ (update (update x i (y 0)) j (y 1)) = MM x ^ 2 * (at1 j hg * toB t * (at1 i hf * (An i hf') ((An j hg') (toB t)))).v x
  have := (volume_preserving_finTwoArrow Space).integral_comp' fun z => f' z.1 * g' z.2 * ψ (update (update x i z.1) j z.2)
  --> this : ∫ (x_1 : Fin 2 → Space), f' (MeasurableEquiv.finTwoArrow x_1).1 * g' (MeasurableEquiv.finTwoArrow x_1).2 * ψ (update (update x i (MeasurableEquiv.finTwoArrow x_1).1) j (MeasurableEquiv.finTwoArrow x_1).2) = ∫ (y : Space × Space), f' y.1 * g' y.2 * ψ (update (update x i y.1) j y.2)
  rw [toB_An2 t hf' hg' n] at this
  --> this : … = M2 i j x * ((An i hf') ((An j hg') (toB t))).v x
  refine (congrArg _ this).trans ?_
  --> ⊢ … * (M2 i j x * ((An i hf') ((An j hg') (toB t))).v x) = …
  simp only [v_mul, at1_v, toB_v t x, M2, Matrix.cons_val_zero, Matrix.cons_val_one]; /-> ⊢ f (x i) * g (x j) * (MM x * (toB t).v x) * (MM x / (mn (x i) * mn (x j)) * …) = MM x ^ 2 * (g (x j) / mn (x j) * (toB t).v x * (f (x i) / mn (x i) * ((An i hf') ((An j hg') (toB t))).v x)) -/ ring
lemma car_ex (h : (molecule 12 6 nuclei).IsState ψ) (f : ι → Space → ℝ) (hf : ∀ p, Test (f p)) (hg : ∀ u, QF (fun p q => ∫ x, f p x * f q x) u ≤ ∑ p, u p * u p) :
    ∃ m : Car ι, (∀ p q, m.g1 p q = ∑ i, rdm₁ ψ i (f p) (f q)) ∧ ∀ p q r s, m.g2 p q r s = ∑ i, ∑ j ∈ univ.erase i, rdm₂ ψ i j (fun y => f p (y 0) * f q (y 1)) fun y => f r (y 0) * f s (y 1) := by
  obtain ⟨n, ⟨e⟩⟩ := Finite.exists_equiv_fin (ι × Fin 2)
  --> n : ℕ;  e : ι × Fin 2 ≃ Fin n
  have inj : Injective fun p => (e p : ℕ) := Fin.val_injective.comp e.injective
  obtain ⟨σ, hσ⟩ : ∃ σ : ℕ → ℕ, ∀ p, σ (e p) = p.2 := ⟨extend _ _ 0, inj.extend_apply (fun p => (p.2 : ℕ)) 0⟩
  obtain ⟨F, hF⟩ : ∃ F : ℕ → Space → ℝ, ∀ p, F (e p) = f p.1 := ⟨extend _ _ 0, inj.extend_apply (fun p => f p.1) 0⟩
  have de (p q) : SpinOrbitals.δ (e p) (e q) = if p = q then 1 else 0 := if_congr inj.eq_iff rfl rfl
  obtain ⟨m, a, b⟩ := exists_spinOrbitals (n := n) σ (f := F) (show 6 ≤ 12 by norm_num) h.2.2.1 (Test.rapid ⟨h.1, h.2.1⟩) h.2.2.2
    (fun p hp => by obtain ⟨q, hq⟩ := e.surjective ⟨p, hp⟩; have := hF q; rw [hq] at this; rw [this]; exact (hf _).rapid) (by
      --> ⊢ Numerics.psd n fun p q => SpinOrbitals.δ p q - SpinOrbitals.δ (σ p) (σ q) * ∫ (y : Space), F p y * F q y
      intro x; simp only [Finset.sum_range, ← e.sum_comp, de, hσ, hF]
      --> x : ℕ → ℝ
      --> ⊢ 0 ≤ ∑ x_1, ∑ x_2, x ↑(e x_1) * ((if x_1 = x_2 then 1 else 0) - SpinOrbitals.δ ↑x_1.2 ↑x_2.2 * ∫ (y : Space), f x_1.1 y * f x_2.1 y) * x ↑(e x_2)
      simp only [mul_sub, sub_mul, sum_sub_distrib, mul_ite, ite_mul, mul_zero, zero_mul, sum_ite_eq, mem_univ, if_true, mul_one, sub_nonneg]
      --> ⊢ ∑ x_1, ∑ x_2, x ↑(e x_1) * (SpinOrbitals.δ ↑x_1.2 ↑x_2.2 * …) * x ↑(e x_2) ≤ ∑ x_1, x ↑(e x_1) * x ↑(e x_1)
      simp only [Fintype.sum_prod_type_right, SpinOrbitals.δ, Fin.val_inj, mul_ite, ite_mul, mul_zero, zero_mul, one_mul, sum_ite_irrel, sum_const_zero, sum_ite_eq, mem_univ, if_true]
      --> ⊢ ∑ x_1, ∑ x_2, ∑ x_3, (x ↑(e (x_2, x_1)) * ∫ (y : Space), f x_2 y * f x_3 y) * x ↑(e (x_3, x_1)) ≤ ∑ y, ∑ x_1, x ↑(e (x_1, y)) * x ↑(e (x_1, y))
      exact sum_le_sum fun s _ => le_trans (le_of_eq (sum_congr rfl fun p _ => sum_congr rfl fun q _ => by ring)) (hg fun p => x (e (p, s))))
  --> m : SpinOrbitals σ (spinCount 12 6)
  --> a : ∀ p < n, ∀ q < n, σ p = σ q → m.γ p q = spinRdm₁ 6 ψ (σ p) (F p) (F q)
  --> b : ∀ p < n, ∀ q < n, ∀ r < n, ∀ s < n, σ p = σ r → σ q = σ s → m.Γ p q r s = spinRdm₂ 6 ψ (σ p) (σ q) (F p) (F q) (F r) (F s)
  refine ⟨⟨m.Ψ, fun p => m.a (e p), fun p => m.c (e p), m.normal, fun _ => m.adjoint _, fun _ _ => m.aa _ _, fun p q u => by rw [m.ac, de]⟩, fun p q => ?_, fun p q r s => ?_⟩
  --> p q : ι
  --> ⊢ { Ψ := m.Ψ, a := fun p => m.a ↑(e p), c := fun p => m.c ↑(e p), normal := ⋯, adj := ⋯, aa := ⋯, ac := ⋯ }.g1 p q = ∑ i, rdm₁ ψ i (f p) (f q)
  · rw [sum_by_spin 6, Finset.sum_range]; refine sum_congr rfl fun s _ => (a _ (e _).2 _ (e _).2 (by simp only [hσ])).trans ?_
    --> s : Fin 2;  x✝ : s ∈ univ
    --> ⊢ spinRdm₁ 6 ψ (σ ↑(e (p, s))) (F ↑(e (p, s))) (F ↑(e (q, s))) = ∑ i with spin 6 i = ↑s, rdm₁ ψ i (f p) (f q)
    simp only [hσ, hF, spinRdm₁]
  --> p q r s : ι
  --> ⊢ { Ψ := m.Ψ, a := fun p => m.a ↑(e p), c := fun p => m.c ↑(e p), normal := ⋯, adj := ⋯, aa := ⋯, ac := ⋯ }.g2 p q r s = …
  · rw [sum_by_spin 6, Finset.sum_range]; refine sum_congr rfl fun u _ => (sum_congr rfl fun v _ => b _ (e _).2 _ (e _).2 _ (e _).2 _ (e _).2 (by simp only [hσ]) (by simp only [hσ])).trans ?_
    --> u : Fin 2;  x✝ : u ∈ univ
    --> ⊢ ∑ v, spinRdm₂ 6 ψ (σ ↑(e (p, u))) (σ ↑(e (q, v))) (F ↑(e (p, u))) (F ↑(e (q, v))) (F ↑(e (r, u))) (F ↑(e (s, v))) = ∑ i with spin 6 i = ↑u, …
    simp only [hσ, hF, spinRdm₂]; rw [sum_comm]; refine sum_congr rfl fun i _ => ?_
    --> i : Fin 12;  x✝ : i ∈ {x | spin 6 x = ↑u}
    --> ⊢ (∑ x, ∑ x with spin 6 x = ↑x ∧ x ≠ i, rdm₂ ψ i x (fun y => f p (y 0) * f q (y 1)) fun y => f r (y 0) * f s (y 1)) = …
    rw [← filter_ne']; simp only [sum_filter]; rw [sum_comm]; refine sum_congr rfl fun j _ => ?_
    --> j : Fin 12;  x✝ : j ∈ univ
    --> ⊢ (∑ x, if spin 6 j = ↑x ∧ j ≠ i then … else 0) = if j ≠ i then rdm₂ ψ i j (fun y => f p (y 0) * f q (y 1)) fun y => f r (y 0) * f s (y 1) else 0
    by_cases c : j.val < 6 <;> simp [Fin.sum_univ_two, spin, c]
theorem Valid.use {S0 S1} {S2 : TF ι ι} (v : Valid S0 S1 S2) {o : ι → Space → ℝ} (O : ON o) (sm : ∀ p, ∀ x ≠ 0, Sm (o p) x) (h : (molecule 12 6 nuclei).IsState ψ) (t : Test ψ) :
    0 ≤ S0 + DD S1 (G1 O (toB t)) + DD (fun p q => S2 p.1 p.2 q.1 q.2) (G2 O (toB t)) := by
  obtain ⟨S, χ, c, hS⟩ := cof_set (eventually_cofinite_ne (0 : Space))
  --> S : Finset Space;  χ : ℕ → Space → ℝ;  c : Cut S χ;  hS : ∀ x ∉ S, x ≠ 0
  let k n x := χ n x * (2 / (1 + χ n x ^ 2))
  have k1 (n x) : |k n x| ≤ 1 := by
    have p : 0 < 1 + χ n x ^ 2 := by positivity
    simp only [k]; rw [← mul_div_assoc, abs_div, abs_of_pos p, div_le_one p, abs_le]; /-> ⊢ -(1 + χ n x ^ 2) ≤ χ n x * 2 ∧ χ n x * 2 ≤ 1 + χ n x ^ 2 -/ constructor <;> nlinarith [sq_nonneg (χ n x - 1), sq_nonneg (χ n x + 1)]
  have T (n p) : Test fun x => k n x * o p x := (((c.van n).mul fun x _ => (contDiff_const.div (contDiff_const.add ((c.van n).1.smooth.pow 2)) fun x => by positivity).contDiffAt).mul fun x hx => sm p x (hS x hx)).1
  have D (n p) := (test_dom (T n p)).up
  --> D : ∀ (n : ℕ) (p : ι), Dom m1 fun x => k n x * o p x
  have A {F G} (a : BC F G) (i p) := a.an i (D · p) (O.d p) (fun n x => by rw [abs_mul]; /-> F : ℕ → BB;  G : BB;  a : BC F G;  i : Fin 12;  p : ι;  n : ℕ;  x : Space  ⊢ |k n x| * |o p x| ≤ |o p x| -/ exact mul_le_of_le_one_left (abs_nonneg _) (k1 n x))
    ((S.finite_toSet.countable.ae_notMem volume).mono fun x hx => tendsto_const_nhds.congr' ((c.one x hx).mono fun n e => by simp only [k, e]; /-> F : ℕ → BB;  G : BB;  a : BC F G;  i : Fin 12;  p : ι;  x : Space;  hx : x ∉ ↑S;  n : ℕ;  e : χ n x = 1  ⊢ o p x = 1 * (2 / (1 + 1 ^ 2)) * o p x -/ norm_num))
  --> A : ∀ {F : ℕ → BB} {G : BB}, BC F G → ∀ (i : Fin 12) (p : ι), BC (fun n => (An i ⋯) (F n)) ((An i ⋯) G)
  have B := BC.const (toB t)
  --> B : BC (fun x => toB t) (toB t)
  refine ge_of_tendsto' ((tendsto_const_nhds.add (tendsto_finsetSum _ fun p _ => tendsto_finsetSum _ fun q _ => (tendsto_finsetSum _ fun i _ => (A B i p).im (A B i q)).const_mul _)).add
    (tendsto_finsetSum _ fun p _ => tendsto_finsetSum _ fun q _ => (tendsto_finsetSum _ fun i _ => tendsto_finsetSum _ fun j _ => (A (A B j p.2) i p.1).im (A (A B j q.2) i q.1)).const_mul _)) fun n => ?_
  --> n : ℕ
  --> ⊢ 0 ≤ S0 + ∑ c, ∑ c_1, S1 c c_1 * ∑ c_2, Im ((An c_2 ⋯) (toB t) * (An c_2 ⋯) (toB t)) + ∑ c, ∑ c_1, S2 c.1 c.2 c_1.1 c_1.2 * ∑ c_2, ∑ c_3 ∈ univ.erase c_2, Im ((An c_2 ⋯) ((An c_3 ⋯) (toB t)) * (An c_2 ⋯) ((An c_3 ⋯) (toB t)))
  obtain ⟨m, a, b⟩ := car_ex h _ (T n) fun u => by
    --> u : ι → ℝ  ⊢ QF (fun p q => ∫ (x : Space), k n x * o p x * (k n x * o q x)) u ≤ ∑ p, u p * u p
    have q {f : ι → Space → ℝ} (d : ∀ p, Dom m1 (f p)) : HI (fun x => (∑ p, u p * f p x) ^ 2) (QF (fun p q => ∫ x, f p x * f q x) u) :=
      (HI.univ fun p => HI.univ fun q => (HI.of ((d p).ip (d q))).smul (u p * u q)).congr (fun x => by simp only [sq, sum_mul_sum, mul_mul_mul_comm]) (by simp only [QF, mul_comm (u _ * u _)])
    refine ((q (D n)).le (q O.d) fun x => ?_).trans_eq (by simp [QF, O.e])
    --> x : Space  ⊢ (∑ p, u p * (k n x * o p x)) ^ 2 ≤ (∑ p, u p * o p x) ^ 2
    simp only [mul_left_comm _ (k n x), ← mul_sum, mul_pow]
    --> ⊢ k n x ^ 2 * (∑ i, u i * o i x) ^ 2 ≤ (∑ p, u p * o p x) ^ 2
    exact mul_le_of_le_one_left (sq_nonneg _) ((sq_le_one_iff_abs_le_one _).2 (k1 n x))
  --> m : Car ι;  a : ∀ (p q : ι), m.g1 p q = ∑ i, rdm₁ ψ i (fun x => k n x * o p x) fun x => k n x * o q x
  --> b : ∀ (p q r s : ι), m.g2 p q r s = ∑ i, ∑ j ∈ univ.erase i, rdm₂ ψ i j (fun y => k n (y 0) * o p (y 0) * (k n (y 1) * o q (y 1))) fun y => k n (y 0) * o r (y 0) * (k n (y 1) * o s (y 1))
  refine (v m).trans_eq ?_
  --> ⊢ S0 + m.P1 S1 + m.P2 S2 = …
  simp only [P1, P2, a, b, Fintype.sum_prod_type, rdm1_eq t _ (D n _) (D n _)]
  congr! 7 with p _ q _ r _ s _ i; /-> p : ι;  a✝⁴ : p ∈ univ;  q : ι;  a✝³ : q ∈ univ;  r : ι;  a✝² : r ∈ univ;  s : ι;  a✝¹ : s ∈ univ;  i : Fin 12;  a✝ : i ∈ univ  ⊢ (∑ j ∈ univ.erase i, rdm₂ ψ i j (fun y => k n (y 0) * o p (y 0) * (k n (y 1) * o q (y 1))) fun y => k n (y 0) * o r (y 0) * (k n (y 1) * o s (y 1))) = ∑ x ∈ univ.erase i, Im ((An i ⋯) ((An x ⋯) (toB t)) * (An i ⋯) ((An x ⋯) (toB t))) -/ exact sum_congr rfl fun j hj => rdm2_eq t (ne_of_mem_erase hj).symm (D n p) (D n q) (D n r) (D n s)
end
end NI
end

-- Module Sos
def Sos.Facts : Prop :=
  (Numerics.psd Numerics.«nS» fun «a» «b» : ℕ => (if ((Numerics.«lS» «a») = (Numerics.«lS» «b»)) then ((Numerics.«soK» «a» «b») + (if («a» = «b») then Numerics.«soKa» else (0 : ℝ))) else (0 : ℝ))) ∧
  True
section
namespace NI
open Finset Numerics Car
noncomputable section
def PA : Finset PO := {p | inA p.a = 1}
lemma soLn_spec (B i w : ℕ) : soLn B i w ≤ prN 1 B ∧ ∀ r < prN 1 B, soLn B i w ≤ r → soV B i w r = 0 := by
  unfold soLn; split_ifs with k
  --> k : soHd B ≤ prN 1 B ∧ ∑ r ∈ range (prN 1 B - soHd B), |soV B i w (soHd B + r)| ≤ 0
  --> ⊢ soHd B ≤ prN 1 B ∧ ∀ r < prN 1 B, soHd B ≤ r → soV B i w r = 0
  · refine ⟨k.1, fun r a b => ?_⟩
    --> r : ℕ;  a : r < prN 1 B;  b : soHd B ≤ r
    have := (single_le_sum (f := fun r => |soV B i w (soHd B + r)|) (fun _ _ => abs_nonneg _) (mem_range.2 (show r - soHd B < prN 1 B - soHd B by omega))).trans k.2
    --> this : |soV B i w (soHd B + (r - soHd B))| ≤ 0
    simpa only [Nat.add_sub_cancel' b, abs_nonpos_iff] using this
  --> k : ¬(soHd B ≤ prN 1 B ∧ ∑ r ∈ range (prN 1 B - soHd B), |soV B i w (soHd B + r)| ≤ 0)
  --> ⊢ prN 1 B ≤ prN 1 B ∧ ∀ r < prN 1 B, prN 1 B ≤ r → soV B i w r = 0
  · exact ⟨le_rfl, fun r a b => by omega⟩
lemma soLn_sum (B i j w : ℕ) : ∑ r ∈ range (min (soLn B i w) (soLn B j w)), soV B i w r * soV B j w r = ∑ r ∈ range (prN 1 B), soV B i w r * soV B j w r := by
  refine sum_subset (range_mono ((min_le_left _ _).trans (soLn_spec B i w).1)) fun r a b => ?_
  --> r : ℕ;  a : r ∈ range (prN 1 B);  b : r ∉ range (min (soLn B i w) (soLn B j w))
  --> ⊢ soV B i w r * soV B j w r = 0
  rw [mem_range] at a b; rcases min_le_iff.1 (not_lt.1 b) with c | c
  --> a : r < prN 1 B;  b : ¬r < min (soLn B i w) (soLn B j w);  c : soLn B i w ≤ r
  · rw [(soLn_spec B i w).2 r a c, zero_mul]
  --> a : r < prN 1 B;  b : ¬r < min (soLn B i w) (soLn B j w);  c : soLn B j w ≤ r
  · rw [(soLn_spec B j w).2 r a c, mul_zero]
variable (h : Prs.Facts)
include h
lemma so_ps (w) : PS (ι := PO) (tx nL lS (soGf w)) := by
  convert PS.sum (t := range (2 * nL)) fun B => PS.sum (t := ms (B / 2)) fun M => PS.sum (t := range (soRk w B)) fun r => PS.sq fun p q => ∑ i ∈ range (prN 0 B), soG w B i r * cb B M i (p, q) using 1
  --> ⊢ tx nL lS (soGf w) = fun p q r s => ∑ k ∈ range (2 * nL), ∑ k_1 ∈ ms (k / 2), ∑ k_2 ∈ range (soRk w k), (∑ i ∈ range (prN 0 k), soG w k i k_2 * cb k k_1 i (p, q)) * ∑ i ∈ range (prN 0 k), soG w k i k_2 * cb k k_1 i (r, s)
  ext p q r s; refine (tx_blocks h _ (p, q) (r, s)).trans (sum_congr rfl fun B hB => sum_congr rfl fun M _ => ?_)
  --> p q r s : Ob nS lS;  B : ℕ;  hB : B ∈ range (2 * nL);  M : ℤ;  x✝ : M ∈ ms (B / 2)
  --> ⊢ ∑ i ∈ range (prN 0 B), ∑ j ∈ range (prN 0 B), soGf w (B / 2) (prA 0 B i) (prB 0 B i) (prA 0 B j) (prB 0 B j) * cb B M j (r, s) * cb B M i (p, q) = ∑ k ∈ range (soRk w B), (∑ i ∈ range (prN 0 B), soG w B i k * cb B M i (p, q)) * ∑ i ∈ range (prN 0 B), soG w B i k * cb B M i (r, s)
  simp only [sum_mul_sum]; rw [sum_comm (s := range (soRk w B))]; refine sum_congr rfl fun i hi => ?_
  --> i : ℕ;  hi : i ∈ range (prN 0 B)
  --> ⊢ … = ∑ x ∈ range (soRk w B), ∑ j ∈ range (prN 0 B), soG w B i x * cb B M i (p, q) * (soG w B j x * cb B M j (r, s))
  rw [sum_comm]; refine sum_congr rfl fun j hj => ?_
  --> j : ℕ;  hj : j ∈ range (prN 0 B)  ⊢ … = ∑ x ∈ range (soRk w B), …
  obtain ⟨-, -, -, a⟩ := (enum0 h (mem_range.1 hB)).f i (mem_range.1 hi)
  --> a : prP 0 (B / 2) (prA 0 B i) (prB 0 B i) = i
  obtain ⟨-, -, ⟨-, c⟩, b⟩ := (enum0 h (mem_range.1 hB)).f j (mem_range.1 hj)
  --> b : prP 0 (B / 2) (prA 0 B j) (prB 0 B j) = j;  c : (lS (prA 0 B j) + lS (prB 0 B j) + B) % 2 = 0
  rw [soGf, a, b, show soBk _ _ _ = B by unfold soBk; omega, soGr, sum_mul, sum_mul]; /-> ⊢ ∑ i_1 ∈ range (soRk w B), soG w B i i_1 * soG w B j i_1 * cb B M j (r, s) * cb B M i (p, q) = … -/ exact sum_congr rfl fun _ _ => by ring
lemma so_N {w} {T : TF (Ob nM lM) PO} (k : TX nL piM (soVf w) T) : TX nL lS (soN w) fun p q r s => mul4 T p q r s + tx nL lS (soGf w) p q r s := by
  refine (k.mul.add (u := soGf w) fun _ _ _ _ => rfl).congr fun L hL a ha b hb c hc d hd x y => ?_
  --> L : ℕ;  hL : L < nL;  a : ℕ;  ha : a < nS;  b : ℕ;  hb : b < nS;  c : ℕ;  hc : c < nS;  d : ℕ
  --> hd : d < nS;  x : Pin (lS a) (lS a) (lS b) (2 * L + (lS c + lS d) % 2)
  --> y : Pin (lS c) (lS c) (lS d) (2 * L + (lS c + lS d) % 2)
  --> ⊢ soN w L a b c d = (∑ a_1 ∈ range nM, ∑ b_1 ∈ range nS, if Pin (lM a_1) (piM a_1) (lS b_1) (2 * L + (lS c + lS d) % 2) then soVf w L a_1 b_1 a b * soVf w L a_1 b_1 c d else 0) + soGf w L a b c d
  rw [← soBk] at x y ⊢; rw [soN, soGf]
  --> x : Pin (lS a) (lS a) (lS b) (soBk L c d);  y : Pin (lS c) (lS c) (lS d) (soBk L c d)
  --> ⊢ soNt (soBk L c d) (max (prP 0 L a b) (prP 0 L c d)) (min (prP 0 L a b) (prP 0 L c d)) w = (∑ a_1 ∈ range nM, ∑ b_1 ∈ range nS, if Pin (lM a_1) (piM a_1) (lS b_1) (soBk L c d) then … else 0) + soGr w (soBk L c d) (prP 0 L a b) (prP 0 L c d)
  have hB : soBk L c d < 2 * nL := by unfold soBk; /-> ⊢ 2 * L + (lS c + lS d) % 2 < 2 * nL -/ omega
  have e : soBk L c d / 2 = L := by unfold soBk; /-> ⊢ (2 * L + (lS c + lS d) % 2) / 2 = L -/ omega
  generalize soBk L c d = B at *; subst e
  --> B : ℕ;  x : Pin (lS a) (lS a) (lS b) B;  y : Pin (lS c) (lS c) (lS d) B;  hB : B < 2 * nL
  --> hL : B / 2 < nL
  --> ⊢ soNt B (max (prP 0 (B / 2) a b) (prP 0 (B / 2) c d)) (min (prP 0 (B / 2) a b) (prP 0 (B / 2) c d)) w = (∑ a_1 ∈ range nM, ∑ b_1 ∈ range nS, if Pin (lM a_1) (piM a_1) (lS b_1) B then soVf w (B / 2) a_1 b_1 a b * soVf w (B / 2) a_1 b_1 c d else 0) + soGr w B (prP 0 (B / 2) a b) (prP 0 (B / 2) c d)
  obtain ⟨i, i1, i2⟩ := (enum0 h hB).g a ha b hb x
  --> i : prP 0 (B / 2) a b < prN 0 B;  i1 : prA 0 B (prP 0 (B / 2) a b) = a
  --> i2 : prB 0 B (prP 0 (B / 2) a b) = b
  obtain ⟨j, j1, j2⟩ := (enum0 h hB).g c hc d hd y
  --> j : prP 0 (B / 2) c d < prN 0 B;  j1 : prA 0 B (prP 0 (B / 2) c d) = c
  --> j2 : prB 0 B (prP 0 (B / 2) c d) = d
  rw [← (enum1 h hB).sum fun x y => soVf w (B / 2) x y a b * soVf w (B / 2) x y c d, soNt, if_pos (by omega), soLn_sum]
  --> ⊢ ∑ r ∈ range (prN 1 B), soV B … w r * soV B … w r + soGr w B (max (prP 0 (B / 2) a b) (prP 0 (B / 2) c d)) (min (prP 0 (B / 2) a b) (prP 0 (B / 2) c d)) = ∑ i ∈ range (prN 1 B), soVf w (B / 2) (prA 1 B i) (prB 1 B i) a b * soVf w (B / 2) (prA 1 B i) (prB 1 B i) c d + …
  rcases le_total (prP 0 (B / 2) a b) (prP 0 (B / 2) c d) with o | o <;> simp only [o, max_eq_left, max_eq_right, min_eq_left, min_eq_right, soGr] <;>
    refine congrArg₂ _ (sum_congr rfl fun r hr => ?_) (sum_congr rfl fun _ _ => by ring) <;> simp only [soV, i, j, i1, i2, j1, j2, mem_range.1 hr, and_self, if_true, mul_comm]
theorem sos_main (F : Sos.Facts) {o : PO → Space → ℝ} (O : ON o) (sm : ∀ p, ∀ x ≠ 0, Sm (o p) x) {ψ} (st : (molecule 12 6 nuclei).IsState ψ) (t : QM.Test ψ) :
    soE ≤ DD (e1 hT) (G1 O (toB t)) + DD (fun p q => tx nL lS soSS p.1 p.2 q.1 q.2) (G2 O (toB t)) - 110 * tT * (12 - ∑ a ∈ PA, G1 O (toB t) a a) - 216 := by
  have hl := lS_lt h
  --> hl : ∀ a < nS, 2 * lS a < nL
  obtain ⟨C, c⟩ : ∃ C : TF (Ob nM lM) PO, TX nL piM soC C := ⟨_, fun _ _ _ _ => rfl⟩
  have G (w) : TX nL lS (soGf w) (tx nL lS (soGf w) : TF PO PO) := fun _ _ _ _ => rfl
  have n0 := so_N h (w := 0) (c.eq fun _ _ _ _ _ => by simp [soVf])
  --> n0 : TX nL lS (soN 0) fun p q r s => mul4 C p q r s + tx nL lS (soGf 0) p q r s
  have n1 := so_N h (w := 1) ((((c.S.smul 2).sub c).X hl).eq fun _ _ _ _ _ => by simp only [soVf, rnd_eq, soXC, rX, tri_eq, cgOmS_eq, sgn_eq, one_ne_zero, if_true, if_false])
  --> n1 : TX nL lS (soN 1) fun p q r s => mul4 (fun p q r s => 2 * C p r s q - C p r q s) p q r s + tx nL lS (soGf 1) p q r s
  have n2 := so_N h (w := 2) ((c.X hl).eq fun _ _ _ _ _ => by simp [soVf, rnd_eq, soXC, rX, tri_eq, cgOmS_eq])
  --> n2 : TX nL lS (soN 2) fun p q r s => mul4 (fun p q r s => C p r q s) p q r s + tx nL lS (soGf 2) p q r s
  have D (w) : TX nL lS (soD w) (lc (e1 (soL w)) C) := c.lc (v := soL w) fun _ _ n => if_neg n
  have XS {w} {T : TF PO PO} (k : TX nL lS (soN w) T) : TX nL lS (soXS w) fun p q r s => T p r s q := (k.S.X hl).eq fun _ _ _ _ _ => by simp only [soXS, rX, tri_eq, cgOmS_eq, sgn_eq]
  have TR {w} {T : TF PO PO} (k : TX nL lS (soU w) T) : tr4 T = e1 (soTr w) := by
    ext p q; refine (k.tr p q).trans ?_; /-> p q : PO  ⊢ e1 (rT nL nS lS (soU w)) p q = e1 (soTr w) p q -/ simp only [e1, soTr, rT, tri_eq]
  have v := (master (e1 fun k a => soL 0 k a + soL 1 k a) (e1 (soL 0)) C (so_ps h 0) (so_ps h 1) (so_ps h 2)).sym fun p q r s => 1 / 11 * if q = s then e1 soK p r else 0
  rw [show (fun (k : Ob nM lM) (p : PO) => e1 (fun k a => soL 0 k a + soL 1 k a) k p - e1 (soL 0) k p) = e1 (soL 1) by ext k p; unfold e1; split_ifs <;> simp] at v
  have u0 := TR (w := 0) (T := uq (tx nL lS (soGf 0))) ((((((G 0).smul 2).sub (G 0).S).add ((G 0).swap.smul 2)).sub (G 0).swap.S).eq fun _ _ _ _ _ => by simp only [soU, if_true, sgn_eq])
  --> u0 : tr4 (uq (tx nL lS (soGf 0))) = e1 (soTr 0)
  have u1 := TR (w := 1) (((((n1.add (G 1)).smul (1 / 4)).add ((n2.add (G 2)).smul (3 / 4))).add ((((D 0).swap.S.smul 2).sub (D 0).swap).smul 2)).eq fun _ _ _ _ _ => by simp only [soU, one_ne_zero, if_false, sgn_eq])
  --> u1 : (tr4 fun p q r s => 1 / 4 * (mul4 (fun p q r s => 2 * C p r s q - C p r q s) p q r s + tx nL lS (soGf 1) p q r s + tx nL lS (soGf 1) p q r s) + 3 / 4 * (mul4 (fun p q r s => C p r q s) p q r s + tx nL lS (soGf 2) p q r s + tx nL lS (soGf 2) p q r s) + 2 * (2 * lc (e1 (soL 0)) C q p r s - lc (e1 (soL 0)) C q p s r)) = e1 (soTr 1)
  have R := ((((n0.add ((D 1).S.smul 2)).add (((XS n1).sub (XS n2)).smul (1 / 2))).sub (XS n2).S).sub ((TX.lift hl soK).smul (1 / 11))).eq (u := soR) fun _ _ _ _ _ => by simp only [soR, sgn_eq]
  --> R : TX nL lS soR fun p q r s => mul4 C p q r s + tx nL lS (soGf 0) p q r s + 2 * lc (e1 (soL 1)) C p q s r + 1 / 2 * (mul4 (fun p q r s => 2 * C p r s q - C p r q s) p r s q + tx nL lS (soGf 1) p r s q - (mul4 (fun p q r s => C p r q s) p r s q + tx nL lS (soGf 2) p r s q)) - (mul4 (fun p q r s => C p r q s) p s r q + tx nL lS (soGf 2) p s r q) - 1 / 11 * if q = s then e1 soK p r else 0
  have SS := ((R.add R.swap).smul (1 / 2)).eq (u := soSS) fun _ _ _ _ _ => rfl
  unfold TX at SS; beta_reduce at SS u1 v
  simp only [ud] at v; simp only [SS] at v; rw [u1, u0] at v
  --> v : Valid (∑ p, (2 * ∑ k, e1 (soL 0) k p * e1 (soL 0) k p + e1 (soTr 0) p p)) (fun p q => ∑ k, e1 (fun k a => soL 0 k a + soL 1 k a) k p * e1 (fun k a => soL 0 k a + soL 1 k a) k q - ∑ k, e1 (soL 0) k p * e1 (soL 0) k q + e1 (soTr 1) p q - e1 (soTr 0) p q) fun p q r s => tx nL lS soSS p q r s + 1 / 11 * if q = s then e1 soK p r else 0
  simp only [e1_mul, sum_add_distrib, ← mul_sum, e1_tr] at v
  --> v : Valid ((2 * ∑ a ∈ range nS, (2 * ↑(lS a) + 1) * ∑ k ∈ range nM, if lM k = lS a then soL 0 k a * soL 0 k a else 0) + ∑ a ∈ range nS, (2 * ↑(lS a) + 1) * soTr 0 a a) (fun p q => e1 (fun a b => ∑ k ∈ range nM, if lM k = lS a then (soL 0 k a + soL 1 k a) * (soL 0 k b + soL 1 k b) else 0) p q - e1 (fun a b => ∑ k ∈ range nM, if lM k = lS a then soL 0 k a * soL 0 k b else 0) p q + e1 (soTr 1) p q - e1 (soTr 0) p q) …
  have a := v.use O sm st t
  have b := lift_le O ((toB_sq t).trans st.2.2.2) (K := e1 soK) (a := soKa) (abs_nonneg _) fun u => (e1_psd F.1 u).trans_eq (sum_congr rfl fun p _ => sum_congr rfl fun q _ => by
    --> u : PO → ℝ;  p : Ob nS lS;  x✝¹ : p ∈ univ;  q : Ob nS lS;  x✝ : q ∈ univ
    --> ⊢ e1 (fun a b => soK a b + if a = b then soKa else 0) p q * (u p * u q) = (fun p q => e1 soK p q + if p = q then soKa else 0) p q * (u p * u q)
    congr 1; simp only [e1, Ob.eq_iff]; /-> ⊢ (if lS p.a = lS q.a ∧ p.m = q.m then soK p.a q.a + if p.a = q.a then soKa else 0 else 0) = (if lS p.a = lS q.a ∧ p.m = q.m then soK p.a q.a else 0) + if p.a = q.a ∧ p.m = q.m then soKa else 0 -/ by_cases x : p.a = q.a <;> by_cases y : p.m = q.m <;> simp [x, y])
  --> b : (DD (e1 soK) fun p q => ∑ r, G2 O (toB t) (p, r) (q, r)) ≤ 11 * (DD (e1 soK) (G1 O (toB t)) + soKa * (12 - ∑ p, G1 O (toB t) p p))
  have K (p q : PO) : e1 soK p q = e1 hT p q + (if p = q then soKa else 0) + (if p = q then if inA p.a = 1 then 110 * tT else 0 else 0) - (e1 soLL p q - e1 soLP p q + e1 (soTr 1) p q - e1 (soTr 0) p q) := by
    simp only [e1, Ob.eq_iff, soK]; by_cases y : p.m = q.m
    swap; /-> y : ¬Ob.m p = Ob.m q  ⊢ (long) -/ · simp [y]
    --> y : Ob.m p = Ob.m q  ⊢ (long)
    by_cases x : p.a = q.a
    --> x : Ob.a p = Ob.a q  ⊢ (long)
    · simp [x, y, add_assoc]
    --> x : ¬Ob.a p = Ob.a q  ⊢ (long)
    by_cases z : lS p.a = lS q.a <;> simp [x, y, z]
  generalize G1 O (toB t) = g1 at a b ⊢; generalize G2 O (toB t) = g2 at a b ⊢
  --> g1 : PO → PO → ℝ;  g2 : PO × PO → PO × PO → ℝ
  --> b : (DD (e1 soK) fun p q => ∑ r, g2 (p, r) (q, r)) ≤ 11 * (DD (e1 soK) g1 + soKa * (12 - ∑ p, g1 p p))
  --> ⊢ soE ≤ DD (e1 hT) g1 + DD … g2 - 110 * tT * (12 - ∑ a ∈ PA, g1 a a) - 216
  have K1 : DD (e1 soK) g1 = DD (e1 hT) g1 + soKa * ∑ p, g1 p p + 110 * tT * ∑ p ∈ PA, g1 p p - DD (fun p q => e1 soLL p q - e1 soLP p q + e1 (soTr 1) p q - e1 (soTr 0) p q) g1 := by
    simp only [DD, K, add_mul, sub_mul, sum_add_distrib, sum_sub_distrib, ite_mul, zero_mul, sum_ite_eq, mem_univ, if_true, mul_sum, PA, sum_filter, mul_ite, mul_zero]
  have K2 : DD (fun p q : PO × PO => tx nL lS soSS p.1 p.2 q.1 q.2 + 1 / 11 * if p.2 = q.2 then e1 soK p.1 q.1 else 0) g2 =
      DD (fun p q => tx nL lS soSS p.1 p.2 q.1 q.2) g2 + 1 / 11 * DD (e1 soK) fun p q => ∑ r, g2 (p, r) (q, r) := by
    simp only [DD, add_mul, sum_add_distrib, mul_assoc, ← mul_sum]; congr 2
    --> ⊢ ∑ i, ∑ i_1, (if i.2 = i_1.2 then e1 soK i.1 i_1.1 else 0) * g2 i i_1 = ∑ x, ∑ x_1, e1 soK x x_1 * ∑ r, g2 (x, r) (x_1, r)
    simp only [Fintype.sum_prod_type, ite_mul, zero_mul, sum_ite_eq, mem_univ, if_true, mul_sum]; /-> ⊢ ∑ x, ∑ x_1, ∑ x_2, e1 soK x x_2 * g2 (x, x_1) (x_2, x_1) = ∑ x, ∑ x_1, ∑ i, e1 soK x x_1 * g2 (x, i) (x_1, i) -/ exact sum_congr rfl fun _ _ => sum_comm
  rw [K2] at a; unfold soE; unfold soLL soLP at *; linarith
end
end NI
end

-- Module Blk
section
namespace NI
open Finset Numerics Matrix MeasureTheory
noncomputable section
def mat (n k : ℕ) (m : ℕ → ℕ → ℝ) : Matrix (Fin n) (Fin k) ℝ := Matrix.of fun i j => m i j
lemma psd_mat {n m} (h : psd n m) {X : Matrix (Fin n) (Fin n) ℝ} (e : ∀ i j : Fin n, m i j = X i j) (v) : 0 ≤ v ⬝ᵥ X *ᵥ v := by
  simpa [sum_range, e, dotProduct, mulVec, mul_sum, mul_assoc] using h fun i => if h : i < n then v ⟨i, h⟩ else 0
lemma dot_tr {n k : ℕ} (X : Matrix (Fin k) (Fin n) ℝ) (a b) : a ⬝ᵥ Xᵀ *ᵥ b = (X *ᵥ a) ⬝ᵥ b := by rw [dotProduct_mulVec, vecMul_transpose]
lemma blk_ineq {n k : ℕ} (R S : Matrix (Fin n) (Fin n) ℝ) (RK : Matrix (Fin n) (Fin k) ℝ) (Bs Y : Matrix (Fin k) (Fin n) ℝ) (G C : Matrix (Fin k) (Fin k) ℝ) (sym : Rᵀ = R) {ε : ℝ} (e : 0 < ε)
    (h : ∀ v, 0 ≤ v ⬝ᵥ (R - (2 : ℝ) • (R * (S * Rᵀ)) - ((2 : ℝ) • RK + (Bs * R)ᵀ * (G + Y * (R * Yᵀ - (2 : ℝ) • RK) + (2 : ℝ) • C)) * (Bs * R) - ε • 1) *ᵥ v) (u) :
    ∃ z, 2 * (u ⬝ᵥ S *ᵥ u) + 2 * ((Bs *ᵥ u) ⬝ᵥ C *ᵥ Bs *ᵥ u) + (z ⬝ᵥ R *ᵥ z + 2 * (z ⬝ᵥ RK *ᵥ Bs *ᵥ u) + (Bs *ᵥ u) ⬝ᵥ G *ᵥ Bs *ᵥ u) ≤ 2 * (z ⬝ᵥ u) := by
  have sR (a b) : a ⬝ᵥ R *ᵥ b = (R *ᵥ a) ⬝ᵥ b := by rw [← dot_tr, sym]
  simp only [sub_mulVec, add_mulVec, smul_mulVec, ← mulVec_mulVec, one_mulVec, dotProduct_sub, dotProduct_add, dotProduct_smul, mulVec_add, mulVec_sub, mulVec_smul, sym, dot_tr (Bs * R), smul_eq_mul] at h
  --> h : ∀ (v : Fin n → ℝ), 0 ≤ v ⬝ᵥ R *ᵥ v - 2 * v ⬝ᵥ R *ᵥ S *ᵥ R *ᵥ v - (2 * v ⬝ᵥ RK *ᵥ Bs *ᵥ R *ᵥ v + (Bs *ᵥ R *ᵥ v ⬝ᵥ G *ᵥ Bs *ᵥ R *ᵥ v + (Bs *ᵥ R *ᵥ v ⬝ᵥ Y *ᵥ R *ᵥ Yᵀ *ᵥ Bs *ᵥ R *ᵥ v - 2 * Bs *ᵥ R *ᵥ v ⬝ᵥ Y *ᵥ RK *ᵥ Bs *ᵥ R *ᵥ v) + 2 * Bs *ᵥ R *ᵥ v ⬝ᵥ C *ᵥ Bs *ᵥ R *ᵥ v)) - ε * v ⬝ᵥ v
  have inj : Function.Injective R.mulVecLin := (injective_iff_map_eq_zero _).2 fun v hv => by
    --> v : Fin n → ℝ;  hv : R.mulVecLin v = 0  ⊢ v = 0
    have a := h v; rw [show R *ᵥ v = 0 from hv] at a; simp only [mulVec_zero, dotProduct_zero] at a
    --> a : 0 ≤ 0 - 2 * 0 - (2 * 0 + (0 + (0 - 2 * 0) + 2 * 0)) - ε * v ⬝ᵥ v
    by_contra n; have p : 0 < v ⬝ᵥ v := by simpa using (dotProduct_star_self_pos_iff (v := v)).2 n
    --> R S : Matrix (Fin n✝) (Fin n✝) ℝ;  RK : Matrix (Fin n✝) (Fin k) ℝ;  Bs Y : Matrix (Fin k) (Fin n✝) ℝ
    --> u : Fin n✝ → ℝ;  sR : ∀ (a b : Fin n✝ → ℝ), a ⬝ᵥ R *ᵥ b = R *ᵥ a ⬝ᵥ b;  h : ∀ (v : Fin n✝ → ℝ), …
    --> v : Fin n✝ → ℝ;  n : ¬v = 0  ⊢ False
    linarith [mul_pos e p]
  obtain ⟨v, rfl⟩ : ∃ v, R *ᵥ v = u := LinearMap.injective_iff_surjective.1 inj u
  --> ⊢ ∃ z, 2 * R *ᵥ v ⬝ᵥ S *ᵥ R *ᵥ v + 2 * Bs *ᵥ R *ᵥ v ⬝ᵥ C *ᵥ Bs *ᵥ R *ᵥ v + (z ⬝ᵥ R *ᵥ z + 2 * z ⬝ᵥ RK *ᵥ Bs *ᵥ R *ᵥ v + Bs *ᵥ R *ᵥ v ⬝ᵥ G *ᵥ Bs *ᵥ R *ᵥ v) ≤ 2 * z ⬝ᵥ R *ᵥ v
  have a := h v; generalize Bs *ᵥ R *ᵥ v = b at a ⊢
  --> b : Fin k → ℝ
  --> a : 0 ≤ v ⬝ᵥ R *ᵥ v - 2 * v ⬝ᵥ R *ᵥ S *ᵥ R *ᵥ v - (2 * v ⬝ᵥ RK *ᵥ b + (b ⬝ᵥ G *ᵥ b + (b ⬝ᵥ Y *ᵥ R *ᵥ Yᵀ *ᵥ b - 2 * b ⬝ᵥ Y *ᵥ RK *ᵥ b) + 2 * b ⬝ᵥ C *ᵥ b)) - ε * v ⬝ᵥ v
  --> ⊢ ∃ z, 2 * R *ᵥ v ⬝ᵥ S *ᵥ R *ᵥ v + 2 * b ⬝ᵥ C *ᵥ b + (z ⬝ᵥ R *ᵥ z + 2 * z ⬝ᵥ RK *ᵥ b + b ⬝ᵥ G *ᵥ b) ≤ 2 * z ⬝ᵥ R *ᵥ v
  have sY (x) : b ⬝ᵥ Y *ᵥ x = (Yᵀ *ᵥ b) ⬝ᵥ x := by rw [← dot_tr, transpose_transpose]
  simp only [sY] at a; generalize Yᵀ *ᵥ b = y at a
  --> y : Fin n → ℝ
  --> a : 0 ≤ … - (2 * v ⬝ᵥ RK *ᵥ b + (b ⬝ᵥ G *ᵥ b + (y ⬝ᵥ R *ᵥ y - 2 * y ⬝ᵥ RK *ᵥ b) + 2 * b ⬝ᵥ C *ᵥ b)) - ε * v ⬝ᵥ v
  have p : 0 ≤ ε * (v ⬝ᵥ v) := mul_nonneg e.le (sum_nonneg fun _ _ => mul_self_nonneg _)
  use v - y; simp only [mulVec_sub, sub_dotProduct, dotProduct_sub]
  --> ⊢ … + (v ⬝ᵥ R *ᵥ v - y ⬝ᵥ R *ᵥ v - (v ⬝ᵥ R *ᵥ y - y ⬝ᵥ R *ᵥ y) + 2 * (v ⬝ᵥ RK *ᵥ b - y ⬝ᵥ RK *ᵥ b) + b ⬝ᵥ G *ᵥ b) ≤ 2 * (v ⬝ᵥ R *ᵥ v - y ⬝ᵥ R *ᵥ v)
  linarith [sR v (S *ᵥ R *ᵥ v), sR v y, dotProduct_comm y (R *ᵥ v)]
abbrev BM := Ob (2 * nL) (· / 2)
abbrev BI (n : ℕ → ℕ) := Σ s : BM, Fin (n s.a)
def bdg {n k : ℕ → ℕ} (X : ℕ → ℕ → ℕ → ℝ) (i : BI n) (j : BI k) : ℝ := if i.1.a = j.1.a ∧ i.1.m = j.1.m then X i.1.a i.2 j.2 else 0
lemma bdg_sum {n k : ℕ → ℕ} (X) (a : BI n → ℝ) (b : BI k → ℝ) : ∑ i, ∑ j, bdg X i j * (a i * b j) = ∑ s : BM, (fun i => a ⟨s, i⟩) ⬝ᵥ mat _ _ (X s.a) *ᵥ fun j => b ⟨s, j⟩ := by
  classical
  rw [Fintype.sum_sigma]; refine sum_congr rfl fun s _ => sum_congr rfl fun i _ => ?_
  --> s : BM;  x✝¹ : s ∈ univ;  i : Fin (n (Ob.a s));  x✝ : i ∈ univ
  --> ⊢ ∑ j, bdg X ⟨s, i⟩ j * (a ⟨s, i⟩ * b j) = (fun i => a ⟨s, i⟩) i * (… *ᵥ fun j => b ⟨s, j⟩) i
  rw [Fintype.sum_sigma, sum_eq_single s (fun t _ n => by simp [bdg, ← Ob.eq_iff, n.symm]) (by simp)]
  --> ⊢ ∑ y, bdg X ⟨s, i⟩ ⟨s, y⟩ * (a ⟨s, i⟩ * b ⟨s, y⟩) = …
  simp only [bdg, and_self, if_true, mulVec, dotProduct, mat, of_apply, mul_sum]; /-> ⊢ ∑ x, X (Ob.a s) ↑i ↑x * (a ⟨s, i⟩ * b ⟨s, x⟩) = ∑ i_1, a ⟨s, i⟩ * (X (Ob.a s) ↑i ↑i_1 * b ⟨s, i_1⟩) -/ exact sum_congr rfl fun _ _ => by ring
def cpl (u : PO × PO → ℝ) (s : BM) (i : Fin (prN 0 s.a)) : ℝ := ∑ p, cb s.a s.m i p * u p
lemma QF_tx (P : Prs.Facts) (t : R4) (u : PO × PO → ℝ) : QF (fun p q => tx nL lS t p.1 p.2 q.1 q.2) u =
    ∑ s : BM, cpl u s ⬝ᵥ mat _ _ (fun i j => t (s.a / 2) (prA 0 s.a i) (prB 0 s.a i) (prA 0 s.a j) (prB 0 s.a j)) *ᵥ cpl u s := by
  have q {α : Type} (s : Finset α) (X : α → PO × PO → PO × PO → ℝ) : QF (fun p q => ∑ i ∈ s, X i p q) u = ∑ i ∈ s, QF (X i) u := by
    simp only [QF, sum_mul]; rw [sum_comm (s := s)]; /-> ⊢ ∑ x, ∑ x_1, ∑ i ∈ s, X i x x_1 * (u x * u x_1) = ∑ y, ∑ x ∈ s, ∑ b, X x y b * (u y * u b) -/ exact sum_congr rfl fun _ _ => sum_comm
  simp only [tx_blocks P, q]; rw [← Ob.sum (l := (· / 2))]; refine sum_congr rfl fun s _ => ?_
  --> s : Ob (2 * nL) fun x => x / 2;  x✝ : s ∈ univ
  --> ⊢ ∑ x ∈ range (prN 0 s.a), ∑ i ∈ range (prN 0 s.a), QF (fun p q => t (s.a / 2) (prA 0 s.a x) (prB 0 s.a x) (prA 0 s.a i) (prB 0 s.a i) * cb s.a s.m i q * cb s.a s.m x p) u = cpl u s ⬝ᵥ (mat (prN 0 s.a) (prN 0 s.a) fun i j => t (s.a / 2) (prA 0 s.a i) (prB 0 s.a i) (prA 0 s.a j) (prB 0 s.a j)) *ᵥ cpl u s
  simp only [sum_range, mulVec, dotProduct, mat, of_apply, mul_sum]; refine sum_congr rfl fun i _ => sum_congr rfl fun j _ => ?_
  --> i : Fin (prN 0 s.a);  x✝¹ : i ∈ univ;  j : Fin (prN 0 s.a);  x✝ : j ∈ univ
  --> ⊢ QF (fun p q => t (s.a / 2) (prA 0 s.a ↑i) (prB 0 s.a ↑i) (prA 0 s.a ↑j) (prB 0 s.a ↑j) * cb s.a s.m (↑j) q * cb s.a s.m (↑i) p) u = cpl u s i * (t (s.a / 2) (prA 0 s.a ↑i) (prB 0 s.a ↑i) (prA 0 s.a ↑j) (prB 0 s.a ↑j) * cpl u s j)
  simp only [cpl, sum_mul]; simp only [QF, mul_sum]; /-> ⊢ ∑ x, ∑ x_1, … * cb s.a s.m (↑j) x_1 * cb s.a s.m (↑i) x * (u x * u x_1) = ∑ x, ∑ i_1, cb s.a s.m (↑i) x * u x * (… * (cb s.a s.m (↑j) i_1 * u i_1)) -/ exact sum_congr rfl fun _ _ => sum_congr rfl fun _ _ => by ring
lemma cpl_sq (P : Prs.Facts) (u : PO × PO → ℝ) : ∑ p, u p * u p = ∑ s, cpl u s ⬝ᵥ cpl u s := by
  classical
  have := QF_tx P (fun _ a b c d => if a = c ∧ b = d then 1 else 0) u
  --> this : QF (fun p q => tx nL lS (fun x a b c d => if a = c ∧ b = d then 1 else 0) p.1 p.2 q.1 q.2) u = ∑ s, cpl u s ⬝ᵥ (mat (prN 0 (Ob.a s)) (prN 0 (Ob.a s)) fun i j => if prA 0 (Ob.a s) i = prA 0 (Ob.a s) j ∧ prB 0 (Ob.a s) i = prB 0 (Ob.a s) j then 1 else 0) *ᵥ cpl u s
  have e (p q : PO × PO) : tx nL lS (fun _ a b c d => if a = c ∧ b = d then 1 else 0) p.1 p.2 q.1 q.2 = if p = q then 1 else 0 := by
    by_cases h : p.1.a = q.1.a ∧ p.2.a = q.2.a
    --> h : Ob.a p.1 = Ob.a q.1 ∧ Ob.a p.2 = Ob.a q.2
    · have a := lS_lt P _ p.1.lt; have b := lS_lt P _ p.2.lt
      --> a : 2 * lS (Ob.a p.1) < nL;  b : 2 * lS (Ob.a p.2) < nL
      have v : ev (lS p.1.a + lS p.2.a + lS p.1.a + lS p.2.a) = 1 := if_pos (by omega)
      simp only [tx, ← h.1, ← h.2, and_self, if_true, v, one_mul, Ten, Prod.ext_iff, Ob.eq_iff, true_and]
      --> ⊢ ∑ x ∈ range nL, ∑ x_1 ∈ ms x, CG (lS (Ob.a p.1)) (lS (Ob.a p.2)) x (Ob.m p.1) (Ob.m p.2) x_1 * CG (lS (Ob.a p.1)) (lS (Ob.a p.2)) x (Ob.m q.1) (Ob.m q.2) x_1 = if Ob.m p.1 = Ob.m q.1 ∧ Ob.m p.2 = Ob.m q.2 then 1 else 0
      exact CG_complete (by omega) p.1.mem p.2.mem (h.1 ▸ q.1.mem) (h.2 ▸ q.2.mem)
    --> h : ¬(Ob.a p.1 = Ob.a q.1 ∧ Ob.a p.2 = Ob.a q.2)
    · rw [if_neg (by rintro rfl; simp at h)]; /-> ⊢ tx nL lS (fun x a b c d => if a = c ∧ b = d then 1 else 0) p.1 p.2 q.1 q.2 = 0 -/ simp [tx, h]
  --> e : ∀ (p q : PO × PO), tx nL lS (fun x a b c d => if a = c ∧ b = d then 1 else 0) p.1 p.2 q.1 q.2 = if p = q then 1 else 0
  simp only [e, QF, ite_mul, zero_mul, one_mul, sum_ite_eq, mem_univ, if_true] at this
  --> this : ∑ x, u x * u x = …
  rw [this]; refine sum_congr rfl fun s _ => ?_; congr 1; refine Eq.trans ?_ (one_mulVec _); congr 1; ext i j
  --> s : BM;  x✝ : s ∈ univ;  i j : Fin (prN 0 (Ob.a s))
  --> ⊢ mat (prN 0 (Ob.a s)) (prN 0 (Ob.a s)) (fun i j => if prA 0 (Ob.a s) i = prA 0 (Ob.a s) j ∧ prB 0 (Ob.a s) i = prB 0 (Ob.a s) j then 1 else 0) i j = 1 i j
  have E := (enum0 P s.lt).f
  --> E : ∀ i < prN 0 (Ob.a s), prA 0 (Ob.a s) i < nS ∧ prB 0 (Ob.a s) i < nS ∧ Pin (lS (prA 0 (Ob.a s) i)) (lS (prA 0 (Ob.a s) i)) (lS (prB 0 (Ob.a s) i)) (Ob.a s) ∧ prP 0 (Ob.a s / 2) (prA 0 (Ob.a s) i) (prB 0 (Ob.a s) i) = i
  exact if_congr ⟨fun h => Fin.ext (by rw [← (E i i.2).2.2.2, h.1, h.2, (E j j.2).2.2.2]), by rintro rfl; simp⟩ rfl rfl
lemma HI.bil {α β : Type} [Fintype α] [Fintype β] {r : Space × Space → ℝ} {f : α → Space × Space → ℝ} {g : β → Space × Space → ℝ} {X : α → β → ℝ}
    (h : ∀ i j, HI (fun z => r z * (f i z * g j z)) (X i j)) (a : α → ℝ) (b : β → ℝ) : HI (fun z => r z * ((∑ i, a i * f i z) * ∑ j, b j * g j z)) (∑ i, ∑ j, X i j * (a i * b j)) :=
  (HI.univ fun i => HI.univ fun j => (h i j).smul (a i * b j)).congr (fun z => by rw [sum_mul_sum]; simp only [mul_sum]; /-> ⊢ ∑ x, ∑ i, r z * (a x * f x z * (b i * g i z)) = ∑ i, ∑ i_1, a i * b i_1 * (r z * (f i z * g i_1 z)) -/ exact sum_congr rfl fun _ _ => sum_congr rfl fun _ _ => by ring)
    (sum_congr rfl fun _ _ => sum_congr rfl fun _ _ => by ring)
end
end NI
end

-- Module Low
def Low.Facts : Prop :=
  ((Numerics.«nL» ≤ (24 : ℕ)) ∧ (((0 : ℝ) < (Numerics.«tlEp» (0 : ℕ))) ∧ ((0 : ℝ) < (Numerics.«tlEp» (1 : ℕ))))) ∧
  (∀ «u» : ℕ, «u» < (7 : ℕ) → (∀ «v» : ℕ, «v» < (7 : ℕ) → ((((2 : ℕ) * Numerics.«nL») ≤ (((7 : ℕ) * «u») + «v»)) ∨ ((Numerics.psd (Numerics.«prN» (0 : ℕ) (((7 : … (the rest restates the numerics in Lean)
section
namespace NI
open Finset Numerics Matrix MeasureTheory QM
noncomputable section
def bbv (K : BI tlK) (p : PO × PO) : ℝ := ∑ i ∈ range (prN 0 K.1.a), tbBs K.1.a K.2 i * cb K.1.a K.1.m i p
lemma bbv_u (u s) : (fun K => Bu bbv u ⟨s, K⟩) = mat _ _ (tbBs s.a) *ᵥ cpl u s := by
  ext K; simp only [Bu, bbv, sum_range, mulVec, dotProduct, mat, of_apply, cpl, sum_mul, mul_sum, mul_assoc]; /-> K : Fin (tlK (Ob.a s))  ⊢ ∑ x, ∑ x_1, tbBs (Ob.a s) ↑K ↑x_1 * (cb (Ob.a s) (Ob.m s) (↑x_1) x * u x) = ∑ i, ∑ i_1, tbBs (Ob.a s) ↑K ↑i * (cb (Ob.a s) (Ob.m s) (↑i) i_1 * u i_1) -/ exact sum_comm
lemma bbv_swap (P : Prs.Facts) (u : PO × PO → ℝ) (K) : Bu bbv (fun p => u p.swap) K = sgn (tlEt K.1.a K.2) * Bu bbv u K := by
  unfold Bu; rw [← (Equiv.prodComm PO PO).sum_comp, mul_sum]; refine sum_congr rfl fun p _ => ?_
  --> p : PO × PO;  x✝ : p ∈ univ
  --> ⊢ bbv K ((Equiv.prodComm PO PO) p) * (fun p => u p.swap) ((Equiv.prodComm PO PO) p) = sgn (tlEt (Ob.a K.fst) ↑K.snd) * (bbv K p * u p)
  simp only [bbv, tbBs, cb_sum P K.1.lt _ _ (tlBF K.1.a K.2), Equiv.prodComm_apply, Prod.swap_swap, Prod.fst_swap, Prod.snd_swap]
  rw [CG_swap]; simp only [tlBF, add_comm (lS p.2.a) (lS p.1.a), sgn_eq, Nat.cast_add]
  rcases mul_self_eq_one_iff.1 (sg_sq (tlEt K.1.a K.2)) with h | h <;> rcases mul_self_eq_one_iff.1 (sg_sq (lS p.1.a + lS p.2.a + (K.1.a / 2 : ℕ))) with k | k <;> rw [h, k] <;> ring
lemma bbv_sym (P : Prs.Facts) (u : PO × PO → ℝ) {X Z : ℕ → ℕ → ℕ → ℝ} (e : ∀ B K J, Z B K J = if tlEt B K = tlEt B J then X B K J else 0) :
    QF (bdg X) (Bu bbv u) + QF (bdg X) (Bu bbv fun p => u p.swap) = 2 * ∑ s : BM, (mat (tlK s.a) _ (tbBs s.a) *ᵥ cpl u s) ⬝ᵥ mat _ (tlK s.a) (Z s.a) *ᵥ mat _ _ (tbBs s.a) *ᵥ cpl u s := by
  simp only [← bbv_u, ← bdg_sum]; simp only [QF, mul_sum, ← sum_add_distrib, bbv_swap P]; refine sum_congr rfl fun K _ => sum_congr rfl fun J _ => ?_
  --> K : BI tlK;  x✝¹ : K ∈ univ;  J : BI tlK;  x✝ : J ∈ univ
  --> ⊢ bdg X K J * (Bu bbv u K * Bu bbv u J) + bdg X K J * (sgn (tlEt (Ob.a K.fst) ↑K.snd) * Bu bbv u K * (sgn (tlEt (Ob.a J.fst) ↑J.snd) * Bu bbv u J)) = 2 * (bdg Z K J * (Bu bbv u K * Bu bbv u J))
  unfold bdg; split_ifs with h
  --> h : Ob.a K.fst = Ob.a J.fst ∧ Ob.m K.fst = Ob.m J.fst
  --> ⊢ X (Ob.a K.fst) ↑K.snd ↑J.snd * (Bu bbv u K * Bu bbv u J) + X (Ob.a K.fst) ↑K.snd ↑J.snd * … = 2 * (Z (Ob.a K.fst) ↑K.snd ↑J.snd * (Bu bbv u K * Bu bbv u J))
  · rw [e]; generalize (J.2 : ℕ) = j; rw [← h.1]; /-> j : ℕ  ⊢ X (Ob.a K.fst) (↑K.snd) j * (Bu bbv u K * Bu bbv u J) + X (Ob.a K.fst) (↑K.snd) j * (… * (sgn (tlEt (Ob.a K.fst) j) * Bu bbv u J)) = 2 * ((if tlEt (Ob.a K.fst) ↑K.snd = tlEt (Ob.a K.fst) j then X (Ob.a K.fst) (↑K.snd) j else 0) * (Bu bbv u K * Bu bbv u J)) -/ linear_combination Bu bbv u K * Bu bbv u J * eta_mask K.1.a K.2 j (X K.1.a K.2 j)
  --> h : ¬(Ob.a K.fst = Ob.a J.fst ∧ Ob.m K.fst = Ob.m J.fst)
  --> ⊢ 0 * (Bu bbv u K * Bu bbv u J) + 0 * … = 2 * (0 * (Bu bbv u K * Bu bbv u J))
  · simp
lemma mat_near {n k : ℕ} {X Z : ℕ → ℕ → ℝ} {a b : ℝ} (ha : 0 < a) (h : (∑ i ∈ range n, ∑ j ∈ range k, (X i j - Z i j) ^ 2) - a * b ≤ 0) (z w) :
    2 * (z ⬝ᵥ mat n k X *ᵥ w) ≤ 2 * (z ⬝ᵥ mat n k Z *ᵥ w) + a * (z ⬝ᵥ z) + b * (w ⬝ᵥ w) := by
  have c (i : Fin n) : a * (2 * (z i * (mat n k X *ᵥ w) i)) ≤ a * (2 * (z i * (mat n k Z *ᵥ w) i)) + a * (a * (z i * z i)) + (∑ j : Fin k, (X i j - Z i j) ^ 2) * (w ⬝ᵥ w) := by
    have := sum_mul_sq_le_sq_mul_sq univ (fun j : Fin k => X i j - Z i j) w
    --> this : (∑ i_1, (X ↑i ↑i_1 - Z ↑i ↑i_1) * w i_1) ^ 2 ≤ (∑ i_1, (X ↑i ↑i_1 - Z ↑i ↑i_1) ^ 2) * ∑ i, w i ^ 2
    simp only [sub_mul, sum_sub_distrib, pow_two (w _)] at this; simp only [mulVec, dotProduct, mat, of_apply]
    --> this : (∑ x, X ↑i ↑x * w x - ∑ x, Z ↑i ↑x * w x) ^ 2 ≤ (∑ i_1, (X ↑i ↑i_1 - Z ↑i ↑i_1) ^ 2) * ∑ x, w x * w x
    --> ⊢ a * (2 * (z i * ∑ i_1, X ↑i ↑i_1 * w i_1)) ≤ a * (2 * (z i * ∑ i_1, Z ↑i ↑i_1 * w i_1)) + a * (a * (z i * z i)) + (∑ j, (X ↑i ↑j - Z ↑i ↑j) ^ 2) * ∑ i, w i * w i
    nlinarith [sq_nonneg (a * z i - (∑ j : Fin k, X i j * w j - ∑ j : Fin k, Z i j * w j))]
  have d := sum_le_sum (s := univ) fun i _ => c i
  --> d : ∑ i, a * (2 * (z i * (mat n k X *ᵥ w) i)) ≤ ∑ i, (a * (2 * (z i * (mat n k Z *ᵥ w) i)) + a * (a * (z i * z i)) + (∑ j, (X ↑i ↑j - Z ↑i ↑j) ^ 2) * w ⬝ᵥ w)
  have e : 0 ≤ w ⬝ᵥ w := sum_nonneg fun _ _ => mul_self_nonneg _
  simp only [sum_add_distrib, ← mul_sum, ← sum_mul] at d; simp only [sum_range, sub_nonpos] at h
  --> d : a * (2 * ∑ i, z i * (mat n k X *ᵥ w) i) ≤ a * (2 * ∑ i, z i * (mat n k Z *ᵥ w) i) + a * (a * ∑ i, z i * z i) + (∑ i, ∑ j, (X ↑i ↑j - Z ↑i ↑j) ^ 2) * w ⬝ᵥ w
  --> h : ∑ i, ∑ i_1, (X ↑i ↑i_1 - Z ↑i ↑i_1) ^ 2 ≤ a * b
  have f := mul_le_mul_of_nonneg_right h e
  --> f : (∑ i, ∑ i_1, (X ↑i ↑i_1 - Z ↑i ↑i_1) ^ 2) * w ⬝ᵥ w ≤ a * b * w ⬝ᵥ w
  refine le_of_mul_le_mul_left ?_ ha; simp only [dotProduct] at d f ⊢; /-> d : … ≤ … + (∑ i, ∑ j, (X ↑i ↑j - Z ↑i ↑j) ^ 2) * ∑ i, w i * w i;  f : (∑ i, ∑ i_1, (X ↑i ↑i_1 - Z ↑i ↑i_1) ^ 2) * ∑ i, w i * w i ≤ a * b * ∑ i, w i * w i  ⊢ a * (2 * ∑ i, z i * (mat n k X *ᵥ w) i) ≤ a * (2 * ∑ i, z i * (mat n k Z *ᵥ w) i + a * ∑ i, z i * z i + b * ∑ i, w i * w i) -/ linarith
lemma low_chk (F : Low.Facts) {B} (h : B < 2 * nL) :
    psd (prN 0 B) (fun i j => tqR B i j - 2 * tqRSR B i j - (∑ K ∈ range (tlK B), tqTB B i K * tqBR B K j) - if i = j then 1e-30 else 0) ∧
    psd (prN 0 B) fun i j => (if i = j then tT else 0) + ∑ K ∈ range (tlK B), tqCB B i K * tqBs B K j := by
  have a := F.1.1
  --> a : nL ≤ 24
  have := (F.2.1 (B / 7) (by omega) (B % 7) (by omega)).resolve_left (by omega)
  rw [Nat.div_add_mod] at this; /-> this : (psd (prN 0 B) fun i j => tqR B i j - 2 * tqRSR B i j - ∑ K ∈ range (tlK B), tqTB B i K * tqBR B K j - if i = j then 1e-30 else 0) ∧ psd (prN 0 B) fun i j => (if i = j then tT else 0) + ∑ K ∈ range (tlK B), tqCB B i K * tqBs B K j -/ exact this
lemma low_err (F : Low.Facts) {B} (h : B < 2 * nL) : (∑ i ∈ range (prN 0 B), ∑ K ∈ range (tlK B), (tbRK B i K - tqRY B K i) ^ 2) - tlEp 0 * tlEp 1 ≤ 0 ∧
    (∑ i ∈ range (tlK B), ∑ K ∈ range (tlK B), (tbG B i K - tlGd (tlO B + i) K) ^ 2) - tlEp 1 * tlEp 1 ≤ 0 ∧ (∑ i ∈ range (tlK B), ∑ K ∈ range (tlK B), (tbC B i K - tlCd (tlO B + i) K) ^ 2) - tlEp 1 * tlEp 1 ≤ 0 := by
  have a := F.1.1
  --> a : nL ≤ 24
  have := (F.2.2.1 (B / 7) (by omega) (B % 7) (by omega)).resolve_left (by omega)
  --> this : tlErr (7 * (B / 7) + B % 7) ≤ 0
  rw [Nat.div_add_mod] at this; rw [← max_le_iff, ← max_le_iff]; /-> this : tlErr B ≤ 0  ⊢ max (… - tlEp 0 * tlEp 1) (max (… - tlEp 1 * tlEp 1) (… - tlEp 1 * tlEp 1)) ≤ 0 -/ exact this
def HSym (B : ℕ) (A : ℕ → ℕ → ℝ) := ∀ i < prN 0 B, ∀ k < prN 0 B, A (tlPi B i) (tlPi B k) = A i k
lemma Bk.tpi {B i : ℕ} (H : Bk B) (hi : i < prN 0 B) : tlPi B i < prN 0 B ∧ prA 0 B (tlPi B i) = prB 0 B i ∧ prB 0 B (tlPi B i) = prA 0 B i := by
  obtain ⟨a, b, c, _⟩ := (enum0 H.P H.lt).f i hi
  --> a : prA 0 B i < nS;  b : prB 0 B i < nS;  c : Pin (lS (prA 0 B i)) (lS (prA 0 B i)) (lS (prB 0 B i)) B
  --> right✝ : prP 0 (B / 2) (prA 0 B i) (prB 0 B i) = i
  have d := c.2
  --> d : (lS (prA 0 B i) + lS (prB 0 B i) + B) % 2 = 0
  exact (enum0 H.P H.lt).g _ b _ a ⟨by have := c.1; unfold Tri at this ⊢; omega, by omega⟩
lemma Bk.tpp {B i : ℕ} (H : Bk B) (hi : i < prN 0 B) : tlPi B (tlPi B i) = i := by
  rw [tlPi, (H.tpi hi).2.1, (H.tpi hi).2.2]; /-> ⊢ prP 0 (B / 2) (prA 0 B i) (prB 0 B i) = i -/ exact ((enum0 H.P H.lt).f i hi).2.2.2
lemma Bk.symS {B : ℕ} (H : Bk B) : HSym B (tqS B) := fun i hi k hk => by
  --> ⊢ tqS B (tlPi B i) (tlPi B k) = tqS B i k
  simp only [tqS, soSS, (H.tpi hi).2, (H.tpi hk).2]; /-> ⊢ 1 / 2 * (soR (B / 2) (prB 0 B i) (prA 0 B i) (prB 0 B k) (prA 0 B k) + soR (B / 2) (prA 0 B i) (prB 0 B i) (prA 0 B k) (prB 0 B k)) = 1 / 2 * (soR (B / 2) (prA 0 B i) (prB 0 B i) (prA 0 B k) (prB 0 B k) + soR (B / 2) (prB 0 B i) (prA 0 B i) (prB 0 B k) (prA 0 B k)) -/ ring
lemma Bk.symR {B : ℕ} (H : Bk B) : HSym B (tqR B) := fun i hi k hk => by
  --> ⊢ tqR B (tlPi B i) (tlPi B k) = tqR B i k
  have r {i j : ℕ} (hi : i < prN 0 B) (hj : j < prN 0 B) : tqR B i j = tbR B i j + if i = j then tlEp 0 else 0 := by simp only [tqR, tqRl, tbR, hi, hj, and_self, if_true]
  have e : tlPi B i = tlPi B k ↔ i = k := ⟨fun e => by rw [← H.tpp hi, e, H.tpp hk], congrArg _⟩
  have z : (0 : ℤ) ∈ ms (B / 2) := by rw [mem_ms]; /-> ⊢ -↑(B / 2) ≤ 0 ∧ 0 ≤ ↑(B / 2) -/ omega
  have a := H.phi_phi H (H.tpi hi).1 (H.tpi hk).1 z z
  --> a : HI (fun z => ‖z.1 - z.2‖ * (Ph B (tlPi B i) 0 z * Ph B (tlPi B k) 0 z)) (if B = B ∧ 0 = 0 then tbR B (tlPi B i) (tlPi B k) else 0)
  have b := (H.phi_phi H hi hk z z).swap
  --> b : HI (fun z => ‖(z.2, z.1).1 - (z.2, z.1).2‖ * (Ph B i 0 (z.2, z.1) * Ph B k 0 (z.2, z.1))) (if B = B ∧ 0 = 0 then tbR B i k else 0)
  rw [if_pos ⟨rfl, rfl⟩] at a b
  --> a : HI (fun z => ‖z.1 - z.2‖ * (Ph B (tlPi B i) 0 z * Ph B (tlPi B k) 0 z)) (tbR B (tlPi B i) (tlPi B k))
  --> b : HI (fun z => ‖(z.2, z.1).1 - (z.2, z.1).2‖ * (Ph B i 0 (z.2, z.1) * Ph B k 0 (z.2, z.1))) (tbR B i k)
  rw [r hi hk, r (H.tpi hi).1 (H.tpi hk).1, ← a.2, ← b.2]; simp only [e]; refine congrArg (· + _) (integral_congr_ae (.of_forall fun z => ?_))
  --> z : Space × Space
  --> ⊢ (fun x => ‖x.1 - x.2‖ * (Ph B (tlPi B i) 0 x * Ph B (tlPi B k) 0 x)) z = (fun x => ‖x.2 - x.1‖ * (Ph B i 0 (x.2, x.1) * Ph B k 0 (x.2, x.1))) z
  have s : sgn (lS (prB 0 B k) + lS (prA 0 B k) + B / 2) * sgn (lS (prB 0 B i) + lS (prA 0 B i) + B / 2) = 1 := by
    have u := ((enum0 H.P H.lt).f i hi).2.2.1.2
    --> u : (lS (prA 0 B i) + lS (prB 0 B i) + B) % 2 = 0
    have v := ((enum0 H.P H.lt).f k hk).2.2.1.2
    --> v : (lS (prA 0 B k) + lS (prB 0 B k) + B) % 2 = 0
    unfold sgn; /-> ⊢ ((if … % 2 = 0 then 1 else -1) * if … % 2 = 0 then 1 else -1) = 1 -/ split_ifs <;> first | (exfalso; omega) | norm_num
  simp only [sgn_eq, Nat.cast_add] at s
  --> s : sg (↑(lS (prB 0 B k)) + ↑(lS (prA 0 B k)) + ↑(B / 2)) * sg (↑(lS (prB 0 B i)) + ↑(lS (prA 0 B i)) + ↑(B / 2)) = 1
  simp only [Ph, Phi, (H.tpi hi).2, (H.tpi hk).2]; rw [orb2_swap _ _ _ _ _ _ z, orb2_swap _ _ _ _ _ _ z, norm_sub_rev z.2]
  have q (a b r x y : ℝ) (h : b * a = 1) : r * (x * y) = r * (a * x * (b * y)) := by linear_combination (-r * x * y) * h
  exact q _ _ _ _ _ s
lemma half_sum (F : Low.Facts) {B : ℕ} (H : Bk B) (f : ℕ → ℝ) : ∑ k ∈ range (prN 0 B), f k = ∑ m ∈ range (tlHN B), tlHW B m * (f (tlHI B m) + f (tlPi B (tlHI B m))) := by
  obtain ⟨a, b⟩ := F.2.2.2.1 B H.lt
  --> a : ∀ m < tlHN B, tlHI B m < prN 0 B
  --> b : ∀ i < prN 0 B, tlHP B i < tlHN B ∧ (tlHI B (tlHP B i) = i ∨ tlPi B (tlHI B (tlHP B i)) = i) ∧ ∑ m ∈ range (tlHN B), ((if tlHI B m = i then tlHW B m else 0) + if tlPi B (tlHI B m) = i then tlHW B m else 0) = 1
  have e : ∀ k ∈ range (prN 0 B), f k = ∑ m ∈ range (tlHN B), ((if tlHI B m = k then tlHW B m else 0) + (if tlPi B (tlHI B m) = k then tlHW B m else 0)) * f k := fun k hk => by
    --> k : ℕ;  hk : k ∈ range (prN 0 B)
    --> ⊢ f k = ∑ m ∈ range (tlHN B), ((if tlHI B m = k then tlHW B m else 0) + if tlPi B (tlHI B m) = k then tlHW B m else 0) * f k
    rw [← sum_mul, (b k (mem_range.1 hk)).2.2, one_mul]
  rw [sum_congr rfl e, sum_comm]; refine sum_congr rfl fun m hm => ?_
  --> m : ℕ;  hm : m ∈ range (tlHN B)
  --> ⊢ ∑ x ∈ range (prN 0 B), ((if tlHI B m = x then tlHW B m else 0) + if tlPi B (tlHI B m) = x then tlHW B m else 0) * f x = …
  have c := a m (mem_range.1 hm)
  --> c : tlHI B m < prN 0 B
  simp only [add_mul, ite_mul, zero_mul, sum_add_distrib, sum_ite_eq, mem_range, c, (H.tpi c).1, if_true, mul_add]
lemma half_mul (F : Low.Facts) {B : ℕ} (H : Bk B) {A : ℕ → ℕ → ℝ} (hA : HSym B A) (Ah P : ℕ → ℕ → ℕ → ℝ)
    (h1 : ∀ s, ∀ x < tlHN B, ∀ m < tlHN B, Ah s x m = A (tlHI B x) (tlHI B m) + sgn s * A (tlHI B x) (tlPi B (tlHI B m)))
    (h2 : ∀ s, ∀ x < tlHN B, ∀ m < tlHN B, P s x m = ∑ k ∈ range (tlHN B), Ah s m k * tqRh B s x k) {i j : ℕ} (hi : i < prN 0 B) (hj : j < prN 0 B) :
    P 0 (tlHP B j) (tlHP B i) + tlHS B i * tlHS B j * P 1 (tlHP B j) (tlHP B i) = ∑ k ∈ range (prN 0 B), A i k * tqR B j k := by
  obtain ⟨a, b⟩ := F.2.2.2.1 B H.lt
  --> a : ∀ m < tlHN B, tlHI B m < prN 0 B
  --> b : ∀ i < prN 0 B, tlHP B i < tlHN B ∧ (tlHI B (tlHP B i) = i ∨ tlPi B (tlHI B (tlHP B i)) = i) ∧ ∑ m ∈ range (tlHN B), ((if tlHI B m = i then tlHW B m else 0) + if tlPi B (tlHI B m) = i then tlHW B m else 0) = 1
  have s0 : sgn 0 = 1 := by simp [sgn]
  have s1 : sgn 1 = -1 := by simp [sgn]
  have k {A : ℕ → ℕ → ℝ} (hA : HSym B A) {i k : ℕ} (hi : i < prN 0 B) (hk : k < prN 0 B) : A (tlHI B (tlHP B i)) k + A (tlHI B (tlHP B i)) (tlPi B k) = A i k + A i (tlPi B k) ∧
      tlHS B i * (A (tlHI B (tlHP B i)) k - A (tlHI B (tlHP B i)) (tlPi B k)) = A i k - A i (tlPi B k) := by
    unfold tlHS; split_ifs with e
    --> e : tlHI B (tlHP B i) = i  ⊢ … ∧ 1 * … = A i k - A i (tlPi B k)
    · rw [e, one_mul]; /-> ⊢ A i k + A i (tlPi B k) = A i k + A i (tlPi B k) ∧ A i k - A i (tlPi B k) = A i k - A i (tlPi B k) -/ exact ⟨rfl, rfl⟩
    --> e : ¬tlHI B (tlHP B i) = i  ⊢ … ∧ -1 * … = A i k - A i (tlPi B k)
    · have c := a _ (b i hi).1
      --> c : tlHI B (tlHP B i) < prN 0 B
      have u := hA _ c k hk; have v := hA _ c _ (H.tpi hk).1
      --> u : A (tlPi B (tlHI B (tlHP B i))) (tlPi B k) = A (tlHI B (tlHP B i)) k
      --> v : A (tlPi B (tlHI B (tlHP B i))) (tlPi B (tlPi B k)) = A (tlHI B (tlHP B i)) (tlPi B k)
      rw [(b i hi).2.1.resolve_left e] at u v; rw [H.tpp hk] at v; rw [u, v]; /-> u : A i (tlPi B k) = A (tlHI B (tlHP B i)) k;  v : A i k = A (tlHI B (tlHP B i)) (tlPi B k)  ⊢ … = A (tlHI B (tlHP B i)) (tlPi B k) + A (tlHI B (tlHP B i)) k ∧ … = A (tlHI B (tlHP B i)) (tlPi B k) - A (tlHI B (tlHP B i)) k -/ constructor <;> ring
  have x := (b i hi).1; have y := (b j hj).1
  --> x : tlHP B i < tlHN B;  y : tlHP B j < tlHN B
  rw [half_sum F H, h2 _ _ y _ x, h2 _ _ y _ x, mul_sum, ← sum_add_distrib]; refine sum_congr rfl fun m hm => ?_
  --> m : ℕ;  hm : m ∈ range (tlHN B)
  --> ⊢ Ah 0 (tlHP B i) m * tqRh B 0 (tlHP B j) m + tlHS B i * tlHS B j * (Ah 1 (tlHP B i) m * tqRh B 1 (tlHP B j) m) = tlHW B m * (A i (tlHI B m) * tqR B j (tlHI B m) + A i (tlPi B (tlHI B m)) * tqR B j (tlPi B (tlHI B m)))
  rw [mem_range] at hm; rw [h1 _ _ x _ hm, h1 _ _ x _ hm, tqRh, tqRh, if_pos ⟨y, hm⟩, if_pos ⟨y, hm⟩, s0, s1]
  --> hm : m < tlHN B
  --> ⊢ (A (tlHI B (tlHP B i)) (tlHI B m) + 1 * A (tlHI B (tlHP B i)) (tlPi B (tlHI B m))) * (tlHW B m / 2 * (tqR B (tlHI B (tlHP B j)) (tlHI B m) + 1 * tqR B (tlHI B (tlHP B j)) (tlPi B (tlHI B m)))) + tlHS B i * tlHS B j * ((A (tlHI B (tlHP B i)) (tlHI B m) + -1 * A (tlHI B (tlHP B i)) (tlPi B (tlHI B m))) * (tlHW B m / 2 * (tqR B (tlHI B (tlHP B j)) (tlHI B m) + -1 * tqR B (tlHI B (tlHP B j)) (tlPi B (tlHI B m))))) = …
  have q {a b c d e f g h s t : ℝ} (w : ℝ) (u : a + b = e + f ∧ s * (a - b) = e - f) (v : c + d = g + h ∧ t * (c - d) = g - h) :
      (a + 1 * b) * (w / 2 * (c + 1 * d)) + s * t * ((a + -1 * b) * (w / 2 * (c + -1 * d))) = w * (e * g + f * h) := by
    linear_combination w / 2 * ((c + d) * u.1 + (e + f) * v.1 + t * (c - d) * u.2 + (e - f) * v.2)
  exact q _ (k hA hi (a m hm)) (k H.symR hj (a m hm))
lemma tqSR_eq (F : Low.Facts) {B : ℕ} (H : Bk B) {i j : ℕ} (hj : j < prN 0 B) (hi : i < prN 0 B) : tqSR B j i = ∑ k ∈ range (prN 0 B), tqS B i k * tqR B j k := by
  rw [tqSR]; /-> ⊢ tqP1 B 0 (tlHP B j) (tlHP B i) + tlHS B i * tlHS B j * tqP1 B 1 (tlHP B j) (tlHP B i) = … -/ exact half_mul F H H.symS (tqSh B) (tqP1 B) (fun s x a m b => by simp only [tqSh, tqS0, a, b, and_self, if_true, rnd_eq, one_ne_zero, if_false]) (fun s x a m b => by simp only [tqP1, a, b, and_self, if_true, rnd_eq]) hi hj
lemma tqRSR_eq (F : Low.Facts) {B : ℕ} (H : Bk B) (i j : Fin (prN 0 B)) : tqRSR B i j = ∑ k ∈ range (prN 0 B), tqR B i k * ∑ l ∈ range (prN 0 B), tqS B k l * tqR B j l := by
  have s : HSym B (tqSR B) := fun i hi k hk => by
    --> i : ℕ;  hi : i < prN 0 B;  k : ℕ;  hk : k < prN 0 B  ⊢ tqSR B (tlPi B i) (tlPi B k) = tqSR B i k
    rw [tqSR_eq F H hi hk, tqSR_eq F H (H.tpi hi).1 (H.tpi hk).1, half_sum F H, half_sum F H]; refine sum_congr rfl fun m hm => ?_
    --> m : ℕ;  hm : m ∈ range (tlHN B)
    --> ⊢ tlHW B m * (tqS B (tlPi B k) (tlHI B m) * tqR B (tlPi B i) (tlHI B m) + tqS B (tlPi B k) (tlPi B (tlHI B m)) * tqR B (tlPi B i) (tlPi B (tlHI B m))) = tlHW B m * (tqS B k (tlHI B m) * tqR B i (tlHI B m) + tqS B k (tlPi B (tlHI B m)) * tqR B i (tlPi B (tlHI B m)))
    have c := (F.2.2.2.1 B H.lt).1 m (mem_range.1 hm)
    --> c : tlHI B m < prN 0 B
    rw [← H.symS k hk _ c, ← H.symS k hk _ (H.tpi c).1, ← H.symR i hi _ c, ← H.symR i hi _ (H.tpi c).1, H.tpp c]; /-> ⊢ … = tlHW B m * (tqS B (tlPi B k) (tlPi B (tlHI B m)) * tqR B (tlPi B i) (tlPi B (tlHI B m)) + tqS B (tlPi B k) (tlHI B m) * tqR B (tlPi B i) (tlHI B m)) -/ ring
  rw [tqRSR, half_mul F H s (tqTh B) (tqP2 B) (fun s x a m b => by rw [tqTh, if_pos ⟨a, b⟩]) (fun s x a m b => by rw [tqP2, if_pos ⟨a, b⟩]) j.2 i.2]
  --> ⊢ ∑ k ∈ range (prN 0 B), tqSR B (↑j) k * tqR B (↑i) k = …
  exact sum_congr rfl fun k hk => by rw [tqSR_eq F H j.2 (mem_range.1 hk), mul_comm]
lemma low_blk (F : Low.Facts) {B} (H : Bk B) (h : B < 2 * nL) (u) : ∃ z : Fin (prN 0 B) → ℝ,
    2 * (u ⬝ᵥ mat _ _ (fun i j => soSS (B / 2) (prA 0 B i) (prB 0 B i) (prA 0 B j) (prB 0 B j)) *ᵥ u) + 2 * ((mat (tlK B) _ (tbBs B) *ᵥ u) ⬝ᵥ (mat _ (tlK B) (tbC B) + (10 : ℝ) • mat _ _ (tbCm B)) *ᵥ mat _ _ (tbBs B) *ᵥ u) +
    (z ⬝ᵥ mat _ _ (tbR B) *ᵥ z + 2 * (z ⬝ᵥ mat _ (tlK B) (tbRK B) *ᵥ mat _ _ (tbBs B) *ᵥ u) + (mat (tlK B) _ (tbBs B) *ᵥ u) ⬝ᵥ mat _ (tlK B) (tbG B) *ᵥ mat _ _ (tbBs B) *ᵥ u) ≤ 2 * (z ⬝ᵥ u) := by
  obtain ⟨z, hz⟩ := blk_ineq (mat (prN 0 B) _ (tbR B) + tlEp 0 • 1) (mat _ _ fun i j => soSS (B / 2) (prA 0 B i) (prB 0 B i) (prA 0 B j) (prB 0 B j)) (mat _ (tlK B) fun i K => tqRY B K i) (mat _ _ (tbBs B)) (mat _ _ fun K i => tlYd (tlO B + K) i)
    (mat _ _ (fun K J => tlGd (tlO B + K) J) + (2 * tlEp 1) • 1) (mat _ _ (fun K J => tlCd (tlO B + K) J) + tlEp 1 • 1 + (10 : ℝ) • mat _ _ (tbCm B)) (by
      --> ⊢ (mat (prN 0 B) (prN 0 B) (tbR B) + tlEp 0 • 1)ᵀ = mat (prN 0 B) (prN 0 B) (tbR B) + tlEp 0 • 1
      rw [transpose_add, transpose_smul, transpose_one]; refine congrArg (· + _) ?_
      --> ⊢ (mat (prN 0 B) (prN 0 B) (tbR B))ᵀ = mat (prN 0 B) (prN 0 B) (tbR B)
      ext i j; simp only [transpose_apply, mat, of_apply, tbR]; rcases lt_trichotomy (i : ℕ) j with a | a | a
      --> i j : Fin (prN 0 B);  a : ↑i < ↑j
      --> ⊢ (if ↑i ≤ ↑j then tbRl B ↑j ↑i else tbRl B ↑i ↑j) = if ↑j ≤ ↑i then tbRl B ↑i ↑j else tbRl B ↑j ↑i
      exacts [by rw [if_pos a.le, if_neg a.not_ge], by rw [a], by rw [if_pos a.le, if_neg a.not_ge]]) (ε := 1e-30) (by norm_num) (psd_mat (low_chk F h).1 fun i j => by
      --> i j : Fin (prN 0 B)  ⊢ (long)
      have r (i j : Fin (prN 0 B)) : tqR B i j = tbR B i j + if (i : ℕ) = j then tlEp 0 else 0 := by simp only [tqR, tqRl, tbR, Fin.is_lt, and_self, if_true]
      simp only [Matrix.sub_apply, Matrix.add_apply, Matrix.smul_apply, Matrix.mul_apply, transpose_apply, mat, of_apply, Matrix.one_apply, smul_eq_mul, mul_ite _ (tlEp _), mul_ite _ (2 * tlEp _), mul_ite _ (1e-30 : ℝ), mul_one, mul_zero, Fin.ext_iff,
        r, tqRSR_eq F H, tqS, tqTB, tqBR, tqT, tqRY, tqC, tqBs, sum_range, Fin.is_lt, and_self, if_true]) u
  --> z : Fin (prN 0 B) → ℝ
  obtain ⟨a, b, c⟩ := low_err F h
  --> a : ∑ i ∈ range (prN 0 B), ∑ K ∈ range (tlK B), (tbRK B i K - tqRY B K i) ^ 2 - tlEp 0 * tlEp 1 ≤ 0
  --> b : ∑ i ∈ range (tlK B), ∑ K ∈ range (tlK B), (tbG B i K - tlGd (tlO B + i) K) ^ 2 - tlEp 1 * tlEp 1 ≤ 0
  --> c : ∑ i ∈ range (tlK B), ∑ K ∈ range (tlK B), (tbC B i K - tlCd (tlO B + i) K) ^ 2 - tlEp 1 * tlEp 1 ≤ 0
  refine ⟨z, ?_⟩; generalize mat (tlK B) _ (tbBs B) *ᵥ u = w at hz ⊢
  --> w : Fin (tlK B) → ℝ
  --> ⊢ … + 2 * w ⬝ᵥ … *ᵥ w + (… + 2 * z ⬝ᵥ mat (prN 0 B) (tlK B) (tbRK B) *ᵥ w + w ⬝ᵥ mat (tlK B) (tlK B) (tbG B) *ᵥ w) ≤ 2 * z ⬝ᵥ u
  replace a := mat_near F.1.2.1 a z w; replace b := mat_near F.1.2.2 b w w; replace c := mat_near F.1.2.2 c w w
  --> a : 2 * z ⬝ᵥ mat (prN 0 B) (tlK B) (tbRK B) *ᵥ w ≤ 2 * z ⬝ᵥ (mat (prN 0 B) (tlK B) fun i j => tqRY B j i) *ᵥ w + tlEp 0 * z ⬝ᵥ z + tlEp 1 * w ⬝ᵥ w
  --> b : 2 * w ⬝ᵥ mat (tlK B) (tlK B) (tbG B) *ᵥ w ≤ 2 * w ⬝ᵥ (mat (tlK B) (tlK B) fun i => tlGd (tlO B + i)) *ᵥ w + tlEp 1 * w ⬝ᵥ w + tlEp 1 * w ⬝ᵥ w
  --> c : 2 * w ⬝ᵥ mat (tlK B) (tlK B) (tbC B) *ᵥ w ≤ 2 * w ⬝ᵥ (mat (tlK B) (tlK B) fun i => tlCd (tlO B + i)) *ᵥ w + tlEp 1 * w ⬝ᵥ w + tlEp 1 * w ⬝ᵥ w
  simp only [add_mulVec, smul_mulVec, one_mulVec, dotProduct_add, dotProduct_smul, smul_eq_mul] at hz ⊢; /-> ⊢ … + 2 * (w ⬝ᵥ mat (tlK B) (tlK B) (tbC B) *ᵥ w + 10 * w ⬝ᵥ mat (tlK B) (tlK B) (tbCm B) *ᵥ w) + … ≤ 2 * z ⬝ᵥ u -/ linarith
lemma low_C (F : Low.Facts) {B} (h : B < 2 * nL) (u : Fin (prN 0 B) → ℝ) : (mat (tlK B) _ (tbBs B) *ᵥ u) ⬝ᵥ mat _ (tlK B) (tbC B) *ᵥ mat _ _ (tbBs B) *ᵥ u ≤
    tT * (u ⬝ᵥ u) + (mat (tlK B) _ (tbBs B) *ᵥ u) ⬝ᵥ mat _ (tlK B) (tbCm B) *ᵥ mat _ _ (tbBs B) *ᵥ u := by
  have a := psd_mat (X := tT • 1 + (mat (tlK B) (prN 0 B) (tbBs B))ᵀ * (mat _ _ (tbCm B) - (mat _ _ (fun K J => tlCd (tlO B + K) J) + tlEp 1 • 1) : Matrix (Fin (tlK B)) (Fin (tlK B)) ℝ) * mat (tlK B) (prN 0 B) (tbBs B)) (low_chk F h).2 (fun i j => by
    --> i j : Fin (prN 0 B)
    --> ⊢ (if ↑i = ↑j then tT else 0) + ∑ K ∈ range (tlK B), tqCB B (↑i) K * tqBs B K ↑j = (tT • 1 + (mat (tlK B) (prN 0 B) (tbBs B))ᵀ * (mat (tlK B) (tlK B) (tbCm B) - ((mat (tlK B) (tlK B) fun K J => tlCd (tlO B + K) J) + tlEp 1 • 1)) * mat (tlK B) (prN 0 B) (tbBs B)) i j
    simp only [Matrix.sub_apply, Matrix.add_apply, Matrix.smul_apply, Matrix.mul_apply, transpose_apply, mat, of_apply, Matrix.one_apply, smul_eq_mul, mul_ite _ (tlEp _), mul_ite _ tT, mul_one, mul_zero, Fin.ext_iff, tqCB, tqCm, tqC, tqBs, sum_range, Fin.is_lt, and_self, if_true]) u
  --> a : 0 ≤ u ⬝ᵥ (tT • 1 + (mat (tlK B) (prN 0 B) (tbBs B))ᵀ * (mat (tlK B) (tlK B) (tbCm B) - ((mat (tlK B) (tlK B) fun K J => tlCd (tlO B + K) J) + tlEp 1 • 1)) * mat (tlK B) (prN 0 B) (tbBs B)) *ᵥ u
  simp only [sub_mulVec, add_mulVec, smul_mulVec, ← mulVec_mulVec, one_mulVec, dotProduct_sub, dotProduct_add, dotProduct_smul, dot_tr, smul_eq_mul] at a
  --> a : 0 ≤ tT * u ⬝ᵥ u + (mat (tlK B) (prN 0 B) (tbBs B) *ᵥ u ⬝ᵥ mat (tlK B) (tlK B) (tbCm B) *ᵥ mat (tlK B) (prN 0 B) (tbBs B) *ᵥ u - (mat (tlK B) (prN 0 B) (tbBs B) *ᵥ u ⬝ᵥ … *ᵥ mat (tlK B) (prN 0 B) (tbBs B) *ᵥ u + tlEp 1 * mat (tlK B) (prN 0 B) (tbBs B) *ᵥ u ⬝ᵥ mat (tlK B) (prN 0 B) (tbBs B) *ᵥ u))
  generalize mat (tlK B) _ (tbBs B) *ᵥ u = w at a ⊢
  --> w : Fin (tlK B) → ℝ
  --> a : 0 ≤ tT * u ⬝ᵥ u + (w ⬝ᵥ mat (tlK B) (tlK B) (tbCm B) *ᵥ w - (w ⬝ᵥ … *ᵥ w + tlEp 1 * w ⬝ᵥ w))
  --> ⊢ w ⬝ᵥ mat (tlK B) (tlK B) (tbC B) *ᵥ w ≤ tT * u ⬝ᵥ u + w ⬝ᵥ mat (tlK B) (tlK B) (tbCm B) *ᵥ w
  linarith [mat_near F.1.2.2 (low_err F h).2.2 w w]
theorem lower (P : Prs.Facts) (G : Bas.Facts) (R : Rep.Facts) (S : Sos.Facts) (F : Low.Facts) {ψ} (st : (molecule 12 6 nuclei).IsState ψ) : soE ≤ (molecule 12 6 nuclei).energy ψ := by
  have H (s : BM) : Bk s.a := ⟨R, G, P, s.lt⟩
  have O := oP_on G
  --> O : ON oP
  have c1 (B K J) : tbC B K J = if tlEt B K = tlEt B J then Cfull B K J else 0 := by simp only [tbC, tbC0, Cfull, sum_ite_irrel, sum_const_zero]
  have c2 (B K J) : tbCm B K J = if tlEt B K = tlEt B J then tlC2 B K J else 0 := rfl
  suffices D : TailH oP (e1 hT) PA tT (fun p q => tx nL lS soSS p.1 p.2 q.1 q.2) (BI tlK) from
    (sos_main P S O (fun p x hx => orb_sm (Pf_cl _) _ hx) st ⟨st.1, st.2.1⟩).trans (D.tail_main ⟨st.1, st.2.1⟩ st.2.2.2)
  --> ⊢ TailH oP (e1 hT) PA tT (fun p q => tx nL lS soSS p.1 p.2 q.1 q.2) (BI tlK)
  refine ⟨oP_one G, fun K => gW K.1.a K.2 K.1.m, fun K => (H K.1).gam K.2 K.1.m, bbv, bdg Cfull, bdg tlC2, fun K => (H K.1).gam_dq _ _, fun K => (H K.1).gW_dom _ _, fun K => (H K.1).gam_dom _ _,
    fun K a ha x _ => (H K.1).gW_orth _ _ (by simpa [PA] using ha) x, fun K J => ((H K.1).gam_w _ (H J.1) _ K.1.mem J.1.mem).trans (if_congr (by tauto) rfl rfl), abs_nonneg _, fun u => ?_, fun v => ?_, ?_⟩
  --> u : PO × PO → ℝ
  --> ⊢ QF (bdg Cfull) (Bu bbv u) + QF (bdg Cfull) (Bu bbv fun p => u p.swap) ≤ 2 * tT * ∑ p, u p * u p + QF (bdg tlC2) (Bu bbv u) + QF (bdg tlC2) (Bu bbv fun p => u p.swap)
  · have a := sum_le_sum (s := univ) fun (s : BM) _ => low_C F s.lt (cpl u s)
    --> a : ∑ i, mat (tlK (Ob.a i)) (prN 0 (Ob.a i)) (tbBs (Ob.a i)) *ᵥ cpl u i ⬝ᵥ mat (tlK (Ob.a i)) (tlK (Ob.a i)) (tbC (Ob.a i)) *ᵥ mat (tlK (Ob.a i)) (prN 0 (Ob.a i)) (tbBs (Ob.a i)) *ᵥ cpl u i ≤ ∑ i, (tT * cpl u i ⬝ᵥ cpl u i + mat (tlK (Ob.a i)) (prN 0 (Ob.a i)) (tbBs (Ob.a i)) *ᵥ cpl u i ⬝ᵥ mat (tlK (Ob.a i)) (tlK (Ob.a i)) (tbCm (Ob.a i)) *ᵥ mat (tlK (Ob.a i)) (prN 0 (Ob.a i)) (tbBs (Ob.a i)) *ᵥ cpl u i)
    simp only [sum_add_distrib, ← mul_sum] at a
    --> a : … ≤ tT * ∑ i, cpl u i ⬝ᵥ cpl u i + ∑ x, mat (tlK (Ob.a x)) (prN 0 (Ob.a x)) (tbBs (Ob.a x)) *ᵥ cpl u x ⬝ᵥ mat (tlK (Ob.a x)) (tlK (Ob.a x)) (tbCm (Ob.a x)) *ᵥ mat (tlK (Ob.a x)) (prN 0 (Ob.a x)) (tbBs (Ob.a x)) *ᵥ cpl u x
    rw [cpl_sq P]; /-> ⊢ … ≤ 2 * tT * ∑ s, cpl u s ⬝ᵥ cpl u s + QF (bdg tlC2) (Bu bbv u) + … -/ linarith [bbv_sym P u c1, bbv_sym P u c2]
  --> v : BI tlK → ℝ  ⊢ 0 ≤ QF (bdg tlC2) v
  · rw [QF, bdg_sum]; refine sum_nonneg fun s _ => ?_
    --> s : BM;  x✝ : s ∈ univ
    --> ⊢ 0 ≤ (fun i => v ⟨s, i⟩) ⬝ᵥ mat (tlK (Ob.a s)) (tlK (Ob.a s)) (tlC2 (Ob.a s)) *ᵥ fun j => v ⟨s, j⟩
    have : mat (tlK s.a) (tlK s.a) (tlC2 s.a) = (mat (tlK s.a) _ fun j K => tlDd (tlO s.a + K) j)ᵀ * mat _ _ fun j K => tlDd (tlO s.a + K) j := by
      ext i j; /-> i j : Fin (tlK (Ob.a s))  ⊢ mat (tlK (Ob.a s)) (tlK (Ob.a s)) (tlC2 (Ob.a s)) i j = (… * …) i j -/ simp only [Matrix.mul_apply, transpose_apply, mat, of_apply, tlC2, sum_range]
    --> this : mat (tlK (Ob.a s)) (tlK (Ob.a s)) (tlC2 (Ob.a s)) = (mat (tlK (Ob.a s)) (tlK (Ob.a s)) fun j K => tlDd (tlO (Ob.a s) + K) j)ᵀ * mat (tlK (Ob.a s)) (tlK (Ob.a s)) fun j K => tlDd (tlO (Ob.a s) + K) j
    rw [this, ← mulVec_mulVec, dot_tr]; /-> ⊢ 0 ≤ ((mat (tlK (Ob.a s)) (tlK (Ob.a s)) fun j K => tlDd (tlO (Ob.a s) + K) j) *ᵥ fun i => v ⟨s, i⟩) ⬝ᵥ (mat (tlK (Ob.a s)) (tlK (Ob.a s)) fun j K => tlDd (tlO (Ob.a s) + K) j) *ᵥ fun j => v ⟨s, j⟩ -/ exact sum_nonneg fun _ _ => mul_self_nonneg _
  · rintro φ dφ u hu _ _ rfl rfl
    --> φ : Space × Space → ℝ;  dφ : Dom mm φ;  u : PO × PO → ℝ
    --> hu : ∀ (p : PO × PO), ∫ (z : Space × Space), oP p.1 z.1 * oP p.2 z.2 * φ z = u p
    --> ⊢ 2 * QF … u + (QF (bdg Cfull) (Bu bbv u) + 10 * QF (bdg tlC2) (Bu bbv u)) + (QF (bdg Cfull) (Bu bbv fun p => u p.swap) + 10 * QF (bdg tlC2) (Bu bbv fun p => u p.swap)) ≤ ∫ (z : Space × Space), φ z ^ 2 / ‖z.1 - z.2‖ - 2 * ∑ K, Bu bbv u K * ⋯.gam (↑K.snd) (Ob.m K.fst) z * φ z - 2 * ∑ K, Bu bbv (fun p => u p.swap) K * ⋯.gam (↑K.snd) (Ob.m K.fst) (z.2, z.1) * φ z
    choose z hz using fun s : BM => low_blk F (H s) s.lt (cpl u s)
    --> z : (s : BM) → Fin (prN 0 (Ob.a s)) → ℝ
    have a := sum_le_sum (s := univ) fun s _ => hz s
    simp only [add_mulVec, smul_mulVec, dotProduct_add, dotProduct_smul, smul_eq_mul, sum_add_distrib, ← mul_sum] at a
    have b1 := HI.bil (X := bdg tbR) (fun i j : BI (prN 0) => (H i.1).phi_phi (H j.1) i.2.2 j.2.2 i.1.mem j.1.mem) (fun i => z i.1 i.2) fun i => z i.1 i.2
    --> b1 : HI (fun z_1 => ‖z_1.1 - z_1.2‖ * ((∑ i, z i.fst i.snd * Ph (Ob.a i.fst) (↑i.snd) (Ob.m i.fst) z_1) * ∑ j, z j.fst j.snd * Ph (Ob.a j.fst) (↑j.snd) (Ob.m j.fst) z_1)) (∑ i, ∑ j, bdg tbR i j * (z i.fst i.snd * z j.fst j.snd))
    have b2 := HI.bil (X := bdg tbRK) (fun (i : BI (prN 0)) (K : BI tlK) => (H K.1).phi_gs K.2 (H i.1) i.2.2 K.1.mem i.1.mem) (fun i => z i.1 i.2) (Bu bbv u)
    --> b2 : HI (fun z_1 => ‖z_1.1 - z_1.2‖ * ((∑ i, z i.fst i.snd * Ph (Ob.a i.fst) (↑i.snd) (Ob.m i.fst) z_1) * ∑ j, Bu bbv u j * ⋯.gs (↑j.snd) (Ob.m j.fst) z_1)) (∑ i, ∑ j, bdg tbRK i j * (z i.fst i.snd * Bu bbv u j))
    have b3 := HI.bil (X := bdg tbG) (fun K J : BI tlK => (H K.1).gs_gs K.2 (H J.1) J.2 K.1.mem J.1.mem) (Bu bbv u) (Bu bbv u)
    --> b3 : HI (fun z => ‖z.1 - z.2‖ * ((∑ i, Bu bbv u i * ⋯.gs (↑i.snd) (Ob.m i.fst) z) * ∑ j, Bu bbv u j * ⋯.gs (↑j.snd) (Ob.m j.fst) z)) (∑ i, ∑ j, bdg tbG i j * (Bu bbv u i * Bu bbv u j))
    have b4 (i : BI (prN 0)) : HI (fun x => Ph i.1.a i.2 i.1.m x * φ x) (cpl u i.1 i.2) := by
      refine (HI.univ fun p : PO × PO => HI.smul ⟨(Dom.tosw ((O.d p.1).tens (O.d p.2))).swi dφ, hu p⟩ (cb i.1.a i.1.m i.2 p)).congr (fun x => ?_) rfl
      --> x : Space × Space
      --> ⊢ … = ∑ i_1, cb (Ob.a i.fst) (Ob.m i.fst) (↑i.snd) i_1 * (oP i_1.1 x.1 * oP i_1.2 x.2 * φ x)
      obtain ⟨a, b, -⟩ := (enum0 P i.1.lt).f i.2 i.2.2
      --> a : prA 0 (Ob.a i.fst) ↑i.snd < nS;  b : prB 0 (Ob.a i.fst) ↑i.snd < nS
      have e (f : ℕ → ℤ → ℕ → ℤ → ℝ) : ∑ p : PO × PO, f p.1.a p.1.m p.2.a p.2.m = ∑ a ∈ range nS, ∑ m ∈ ms (lS a), ∑ b ∈ range nS, ∑ k ∈ ms (lS b), f a m b k := by
        rw [Fintype.sum_prod_type, ← Ob.sum]; /-> ⊢ ∑ x, ∑ y, f (Ob.a (x, y).1) (Ob.m (x, y).1) (Ob.a (x, y).2) (Ob.m (x, y).2) = ∑ p, ∑ b ∈ range nS, ∑ k ∈ ms (lS b), f p.a p.m b k -/ exact sum_congr rfl fun p _ => Ob.sum (f p.a p.m)
      refine Eq.trans ?_ (e fun a m b k => (if a = prA 0 i.1.a i.2 ∧ b = prB 0 i.1.a i.2 then CG (lS a) (lS b) (i.1.a / 2) m k i.1.m else 0) * (orb (lS a) m (Pf a) x.1 * orb (lS b) k (Pf b) x.2 * φ x)).symm
      --> ⊢ … = ∑ a ∈ range nS, ∑ m ∈ ms (lS a), ∑ b ∈ range nS, ∑ k ∈ ms (lS b), (if a = prA 0 (Ob.a i.fst) ↑i.snd ∧ b = prB 0 (Ob.a i.fst) ↑i.snd then CG (lS a) (lS b) (Ob.a i.fst / 2) m k (Ob.m i.fst) else 0) * (orb (lS a) m (Pf a) x.1 * orb (lS b) k (Pf b) x.2 * φ x)
      simp only [ite_and, ite_mul, zero_mul, sum_ite_irrel, sum_const_zero, sum_ite_eq', Finset.mem_range, a, b, if_true, Ph, Phi, orb2, sum_mul, mul_assoc]
    have b5 := HI.univ fun i => (b4 i).smul (z i.1 i.2)
    --> b5 : HI (fun x => ∑ i, z i.fst i.snd * (Ph (Ob.a i.fst) (↑i.snd) (Ob.m i.fst) x * φ x)) (∑ i, z i.fst i.snd * cpl u i.fst i.snd)
    have int : Integrable fun x : Space × Space => φ x ^ 2 / ‖x.1 - x.2‖ - 2 * (∑ K : BI tlK, Bu bbv u K * (H K.1).gam K.2 K.1.m x * φ x) - 2 * ∑ K : BI tlK, Bu bbv (fun p => u p.swap) K * (H K.1).gam K.2 K.1.m (x.2, x.1) * φ x :=
      (((dφ.divr.swi dφ).congr (ae_of_all _ fun x => by ring)).sub ((integrable_finset_sum _ fun K _ => (((H K.1).gam_dom _ _).smul _).swi dφ).const_mul 2)).sub
        ((integrable_finset_sum _ fun K _ => (((H K.1).gam_dom _ _).swap.smul _).swi dφ).const_mul 2)
    have c := ((b5.smul 2).sub ((b1.add (b2.smul 2)).add b3)).le_ae (.of int) (by
      filter_upwards [ae_offd] with x hx
      --> x : Space × Space;  hx : ‖x.1 - x.2‖ ≠ 0  ⊢ (long)
      have e : 2 * (∑ K : BI tlK, Bu bbv u K * (H K.1).gam K.2 K.1.m x * φ x) + 2 * ∑ K : BI tlK, Bu bbv (fun p => u p.swap) K * (H K.1).gam K.2 K.1.m (x.2, x.1) * φ x =
          2 * φ x * ∑ K : BI tlK, Bu bbv u K * (H K.1).gs K.2 K.1.m x := by simp only [mul_sum, ← sum_add_distrib, bbv_swap P, Bk.gs]; /-> ⊢ ∑ x_1, (2 * (Bu bbv u x_1 * ⋯.gam (↑x_1.snd) (Ob.m x_1.fst) x * φ x) + 2 * (sgn (tlEt (Ob.a x_1.fst) ↑x_1.snd) * Bu bbv u x_1 * ⋯.gam (↑x_1.snd) (Ob.m x_1.fst) (x.2, x.1) * φ x)) = ∑ i, 2 * φ x * (Bu bbv u i * (⋯.gam (↑i.snd) (Ob.m i.fst) x + sgn (tlEt (Ob.a i.fst) ↑i.snd) * ⋯.gam (↑i.snd) (Ob.m i.fst) (x.2, x.1))) -/ sring
      rw [sub_sub, e]; simp only [← mul_assoc _ _ (φ x), ← sum_mul]
      generalize ∑ K : BI tlK, Bu bbv u K * (H K.1).gs K.2 K.1.m x = p; generalize ∑ i : BI (prN 0), z i.1 i.2 * Ph i.1.a i.2 i.1.m x = q
      --> p q : ℝ
      --> ⊢ 2 * q * φ x - (‖x.1 - x.2‖ * (q * q) + 2 * (‖x.1 - x.2‖ * (q * p)) + ‖x.1 - x.2‖ * (p * p)) ≤ φ x ^ 2 / ‖x.1 - x.2‖ - 2 * φ x * p
      rw [← sub_nonneg]; convert (by positivity : 0 ≤ (φ x - ‖x.1 - x.2‖ * (p + q)) ^ 2 / ‖x.1 - x.2‖) using 1; field_simp; /-> ⊢ φ x * (φ x - ‖x.1 - x.2‖ * 2 * p) - ‖x.1 - x.2‖ * (φ x * 2 * q - ‖x.1 - x.2‖ * (q * (q + 2 * p) + p ^ 2)) = (φ x - ‖x.1 - x.2‖ * (p + q)) ^ 2 -/ ring)
    --> c : 2 * ∑ i, z i.fst i.snd * cpl u i.fst i.snd - (∑ i, ∑ j, bdg tbR i j * (z i.fst i.snd * z j.fst j.snd) + 2 * ∑ i, ∑ j, bdg tbRK i j * (z i.fst i.snd * Bu bbv u j) + ∑ i, ∑ j, bdg tbG i j * (Bu bbv u i * Bu bbv u j)) ≤ ∫ (x : Space × Space), φ x ^ 2 / ‖x.1 - x.2‖ - 2 * ∑ K, Bu bbv u K * ⋯.gam (↑K.snd) (Ob.m K.fst) x * φ x - 2 * ∑ K, Bu bbv (fun p => u p.swap) K * ⋯.gam (↑K.snd) (Ob.m K.fst) (x.2, x.1) * φ x
    simp only [bdg_sum, bbv_u] at c
    have d : ∑ i : BI (prN 0), z i.1 i.2 * cpl u i.1 i.2 = ∑ s, z s ⬝ᵥ cpl u s := Fintype.sum_sigma _
    refine le_trans ?_ c
    rw [QF_tx P, d]; linarith [bbv_sym P u c1, bbv_sym P u c2]
end
end NI
end

-- Module Up0
section
namespace NI.U
open Finset MeasureTheory Real QM Filter Topology
open QM.CI (Vec ann cre dot ann_ann ann_cre dot_cre)
noncomputable section
def kd (p q : ℕ) : ℝ := if p = q then 1 else 0
lemma gs_lim {ι : Type} [Fintype ι] [DecidableEq ι] (G : ℕ → LinearMap.BilinForm ℝ (ι → ℝ)) (hs : ∀ n x y, G n x y = G n y x)
    (hG : ∀ {x y : ℕ → ι → ℝ} {p q : ι}, Tendsto x atTop (𝓝 (Pi.single p 1)) → Tendsto y atTop (𝓝 (Pi.single q 1)) → Tendsto (fun n => G n (x n) (y n)) atTop (𝓝 (if p = q then 1 else 0))) (s : Finset ι) :
    ∃ X : ι → ℕ → ι → ℝ, (∀ p, Tendsto (X p) atTop (𝓝 (Pi.single p 1))) ∧ ∀ᶠ n in atTop, ∀ p ∈ s, ∀ q ∈ s, G n (X p n) (X q n) = if p = q then 1 else 0 := by
  induction s using Finset.induction with
  --> ⊢ ∃ X, … ∧ ∀ᶠ (n : ℕ) in atTop, ∀ p ∈ ∅, ∀ q ∈ ∅, …
  | empty => exact ⟨fun p _ => Pi.single p 1, fun _ => tendsto_const_nhds, by simp⟩
  | insert a s ha ih =>
    --> a : ι;  ha : a ∉ s
    --> ih : ∃ X, (∀ (p : ι), Tendsto (X p) atTop (𝓝 (Pi.single p 1))) ∧ ∀ᶠ (n : ℕ) in atTop, ∀ p ∈ s, ∀ q ∈ s, ((G n) (X p n)) (X q n) = if p = q then 1 else 0
    --> ⊢ ∃ X, … ∧ ∀ᶠ (n : ℕ) in atTop, ∀ p ∈ insert a s, ∀ q ∈ insert a s, …
    obtain ⟨X, t, o⟩ := ih
    --> X : ι → ℕ → ι → ℝ;  t : ∀ (p : ι), Tendsto (X p) atTop (𝓝 (Pi.single p 1))
    --> o : ∀ᶠ (n : ℕ) in atTop, ∀ p ∈ s, ∀ q ∈ s, ((G n) (X p n)) (X q n) = if p = q then 1 else 0
    obtain ⟨y, hy⟩ : ∃ y : ℕ → ι → ℝ, y = fun n => X a n - ∑ p ∈ s, G n (X p n) (X a n) • X p n := ⟨_, rfl⟩
    have ty : Tendsto y atTop (𝓝 (Pi.single a 1)) := by
      rw [hy]; /-> ⊢ Tendsto (fun n => X a n - ∑ p ∈ s, ((G n) (X p n)) (X a n) • X p n) atTop (𝓝 (Pi.single a 1)) -/ simpa [ha] using (t a).sub (tendsto_finset_sum s fun p _ => (hG (t p) (t a)).smul (t p))
    have tg : Tendsto (fun n => G n (y n) (y n)) atTop (𝓝 1) := by simpa using hG ty ty
    refine ⟨fun p => if p = a then fun n => (√(G n (y n) (y n)))⁻¹ • y n else X p, fun p => ?_, ?_⟩
    --> p : ι
    --> ⊢ Tendsto ((fun p => if p = a then fun n => (√(((G n) (y n)) (y n)))⁻¹ • y n else X p) p) atTop (𝓝 (Pi.single p 1))
    · by_cases h : p = a
      --> h : p = a
      · simpa [h] using (tg.sqrt.inv₀ (by simp)).smul ty
      --> h : ¬p = a
      · simpa [h] using t p
    --> ⊢ ∀ᶠ (n : ℕ) in atTop, ∀ p ∈ insert a s, ∀ q ∈ insert a s, ((G n) ((fun p => if p = a then fun n => (√(((G n) (y n)) (y n)))⁻¹ • y n else X p) p n)) ((fun p => if p = a then fun n => (√(((G n) (y n)) (y n)))⁻¹ • y n else X p) q n) = if p = q then 1 else 0
    filter_upwards [o, tg.eventually (lt_mem_nhds one_pos)] with n o g p hp q hq
    --> n : ℕ;  o : ∀ p ∈ s, ∀ q ∈ s, ((G n) (X p n)) (X q n) = if p = q then 1 else 0
    --> g : 0 < ((G n) (y n)) (y n);  p : ι;  hp : p ∈ insert a s;  q : ι;  hq : q ∈ insert a s
    --> ⊢ ((G n) ((if p = a then … else X p) n)) ((if q = a then … else X q) n) = if p = q then 1 else 0
    have z (p) (hp : p ∈ s) : G n (X p n) (y n) = 0 := by
      simp only [hy, map_sub, map_sum, map_smul]; rw [sum_congr rfl fun q hq => by rw [o p hp q hq]]; /-> ⊢ (((G n) (X p n)) (X a n) - ∑ q ∈ s, ((G n) (X q n)) (X a n) • if p = q then 1 else 0) = 0 -/ simp [hp]
    have ne (p) (hp : p ∈ s) : p ≠ a := fun h => ha (h ▸ hp)
    rcases mem_insert.1 hp with hp | hp <;> rcases mem_insert.1 hq with hq | hq
    --> hp : p = a;  hq : q = a
    · simp only [hp, hq, if_true, map_smul, LinearMap.smul_apply, smul_eq_mul]; /-> ⊢ (√(((G n) (y n)) (y n)))⁻¹ * ((√(((G n) (y n)) (y n)))⁻¹ * ((G n) (y n)) (y n)) = 1 -/ rw [← mul_assoc, ← mul_inv, mul_self_sqrt g.le, inv_mul_cancel₀ g.ne']
    --> hp : p = a;  hq : q ∈ s
    · rw [hs]; /-> ⊢ ((G n) …) ((if p = a then fun n => (√(((G n) (y n)) (y n)))⁻¹ • y n else X p) n) = if p = q then 1 else 0 -/ simp [hp, ne q hq, (ne q hq).symm, z q hq]
    --> hp : p ∈ s;  hq : q = a
    · simp [hq, ne p hp, z p hp]
    --> hp : p ∈ s;  hq : q ∈ s
    · simp only [ne p hp, ne q hq, if_false, o p hp q hq]
def V0 (x : Space) : ℝ := -28 / ‖x - 0‖
lemma wV0 : Weight V0 := by
  have := Weight.inv_norm (Onto.id (E := Space))
  --> this : Weight fun x => ‖x‖⁻¹
  have e : V0 = fun x => -28 * ‖x‖⁻¹ := by ext; unfold V0; rw [sub_zero]; /-> x✝ : Space  ⊢ -28 / ‖x✝‖ = -28 * ‖x✝‖⁻¹ -/ ring
  rw [e]; /-> ⊢ Weight fun x => -28 * ‖x‖⁻¹ -/ exact this.const_mul _
def cou (a b c d : Space → ℝ) := ∫ z : Space × Space, ‖z.1 - z.2‖⁻¹ * (a z.1 * b z.2 * (c z.1 * d z.2))
lemma cou_int {a b c d : Space → ℝ} (ha : Dom m0 a) (hb : Dom m0 b) (hc : Dom m0 c) (hd : Dom m0 d) : HI (fun z : Space × Space => ‖z.1 - z.2‖⁻¹ * (a z.1 * b z.2 * (c z.1 * d z.2))) (cou a b c d) :=
  .of ((kw_inv.mul ((ha.up.tens hb.up).mul (hc.up.tens hd.up))).int int_kw)
lemma approx {ι : Type} [Fintype ι] [DecidableEq ι] {φ g : ι → Space → ℝ} (D : ∀ p, Dm (φ p) (g p)) (o : ∀ p q, ∫ x, φ p x * φ q x = if p = q then 1 else 0) :
    ∃ b : ℕ → ι → Space → ℝ, (∀ n p, Test (b n p)) ∧ (∀ᶠ n in atTop, ∀ p q, ∫ x, b n p x * b n q x = if p = q then 1 else 0) ∧
      (∀ p q, Tendsto (fun n => form₁ V0 (b n p) (b n q)) atTop (𝓝 ((∫ x, g q x * φ p x) - 18 * ∫ x, φ p x * φ q x))) ∧
      ∀ p q r s, Tendsto (fun n => cou (b n p) (b n q) (b n r) (b n s)) atTop (𝓝 (cou (φ p) (φ q) (φ r) (φ s))) := by
  obtain ⟨S, χ, c, hS⟩ := cof_set ((eventually_all.2 fun p => (D p).eq).and (eventually_all.2 fun p => eventually_all.2 fun q => ((D p).add (D q)).eq))
  --> S : Finset Space;  χ : ℕ → Space → ℝ;  c : Cut S χ
  --> hS : ∀ x ∉ S, (∀ (i : ι), Sm (φ i) x ∧ -lap (φ i) x / 2 + Vn x * φ i x = g i x) ∧ ∀ (i i_1 : ι), Sm (fun x => φ i x + φ i_1 x) x ∧ -lap (fun x => φ i x + φ i_1 x) x / 2 + Vn x * (φ i x + φ i_1 x) = g i x + g i_1 x
  obtain ⟨u, hu⟩ : ∃ u : ℕ → ι → Space → ℝ, u = fun n p x => χ n x * φ p x := ⟨_, rfl⟩
  have T (n p) : Test (u n p) := hu ▸ ((c.van n).mul fun x h => ((hS x h).1 p).1).1
  have l0 (p q) : Tendsto (fun n => ∫ x, u n p x * u n q x) atTop (𝓝 (∫ x, φ p x * φ q x)) :=
    (c.lim ((D p).dom.up.ip (D q).dom.up) 2).congr fun n => by rw [hu]; congr 1; ext x; /-> p q : ι;  n : ℕ;  x : Space  ⊢ χ n x ^ 2 * (φ p x * φ q x) = (fun n p x => χ n x * φ p x) n p x * (fun n p x => χ n x * φ p x) n q x -/ ring
  have l1 (p q) : Tendsto (fun n => form₁ V0 (u n p) (u n q)) atTop (𝓝 ((∫ x, g q x * φ p x) - 18 * ∫ x, φ p x * φ q x)) := by
    have a (p) := c.form (D p) fun x h => (hS x h).1 p
    --> a : ∀ (p : ι), Tendsto (fun n => form₁ Vn (fun x => χ n x * φ p x) fun x => χ n x * φ p x) atTop (𝓝 (∫ (x : Space), g p x * φ p x))
    have i (p q) := HI.of ((D p).int (D q).dom)
    --> i : ∀ (p q : ι), HI (fun x => g p x * φ q x) (∫ (x : Space), g p x * φ q x)
    have := ((((c.form ((D p).add (D q)) fun x h => (hS x h).2 p q).sub (a p)).sub (a q)).div_const 2).sub ((l0 p q).const_mul 18)
    rw [((((i p p).add (i p q)).add ((i q p).add (i q q))).congr (g := fun x => (g p x + g q x) * (φ p x + φ q x)) (fun x => by ring) rfl).2, (D p).symm (D q)] at this
    convert this using 2 with n
    swap; /-> ⊢ (∫ (x : Space), g q x * φ p x) - 18 * ∫ (x : Space), φ p x * φ q x = ((((∫ (x : Space), g p x * φ p x) + ∫ (x : Space), g q x * φ p x) + ((∫ (x : Space), g q x * φ p x) + ∫ (x : Space), g q x * φ q x) - ∫ (x : Space), g p x * φ p x) - ∫ (x : Space), g q x * φ q x) / 2 - 18 * ∫ (x : Space), φ p x * φ q x -/ · ring
    --> n : ℕ
    --> ⊢ form₁ V0 (u n p) (u n q) = (((form₁ Vn (fun x => χ n x * (φ p x + φ q x)) fun x => χ n x * (φ p x + φ q x)) - form₁ Vn (fun x => χ n x * φ p x) fun x => χ n x * φ p x) - form₁ Vn (fun x => χ n x * φ q x) fun x => χ n x * φ q x) / 2 - 18 * ∫ (x : Space), u n p x * u n q x
    have j (p q) := test_form (T n p) (T n q)
    --> j : ∀ (p q : ι), HI (fun x => ∑ k, pd (unit k) (u n p) x * pd (unit k) (u n q) x / 2 + Vn x * (u n p x * u n q x)) (form₁ Vn (u n p) (u n q))
    have e : form₁ Vn (fun x => u n p x + u n q x) (fun x => u n p x + u n q x) = _ := ((((j p p).add (j p q)).add ((j q p).add (j q q))).congr (fun x => by
      --> x : Space  ⊢ (long)
      simp only [pd, fderiv_fun_add ((T n p).smooth.differentiable (by simp) x) ((T n q).smooth.differentiable (by simp) x), ContinuousLinearMap.add_apply, Fin.sum_univ_three]; ring) rfl).2
    --> e : (form₁ Vn (fun x => u n p x + u n q x) fun x => u n p x + u n q x) = form₁ Vn (u n p) (u n p) + form₁ Vn (u n p) (u n q) + (form₁ Vn (u n q) (u n p) + form₁ Vn (u n q) (u n q))
    rw [form₁_comm (φ := u n q) (ψ := u n p)] at e
    --> e : … = … + (form₁ Vn (u n p) (u n q) + form₁ Vn (u n q) (u n q))
    refine (form_shift (T n p) (T n q)).trans ?_
    --> ⊢ form₁ Vn (u n p) (u n q) - … = (((form₁ Vn (fun x => χ n x * (φ p x + φ q x)) fun x => χ n x * (φ p x + φ q x)) - form₁ Vn (fun x => χ n x * φ p x) fun x => χ n x * φ p x) - form₁ Vn (fun x => χ n x * φ q x) fun x => χ n x * φ q x) / 2 - 18 * ∫ (x : Space), u n p x * u n q x
    subst hu; simp only [mul_add] at e ⊢; rw [e]; ring
  have l2 (p q r s) : Tendsto (fun n => cou (u n p) (u n q) (u n r) (u n s)) atTop (𝓝 (cou (φ p) (φ q) (φ r) (φ s))) := by
    obtain ⟨C, hC⟩ := c.bd
    --> C : ℝ;  hC : ∀ (n : ℕ) (x : Space), |χ n x| ≤ C
    have m (n) := (c.van n).1.smooth.continuous.measurable
    --> m : ∀ (n : ℕ), Measurable (χ n)
    have ae : ∀ᵐ x : Space, x ∉ S := S.countable_toSet.ae_notMem volume
    refine (cut_lim (c := fun n (z : Space × Space) => χ n z.1 * χ n z.2) (C := C * C) (cou_int (D p).dom (D q).dom (D r).dom (D s).dom).1
      (fun n => ((m n).comp measurable_fst).mul ((m n).comp measurable_snd)) (fun n z => ?_) ?_ 2).congr fun n => by rw [hu, cou]; congr 1; ext x; /-> n : ℕ;  x : Space × Space  ⊢ (χ n x.1 * χ n x.2) ^ 2 * (‖x.1 - x.2‖⁻¹ * (φ p x.1 * φ q x.2 * (φ r x.1 * φ s x.2))) = ‖x.1 - x.2‖⁻¹ * ((fun n p x => χ n x * φ p x) n p x.1 * (fun n p x => χ n x * φ p x) n q x.2 * ((fun n p x => χ n x * φ p x) n r x.1 * (fun n p x => χ n x * φ p x) n s x.2)) -/ ring
    --> n : ℕ;  z : Space × Space  ⊢ |χ n z.1 * χ n z.2| ≤ C * C
    · rw [abs_mul]; /-> ⊢ |χ n z.1| * |χ n z.2| ≤ C * C -/ exact mul_le_mul (hC _ _) (hC _ _) (abs_nonneg _) ((abs_nonneg _).trans (hC 0 0))
    --> ⊢ ∀ᵐ (x : Space × Space), ∀ᶠ (n : ℕ) in atTop, χ n x.1 * χ n x.2 = 1
    · filter_upwards [Measure.quasiMeasurePreserving_fst.ae ae, Measure.quasiMeasurePreserving_snd.ae ae] with z a b
      --> z : Space × Space;  a : z.1 ∉ S;  b : z.2 ∉ S  ⊢ ∀ᶠ (n : ℕ) in atTop, χ n z.1 * χ n z.2 = 1
      filter_upwards [c.one _ a, c.one _ b] with n a b; /-> n : ℕ;  a : χ n z.1 = 1;  b : χ n z.2 = 1 -/ simp [a, b]
  let G (n) := Matrix.toBilin' (Matrix.of fun p q => ∫ x, u n p x * u n q x)
  have hG (n x y) : G n x y = ∑ p, ∑ q, x p * (∫ x, u n p x * u n q x) * y q := Matrix.toBilin'_apply _ _ _
  have two {x y : ℕ → ι → ℝ} {p q : ι} {F : ι → ι → ℕ → ℝ} {f : ι → ι → ℝ} (h : ∀ p q, Tendsto (F p q) atTop (𝓝 (f p q))) (a : Tendsto x atTop (𝓝 (Pi.single p 1))) (b : Tendsto y atTop (𝓝 (Pi.single q 1))) :
      Tendsto (fun n => ∑ i, ∑ j, x n i * F i j n * y n j) atTop (𝓝 (f p q)) := by
    simpa [Pi.single_apply] using tendsto_finset_sum univ fun i _ => tendsto_finset_sum univ fun j _ => ((tendsto_pi_nhds.1 a i).mul (h i j)).mul (tendsto_pi_nhds.1 b j)
  obtain ⟨X, t, e⟩ := gs_lim G (fun n x y => by rw [hG, hG, sum_comm]; simp only [mul_comm, mul_left_comm, mul_assoc]) (fun a b => by simpa only [hG, o] using two l0 a b) univ
  --> X : ι → ℕ → ι → ℝ;  t : ∀ (p : ι), Tendsto (X p) atTop (𝓝 (Pi.single p 1))
  --> e : ∀ᶠ (n : ℕ) in atTop, ∀ p ∈ univ, ∀ q ∈ univ, ((G n) (X p n)) (X q n) = if p = q then 1 else 0
  have Tb (n p) : Test fun x => ∑ a, X p n a * u n a x := by
    convert ((c.van n).mul (f := fun x => ∑ a, X p n a * φ a x) fun x h => ContDiffAt.sum fun a _ => contDiffAt_const.mul ((hS x h).1 a).1).1 using 2
    --> x✝ : Space  ⊢ ∑ a, X p n a * u n a x✝ = χ n x✝ * ∑ a, X p n a * φ a x✝
    simp only [hu, mul_sum, mul_left_comm]
  refine ⟨fun n p x => ∑ a, X p n a * u n a x, Tb, e.mono fun n h p q => ?_, fun p q => ?_, fun p q r s => ?_⟩
  --> n : ℕ;  h : ∀ p ∈ univ, ∀ q ∈ univ, ((G n) (X p n)) (X q n) = if p = q then 1 else 0;  p q : ι
  --> ⊢ ∫ (x : Space), (fun n p x => ∑ a, X p n a * u n a x) n p x * (fun n p x => ∑ a, X p n a * u n a x) n q x = if p = q then 1 else 0
  · rw [← h p (mem_univ _) q (mem_univ _), hG]
    --> ⊢ … = ∑ p_1, ∑ q_1, (X p n p_1 * ∫ (x : Space), u n p_1 x * u n q_1 x) * X q n q_1
    refine ((HI.univ fun a => HI.univ fun b => (HI.of ((test_dom (T n a)).up.ip (test_dom (T n b)).up)).smul (X p n a * X q n b)).congr (fun x => ?_) ?_).2
    --> x : Space  ⊢ … = ∑ i, ∑ i_1, X p n i * X q n i_1 * (u n i x * u n i_1 x)
    · rw [sum_mul_sum]; /-> ⊢ ∑ i, ∑ j, X p n i * u n i x * (X q n j * u n j x) = ∑ i, ∑ i_1, X p n i * X q n i_1 * (u n i x * u n i_1 x) -/ exact sum_congr rfl fun _ _ => sum_congr rfl fun _ _ => by ring
    --> ⊢ … = ∑ i, ∑ i_1, X p n i * X q n i_1 * ∫ (x : Space), u n i x * u n i_1 x
    · exact sum_congr rfl fun _ _ => sum_congr rfl fun _ _ => by ring
  --> p q : ι
  --> ⊢ Tendsto (fun n => form₁ V0 ((fun n p x => ∑ a, X p n a * u n a x) n p) ((fun n p x => ∑ a, X p n a * u n a x) n q)) atTop …
  · exact (two l1 (t p) (t q)).congr fun n => (form₁_sum_sum wV0 _ _ _ _ (fun a _ => (T n a).trial) fun a _ => (T n a).trial).symm
  --> p q r s : ι
  --> ⊢ Tendsto (fun n => cou ((fun n p x => ∑ a, X p n a * u n a x) n p) ((fun n p x => ∑ a, X p n a * u n a x) n q) ((fun n p x => ∑ a, X p n a * u n a x) n r) ((fun n p x => ∑ a, X p n a * u n a x) n s)) atTop (𝓝 (cou (φ p) (φ q) (φ r) (φ s)))
  · have k (p a) := tendsto_pi_nhds.1 (t p) a
    --> k : ∀ (p a : ι), Tendsto (fun i => X p i a) atTop (𝓝 (Pi.single p 1 a))
    have := tendsto_finset_sum univ fun a _ => (k p a).mul <| tendsto_finset_sum univ fun b _ => (k q b).mul <| tendsto_finset_sum univ fun c _ => (k r c).mul <|
      tendsto_finset_sum univ fun d _ => (k s d).mul (l2 a b c d)
    --> this : Tendsto (fun b => ∑ c, X p b c * ∑ c_1, X q b c_1 * ∑ c_2, X r b c_2 * ∑ c_3, X s b c_3 * cou (u b c) (u b c_1) (u b c_2) (u b c_3)) atTop (𝓝 (∑ c, Pi.single p 1 c * ∑ c_1, Pi.single q 1 c_1 * ∑ c_2, Pi.single r 1 c_2 * ∑ c_3, Pi.single s 1 c_3 * cou (φ c) (φ c_1) (φ c_2) (φ c_3)))
    simp only [Pi.single_apply, ite_mul, one_mul, zero_mul, sum_ite_eq', mem_univ, if_true] at this
    --> this : Tendsto … atTop (𝓝 (cou (φ p) (φ q) (φ r) (φ s)))
    refine this.congr fun n => Eq.symm ?_
    --> n : ℕ
    --> ⊢ … = ∑ c, X p n c * ∑ c_1, X q n c_1 * ∑ c_2, X r n c_2 * ∑ c_3, X s n c_3 * cou (u n c) (u n c_1) (u n c_2) (u n c_3)
    have m (a) := test_dom (T n a)
    --> m : ∀ (a : ι), Dom m0 (u n a)
    refine ((HI.univ fun a => (HI.univ fun b => (HI.univ fun c => (HI.univ fun d => (cou_int (m a) (m b) (m c) (m d)).smul (X s n d)).smul (X r n c)).smul (X q n b)).smul (X p n a)).congr (fun z => ?_) rfl).2
    --> z : Space × Space
    --> ⊢ ‖z.1 - z.2‖⁻¹ * (… n p z.1 * … n q z.2 * (… n r z.1 * … n s z.2)) = ∑ i, X p n i * ∑ i_1, X q n i_1 * ∑ i_2, X r n i_2 * ∑ i_3, X s n i_3 * (‖z.1 - z.2‖⁻¹ * (u n i z.1 * u n i_1 z.2 * (u n i_2 z.1 * u n i_3 z.2)))
    trans ∑ a, ∑ b, ∑ c, ∑ d, ‖z.1 - z.2‖⁻¹ * (X p n a * u n a z.1 * (X q n b * u n b z.2) * (X r n c * u n c z.1 * (X s n d * u n d z.2)))
    --> ⊢ … = ∑ a, ∑ b, ∑ c, ∑ d, ‖z.1 - z.2‖⁻¹ * (X p n a * u n a z.1 * (X q n b * u n b z.2) * (X r n c * u n c z.1 * (X s n d * u n d z.2)))
    · simp only [← mul_sum, ← sum_mul]
    --> ⊢ ∑ a, ∑ b, ∑ c, ∑ d, ‖z.1 - z.2‖⁻¹ * (X p n a * u n a z.1 * (X q n b * u n b z.2) * (X r n c * u n c z.1 * (X s n d * u n d z.2))) = …
    · simp only [mul_sum]; iterate 4 refine sum_congr rfl fun _ _ => ?_
      --> x✝⁶ : x✝⁷ ∈ univ;  x✝⁴ : x✝⁵ ∈ univ;  x✝² : x✝³ ∈ univ;  x✝ : x✝¹ ∈ univ
      --> ⊢ ‖z.1 - z.2‖⁻¹ * (X p n x✝⁷ * u n x✝⁷ z.1 * (X q n x✝⁵ * u n x✝⁵ z.2) * (X r n x✝³ * u n x✝³ z.1 * (X s n x✝¹ * u n x✝¹ z.2))) = X p n x✝⁷ * (X q n x✝⁵ * (X r n x✝³ * (X s n x✝¹ * (‖z.1 - z.2‖⁻¹ * (u n x✝⁷ z.1 * u n x✝⁵ z.2 * (u n x✝³ z.1 * u n x✝¹ z.2))))))
      ring
def h1 (E : ℝ) {ι : Type} (φ g : ι → Space → ℝ) (p r : ι) : ℝ := (∫ x, g r x * φ p x) - (18 + E / 12) * ∫ x, φ p x * φ r x
def Wf (E : ℝ) {ι : Type} (φ g : ι → Space → ℝ) (p q r s : ι) : ℝ := cou (φ p) (φ q) (φ r) (φ s) / 2 + (h1 E φ g p r * (∫ x, φ q x * φ s x) + (∫ x, φ p x * φ r x) * h1 E φ g q s) / 22
lemma Wf_sym (E : ℝ) {ι : Type} {φ g : ι → Space → ℝ} (D : ∀ p, Dm (φ p) (g p)) (p q r s) : Wf E φ g p q r s = Wf E φ g r s p q ∧ Wf E φ g p q r s = Wf E φ g q p s r := by
  constructor
  --> ⊢ Wf E φ g p q r s = Wf E φ g r s p q
  · simp only [Wf, h1, cou, (D r).symm (D p), (D s).symm (D q)]; simp only [mul_comm]
  --> ⊢ Wf E φ g p q r s = Wf E φ g q p s r
  · have : cou (φ p) (φ q) (φ r) (φ s) = cou (φ q) (φ p) (φ s) (φ r) := by
      unfold cou; rw [Measure.volume_eq_prod, ← integral_prod_swap]; congr 1; ext z; simp only [Prod.swap]; rw [norm_sub_rev]; /-> z : Space × Space  ⊢ ‖z.1 - z.2‖⁻¹ * (φ p z.2 * φ q z.1 * (φ r z.2 * φ s z.1)) = ‖z.1 - z.2‖⁻¹ * (φ q z.1 * φ p z.2 * (φ s z.1 * φ r z.2)) -/ ring
    simp only [Wf, this]; /-> ⊢ cou (φ q) (φ p) (φ s) (φ r) / 2 + ((h1 E φ g p r * ∫ (x : Space), φ q x * φ s x) + (∫ (x : Space), φ p x * φ r x) * h1 E φ g q s) / 22 = cou (φ q) (φ p) (φ s) (φ r) / 2 + ((h1 E φ g q s * ∫ (x : Space), φ p x * φ r x) + (∫ (x : Space), φ q x * φ s x) * h1 E φ g p r) / 22 -/ ring
abbrev PV := ℕ → ℕ → Vec
def Qf (n : ℕ) (W : ℕ → ℕ → ℕ → ℕ → ℝ) (X Y : PV) : ℝ := ∑ p ∈ range n, ∑ q ∈ range n, ∑ r ∈ range n, ∑ s ∈ range n, W p q r s *
  ∑ σ ∈ range 2, ∑ τ ∈ range 2, dot (2 * n) (X (2 * p + σ) (2 * q + τ)) (Y (2 * r + σ) (2 * s + τ))
def D2 (v : Vec) : PV := fun p q => ann q (ann p v)
lemma sum_spin (n : ℕ) (f : ℕ → ℝ) : ∑ p ∈ range (2 * n), f p = ∑ p ∈ range n, ∑ σ ∈ range 2, f (2 * p + σ) := …  -- left out, as it's much like another proof
lemma upper_abs (n : ℕ) (E : ℝ) {φ g : ℕ → Space → ℝ} (D : ∀ p, Dm (φ p) (g p)) (o : ∀ p < n, ∀ q < n, ∫ x, φ p x * φ q x = if p = q then 1 else 0)
    {v : Vec} (hv : v ∈ CI.sector (2 * n) (· % 2) 6 6) (h : Qf n (Wf E φ g) (D2 v) (D2 v) < 0) : quantity < E := by
  obtain ⟨b, T, on, l1, l2⟩ := approx (ι := Fin n) (fun p => D p) fun p q => by simp only [o p p.2 q q.2, Fin.ext_iff]
  --> b : ℕ → Fin n → Space → ℝ;  T : ∀ (n_1 : ℕ) (p : Fin n), Test (b n_1 p)
  --> on : ∀ᶠ (n_1 : ℕ) in atTop, ∀ (p q : Fin n), ∫ (x : Space), b n_1 p x * b n_1 q x = if p = q then 1 else 0
  --> l1 : ∀ (p q : Fin n), Tendsto (fun n => form₁ V0 (b n p) (b n q)) atTop (𝓝 ((∫ (x : Space), g (↑q) x * φ (↑p) x) - 18 * ∫ (x : Space), φ (↑p) x * φ (↑q) x))
  --> l2 : ∀ (p q r s : Fin n), Tendsto (fun n => cou (b n p) (b n q) (b n r) (b n s)) atTop (𝓝 (cou (φ ↑p) (φ ↑q) (φ ↑r) (φ ↑s)))
  have num : ∑ p ∈ range (2 * n), cre p (ann p v) = (12 : ℝ) • v := by
    ext A; rw [Finset.sum_apply]
    --> A : Finset ℕ  ⊢ ∑ c ∈ range (2 * n), (cre c) ((ann c) v) A = (12 • v) A
    have (p : ℕ) : cre p (ann p v) A = if p ∈ A then v A else 0 := by
      rw [CI.cre_apply, CI.ann_apply]; split_ifs with a c
      --> a : p ∈ A;  c : p ∈ A.erase p  ⊢ CI.phase p A * 0 = v A
      · simp at c
      --> a : p ∈ A;  c : p ∉ A.erase p
      --> ⊢ CI.phase p A * (CI.phase p (A.erase p) * v (insert p (A.erase p))) = v A
      · rw [insert_erase a, ← mul_assoc, CI.phase, CI.phase, prod_erase _ (by simp), ← CI.phase, CI.phase_mul_self, one_mul]
      --> a : p ∉ A  ⊢ 0 = 0
      · rfl
    by_cases z : v A = 0
    --> z : v A = 0
    · simp [this, z]
    --> z : ¬v A = 0
    · obtain ⟨a, c, _⟩ := CI.mem_sector.1 hv A z; /-> a : A ⊆ range (2 * n);  c : #A = 6 + 6;  right✝ : #({p ∈ A | p % 2 = 0}) = 6 ∧ #({p ∈ A | p % 2 = 1}) = 6 -/ simp [this, inter_eq_right.2 a, c]
  have con (p r) : ∑ q ∈ range (2 * n), dot (2 * n) (ann q (ann p v)) (ann q (ann r v)) = 11 * dot (2 * n) (ann p v) (ann r v) ∨ ¬ p < 2 * n := by
    by_cases hp : p < 2 * n; swap; /-> hp : ¬p < 2 * n -/ · exact .inr hp
    --> hp : p < 2 * n
    have := congrArg (fun w => dot (2 * n) (ann p w) (ann r v)) num
    --> this : ((dot (2 * n)) ((ann p) (∑ p ∈ range (2 * n), (cre p) ((ann p) v)))) ((ann r) v) = ((dot (2 * n)) ((ann p) (12 • v))) ((ann r) v)
    simp only [map_sum (ann p), ann_cre, sum_sub_distrib, sum_ite_eq, mem_range, hp, if_true, ann_ann p _ v] at this
    --> this : ((dot (2 * n)) ((ann p) v - ∑ x ∈ range (2 * n), (cre x) (-(ann x) ((ann p) v)))) ((ann r) v) = …
    simp only [map_sub, map_sum, map_neg, map_smul, LinearMap.sub_apply, LinearMap.sum_apply, LinearMap.neg_apply, LinearMap.smul_apply, smul_eq_mul, sum_neg_distrib] at this
    --> this : ((dot (2 * n)) ((ann p) v)) ((ann r) v) - -∑ d ∈ range (2 * n), ((dot (2 * n)) ((cre d) ((ann d) ((ann p) v)))) ((ann r) v) = 12 * ((dot (2 * n)) ((ann p) v)) ((ann r) v)
    rw [sum_congr rfl fun q hq => dot_cre (mem_range.1 hq) _ _] at this; left; /-> this : … - -∑ q ∈ range (2 * n), ((dot (2 * n)) ((ann q) ((ann p) v))) ((ann q) ((ann r) v)) = …  ⊢ ∑ q ∈ range (2 * n), ((dot (2 * n)) ((ann q) ((ann p) v))) ((ann q) ((ann r) v)) = 11 * ((dot (2 * n)) ((ann p) v)) ((ann r) v) -/ linarith
  let γ (p r : ℕ) := ∑ σ ∈ range 2, dot (2 * n) (ann (2 * p + σ) v) (ann (2 * r + σ) v)
  obtain ⟨Γ, hΓ⟩ : ∃ Γ : ℕ → ℕ → ℕ → ℕ → ℝ, ∀ p q r s, ∑ σ ∈ range 2, ∑ τ ∈ range 2, dot (2 * n) (D2 v (2 * p + σ) (2 * q + τ)) (D2 v (2 * r + σ) (2 * s + τ)) = Γ p q r s := ⟨_, fun _ _ _ _ => rfl⟩
  have c1 (p r : Fin n) : ∑ q : Fin n, Γ p q r q = 11 * γ p r := by
    rw [← sum_range fun q => Γ p q r q]; simp only [← hΓ, γ]; rw [sum_comm, mul_sum]
    --> ⊢ ∑ y ∈ range 2, ∑ x ∈ range n, ∑ τ ∈ range 2, ((dot (2 * n)) (D2 v (2 * ↑p + y) (2 * x + τ))) (D2 v (2 * ↑r + y) (2 * x + τ)) = ∑ i ∈ range 2, 11 * ((dot (2 * n)) ((ann (2 * ↑p + i)) v)) ((ann (2 * ↑r + i)) v)
    exact sum_congr rfl fun σ s => by rw [← (con _ _).resolve_right (by have := mem_range.1 s; omega), sum_spin]; /-> σ : ℕ;  s : σ ∈ range 2  ⊢ ∑ x ∈ range n, ∑ τ ∈ range 2, ((dot (2 * n)) (D2 v (2 * ↑p + σ) (2 * x + τ))) (D2 v (2 * ↑r + σ) (2 * x + τ)) = ∑ p_1 ∈ range n, ∑ σ_1 ∈ range 2, ((dot (2 * n)) ((ann (2 * p_1 + σ_1)) ((ann (2 * ↑p + σ)) v))) ((ann (2 * p_1 + σ_1)) ((ann (2 * ↑r + σ)) v)) -/ rfl
  have c2 (p q r s) : Γ p q r s = Γ q p s r := by
    simp only [← hΓ, D2]; rw [sum_comm]; refine sum_congr rfl fun _ _ => sum_congr rfl fun _ _ => ?_
    --> x✝² : x✝³ ∈ range 2;  x✝ : x✝¹ ∈ range 2
    --> ⊢ ((dot (2 * n)) ((ann (2 * q + x✝³)) ((ann (2 * p + x✝¹)) v))) ((ann (2 * s + x✝³)) ((ann (2 * r + x✝¹)) v)) = ((dot (2 * n)) ((ann (2 * p + x✝¹)) ((ann (2 * q + x✝³)) v))) ((ann (2 * r + x✝¹)) ((ann (2 * s + x✝³)) v))
    rw [ann_ann, ann_ann (2 * s + _)]; /-> ⊢ ((dot (2 * n)) (-(ann (2 * p + x✝¹)) ((ann (2 * q + x✝³)) v))) (-(ann (2 * r + x✝¹)) ((ann (2 * s + x✝³)) v)) = … -/ simp
  have c0 : ∑ p : Fin n, γ p p = 12 * dot (2 * n) v v := by
    have := congrArg (fun w => dot (2 * n) w v) num
    --> this : ((dot (2 * n)) (∑ p ∈ range (2 * n), (cre p) ((ann p) v))) v = ((dot (2 * n)) (12 • v)) v
    simp only [map_sum, LinearMap.sum_apply, map_smul, LinearMap.smul_apply, smul_eq_mul] at this
    --> this : ∑ d ∈ range (2 * n), ((dot (2 * n)) ((cre d) ((ann d) v))) v = 12 * ((dot (2 * n)) v) v
    rwa [sum_congr rfl fun q hq => dot_cre (mem_range.1 hq) _ _, sum_spin, sum_range] at this
  let En (h : Fin n → Fin n → ℝ) (c : Fin n → Fin n → Fin n → Fin n → ℝ) := ∑ p, ∑ r, h p r * γ p r + (∑ p, ∑ q, ∑ r, ∑ s, c p q r s * Γ p q r s) / 2
  have lt : En (fun p q => (∫ x, g q x * φ p x) - 18 * ∫ x, φ p x * φ q x) (fun p q r s => cou (φ p) (φ q) (φ r) (φ s)) < E * dot (2 * n) v v := by
    have o' (p q : Fin n) : ∫ x, φ p x * φ q x = if p = q then 1 else 0 := by simp only [o p p.2 q q.2, Fin.ext_iff]
    have e (p q r s : Fin n) : Wf E φ g p q r s * Γ p q r s = cou (φ p) (φ q) (φ r) (φ s) * Γ p q r s / 2 +
        ((if q = s then h1 E φ g p r * Γ p q r s else 0) + if p = r then h1 E φ g q s * Γ q p s r else 0) / 22 := by
      rw [Wf, o', o', c2 q p]; /-> ⊢ (cou (φ ↑p) (φ ↑q) (φ ↑r) (φ ↑s) / 2 + ((h1 E φ g ↑p ↑r * if q = s then 1 else 0) + (if p = r then 1 else 0) * h1 E φ g ↑q ↑s) / 22) * Γ ↑p ↑q ↑r ↑s = … + (… + if p = r then h1 E φ g ↑q ↑s * Γ ↑p ↑q ↑r ↑s else 0) / 22 -/ split_ifs <;> ring
    have e1 (p r : Fin n) : h1 E φ g p r * (11 * γ p r) = 11 * (((∫ x, g r x * φ p x) - 18 * ∫ x, φ p x * φ r x) * γ p r) - 11 * E / 12 * if p = r then γ p r else 0 := by
      rw [h1, o']; /-> ⊢ (… - (18 + E / 12) * if p = r then 1 else 0) * (11 * γ ↑p ↑r) = 11 * (((∫ (x : Space), g (↑r) x * φ (↑p) x) - 18 * if p = r then 1 else 0) * γ ↑p ↑r) - … -/ split_ifs <;> ring
    have e2 (p : Fin n) : ∑ q : Fin n, ∑ r : Fin n, h1 E φ g p r * Γ p q r q = ∑ r : Fin n, h1 E φ g p r * (11 * γ p r) := by rw [sum_comm]; /-> ⊢ ∑ y, ∑ x, h1 E φ g ↑p ↑y * Γ ↑p ↑x ↑y ↑x = ∑ r, h1 E φ g ↑p ↑r * (11 * γ ↑p ↑r) -/ simp only [← mul_sum, c1]
    simp only [Qf, hΓ] at h
    --> h : ∑ x ∈ range n, ∑ x_1 ∈ range n, ∑ x_2 ∈ range n, ∑ x_3 ∈ range n, Wf E φ g x x_1 x_2 x_3 * Γ x x_1 x_2 x_3 < 0
    simp only [sum_range, e, sum_add_distrib, ← sum_div, sum_ite_irrel, sum_const_zero, sum_ite_eq, mem_univ, if_true] at h
    --> h : (∑ i, ∑ i_1, ∑ i_2, ∑ i_3, cou (φ ↑i) (φ ↑i_1) (φ ↑i_2) (φ ↑i_3) * Γ ↑i ↑i_1 ↑i_2 ↑i_3) / 2 + (∑ x, ∑ x_1, ∑ x_2, h1 E φ g ↑x ↑x_2 * Γ ↑x ↑x_1 ↑x_2 ↑x_1 + ∑ x, ∑ x_1, ∑ x_2, h1 E φ g ↑x_1 ↑x_2 * Γ ↑x_1 ↑x ↑x_2 ↑x) / 22 < 0
    rw [sum_comm (f := fun p q : Fin n => ∑ s : Fin n, h1 E φ g q s * Γ q p s p)] at h
    --> h : … + (… + ∑ y, ∑ x, ∑ s, h1 E φ g ↑y ↑s * Γ ↑y ↑x ↑s ↑x) / 22 < 0
    simp only [e2, e1, sum_sub_distrib, ← mul_sum, sum_ite_eq, mem_univ, if_true, c0] at h
    --> h : … + (11 * ∑ i, ∑ i_1, ((∫ (x : Space), g (↑i_1) x * φ (↑i) x) - 18 * ∫ (x : Space), φ (↑i) x * φ (↑i_1) x) * γ ↑i ↑i_1 - 11 * E / 12 * (12 * ((dot (2 * n)) v) v) + (11 * ∑ i, ∑ i_1, ((∫ (x : Space), g (↑i_1) x * φ (↑i) x) - 18 * ∫ (x : Space), φ (↑i) x * φ (↑i_1) x) * γ ↑i ↑i_1 - 11 * E / 12 * (12 * ((dot (2 * n)) v) v))) / 22 < 0
    simp only [En]; /-> ⊢ ∑ x, ∑ x_1, ((∫ (x_2 : Space), g (↑x_1) x_2 * φ (↑x) x_2) - 18 * ∫ (x_2 : Space), φ (↑x) x_2 * φ (↑x_1) x_2) * γ ↑x ↑x_1 + (∑ x, ∑ x_1, ∑ x_2, ∑ x_3, cou (φ ↑x) (φ ↑x_1) (φ ↑x_2) (φ ↑x_3) * Γ ↑x ↑x_1 ↑x_2 ↑x_3) / 2 < E * ((dot (2 * n)) v) v -/ linarith
  obtain ⟨k, on, lt⟩ := (on.and (((tendsto_finset_sum univ fun p _ => tendsto_finset_sum univ fun r _ => (l1 p r).mul_const (γ p r)).add
    ((tendsto_finset_sum univ fun p _ => tendsto_finset_sum univ fun q _ => tendsto_finset_sum univ fun r _ => tendsto_finset_sum univ fun s _ => (l2 p q r s).mul_const (Γ p q r s)).div_const 2)).eventually (gt_mem_nhds lt))).exists
  --> k : ℕ;  on : ∀ (p q : Fin n), ∫ (x : Space), b k p x * b k q x = if p = q then 1 else 0
  --> lt : ∑ c, ∑ c_1, form₁ V0 (b k c) (b k c_1) * γ ↑c ↑c_1 + (∑ c, ∑ c_1, ∑ c_2, ∑ c_3, cou (b k c) (b k c_1) (b k c_2) (b k c_3) * Γ ↑c ↑c_1 ↑c_2 ↑c_3) / 2 < E * ((dot (2 * n)) v) v
  obtain ⟨c, hc⟩ : ∃ c : ℕ → Space → ℝ, ∀ p : Fin n, b k p = c p := ⟨fun p => if h : p < n then b k ⟨p, h⟩ else 0, by simp⟩
  have T := T k; simp only [hc] at on lt T
  --> on : ∀ (p q : Fin n), ∫ (x : Space), c (↑p) x * c (↑q) x = if p = q then 1 else 0
  --> lt : ∑ x, ∑ x_1, form₁ V0 (c ↑x) (c ↑x_1) * γ ↑x ↑x_1 + (∑ x, ∑ x_1, ∑ x_2, ∑ x_3, cou (c ↑x) (c ↑x_1) (c ↑x_2) (c ↑x_3) * Γ ↑x ↑x_1 ↑x_2 ↑x_3) / 2 < E * ((dot (2 * n)) v) v
  --> T : ∀ (p : Fin n), Test (c ↑p)
  have so : CI.SpinOrbitals (2 * n) (· % 2) fun p => c (p / 2) := ⟨fun p hp => (T ⟨p / 2, by omega⟩).trial, fun p hp q hq e =>
    (on ⟨p / 2, by omega⟩ ⟨q / 2, by omega⟩).trans (if_congr (by simp only [Fin.mk.injEq] at e ⊢; omega) rfl rfl)⟩
  refine (regular_molecule 12 6 nuclei).groundEnergy_lt (φ := CI.wave 12 6 (2 * n) (· % 2) (fun p => c (p / 2)) v) ((smoothable_pauli 6).admits (CI.trial_wave so) CI.pauli_wave) ?_
  --> ⊢ (molecule 12 6 nuclei).energy (CI.wave 12 6 (2 * n) (fun x => x % 2) (fun p => c (p / 2)) v) < E * ∫ (x : Config 12), CI.wave 12 6 (2 * n) (fun x => x % 2) (fun p => c (p / 2)) v x ^ 2
  simp only [sq]; rw [CI.overlap_wave so rfl hv hv, ← form_self, CI.element_wave (elements_molecule 12 6 nuclei) so rfl hv hv]
  --> ⊢ CI.element (2 * n) (fun x => x % 2) (nuclearRepulsion nuclei) (fun p q => form₁ (fun y => -(List.map (fun n => n.1 / ‖y - n.2‖) nuclei).sum) (c (p / 2)) (c (q / 2))) (fun p q r s => ∫ (y : Space) (z : Space), (c (p / 2) * c (q / 2)) y * (c (r / 2) * c (s / 2)) z / ‖y - z‖) v v < E * ((dot (2 * n)) v) v
  refine lt_of_eq_of_lt ?_ lt
  --> ⊢ … = ∑ x, ∑ x_1, form₁ V0 (c ↑x) (c ↑x_1) * γ ↑x ↑x_1 + (∑ x, ∑ x_1, ∑ x_2, ∑ x_3, cou (c ↑x) (c ↑x_1) (c ↑x_2) (c ↑x_3) * Γ ↑x ↑x_1 ↑x_2 ↑x_3) / 2
  have e0 : nuclearRepulsion nuclei = 0 := by simp [nuclei, nuclearRepulsion]
  have e1 : (fun y : Space => -(nuclei.map fun n => n.1 / ‖y - n.2‖).sum) = V0 := by
    have : (!₂[0, 0, 0] : Space) = 0 := by ext i; /-> i : Fin 3  ⊢ !₂[0, 0, 0].ofLp i = WithLp.ofLp 0 i -/ fin_cases i <;> rfl
    ext y; /-> y : Space  ⊢ -(List.map (fun n => n.1 / ‖y - n.2‖) nuclei).sum = V0 y -/ simp [nuclei, V0, this, neg_div]
  have e2 (p q r s : Fin n) : ∫ y, ∫ z, (c p * c r) y * (c q * c s) z / ‖y - z‖ = cou (c p) (c q) (c r) (c s) := by
    have m (p) := test_dom (T p)
    --> m : ∀ (p : Fin n), Dom m0 (c ↑p)
    rw [cou, Measure.volume_eq_prod, integral_prod _ (cou_int (m p) (m q) (m r) (m s)).1]; congr 1; ext y; congr 1; ext z; simp only [Pi.mul_apply]; /-> y z : Space  ⊢ c (↑p) y * c (↑r) y * (c (↑q) z * c (↑s) z) / ‖y - z‖ = ‖y - z‖⁻¹ * (c (↑p) y * c (↑q) z * (c (↑r) y * c (↑s) z)) -/ ring
  have d0 (p : ℕ) : 2 * p / 2 = p ∧ (2 * p + 1) / 2 = p ∧ 2 * p % 2 = 0 ∧ (2 * p + 1) % 2 = 1 := by omega
  have s2 (f : ℕ → ℝ) : ∑ σ ∈ range 2, f σ = f 0 + f 1 := by simp [sum_range_succ]
  rw [CI.element, e0, e1, zero_mul, zero_add]; congr 1
  --> ⊢ ∑ p ∈ range (2 * n), ∑ q ∈ range (2 * n), (if p % 2 = q % 2 then form₁ V0 (c (p / 2)) (c (q / 2)) else 0) * ((dot (2 * n)) ((ann p) v)) ((ann q) v) = …
  · simp only [sum_spin, γ, s2, add_zero, d0, ← sum_add_distrib]; simp [sum_range, mul_add]
  --> ⊢ (∑ p ∈ range (2 * n), ∑ q ∈ range (2 * n), ∑ r ∈ range (2 * n), ∑ s ∈ range (2 * n), (if p % 2 = q % 2 ∧ r % 2 = s % 2 then … else 0) * ((dot (2 * n)) ((ann r) ((ann p) v))) ((ann s) ((ann q) v))) / 2 = …
  · congr 1; simp only [sum_spin, ← hΓ, D2, s2, add_zero, d0, ← sum_add_distrib]; simp only [sum_range, e2]
    refine sum_congr rfl fun p _ => ?_
    --> p : Fin n;  x✝ : p ∈ univ  ⊢ (long)
    rw [sum_comm]; iterate 3 refine sum_congr rfl fun _ _ => ?_
    --> x✝⁴ : x✝⁵ ∈ univ;  x✝² : x✝³ ∈ univ;  x✝ : x✝¹ ∈ univ  ⊢ (long)
    simp; ring
variable {M n : ℕ} {W : ℕ → ℕ → ℕ → ℕ → ℝ} {A A' : Vec} {B B' : ℕ → Vec} {C C' X Y : PV}
def mk (M : ℕ) (A : Vec) (B : ℕ → Vec) (C : PV) : Vec := A + ∑ p ∈ range M, cre p (B p) + (1 / 2 : ℝ) • ∑ p ∈ range M, ∑ q ∈ range M, cre p (cre q (C p q))
def In (v : Vec) := ∀ p, ¬ p < 18 → ann p v = 0
lemma In.an (h : In A) (r) : In (ann r A) := fun p hp => by rw [ann_ann, h p hp]; /-> ⊢ -(ann r) 0 = 0 -/ simp
structure Gd (A : Vec) (B : ℕ → Vec) (C : PV) : Prop where
  ia : In A
  ib p : In (B p)
  ic p q : In (C p q)
  zb : ∀ p < 18, B p = 0
  zc q : ∀ p < 18, C p q = 0
  sw p q : C p q = -C q p
lemma Gd.zd (h : Gd A B C) (p) : ∀ q < 18, C p q = 0 := fun q k => by rw [h.sw, h.zc p q k, neg_zero]
lemma Gd.an (h : Gd A B C) (r) : Gd (ann r A + B r) (fun z => C r z - ann r (B z)) fun z w => ann r (C z w) :=
  ⟨fun p k => by simp [h.ia.an r p k, h.ib r p k], fun z p k => by simp [(h.ib z).an r p k, h.ic r z p k], fun _ _ => (h.ic _ _).an r,
    fun p k => by simp [h.zb p k, h.zd r p k], fun q p k => by simp [h.zc q p k], fun p q => by simp [h.sw p q]⟩
lemma Gd.ann_mk (h : Gd A B C) {r} (k : r < M) : ann r (U.mk M A B C) = U.mk M (ann r A + B r) (fun z => C r z - ann r (B z)) fun z w => ann r (C z w) := by
  have e (p q) (v : Vec) : cre p (if r = q then v else 0) = if r = q then cre p v else 0 := by split_ifs <;> simp
  have : ∑ p ∈ range M, cre p (C p r) = -∑ p ∈ range M, cre p (C r p) := by rw [← sum_neg_distrib]; /-> ⊢ ∑ p ∈ range M, (cre p) (C p r) = ∑ x ∈ range M, -(cre x) (C r x) -/ exact sum_congr rfl fun p _ => by rw [h.sw, map_neg]
  simp only [U.mk, map_add, map_smul, map_sum, ann_cre, map_sub, e, sum_sub_distrib, sum_ite_irrel, sum_const_zero, sum_ite_eq, mem_range, k, if_true, this]; /-> ⊢ (ann r) A + (B r - ∑ x ∈ range M, (cre x) ((ann r) (B x))) + (1 / 2) • (∑ x ∈ range M, (cre x) (C r x) - (-∑ x ∈ range M, (cre x) (C r x) - ∑ x ∈ range M, ∑ x_1 ∈ range M, (cre x) ((cre x_1) ((ann r) (C x x_1))))) = (ann r) A + B r + (∑ x ∈ range M, (cre x) (C r x) - ∑ x ∈ range M, (cre x) ((ann r) (B x))) + (1 / 2) • ∑ x ∈ range M, ∑ x_1 ∈ range M, (cre x) ((cre x_1) ((ann r) (C x x_1))) -/ module
lemma dot_mk (w : Vec) : dot M (mk M A B C) w = dot M A w + ∑ p ∈ range M, dot M (B p) (ann p w) + 1 / 2 * ∑ p ∈ range M, ∑ q ∈ range M, dot M (C p q) (ann q (ann p w)) := by
  simp only [mk, sum_range, map_add, map_smul, map_sum, LinearMap.add_apply, LinearMap.smul_apply, LinearMap.sum_apply, smul_eq_mul, fun p : Fin M => dot_cre p.2]
lemma Gd.dot0 (h : Gd A B C) {u} (i : In u) : dot M u (U.mk M A B C) = dot M u A := by
  rw [CI.dot_comm, dot_mk, sum_eq_zero, sum_eq_zero fun p _ => sum_eq_zero fun q _ => ?_, CI.dot_comm]; /-> ⊢ ((dot M) u) A + 0 + 1 / 2 * 0 = ((dot M) u) A -/ · simp
  --> p : ℕ;  x✝¹ : p ∈ range M;  q : ℕ;  x✝ : q ∈ range M  ⊢ ((dot M) (C p q)) ((ann q) ((ann p) u)) = 0
  · by_cases k : p < 18; /-> k : p < 18 -/ exacts [by simp [h.zc q p k], by simp [i p k]]
  --> ⊢ ∀ x ∈ range M, ((dot M) (B x)) ((ann x) u) = 0
  · intro p _; by_cases k : p < 18; /-> p : ℕ;  a✝ : p ∈ range M;  k : p < 18  ⊢ ((dot M) (B p)) ((ann p) u) = 0 -/ exacts [by simp [h.zb p k], by simp [i p k]]
lemma Gd.dot2 (h : Gd A B C) (k : Gd A' B' C') : dot M (U.mk M A B C) (U.mk M A' B' C') = dot M A A' + ∑ p ∈ range M, dot M (B p) (B' p) + 1 / 2 * ∑ p ∈ range M, ∑ q ∈ range M, dot M (C p q) (C' p q) := by
  rw [dot_mk, k.dot0 h.ia]; congr 1 <;> congr 1 <;> refine sum_congr rfl fun p hp => ?_
  --> p : ℕ;  hp : p ∈ range M  ⊢ ((dot M) (B p)) ((ann p) (U.mk M A' B' C')) = ((dot M) (B p)) (B' p)
  · rw [k.ann_mk (mem_range.1 hp), (k.an p).dot0 (h.ib p)]; by_cases a : p < 18; /-> a : p < 18  ⊢ ((dot M) (B p)) ((ann p) A' + B' p) = ((dot M) (B p)) (B' p) -/ exacts [by simp [h.zb p a], by simp [k.ia p a]]
  --> p : ℕ;  hp : p ∈ range M
  --> ⊢ ∑ q ∈ range M, ((dot M) (C p q)) ((ann q) ((ann p) (U.mk M A' B' C'))) = …
  · refine sum_congr rfl fun q hq => ?_
    --> q : ℕ;  hq : q ∈ range M
    --> ⊢ ((dot M) (C p q)) ((ann q) ((ann p) (U.mk M A' B' C'))) = ((dot M) (C p q)) (C' p q)
    rw [k.ann_mk (mem_range.1 hp), (k.an p).ann_mk (mem_range.1 hq), ((k.an p).an q).dot0 (h.ic p q)]
    --> ⊢ ((dot M) (C p q)) ((ann q) ((ann p) A' + B' p) + (C' p q - (ann p) (B' q))) = ((dot M) (C p q)) (C' p q)
    by_cases a : q < 18; /-> a : q < 18 -/ · simp [h.zd p q a]
    --> a : ¬q < 18
    by_cases b : p < 18; /-> b : p < 18 -/ · simp [h.zc q p b]
    --> b : ¬p < 18
    simp [k.ia p b, k.ib p q a, k.ib q p b]
def F1 (B : ℕ → Vec) : PV := fun p q => ann q (B p)
def tp (X : PV) : PV := fun p q => X q p
def TT (n : ℕ) (W : ℕ → ℕ → ℕ → ℕ → ℝ) (A : Vec) (B : ℕ → Vec) := Qf n W (D2 A) (D2 A) + 4 * Qf n W (D2 A) (F1 B) + 2 * (Qf n W (F1 B) (F1 B) - Qf n W (tp (F1 B)) (F1 B))
lemma Gd.energy (h : Gd A B C) (w : ∀ p q r s, W p q r s = W r s p q ∧ W p q r s = W q p s r) : Qf n W (D2 (U.mk (2 * n) A B C)) (D2 (U.mk (2 * n) A B C)) =
    TT n W A B + Qf n W ((2 : ℝ) • D2 A + (4 : ℝ) • F1 B + C) C + ∑ z ∈ range (2 * n), TT n W (B z) (C z) + 1 / 2 * ∑ z ∈ range (2 * n), ∑ w ∈ range (2 * n), Qf n W (D2 (C z w)) (D2 (C z w)) := by
  have fl (X Y : PV) : Qf n W X Y = ∑ x : ((Fin n × Fin n) × Fin n × Fin n) × Fin 2 × Fin 2, W x.1.1.1 x.1.1.2 x.1.2.1 x.1.2.2 * dot (2 * n) (X (2 * x.1.1.1.1 + x.2.1.1) (2 * x.1.1.2.1 + x.2.2.1)) (Y (2 * x.1.2.1.1 + x.2.1.1) (2 * x.1.2.2.1 + x.2.2.1)) := by
    simp only [Qf, sum_range, Fintype.sum_prod_type, mul_sum]
  have cm (X Y) : Qf n W X Y = Qf n W Y X := by
    rw [fl, fl]; /-> ⊢ ∑ x, W ↑x.1.1.1 ↑x.1.1.2 ↑x.1.2.1 ↑x.1.2.2 * ((dot (2 * n)) (X (2 * ↑x.1.1.1 + ↑x.2.1) (2 * ↑x.1.1.2 + ↑x.2.2))) (Y (2 * ↑x.1.2.1 + ↑x.2.1) (2 * ↑x.1.2.2 + ↑x.2.2)) = ∑ x, W ↑x.1.1.1 ↑x.1.1.2 ↑x.1.2.1 ↑x.1.2.2 * ((dot (2 * n)) (Y (2 * ↑x.1.1.1 + ↑x.2.1) (2 * ↑x.1.1.2 + ↑x.2.2))) (X (2 * ↑x.1.2.1 + ↑x.2.1) (2 * ↑x.1.2.2 + ↑x.2.2)) -/ exact Fintype.sum_equiv ((Equiv.prodComm _ _).prodCongr (.refl _)) _ _ fun x => by rw [(w _ _ _ _).1, CI.dot_comm]; /-> x : ((Fin n × Fin n) × Fin n × Fin n) × Fin 2 × Fin 2  ⊢ (long) -/ rfl
  have tr (X Y) : Qf n W X (tp Y) = Qf n W (tp X) Y := by
    rw [fl, fl]; /-> ⊢ ∑ x, W ↑x.1.1.1 ↑x.1.1.2 ↑x.1.2.1 ↑x.1.2.2 * ((dot (2 * n)) (X (2 * ↑x.1.1.1 + ↑x.2.1) (2 * ↑x.1.1.2 + ↑x.2.2))) (tp Y (2 * ↑x.1.2.1 + ↑x.2.1) (2 * ↑x.1.2.2 + ↑x.2.2)) = ∑ x, W ↑x.1.1.1 ↑x.1.1.2 ↑x.1.2.1 ↑x.1.2.2 * ((dot (2 * n)) (tp X (2 * ↑x.1.1.1 + ↑x.2.1) (2 * ↑x.1.1.2 + ↑x.2.2))) (Y (2 * ↑x.1.2.1 + ↑x.2.1) (2 * ↑x.1.2.2 + ↑x.2.2)) -/ exact Fintype.sum_equiv (((Equiv.prodComm _ _).prodCongr (.prodComm _ _)).prodCongr (.prodComm _ _)) _ _ fun x => by rw [(w _ _ _ _).2]; rfl
  have ad (X Y Z) : Qf n W Z (X + Y) = Qf n W Z X + Qf n W Z Y := by simp only [fl, Pi.add_apply, map_add, mul_add, sum_add_distrib]
  have sm (c : ℝ) (X Z) : Qf n W Z (c • X) = c * Qf n W Z X := by simp only [fl, Pi.smul_apply, map_smul, mul_sum, smul_eq_mul, mul_left_comm]
  have ad' (X Y Z) : Qf n W (X + Y) Z = Qf n W X Z + Qf n W Y Z := by rw [cm, ad, cm, cm Z]
  have sm' (c : ℝ) (X Z) : Qf n W (c • X) Z = c * Qf n W X Z := by rw [cm, sm, cm]
  have as (X Y : PV) (k : ∀ p q, X p q = -X q p) : Qf n W X (tp Y) = -Qf n W X Y := by
    rw [tr, show tp X = (-1 : ℝ) • X by funext p q; simp [tp, k q p], sm']; /-> ⊢ -1 * Qf n W X Y = -Qf n W X Y -/ ring
  let U0 (A B) : PV := D2 A + F1 B + (-1 : ℝ) • tp (F1 B)
  have t (A B) : TT n W A B = Qf n W (U0 A B) (U0 A B) := by
    simp only [U0, TT, ad, ad', sm, sm']
    --> ⊢ Qf n W (D2 A) (D2 A) + 4 * Qf n W (D2 A) (F1 B) + 2 * (Qf n W (F1 B) (F1 B) - Qf n W (tp (F1 B)) (F1 B)) = Qf n W (D2 A) (D2 A) + Qf n W (F1 B) (D2 A) + -1 * Qf n W (tp (F1 B)) (D2 A) + (Qf n W (D2 A) (F1 B) + Qf n W (F1 B) (F1 B) + -1 * Qf n W (tp (F1 B)) (F1 B)) + (-1 * Qf n W (D2 A) (tp (F1 B)) + -1 * Qf n W (F1 B) (tp (F1 B)) + -1 * (-1 * Qf n W (tp (F1 B)) (tp (F1 B))))
    rw [cm (F1 B) (D2 A), cm (tp _) (D2 A), as (D2 A) _ fun p q => ann_ann _ _ _, tr, tr, show tp (tp (F1 B)) = F1 B from rfl]; /-> ⊢ … = Qf n W (D2 A) (D2 A) + Qf n W (D2 A) (F1 B) + -1 * -Qf n W (D2 A) (F1 B) + … + (-1 * -Qf n W (D2 A) (F1 B) + -1 * Qf n W (tp (F1 B)) (F1 B) + -1 * (-1 * Qf n W (F1 B) (F1 B))) -/ ring
  have t0 : TT n W A B + Qf n W ((2 : ℝ) • D2 A + (4 : ℝ) • F1 B + C) C = Qf n W (U0 A B + C) (U0 A B + C) := by
    rw [ad (U0 A B), ad' (U0 A B), ad' (U0 A B), ← t, cm (U0 A B)]; simp only [U0, ad, ad', sm, sm', as C _ h.sw, cm (D2 A) C, cm (F1 B) C]; /-> ⊢ TT n W A B + (2 * Qf n W C (D2 A) + 4 * Qf n W C (F1 B) + Qf n W C C) = TT n W A B + (Qf n W C (D2 A) + Qf n W C (F1 B) + -1 * -Qf n W C (F1 B)) + (Qf n W C (D2 A) + Qf n W C (F1 B) + -1 * -Qf n W C (F1 B) + Qf n W C C) -/ ring
  rw [t0]; simp only [t, fl]; simp only [sum_comm (s := range (2 * n)) (t := univ)]; rw [mul_sum, ← sum_add_distrib, ← sum_add_distrib]
  refine sum_congr rfl fun ⟨⟨⟨p, q⟩, r, s⟩, σ, τ⟩ _ => ?_
  --> x✝¹ : ((Fin n × Fin n) × Fin n × Fin n) × Fin 2 × Fin 2;  p q r s : Fin n;  σ τ : Fin 2
  --> x✝ : (((p, q), r, s), σ, τ) ∈ univ  ⊢ (long)
  have b (p : Fin n) (σ : Fin 2) : 2 * p.1 + σ.1 < 2 * n := by omega
  have e0 (p q) : (U0 A B + C) p q = ann q (ann p A + B p) + (C p q - ann p (B q)) := by simp only [U0, D2, F1, tp, Pi.add_apply, Pi.smul_apply, map_add]; /-> ⊢ (ann q) ((ann p) A) + (ann q) (B p) + -1 • (ann p) (B q) + C p q = (ann q) ((ann p) A) + (ann q) (B p) + (C p q - (ann p) (B q)) -/ module
  have e1 (p q z) : U0 (B z) (C z) p q = ann p (C q z) - ann q (C p z - ann p (B z)) := by
    rw [h.sw q, h.sw p]; simp only [U0, D2, F1, tp, Pi.add_apply, Pi.smul_apply, map_sub, map_neg]; /-> ⊢ (ann q) ((ann p) (B z)) + (ann q) (C z p) + -1 • (ann p) (C z q) = -(ann p) (C z q) - (-(ann q) (C z p) - (ann q) ((ann p) (B z))) -/ module
  simp only [e0, e1, ← mul_sum]; simp only [D2]
  rw [h.ann_mk (b _ _), h.ann_mk (b _ _), (h.an _).ann_mk (b _ _), (h.an _).ann_mk (b _ _), ((h.an _).an _).dot2 ((h.an _).an _)]; ring
def Sc (M : ℕ) (f : ℕ → ℕ) : Submodule ℝ Vec := .pi {A | A ⊆ range M ∧ ∀ σ < 2, #{p ∈ A | p % 2 = σ} + f σ = 6}ᶜ fun _ => ⊥
lemma mem_Sc {f} : A ∈ Sc M f ↔ ∀ S, A S ≠ 0 → S ⊆ range M ∧ ∀ σ < 2, #{p ∈ S | p % 2 = σ} + f σ = 6 := by
  simp only [Sc, Submodule.mem_pi, Set.mem_compl_iff, Set.mem_setOf_eq, Submodule.mem_bot]; /-> ⊢ (∀ (i : Finset ℕ), ¬(i ⊆ range M ∧ ∀ σ < 2, #({p ∈ i | p % 2 = σ}) + f σ = 6) → A i = 0) ↔ … -/ exact forall_congr' fun _ => not_imp_comm
lemma Sc_cre {f : ℕ → ℕ} {p} (hp : p < M) (h : A ∈ Sc M fun σ => f σ + if p % 2 = σ then 1 else 0) : cre p A ∈ Sc M f := by
  rw [mem_Sc] at *; intro S n; rw [CI.cre_apply] at n; split_ifs at n with k; swap; /-> h : ∀ (S : Finset ℕ), A S ≠ 0 → S ⊆ range M ∧ ∀ σ < 2, #({p ∈ S | p % 2 = σ}) + (f σ + if p % 2 = σ then 1 else 0) = 6;  S : Finset ℕ;  k : p ∉ S;  n : 0 ≠ 0  ⊢ S ⊆ range M ∧ ∀ σ < 2, #({p ∈ S | p % 2 = σ}) + f σ = 6 -/ · exact absurd rfl n
  --> h : ∀ (S : Finset ℕ), A S ≠ 0 → S ⊆ range M ∧ ∀ σ < 2, #({p ∈ S | p % 2 = σ}) + (f σ + if p % 2 = σ then 1 else 0) = 6
  --> S : Finset ℕ;  k : p ∈ S;  n : CI.phase p S * A (S.erase p) ≠ 0
  --> ⊢ S ⊆ range M ∧ ∀ σ < 2, #({p ∈ S | p % 2 = σ}) + f σ = 6
  obtain ⟨a, b⟩ := h _ (right_ne_zero_of_mul n); rw [← insert_erase k]
  --> a : S.erase p ⊆ range M
  --> b : ∀ σ < 2, #({p ∈ S.erase p | p % 2 = σ}) + (f σ + if p % 2 = σ then 1 else 0) = 6
  --> ⊢ insert p (S.erase p) ⊆ range M ∧ ∀ σ < 2, #({p ∈ insert p (S.erase p) | p % 2 = σ}) + f σ = 6
  refine ⟨insert_subset (mem_range.2 hp) a, fun σ s => ?_⟩
  --> σ : ℕ;  s : σ < 2
  have := b σ s; rw [card_filter] at *; rw [sum_insert (by simp)]; /-> this : (∑ i ∈ S.erase p, if i % 2 = σ then 1 else 0) + (f σ + if p % 2 = σ then 1 else 0) = 6  ⊢ ((if p % 2 = σ then 1 else 0) + ∑ x ∈ S.erase p, if x % 2 = σ then 1 else 0) + f σ = 6 -/ omega
lemma mk_mem (a : A ∈ Sc M fun _ => 0) (b : ∀ p, B p ∈ Sc M fun σ => 0 + if p % 2 = σ then 1 else 0)
    (c : ∀ p q, C p q ∈ Sc M fun σ => 0 + (if p % 2 = σ then 1 else 0) + if q % 2 = σ then 1 else 0) : mk M A B C ∈ CI.sector M (· % 2) 6 6 := by
  have : mk M A B C ∈ Sc M fun _ => 0 := add_mem (add_mem a (sum_mem fun p h => Sc_cre (mem_range.1 h) (b p)))
    (Submodule.smul_mem _ _ (sum_mem fun p h => sum_mem fun q k => Sc_cre (mem_range.1 h) (Sc_cre (mem_range.1 k) (c p q))))
  --> this : mk M A B C ∈ Sc M fun x => 0
  refine CI.mem_sector.2 fun S n => ?_
  --> S : Finset ℕ;  n : mk M A B C S ≠ 0
  --> ⊢ S ⊆ range M ∧ #S = 6 + 6 ∧ #({p ∈ S | p % 2 = 0}) = 6 ∧ #({p ∈ S | p % 2 = 1}) = 6
  obtain ⟨x, y⟩ := mem_Sc.1 this S n
  --> x : S ⊆ range M;  y : ∀ σ < 2, #({p ∈ S | p % 2 = σ}) + 0 = 6
  have e := card_filter_add_card_filter_not (s := S) (fun p => p % 2 = 0)
  --> e : #({p ∈ S | p % 2 = 0}) + #({a ∈ S | ¬a % 2 = 0}) = #S
  simp only [Nat.mod_two_not_eq_zero] at e
  --> e : #({p ∈ S | p % 2 = 0}) + #({x ∈ S | x % 2 = 1}) = #S
  have := y 0; have := y 1; /-> this✝ : 0 < 2 → #({p ∈ S | p % 2 = 0}) + 0 = 6;  this : 1 < 2 → #({p ∈ S | p % 2 = 1}) + 0 = 6 -/ exact ⟨x, by omega, by omega, by omega⟩
end
end NI.U
end

-- Module Up
def Up.Facts : Prop :=
  (∀ «m» : ℕ, «m» < Numerics.«upMM» → (∀ «q» : ℕ, «q» < (18 : ℕ) → (((Numerics.«upFl» «m» «q») < Numerics.«upMM») ∧ (∀ «k» : ℕ, «k» < (18 : ℕ) → ((Numerics.«upBit» (Numerics.«upFl» «m» «q») «k») = (if («k» = «q») then ((1 : ℕ) - (Numerics.«upBit» «m» «k»)) else … (the rest restates the numerics in Lean)
section
namespace NI.U
open Finset MeasureTheory Real QM Numerics
open QM.CI (Vec ann cre dot ann_ann ann_cre dot_cre)
noncomputable section
def SM (m : ℕ) : Finset ℕ := {q ∈ range 18 | upBit m q = 1}
def vc (u : ℕ) : Vec := ∑ t ∈ range (upVN u), upVC u t • CI.basis (SM (upVM u t))
def opA : ℕ → Vec → Vec | 0, v => v | i + 1, v => ann i v
def opC : ℕ → Vec → Vec | 0, v => v | i + 1, v => cre i v
lemma opA0 (v) : opA 0 v = v := rfl
lemma opA1 (i v) : opA (i + 1) v = ann i v := rfl
lemma mem_SM {m q} : q ∈ SM m ↔ q < 18 ∧ upBit m q = 1 := by simp [SM]
lemma vc_in (u) : In (vc u) := fun p h => by simp [vc, CI.ann_basis, mem_SM, h]
lemma vc_B {p} (h : ¬ (18 ≤ p ∧ p < 2 * upZ)) : vc (upB p) = 0 := by rw [upB, if_neg h]; /-> ⊢ vc upV = 0 -/ simp [vc, upVN]
lemma In.op {A} (h : In A) (i) : In (opA i A) := by cases i; /-> ⊢ In (opA 0 A) -/ exacts [h, h.an _]
lemma ite_g {c : Prop} [Decidable c] {x y : ℝ} (e : c → x = y) (h : ¬ c → y = 0) : (if c then x else 0) = y := by split_ifs with k; /-> k : c  ⊢ x = y -/ exacts [e k, (h k).symm]
lemma gdl (w y : ℝ) [Decidable (0 < |w|)] : (if 0 < |w| then w * y else 0) = w * y := ite_g (fun _ => rfl) fun h => by rw [abs_pos, not_not] at h; /-> h : w = 0  ⊢ w * y = 0 -/ simp [h]
lemma gdr (w y : ℝ) [Decidable (0 < |w|)] : (if 0 < |w| then y * w else 0) = y * w := by rw [mul_comm, gdl]
lemma abs2 {n m : ℕ} {f : ℕ → ℕ → ℝ} (h : ¬ 0 < ∑ a ∈ range n, ∑ b ∈ range m, |f a b|) {a b} (ha : a ∈ range n) (hb : b ∈ range m) : f a b = 0 :=
  abs_nonpos_iff.1 (((single_le_sum (f := fun b => |f a b|) (fun _ _ => abs_nonneg _) hb).trans (single_le_sum (f := fun a => ∑ b ∈ range m, |f a b|) (fun _ _ => by positivity) ha)).trans (not_lt.1 h))
lemma upI_lt (p) : upI p < 2 * upL p + 1 := Nat.mod_lt _ (by omega)
def uM (p : ℕ) : ℤ := upI p - upL p
lemma uM_mem (p) : uM p ∈ ms (upL p) := by have := upI_lt p; rw [mem_ms, uM]; /-> this : upI p < 2 * upL p + 1  ⊢ -↑(upL p) ≤ ↑(upI p) - ↑(upL p) ∧ ↑(upI p) - ↑(upL p) ≤ ↑(upL p) -/ omega
def uF (p : ℕ) := orb (upL p) (uM p) (Ff 1 (upL p) (upN p))
def uHF (p : ℕ) := orb (upL p) (uM p) (Hr (upL p) (Ff 1 (upL p) (upN p)))
lemma uF_dm (p) : Dm (uF p) (uHF p) := orb_dm (d := baDeg 1) (Sp.mono (Ff_cl 1 _ _) (by omega)) _
lemma cg_tri {l k L} (h : ¬ tri l k L = 1) (i j M) : cgC l k L i j M = 0 := by rw [cgC, cgS, if_neg h, zero_mul]
lemma upCG_eq (p q) {L M} (h : M ∈ range (2 * L + 1)) : upCG p q L M = CG (upL p) (upL q) L (uM p) (uM q) (M - L) := cgC_eq (upI_lt p) (upI_lt q) (mem_range.1 h)
lemma upCG_sw (p q) {L M} (h : M ∈ range (2 * L + 1)) : upCG q p L M = sgn (upL p + upL q + L) * upCG p q L M := by
  rw [upCG_eq _ _ h, upCG_eq _ _ h, CG_swap, sgn_eq]; push_cast; /-> ⊢ sg (↑(upL p) + ↑(upL q) + ↑L) * CG (upL p) (upL q) L (uM p) (uM q) (↑M - ↑L) = sg (↑(upL p) + ↑(upL q) + ↑L) * CG (upL p) (upL q) L (uM p) (uM q) (↑M - ↑L) -/ rfl
lemma cg_orth (l k : ℕ) {L L' M N} (h : M ∈ range (2 * L + 1)) (h' : N ∈ range (2 * L' + 1)) (t : tri l k L' = 1) :
    ∑ i ∈ range (2 * l + 1), ∑ j ∈ range (2 * k + 1), cgC l k L i j M * cgC l k L' i j N = if L = L' ∧ M = N then 1 else 0 := by
  rw [mem_range] at h h'
  --> h : M < 2 * L + 1;  h' : N < 2 * L' + 1
  have := CG_orth l k (L := L) (L' := L') (M := M - L) (M' := N - L') (by rw [mem_ms]; omega) (by rw [mem_ms]; /-> ⊢ -↑L' ≤ ↑N - ↑L' ∧ ↑N - ↑L' ≤ ↑L' -/ omega)
  --> this : ∑ a ∈ ms l, ∑ b ∈ ms k, CG l k L a b (↑M - ↑L) * CG l k L' a b (↑N - ↑L') = if L = L' ∧ ↑M - ↑L = ↑N - ↑L' ∧ Tri l k L then 1 else 0
  simp only [sum_ms] at this; rw [tri_eq] at t
  --> t : Tri l k L'
  --> this : ∑ i ∈ range (2 * l + 1), ∑ i_1 ∈ range (2 * k + 1), CG l k L (↑i - ↑l) (↑i_1 - ↑k) (↑M - ↑L) * CG l k L' (↑i - ↑l) (↑i_1 - ↑k) (↑N - ↑L') = …
  refine Eq.trans (sum_congr rfl fun i hi => sum_congr rfl fun j hj => ?_) (this.trans (if_congr (by unfold Tri at *; omega) rfl rfl))
  --> i : ℕ;  hi : i ∈ range (2 * l + 1);  j : ℕ;  hj : j ∈ range (2 * k + 1)
  --> ⊢ cgC l k L i j M * cgC l k L' i j N = CG l k L (↑i - ↑l) (↑j - ↑k) (↑M - ↑L) * CG l k L' (↑i - ↑l) (↑j - ↑k) (↑N - ↑L')
  rw [mem_range] at hi hj; /-> hi : i < 2 * l + 1;  hj : j < 2 * k + 1  ⊢ cgC l k L i j M * cgC l k L' i j N = (fun i_1 => CG l k L (↑i - ↑l) (↑i_1 - ↑k) (↑M - ↑L) * CG l k L' (↑i - ↑l) (↑i_1 - ↑k) (↑N - ↑L')) j -/ rw [cgC_eq hi hj h, cgC_eq hi hj h']
lemma ang0_eq (a b c d k L) : cgAng0 a b c d k L = ang a b c d k L := by rw [← cgAng_eq]; /-> ⊢ cgAng0 a b c d k L = cgAng a b c d k L -/ simp [cgAng, cgAngB, cgAngS]
def W1 (l1 l2 a b l3 l4 c d : ℕ) : ℝ := if l1 = l3 ∧ l2 = l4 then ((if b = d then upH l1 a c else 0) + if a = c then upH l2 b d else 0) / 22 else 0
def W2 (L l1 l2 a b l3 l4 c d : ℕ) : ℝ := I2 3 0 l1 l2 l3 l4 L (Ff 1 l1 a) (Ff 1 l2 b) (Ff 1 l3 c) (Ff 1 l4 d)
lemma KK0 (l1 l2 l3 l4 L g h) : KK 3 0 l1 l2 l3 l4 L g h = ∑ k ∈ range (l2 + l4 + 1), ang l1 l2 l3 l4 k L * qKM 3 0 k g h := if_neg (by omega)
lemma upWr_eq (L l1 l2 a b l3 l4 c d) : upWr L l1 l2 a b l3 l4 c d = W2 L l1 l2 a b l3 l4 c d / 2 + W1 l1 l2 a b l3 l4 c d := by
  unfold upWr; refine congrArg₂ (· / 2 + ·) ?_ rfl
  --> ⊢ (if tri l3 l4 L = 1 ∧ tri l1 l2 L = 1 then ∑ k ∈ range (l2 + l4 + 1), if cgOk l2 l4 k = 1 ∧ cgOk l1 l3 k = 1 then upAn l1 l2 l3 l4 k L * ∑ g ∈ range (gsz 3), baF 3 1 l1 a g * baF 3 1 l3 c g * upPt k l2 b l4 d g else 0 else 0) = W2 L l1 l2 a b l3 l4 c d
  simp only [W2, I2, KK0, Ff_val, sum_mul]; rw [sum3c]
  --> ⊢ … = ∑ c_1 ∈ range (l2 + l4 + 1), ∑ a_1 ∈ range (gsz 3), ∑ b_1 ∈ range (gsz 3), ang l1 l2 l3 l4 c_1 L * qKM 3 0 c_1 a_1 b_1 * (baF 3 1 l1 a a_1 * baF 3 1 l3 c a_1 * (baF 3 1 l2 b b_1 * baF 3 1 l4 d b_1))
  refine ite_g (fun _ => sum_congr rfl fun k _ => ite_g (fun h => ?_) fun h => ?_) fun h => sum_eq_zero fun k _ => ?_
  --> x✝¹ : tri l3 l4 L = 1 ∧ tri l1 l2 L = 1;  k : ℕ;  x✝ : k ∈ range (l2 + l4 + 1)
  --> h : cgOk l2 l4 k = 1 ∧ cgOk l1 l3 k = 1
  --> ⊢ … = ∑ a_1 ∈ range (gsz 3), ∑ b_1 ∈ range (gsz 3), ang l1 l2 l3 l4 k L * qKM 3 0 k a_1 b_1 * …
  · simp only [upPt, upAn, ang0_eq, h.1, if_true, mul_sum]; /-> ⊢ ∑ x ∈ range (gsz 3), ∑ i ∈ range (gsz 3), ang l1 l2 l3 l4 k L * (baF 3 1 l1 a x * baF 3 1 l3 c x * (qKM 3 0 k x i * (baF 3 1 l2 b i * baF 3 1 l4 d i))) = … -/ sring
  --> x✝¹ : tri l3 l4 L = 1 ∧ tri l1 l2 L = 1;  k : ℕ;  x✝ : k ∈ range (l2 + l4 + 1)
  --> h : ¬(cgOk l2 l4 k = 1 ∧ cgOk l1 l3 k = 1)
  --> ⊢ ∑ a_1 ∈ range (gsz 3), ∑ b_1 ∈ range (gsz 3), ang l1 l2 l3 l4 k L * qKM 3 0 k a_1 b_1 * … = 0
  · rw [ang_zero (by simp only [cgOk_eq] at h; tauto)]; /-> ⊢ ∑ a_1 ∈ range (gsz 3), ∑ b_1 ∈ range (gsz 3), 0 * qKM 3 0 k a_1 b_1 * … = 0 -/ simp
  --> h : ¬(tri l3 l4 L = 1 ∧ tri l1 l2 L = 1);  k : ℕ;  x✝ : k ∈ range (l2 + l4 + 1)
  --> ⊢ ∑ a_1 ∈ range (gsz 3), ∑ b_1 ∈ range (gsz 3), ang l1 l2 l3 l4 k L * qKM 3 0 k a_1 b_1 * … = 0
  · rw [ang_zero (by simp only [tri_eq] at h; tauto)]; simp
def Js : Finset (Σ _ : ℕ, ℕ) := (range upK).sigma fun K => range (2 * upKL K + 1)
lemma Js_M {J} (h : J ∈ Js) : J.2 ∈ range (2 * upKL J.1 + 1) := (mem_sigma.1 h).2
def vB (p : ℕ) : Vec := vc (upB p)
def vC : PV := fun p q => ∑ J ∈ Js, upUm J.1 J.2 (p / 2) (q / 2) • vc (upC J.1 J.2 (p % 2) (q % 2))
lemma vC_in (p q) : In (vC p q) := fun r h => by simp [vC, vc_in _ r h]
variable (F : Up.Facts)
include F
lemma up_misc : 9 ≤ upZ ∧ upZ ≤ upO ∧ (∀ p < 9, upL p < 2 ∧ upL p + upN p < 3) ∧ (∀ l < cgA, upR ≤ baCnt 1 l) ∧ ∀ K < upK, upKL K < 3 := by
  simpa only [and_assoc] using F.2.2.2.2.2.2.2.2.1
lemma up_orb {p} (h : p < upO) : upL p < cgA ∧ upN p < upR ∧ upPos (upL p) (upN p) (upI p) = p := by
  simpa only [and_assoc] using F.2.2.2.2.2.2.1 p h
lemma up_pos {l a i} (hl : l ∈ range cgA) (ha : a ∈ range upR) (hi : i ∈ range (2 * l + 1)) : upPos l a i < upO ∧ upL (upPos l a i) = l ∧ upN (upPos l a i) = a ∧ upI (upPos l a i) = i := by
  simpa only [and_assoc] using F.2.2.2.2.2.2.2.1 l (mem_range.1 hl) a (mem_range.1 ha) i (mem_range.1 hi)
lemma up_look {u t} (h : t ∈ range (upVN u)) : upVM u t < upMM ∧ upDm (upIx (upVM u t)) = upVM u t :=
  F.2.2.1 u (by by_contra k; simp [upVN, k] at h) t (mem_range.1 h)
lemma SM_fl {m q} (hm : m < upMM) (hq : q < 18) (k) : k ∈ SM (upFl m q) ↔ if k = q then ¬ upBit m q = 1 else k ∈ SM m := by
  have := (F.1 m hm q hq).2 k
  --> this : k < 18 → upBit (upFl m q) k = if k = q then 1 - upBit m k else upBit m k
  have b : upBit m q < 2 := Nat.mod_lt _ two_pos
  clear F; simp only [mem_SM]; /-> ⊢ k < 18 ∧ upBit (upFl m q) k = 1 ↔ if k = q then ¬upBit m q = 1 else k < 18 ∧ upBit m k = 1 -/ grind
omit F in
lemma upPh_eq (m q) : upPh m q = CI.phase q (SM m) := by rw [upPh, CI.phase, SM, prod_filter]
lemma opA_val {v : Vec} {f : ℕ → ℝ} (hv : In v) (h : ∀ m < upMM, f m = v (SM m)) (i) :
    ∀ m < upMM, (if i = 0 then f m else if i - 1 < 18 ∧ ¬ upBit m (i - 1) = 1 then upPh m (i - 1) * f (upFl m (i - 1)) else 0) = opA i v (SM m) := by
  intro m hm; rcases i with _ | i; /-> m : ℕ;  hm : m < upMM  ⊢ (if 0 = 0 then f m else if 0 - 1 < 18 ∧ ¬upBit m (0 - 1) = 1 then upPh m (0 - 1) * f (upFl m (0 - 1)) else 0) = opA 0 v (SM m) -/ · exact h m hm
  --> m : ℕ;  hm : m < upMM
  --> ⊢ (if i + 1 = 0 then f m else if i + 1 - 1 < 18 ∧ ¬upBit m (i + 1 - 1) = 1 then upPh m (i + 1 - 1) * f (upFl m (i + 1 - 1)) else 0) = opA (i + 1) v (SM m)
  rw [if_neg (by omega), Nat.add_sub_cancel, opA1]
  --> ⊢ (if i < 18 ∧ ¬upBit m i = 1 then upPh m i * f (upFl m i) else 0) = (ann i) v (SM m)
  by_cases a : i < 18; swap; /-> a : ¬i < 18 -/ · simp [a, hv i a]
  --> a : i < 18
  by_cases b : upBit m i = 1; /-> b : upBit m i = 1 -/ · simp [CI.ann_apply, mem_SM, a, b]
  --> b : ¬upBit m i = 1
  have : SM (upFl m i) = insert i (SM m) := by ext k; rw [SM_fl F hm a]; /-> k : ℕ  ⊢ (if k = i then ¬upBit m i = 1 else k ∈ SM m) ↔ k ∈ insert i (SM m) -/ by_cases e : k = i <;> simp [e, b]
  simp [CI.ann_apply, mem_SM, a, b, upPh_eq, h _ (F.1 m hm i a).1, this]
lemma opC_val {v : Vec} {f : ℕ → ℝ} (h : ∀ m < upMM, f m = v (SM m)) (i) :
    ∀ m < upMM, (if i = 0 then f m else if i - 1 < 18 ∧ upBit m (i - 1) = 1 then upPh m (i - 1) * f (upFl m (i - 1)) else 0) = opC i v (SM m) := by
  intro m hm; rcases i with _ | i; /-> m : ℕ;  hm : m < upMM  ⊢ (if 0 = 0 then f m else if 0 - 1 < 18 ∧ upBit m (0 - 1) = 1 then upPh m (0 - 1) * f (upFl m (0 - 1)) else 0) = opC 0 v (SM m) -/ · exact h m hm
  --> m : ℕ;  hm : m < upMM
  --> ⊢ (if i + 1 = 0 then f m else if i + 1 - 1 < 18 ∧ upBit m (i + 1 - 1) = 1 then upPh m (i + 1 - 1) * f (upFl m (i + 1 - 1)) else 0) = opC (i + 1) v (SM m)
  rw [if_neg (by omega), Nat.add_sub_cancel, opC, CI.cre_apply]; simp only [mem_SM]
  --> ⊢ (if i < 18 ∧ upBit m i = 1 then upPh m i * f (upFl m i) else 0) = if i < 18 ∧ upBit m i = 1 then CI.phase i (SM m) * v ((SM m).erase i) else 0
  split_ifs with a; swap; /-> a : ¬(i < 18 ∧ upBit m i = 1)  ⊢ 0 = 0 -/ · rfl
  --> a : i < 18 ∧ upBit m i = 1  ⊢ upPh m i * f (upFl m i) = CI.phase i (SM m) * v ((SM m).erase i)
  have : SM (upFl m i) = (SM m).erase i := by ext k; rw [SM_fl F hm a.1]; /-> k : ℕ  ⊢ (if k = i then ¬upBit m i = 1 else k ∈ SM m) ↔ k ∈ (SM m).erase i -/ by_cases e : k = i <;> simp [e, a.2]
  rw [upPh_eq, h _ (F.1 m hm i a.1).1, this]
lemma v0_val (u) : ∀ m < upMM, upV0 u m = vc u (SM m) := fun m hm => by
  --> ⊢ upV0 u m = vc u (SM m)
  have inj (m) (h : m < upMM) : m = ∑ q ∈ SM m, 2 ^ q := by rw [SM, sum_filter]; /-> ⊢ m = ∑ a ∈ range 18, if upBit m a = 1 then 2 ^ a else 0 -/ exact F.2.1 m h
  have : vc u (SM m) = ∑ t ∈ range (upVN u), if upVM u t = m then upVC u t else 0 := by
    rw [vc, Finset.sum_apply]; refine sum_congr rfl fun t ht => ?_
    --> t : ℕ;  ht : t ∈ range (upVN u)
    --> ⊢ (upVC u t • CI.basis (SM (upVM u t))) (SM m) = if upVM u t = m then upVC u t else 0
    split_ifs with e; /-> e : upVM u t = m  ⊢ (upVC u t • CI.basis (SM (upVM u t))) (SM m) = upVC u t -/ · simp [e, CI.basis]
    --> e : ¬upVM u t = m  ⊢ (upVC u t • CI.basis (SM (upVM u t))) (SM m) = 0
    have : SM m ≠ SM (upVM u t) := fun k => e ((inj _ (up_look F ht).1).trans (k ▸ (inj m hm).symm))
    simp [CI.basis, this]
  rw [this]; /-> ⊢ upV0 u m = ∑ t ∈ range (upVN u), if upVM u t = m then upVC u t else 0 -/ exact ite_g (fun e => by rw [upCo, e]) fun e => by refine sum_eq_zero fun t ht => if_neg ?_; rintro rfl; /-> t : ℕ;  ht : t ∈ range (upVN u);  hm : upVM u t < upMM;  this : vc u (SM (upVM u t)) = ∑ t_1 ∈ range (upVN u), if upVM u t_1 = upVM u t then upVC u t_1 else 0;  e : ¬upDm (upIx (upVM u t)) = upVM u t  ⊢ False -/ exact e (up_look F ht).2
lemma dot_opC {v} (h : In v) (k w) : dot (2 * upO) (opC k w) v = dot (2 * upO) w (opA k v) := by
  rcases k with _ | k; /-> ⊢ ((dot (2 * upO)) (opC 0 w)) v = ((dot (2 * upO)) w) (opA 0 v) -/ · rfl
  --> ⊢ ((dot (2 * upO)) (opC (k + 1) w)) v = ((dot (2 * upO)) w) (opA (k + 1) v)
  by_cases a : k < 2 * upO; /-> a : k < 2 * upO -/ · exact dot_cre a _ _
  --> a : ¬k < 2 * upO
  obtain ⟨_, _, -⟩ := up_misc F
  --> left✝¹ : 9 ≤ upZ;  left✝ : upZ ≤ upO
  rw [opA1, h k (by omega), map_zero, CI.dot_apply]; refine sum_eq_zero fun S s => ?_
  --> S : Finset ℕ;  s : S ∈ (range (2 * upO)).powerset  ⊢ opC (k + 1) w S * v S = 0
  rw [opC, CI.cre_apply, if_neg fun e => a (mem_range.1 (mem_powerset.1 s e)), zero_mul]
lemma SM_sub (m) : SM m ⊆ range (2 * upO) := fun q h => by obtain ⟨_, _, -⟩ := up_misc F; have := (mem_SM.1 h).1; rw [mem_range]; /-> left✝¹ : 9 ≤ upZ;  left✝ : upZ ≤ upO;  this : q < 18  ⊢ q < 2 * upO -/ omega
lemma rd_eq (u i j v k l) : upRd u i j v k l = dot (2 * upO) (opA j (opA i (vc u))) (opA l (opA k (vc v))) := by
  have a : ∀ m < upMM, upV1 u i m = _ := opA_val F (vc_in u) (v0_val F u) i
  --> a : ∀ m < upMM, upV1 u i m = opA i (vc u) (SM m)
  have b : ∀ m < upMM, upV2 u i j m = _ := opA_val F ((vc_in u).op i) a j
  --> b : ∀ m < upMM, upV2 u i j m = opA j (opA i (vc u)) (SM m)
  have c : ∀ m < upMM, upV3 u i j l m = _ := opC_val F b l
  --> c : ∀ m < upMM, upV3 u i j l m = opC l (opA j (opA i (vc u))) (SM m)
  have d : ∀ m < upMM, upV4 u i j l k m = _ := opC_val F c k
  --> d : ∀ m < upMM, upV4 u i j l k m = opC k (opC l (opA j (opA i (vc u)))) (SM m)
  rw [← dot_opC F ((vc_in v).op k), ← dot_opC F (vc_in v), vc.eq_1 v, map_sum]
  --> ⊢ upRd u i j v k l = ∑ x ∈ range (upVN v), ((dot (2 * upO)) (opC k (opC l (opA j (opA i (vc u)))))) (upVC v x • CI.basis (SM (upVM v x)))
  refine sum_congr rfl fun t ht => ?_
  --> t : ℕ;  ht : t ∈ range (upVN v)
  --> ⊢ upVC v t * upV4 u i j l k (upVM v t) = … (upVC v t • CI.basis (SM (upVM v t)))
  rw [map_smul, CI.dot_comm, CI.dot_basis (SM_sub F _), d _ (up_look F ht).1, smul_eq_mul]
lemma vc_Sc {u f} (h : ∀ t < upVN u, ∀ s < 2, upCnt (upVM u t) s + f s = 6) : vc u ∈ Sc (2 * upO) f := by
  refine sum_mem fun t ht => Submodule.smul_mem _ _ (mem_Sc.2 fun S n => ?_)
  --> t : ℕ;  ht : t ∈ range (upVN u);  S : Finset ℕ;  n : CI.basis (SM (upVM u t)) S ≠ 0
  --> ⊢ S ⊆ range (2 * upO) ∧ ∀ σ < 2, #({p ∈ S | p % 2 = σ}) + f σ = 6
  obtain rfl : S = SM (upVM u t) := by by_contra k; /-> k : ¬S = SM (upVM u t)  ⊢ False -/ simp [CI.basis, k] at n
  --> ⊢ SM (upVM u t) ⊆ range (2 * upO) ∧ ∀ σ < 2, #({p ∈ SM (upVM u t) | p % 2 = σ}) + f σ = 6
  refine ⟨SM_sub F _, fun s hs => ?_⟩
  --> s : ℕ;  hs : s < 2  ⊢ #({p ∈ SM (upVM u t) | p % 2 = s}) + f s = 6
  rw [← h t (mem_range.1 ht) s hs, SM, filter_filter, card_filter, upCnt]
lemma up_mem : mk (2 * upO) (vc 0) vB vC ∈ CI.sector (2 * upO) (· % 2) 6 6 := by
  refine mk_mem (vc_Sc F fun t ht s hs => ?_) (fun p => ?_) fun p q => sum_mem fun J h => Submodule.smul_mem _ _ (vc_Sc F fun t ht s hs => ?_)
  --> t : ℕ;  ht : t < upVN 0;  s : ℕ;  hs : s < 2  ⊢ upCnt (upVM 0 t) s + 0 = 6
  · have := F.2.2.2.1 t ht s hs; rw [this]; try rfl
  --> p : ℕ  ⊢ vB p ∈ Sc (2 * upO) fun σ => 0 + if p % 2 = σ then 1 else 0
  · by_cases h : p < 2 * upZ
    --> h : p < 2 * upZ
    · exact vc_Sc F fun t ht s hs => by rw [zero_add]; /-> t : ℕ;  ht : t < upVN (upB p);  s : ℕ;  hs : s < 2  ⊢ (upCnt (upVM (upB p) t) s + if p % 2 = s then 1 else 0) = 6 -/ exact F.2.2.2.2.1 p h t ht s hs
    --> h : ¬p < 2 * upZ
    · rw [vB, vc_B (by omega)]; /-> ⊢ 0 ∈ Sc (2 * upO) fun σ => 0 + if p % 2 = σ then 1 else 0 -/ exact zero_mem _
  --> p q : ℕ;  J : (_ : ℕ) × ℕ;  h : J ∈ Js;  t : ℕ;  ht : t < upVN (upC J.fst J.snd (p % 2) (q % 2))
  --> s : ℕ;  hs : s < 2
  --> ⊢ upCnt (upVM (upC J.fst J.snd (p % 2) (q % 2)) t) s + ((0 + if p % 2 = s then 1 else 0) + if q % 2 = s then 1 else 0) = 6
  · rw [zero_add]; have := (F.2.2.2.2.2.1 J.1 (mem_range.1 (mem_sigma.1 h).1) J.2 (mem_range.1 (Js_M h)) (p % 2) (by omega) (q % 2) (by omega)).2 t ht
    --> this : upVM (upC J.fst J.snd (q % 2) (p % 2)) t = upVM (upC J.fst J.snd (p % 2) (q % 2)) t ∧ upVC (upC J.fst J.snd (q % 2) (p % 2)) t = -sgn (upKE J.fst) * upVC (upC J.fst J.snd (p % 2) (q % 2)) t ∧ ∀ s < 2, upCnt (upVM (upC J.fst J.snd (p % 2) (q % 2)) t) s + ((if p % 2 = s then 1 else 0) + if q % 2 = s then 1 else 0) = 6
    --> ⊢ … + ((if p % 2 = s then 1 else 0) + if q % 2 = s then 1 else 0) = 6
    first | exact this.2.2 s hs | exact this.2 s hs
lemma up_gd : Gd (vc 0) vB vC := by
  refine ⟨vc_in _, fun _ => vc_in _, vC_in, fun p h => vc_B (by omega), fun q p h => sum_eq_zero fun J _ => ?_, fun p q => ?_⟩
  --> q p : ℕ;  h : p < 18;  J : (_ : ℕ) × ℕ;  x✝ : J ∈ Js
  --> ⊢ upUm J.fst J.snd (p / 2) (q / 2) • vc (upC J.fst J.snd (p % 2) (q % 2)) = 0
  · have := (up_misc F).2.2.1 (p / 2) (by omega)
    --> this : upL (p / 2) < 2 ∧ upL (p / 2) + upN (p / 2) < 3
    rw [upUm, upU, if_neg (by omega), zero_mul, zero_smul]
  --> p q : ℕ  ⊢ vC p q = -vC q p
  · unfold vC; rw [← sum_neg_distrib]; refine sum_congr rfl fun J h => ?_
    --> J : (_ : ℕ) × ℕ;  h : J ∈ Js
    --> ⊢ upUm J.fst J.snd (p / 2) (q / 2) • vc (upC J.fst J.snd (p % 2) (q % 2)) = -(upUm J.fst J.snd (q / 2) (p / 2) • vc (upC J.fst J.snd (q % 2) (p % 2)))
    have f := F.2.2.2.2.2.1 J.1 (mem_range.1 (mem_sigma.1 h).1) J.2 (mem_range.1 (Js_M h)) (p % 2) (by omega) (q % 2) (by omega)
    have e : vc (upC J.1 J.2 (q % 2) (p % 2)) = -sgn (upKE J.1) • vc (upC J.1 J.2 (p % 2) (q % 2)) := by
      unfold vc; rw [f.1, smul_sum]; refine sum_congr rfl fun t ht => ?_
      --> t : ℕ;  ht : t ∈ range (upVN (upC J.fst J.snd (p % 2) (q % 2)))
      --> ⊢ upVC (upC J.fst J.snd (q % 2) (p % 2)) t • CI.basis (SM (upVM (upC J.fst J.snd (q % 2) (p % 2)) t)) = -sgn (upKE J.fst) • upVC (upC J.fst J.snd (p % 2) (q % 2)) t • CI.basis (SM (upVM (upC J.fst J.snd (p % 2) (q % 2)) t))
      have := f.2 t (mem_range.1 ht); try rw [and_assoc] at this
      --> this : upVM (upC J.fst J.snd (q % 2) (p % 2)) t = upVM (upC J.fst J.snd (p % 2) (q % 2)) t ∧ upVC (upC J.fst J.snd (q % 2) (p % 2)) t = -sgn (upKE J.fst) * upVC (upC J.fst J.snd (p % 2) (q % 2)) t ∧ ∀ s < 2, upCnt (upVM (upC J.fst J.snd (p % 2) (q % 2)) t) s + ((if p % 2 = s then 1 else 0) + if q % 2 = s then 1 else 0) = 6
      rw [this.1, this.2.1, smul_smul]
    have sq (n) : sgn n * sgn n = 1 := by rw [sgn_eq, sg_sq]
    have u (l k a b) : upU J.1 l k a b = sgn (upKE J.1) * sgn (l + k + upKL J.1) * upU J.1 k l b a := by
      unfold upU; rw [mul_ite, mul_zero]; refine if_congr (by simp only [tri_eq, Tri]; omega) ?_ rfl
      --> ⊢ upUd J.fst l k a b + … * upUd J.fst k l b a = sgn (upKE J.fst) * sgn (l + k + upKL J.fst) * (upUd J.fst k l b a + sgn (upKE J.fst) * sgn (k + l + upKL J.fst) * upUd J.fst l k a b)
      rw [add_comm k l]; have := sq (upKE J.1); have := sq (l + k + upKL J.1); clear f e F sq; /-> this✝ : sgn (upKE J.fst) * sgn (upKE J.fst) = 1;  this : sgn (l + k + upKL J.fst) * sgn (l + k + upKL J.fst) = 1  ⊢ … = … * (upUd J.fst k l b a + sgn (upKE J.fst) * sgn (l + k + upKL J.fst) * upUd J.fst l k a b) -/ grind
    rw [e, smul_smul, ← neg_smul, upUm, upUm, u, upCG_sw (p / 2) (q / 2) (Js_M h)]; congr 1; /-> ⊢ sgn (upKE J.fst) * sgn (upL (p / 2) + upL (q / 2) + upKL J.fst) * upU J.fst (upL (q / 2)) (upL (p / 2)) (upN (q / 2)) (upN (p / 2)) * upCG (p / 2) (q / 2) (upKL J.fst) J.snd = -(upU J.fst (upL (q / 2)) (upL (p / 2)) (upN (q / 2)) (upN (p / 2)) * (sgn (upL (p / 2) + upL (q / 2) + upKL J.fst) * upCG (p / 2) (q / 2) (upKL J.fst) J.snd) * -sgn (upKE J.fst)) -/ ring
lemma sumO (f : ℕ → ℝ) : ∑ p ∈ range upO, f p = ∑ l ∈ range cgA, ∑ a ∈ range upR, ∑ i ∈ range (2 * l + 1), f (upPos l a i) := by
  simp only [← sum_product']; rw [sum_sigma']
  --> ⊢ ∑ p ∈ range upO, f p = ∑ x ∈ (range cgA).sigma fun x => range upR ×ˢ range (2 * x + 1), f (upPos x.fst x.snd.1 x.snd.2)
  refine sum_nbij' (fun p => ⟨upL p, upN p, upI p⟩) (fun x => upPos x.1 x.2.1 x.2.2) (fun p h => ?_) (fun x h => ?_) (fun p h => (up_orb F (mem_range.1 h)).2.2) (fun x h => ?_) fun p h => ?_
  --> p : ℕ;  h : p ∈ range upO
  --> ⊢ ⟨upL p, (upN p, upI p)⟩ ∈ (range cgA).sigma fun x => range upR ×ˢ range (2 * x + 1)
  · have := up_orb F (mem_range.1 h); simp only [mem_sigma, mem_product, mem_range]; /-> this : upL p < cgA ∧ upN p < upR ∧ upPos (upL p) (upN p) (upI p) = p  ⊢ upL p < cgA ∧ upN p < upR ∧ upI p < 2 * upL p + 1 -/ exact ⟨this.1, this.2.1, upI_lt p⟩
  --> x : (_ : ℕ) × ℕ × ℕ;  h : x ∈ (range cgA).sigma fun x => range upR ×ˢ range (2 * x + 1)
  --> ⊢ upPos x.fst x.snd.1 x.snd.2 ∈ range upO
  · simp only [mem_sigma, mem_product] at h; /-> h : x.fst ∈ range cgA ∧ x.snd.1 ∈ range upR ∧ x.snd.2 ∈ range (2 * x.fst + 1) -/ exact mem_range.2 (up_pos F h.1 h.2.1 h.2.2).1
  --> x : (_ : ℕ) × ℕ × ℕ;  h : x ∈ (range cgA).sigma fun x => range upR ×ˢ range (2 * x + 1)
  --> ⊢ ⟨upL (upPos x.fst x.snd.1 x.snd.2), (upN (upPos x.fst x.snd.1 x.snd.2), upI (upPos x.fst x.snd.1 x.snd.2))⟩ = x
  · simp only [mem_sigma, mem_product] at h; obtain ⟨-, a, b, c⟩ := up_pos F h.1 h.2.1 h.2.2; /-> h : x.fst ∈ range cgA ∧ x.snd.1 ∈ range upR ∧ x.snd.2 ∈ range (2 * x.fst + 1);  a : upL (upPos x.fst x.snd.1 x.snd.2) = x.fst;  b : upN (upPos x.fst x.snd.1 x.snd.2) = x.snd.1;  c : upI (upPos x.fst x.snd.1 x.snd.2) = x.snd.2 -/ simp only [a, b, c]
  --> p : ℕ;  h : p ∈ range upO
  --> ⊢ f p = f (upPos ⟨upL p, (upN p, upI p)⟩.fst ⟨upL p, (upN p, upI p)⟩.snd.1 ⟨upL p, (upN p, upI p)⟩.snd.2)
  · rw [(up_orb F (mem_range.1 h)).2.2]
variable (G : Bas.Facts)
include G
lemma uF_ip {p q} (hp : p < upO) (hq : q < upO) : ∫ x, uF p x * uF q x = if upL p = upL q ∧ uM p = uM q then if upN p = upN q then 1 else 0 else 0 := by
  have a := up_orb F hp; have b := up_orb F hq; have c := (up_misc F).2.2.2.1 _ b.1
  --> a : upL p < cgA ∧ upN p < upR ∧ upPos (upL p) (upN p) (upI p) = p
  --> b : upL q < cgA ∧ upN q < upR ∧ upPos (upL q) (upN q) (upI q) = q;  c : upR ≤ baCnt 1 (upL q)
  refine (orb_ip (d := baDeg 1) (d' := baDeg 1) (Sp.mono (Ff_cl 1 _ _) (by omega)) (Sp.mono (Ff_cl 1 _ _) (by omega)) (uM_mem p) (uM_mem q)).2.trans (ite_congr rfl (fun h => ?_) fun _ => rfl)
  --> h : upL p = upL q ∧ uM p = uM q
  --> ⊢ ∫ (r : ℝ) in Set.Ioi 0, Ff 1 (upL p) (upN p) r * Ff 1 (upL q) (upN q) r = if upN p = upN q then 1 else 0
  rw [h.1, Ff_on G b.1 (by omega) (by omega)]
lemma uF_on : ∀ p < upO, ∀ q < upO, ∫ x, uF p x * uF q x = if p = q then 1 else 0 := fun p hp q hq => by
  --> ⊢ ∫ (x : Space), uF p x * uF q x = if p = q then 1 else 0
  rw [uF_ip F G hp hq, ← ite_and]; refine if_congr ⟨fun ⟨⟨a, b⟩, c⟩ => ?_, fun h => by simp [h]⟩ rfl rfl
  --> x✝ : (upL p = upL q ∧ uM p = uM q) ∧ upN p = upN q;  a : upL p = upL q;  b : uM p = uM q
  --> c : upN p = upN q  ⊢ p = q
  rw [← (up_orb F hp).2.2, a, c, show upI p = upI q by unfold uM at b; omega, (up_orb F hq).2.2]
lemma uF_h {p q} (hp : p < upO) (hq : q < upO) : h1 upE uF uHF p q = if upL p = upL q ∧ uM p = uM q then upH (upL p) (upN p) (upN q) else 0 := by
  have dg := (bas_deg G).2
  --> dg : 2 * baDeg 1 + 1 ≤ gsz 3
  rw [h1, uF_ip F G hp hq, uF, uHF, (orb_ip (d := baDeg 1 + 2) (d' := baDeg 1) (Sp.mono (HF_cl 1 _ _) (by omega)) (Sp.mono (Ff_cl 1 _ _) (by omega)) (uM_mem q) (uM_mem p)).2]
  --> ⊢ ((if upL q = upL p ∧ uM q = uM p then ∫ (r : ℝ) in Set.Ioi 0, Hr (upL q) (Ff 1 (upL q) (upN q)) r * Ff 1 (upL p) (upN p) r else 0) - (18 + upE / 12) * if upL p = upL q ∧ uM p = uM q then if upN p = upN q then 1 else 0 else 0) = …
  by_cases h : upL p = upL q ∧ uM p = uM q
  --> h : upL p = upL q ∧ uM p = uM q
  · rw [if_pos (by omega), if_pos h, if_pos h, ← h.1, quad (z := 3) (Sp.mono (Sp.mul (HF_cl 1 (upL p) (upN q)) (Ff_cl 1 (upL p) (upN p))) (by omega)), upH]
    --> ⊢ (∑ g ∈ range (gsz 3), qW 3 g * (Hr (upL p) (Ff 1 (upL p) (upN q)) (qR 3 g) * Ff 1 (upL p) (upN p) (qR 3 g)) - (18 + upE / 12) * if upN p = upN q then 1 else 0) = ∑ g ∈ range (gsz 3), qW 3 g * (baHF 3 1 (upL p) (upN q) g * baF 3 1 (upL p) (upN p) g) - (18 + upE / 12) * ↑(if upN p = upN q then 1 else 0)
    refine congrArg₂ (· - ·) (sum_congr rfl fun g hg => ?_) (by first | rfl | simp)
    --> g : ℕ;  hg : g ∈ range (gsz 3)
    --> ⊢ qW 3 g * (Hr (upL p) (Ff 1 (upL p) (upN q)) (qR 3 g) * Ff 1 (upL p) (upN p) (qR 3 g)) = qW 3 g * (baHF 3 1 (upL p) (upN q) g * baF 3 1 (upL p) (upN p) g)
    rw [HF_val (by omega) (by omega) (mem_range.1 hg), Ff_val]
  --> h : ¬(upL p = upL q ∧ uM p = uM q)
  · rw [if_neg (by omega), if_neg h, if_neg h]; /-> ⊢ 0 - (18 + upE / 12) * 0 = 0 -/ simp
omit F G in
lemma upW_sum (p q r s) {n} (h : min (upL p + upL q) (upL r + upL s) < n) : upW p q r s =
    ∑ L ∈ range n, ∑ M ∈ range (2 * L + 1), upCG p q L M * upCG r s L M * upWr L (upL p) (upL q) (upN p) (upN q) (upL r) (upL s) (upN r) (upN s) := by
  simp only [upW, upW0, gdl]; refine sum_subset (range_subset_range.2 h) fun L _ k => sum_eq_zero fun M _ => ?_
  --> L : ℕ;  x✝¹ : L ∈ range n;  k : L ∉ range (min (upL p + upL q) (upL r + upL s) + 1);  M : ℕ
  --> x✝ : M ∈ range (2 * L + 1)
  --> ⊢ upCG p q L M * upCG r s L M * upWr L (upL p) (upL q) (upN p) (upN q) (upL r) (upL s) (upN r) (upN s) = 0
  have : ¬ tri (upL p) (upL q) L = 1 ∨ ¬ tri (upL r) (upL s) L = 1 := by simp only [tri_eq, Tri, mem_range] at k ⊢; /-> k : ¬L < min (upL p + upL q) (upL r + upL s) + 1  ⊢ ¬(L ≤ upL p + upL q ∧ upL p ≤ upL q + L ∧ upL q ≤ L + upL p) ∨ ¬(L ≤ upL r + upL s ∧ upL r ≤ upL s + L ∧ upL s ≤ L + upL r) -/ omega
  rcases this with t | t <;> simp [upCG, cg_tri t]
lemma upW_eq {p q r s} (hp : p < upO) (hq : q < upO) (hr : r < upO) (hs : s < upO) : Wf upE uF uHF p q r s = upW p q r s := by
  obtain ⟨n, hn⟩ := exists_gt (upL r + upL s)
  --> n : ℕ;  hn : upL r + upL s < n
  have e : upW p q r s = ∑ L ∈ range n, ∑ M ∈ ms L, CG (upL p) (upL q) L (uM p) (uM q) M * CG (upL r) (upL s) L (uM r) (uM s) M * upWr L (upL p) (upL q) (upN p) (upN q) (upL r) (upL s) (upN r) (upN s) := by
    rw [upW_sum p q r s (n := n) (by omega)]; /-> ⊢ ∑ L ∈ range n, ∑ M ∈ range (2 * L + 1), upCG p q L M * upCG r s L M * … = ∑ L ∈ range n, ∑ M ∈ ms L, CG (upL p) (upL q) L (uM p) (uM q) M * CG (upL r) (upL s) L (uM r) (uM s) M * upWr L (upL p) (upL q) (upN p) (upN q) (upL r) (upL s) (upN r) (upN s) -/ simp +contextual only [sum_ms, upCG_eq]
  simp only [e, upWr_eq, mul_add, sum_add_distrib, Wf]; refine congrArg₂ (· + ·) ?_ ?_
  --> ⊢ cou (uF p) (uF q) (uF r) (uF s) / 2 = ∑ x ∈ range n, ∑ x_1 ∈ ms x, CG (upL p) (upL q) x (uM p) (uM q) x_1 * CG (upL r) (upL s) x (uM r) (uM s) x_1 * (W2 x (upL p) (upL q) (upN p) (upN q) (upL r) (upL s) (upN r) (upN s) / 2)
  · have dg := (bas_deg G).2
    --> dg : 2 * baDeg 1 + 1 ≤ gsz 3
    have c (l a : ℕ) : Cl (baDeg 1) l (l + 2) (Ff 1 l a) := Sp.mono (Ff_cl 1 l a) (by omega)
    have t (L M) := (two1 (z := 3) (ν := 0) (by omega) (by omega) (by omega) (c _ (upN p)) (c _ (upN q)) (c (upL r) (upN r)) (c (upL s) (upN s)) (uM_mem p) (uM_mem q) L M).smul (CG (upL r) (upL s) L (uM r) (uM s) M)
    have x (z : Space × Space) : uF r z.1 * uF s z.2 = ∑ L ∈ range n, ∑ M ∈ ms L, CG (upL r) (upL s) L (uM r) (uM s) M * orb2 (upL r) (upL s) L (Ff 1 (upL r) (upN r)) (Ff 1 (upL s) (upN s)) M z := by
      simp only [orb2, mul_sum]; simp only [sum_sigma' (range n)]; rw [← sum3c]; simp only [← mul_assoc, ← sum_mul, sum_sigma]
      --> ⊢ uF r z.1 * uF s z.2 = ∑ x ∈ ms (upL r), ∑ x_1 ∈ ms (upL s), (∑ x_2 ∈ range n, ∑ x_3 ∈ ms x_2, CG (upL r) (upL s) x_2 (uM r) (uM s) x_3 * CG (upL r) (upL s) x_2 x x_1 x_3) * orb (upL r) x (Ff 1 (upL r) (upN r)) z.1 * orb (upL s) x_1 (Ff 1 (upL s) (upN s)) z.2
      simp +contextual only [CG_complete hn (uM_mem r) (uM_mem s)]
      --> ⊢ uF r z.1 * uF s z.2 = ∑ x ∈ ms (upL r), ∑ x_1 ∈ ms (upL s), (if uM r = x ∧ uM s = x_1 then 1 else 0) * … * …
      simp [ite_and, uM_mem, uF]
    rw [cou, ((HI.sum (s := range n) fun L _ => HI.sum (s := ms L) fun M _ => t L M).congr (fun z => ?_) rfl).2]
    --> ⊢ (∑ i ∈ range n, ∑ i_1 ∈ ms i, CG (upL r) (upL s) i (uM r) (uM s) i_1 * (CG (upL p) (upL q) i (uM p) (uM q) i_1 * I2 3 0 (upL p) (upL q) (upL r) (upL s) i (Ff 1 (upL p) (upN p)) (Ff 1 (upL q) (upN q)) (Ff 1 (upL r) (upN r)) (Ff 1 (upL s) (upN s)))) / 2 = …
    · simp only [sum_div, W2]; /-> ⊢ ∑ x ∈ range n, ∑ i ∈ ms x, CG (upL r) (upL s) x (uM r) (uM s) i * (CG (upL p) (upL q) x (uM p) (uM q) i * I2 3 0 (upL p) (upL q) (upL r) (upL s) x (Ff 1 (upL p) (upN p)) (Ff 1 (upL q) (upN q)) (Ff 1 (upL r) (upN r)) (Ff 1 (upL s) (upN s))) / 2 = ∑ x ∈ range n, ∑ x_1 ∈ ms x, … * (I2 3 0 (upL p) (upL q) (upL r) (upL s) x (Ff 1 (upL p) (upN p)) (Ff 1 (upL q) (upN q)) (Ff 1 (upL r) (upN r)) (Ff 1 (upL s) (upN s)) / 2) -/ sring
    --> z : Space × Space
    --> ⊢ ‖z.1 - z.2‖⁻¹ * (uF p z.1 * uF q z.2 * (uF r z.1 * uF s z.2)) = ∑ i ∈ range n, ∑ i_1 ∈ ms i, CG (upL r) (upL s) i (uM r) (uM s) i_1 * (kr 0 ‖z.1 - z.2‖ * (orb (upL p) (uM p) (Ff 1 (upL p) (upN p)) z.1 * orb (upL q) (uM q) (Ff 1 (upL q) (upN q)) z.2 * orb2 (upL r) (upL s) i (Ff 1 (upL r) (upN r)) (Ff 1 (upL s) (upN s)) i_1 z))
    · rw [x]; simp only [mul_sum, uF, show ∀ r, kr 0 r = r⁻¹ from fun r => by simp [kr, ker]]; sring
  --> ⊢ ((h1 upE uF uHF p r * ∫ (x : Space), uF q x * uF s x) + (∫ (x : Space), uF p x * uF r x) * h1 upE uF uHF q s) / 22 = ∑ x ∈ range n, ∑ x_1 ∈ ms x, CG (upL p) (upL q) x (uM p) (uM q) x_1 * CG (upL r) (upL s) x (uM r) (uM s) x_1 * W1 (upL p) (upL q) (upN p) (upN q) (upL r) (upL s) (upN r) (upN s)
  · simp only [← sum_mul]; rw [uF_h F G hp hr, uF_h F G hq hs, uF_ip F G hp hr, uF_ip F G hq hs, W1]
    by_cases a : upL p = upL r; swap; /-> a : ¬upL p = upL r  ⊢ (long) -/ · simp [a]
    --> a : upL p = upL r  ⊢ (long)
    by_cases b : upL q = upL s; swap; /-> b : ¬upL q = upL s  ⊢ (long) -/ · simp [b]
    --> b : upL q = upL s  ⊢ (long)
    rw [a, b, CG_complete hn (a ▸ uM_mem p) (b ▸ uM_mem q) (uM_mem r) (uM_mem s)]
    by_cases c : uM p = uM r <;> by_cases d : uM q = uM s <;> simp [c, d]
end
end NI.U
end

-- Module Up2
section
namespace NI.U
open Finset MeasureTheory Real QM Numerics
open QM.CI (Vec ann cre dot ann_ann ann_cre dot_cre)
noncomputable section
lemma sc {α β : Type} (s : Finset α) (t : Finset β) (f : α → β → ℝ) : ∑ a ∈ s, ∑ b ∈ t, f a b = ∑ b ∈ t, ∑ a ∈ s, f a b := sum_comm
lemma scm {β : Type} (t : Finset β) (l : ℕ) (f : ℕ → β → ℝ) : ∑ a ∈ range (2 * l + 1), ∑ b ∈ t, f a b = ∑ b ∈ t, ∑ a ∈ range (2 * l + 1), f a b := sum_comm
structure Pl {α : Type} (s : Finset α) (x : ℝ) (f : α → ℝ) : Prop where e : x = ∑ a ∈ s, f a
section
variable {α β : Type} {s : Finset α} {x y : ℝ} {f g : α → ℝ}
lemma pl0 : Pl s (∑ a ∈ s, f a) f := ⟨rfl⟩
lemma pl1 {t : Finset β} {F : β → ℝ} {G : β → α → ℝ} (h : ∀ b, Pl s (F b) (G b)) : Pl s (∑ b ∈ t, F b) fun a => ∑ b ∈ t, G b a := ⟨(sum_congr rfl fun b _ => (h b).e).trans sum_comm⟩
lemma pl2 (h : Pl s x f) : Pl s (x * y) fun a => f a * y := ⟨by rw [h.e, sum_mul]⟩
lemma pl3 (h : Pl s x f) : Pl s (y * x) fun a => y * f a := ⟨by rw [h.e, mul_sum]⟩
lemma pl4 (h : Pl s x f) : Pl s (x / y) fun a => f a / y := ⟨by rw [h.e, sum_div]⟩
lemma pl5 (h : Pl s x f) (k : Pl s y g) (e : ∀ a, f a = g a) : x = y := by rw [h.e, k.e, funext e]
end
syntax "plt" : tactic
macro_rules | `(tactic| plt) => `(tactic| first | (apply pl0) | (apply pl1; intro _; plt) | (apply pl2; plt) | (apply pl3; plt) | (apply pl4; plt))
macro "sperm" : tactic => `(tactic| repeat (with_reducible (apply pl5; plt; plt; intro _; beta_reduce)))
lemma res {n m : ℕ} {f g : ℕ → ℝ} (h : m ≤ n) (z : ∀ p, m ≤ p → f p = 0) (e : ∀ p, f p = g p) : ∑ p ∈ range n, f p = ∑ p ∈ range m, g p :=
  (sum_subset (range_subset_range.2 h) fun p _ k => z p (by simpa using k)).symm.trans (sum_congr rfl fun p _ => e p)
def Su (a b : ℕ) (X : PV) := a ≤ upO ∧ b ≤ upO ∧ ∀ p q x y, a ≤ p ∨ b ≤ q → X (2 * p + x) (2 * q + y) = 0
lemma Su.tp {a b X} (h : Su a b X) : Su b a (U.tp X) := ⟨h.2.1, h.1, fun p q x y k => h.2.2 q p y x k.symm⟩
lemma Qf_res {a b c d X Y} (h : Su a b X) (k : Su c d Y) : Qf upO upW X Y = ∑ p ∈ range a, ∑ q ∈ range b, ∑ r ∈ range c, ∑ s ∈ range d, upW p q r s *
    ∑ x ∈ range 2, ∑ y ∈ range 2, dot (2 * upO) (X (2 * p + x) (2 * q + y)) (Y (2 * r + x) (2 * s + y)) :=
  res h.1 (fun p e => by simp [h.2.2 p _ _ _ (.inl e)]) fun _ => res h.2.1 (fun p e => by simp [h.2.2 _ p _ _ (.inr e)]) fun _ =>
    res k.1 (fun p e => by simp [k.2.2 p _ _ _ (.inl e)]) fun _ => res k.2.1 (fun p e => by simp [k.2.2 _ p _ _ (.inr e)]) fun _ => rfl
lemma vC_eq (p q) {x y} (hx : x ∈ range 2) (hy : y ∈ range 2) : vC (2 * p + x) (2 * q + y) = ∑ J ∈ Js, upUm J.1 J.2 p q • vc (upC J.1 J.2 x y) := by
  have (p x : ℕ) (h : x ∈ range 2) : (2 * p + x) / 2 = p ∧ (2 * p + x) % 2 = x := by rw [mem_range] at h; /-> h : x < 2 -/ omega
  simp only [vC, this _ _ hx, this _ _ hy]
lemma ann_s (p) (c : _ → ℝ) (x : _ → Vec) : ann p (∑ J ∈ Js, c J • x J) = ∑ J ∈ Js, c J • ann p (x J) := by simp
lemma dot_r (n w) (c : _ → ℝ) (x : _ → Vec) : dot n w (∑ J ∈ Js, c J • x J) = ∑ J ∈ Js, c J * dot n w (x J) := by simp
lemma dot_l (n w) (c : _ → ℝ) (x : _ → Vec) : dot n (∑ J ∈ Js, c J • x J) w = ∑ J ∈ Js, c J * dot n (x J) w := by simp
lemma nz_zero {w K l k} (h : ¬ upNz w K l k = 1) {a b} (ha : a ∈ range upR) (hb : b ∈ range upR) : upY w K l k a b = 0 :=
  abs2 (f := upY w K l k) (fun e => h (if_pos e)) ha hb
lemma upY0 (K l k a b) : upY 0 K l k a b = upU K l k a b := if_pos rfl
def YG (g h w K l k : ℕ) : ℝ := if upNz w K l k = 1 then ∑ b ∈ range upR, (if upNz w K l k = 1 then ∑ a ∈ range upR, upY w K l k a b * baF 3 1 l a g else 0) * baF 3 1 k b h else 0
lemma YG_eq (g h w K l k) : YG g h w K l k = ∑ a ∈ range upR, ∑ b ∈ range upR, upY w K l k a b * baF 3 1 l a g * baF 3 1 k b h :=
  ite_g (fun e => by simp only [e, if_true, sum_mul]; exact sum_comm) fun e => by simp +contextual only [nz_zero e, zero_mul, sum_const_zero]
def ZZ (K l k a b : ℕ) : ℝ := ∑ l3 ∈ range cgA, ∑ l4 ∈ range cgA, ∑ c ∈ range upR, ∑ d ∈ range upR, upWr (upKL K) l k a b l3 l4 c d * upU K l3 l4 c d
lemma upAg_eq (lp lr lz K J q s L M N) : upAg lp lr lz K J q s L M N = ∑ ip ∈ range (2 * lp + 1), ∑ ir ∈ range (2 * lr + 1), ∑ iz ∈ range (2 * lz + 1), ∑ m ∈ range (2 * L + 1),
    cgC lz lp (upKL K) iz ip M * (cgC lp (upL q) L ip (upI q) m * (cgC lr (upL s) L ir (upI s) m * cgC lz lr (upKL J) iz ir N)) := by
  simp only [upAg, gdl]; simp only [mul_sum, upC1, upC2]; rw [sum_comm]; /-> ⊢ ∑ y ∈ range (2 * lp + 1), ∑ x ∈ range (2 * lz + 1), ∑ x_1 ∈ range (2 * L + 1), ∑ i ∈ range (2 * lr + 1), cgC lz lp (upKL K) x y M * (cgC lp (upL q) L y (upI q) x_1 * (cgC lr (upL s) L i (upI s) x_1 * cgC lz lr (upKL J) x i N)) = … -/ exact sum_congr rfl fun _ _ => sum3c _ _ _ _
def RD (e lp lr lz K J q s L : ℕ) : ℝ := ∑ a ∈ range upR, ∑ c ∈ range upR, (∑ z ∈ range upR, upU K lz lp z a * upU J lz lr z c) * upWx e lp lr L (upL q) (upN q) (upL s) (upN s) a c
lemma upE9_eq (e lp lr) : upE9 e lp lr = ∑ lz ∈ range cgA, ∑ K ∈ range upK, ∑ J ∈ range upK, ∑ q ∈ range 9, ∑ s ∈ range 9, ∑ L ∈ range (cgA + 1),
    RD e lp lr lz K J q s L * ∑ M ∈ range (2 * upKL K + 1), ∑ N ∈ range (2 * upKL J + 1), upGm e K J q s M N * upAg lp lr lz K J q s L M N := by
  simp only [upE9, gdl]
  refine sum_congr rfl fun lz _ => sum_congr rfl fun K _ => sum_congr rfl fun J _ => ite_g (fun _ => sum_congr rfl fun q _ => sum_congr rfl fun s _ =>
    ite_g (fun _ => sum_congr rfl fun L _ => ite_g (fun _ => by rw [RD]) fun h => ?_) fun h => ?_) fun h => ?_
  --> lz : ℕ;  x✝⁷ : lz ∈ range cgA;  K : ℕ;  x✝⁶ : K ∈ range upK;  J : ℕ;  x✝⁵ : J ∈ range upK
  --> x✝⁴ : upNz 0 K lz lp = 1 ∧ upNz 0 J lz lr = 1;  q : ℕ;  x✝³ : q ∈ range 9;  s : ℕ;  x✝² : s ∈ range 9
  --> x✝¹ : 0 < upGs e K J q s;  L : ℕ;  x✝ : L ∈ range (cgA + 1)
  --> h : ¬(tri lp (upL q) L = 1 ∧ tri lr (upL s) L = 1)
  --> ⊢ RD e lp lr lz K J q s L * ∑ M ∈ range (2 * upKL K + 1), ∑ N ∈ range (2 * upKL J + 1), upGm e K J q s M N * upAg lp lr lz K J q s L M N = 0
  · rcases not_and_or.1 h with t | t <;> simp only [upAg_eq, cg_tri t, zero_mul, mul_zero, sum_const_zero]
  --> lz : ℕ;  x✝⁵ : lz ∈ range cgA;  K : ℕ;  x✝⁴ : K ∈ range upK;  J : ℕ;  x✝³ : J ∈ range upK
  --> x✝² : upNz 0 K lz lp = 1 ∧ upNz 0 J lz lr = 1;  q : ℕ;  x✝¹ : q ∈ range 9;  s : ℕ;  x✝ : s ∈ range 9
  --> h : ¬0 < upGs e K J q s
  --> ⊢ ∑ L ∈ range (cgA + 1), RD e lp lr lz K J q s L * ∑ M ∈ range (2 * upKL K + 1), ∑ N ∈ range (2 * upKL J + 1), upGm e K J q s M N * upAg lp lr lz K J q s L M N = 0
  · simp +contextual only [abs2 (f := upGm e K J q s) h, zero_mul, mul_zero, sum_const_zero]
  --> lz : ℕ;  x✝² : lz ∈ range cgA;  K : ℕ;  x✝¹ : K ∈ range upK;  J : ℕ;  x✝ : J ∈ range upK
  --> h : ¬(upNz 0 K lz lp = 1 ∧ upNz 0 J lz lr = 1)
  --> ⊢ ∑ q ∈ range 9, ∑ s ∈ range 9, ∑ L ∈ range (cgA + 1), RD e lp lr lz K J q s L * ∑ M ∈ range (2 * upKL K + 1), ∑ N ∈ range (2 * upKL J + 1), upGm e K J q s M N * upAg lp lr lz K J q s L M N = 0
  · rcases not_and_or.1 h with t | t <;> simp +contextual only [RD, ← upY0, nz_zero t, zero_mul, mul_zero, sum_const_zero]
variable (F : Up.Facts)
include F
lemma pL {l a i} (hl : l ∈ range cgA) (ha : a ∈ range upR) (hi : i ∈ range (2 * l + 1)) : upL (upPos l a i) = l ∧ upN (upPos l a i) = a ∧ upI (upPos l a i) = i := (up_pos F hl ha hi).2
lemma le9 : 9 ≤ upO := (up_misc F).1.trans (up_misc F).2.1
lemma suD {v} (h : In v) : Su 9 9 (D2 v) := ⟨le9 F, le9 F, fun p q x y k => k.elim (fun k => by rw [D2, h _ (by omega), map_zero]) fun k => h.an _ _ (by omega)⟩
lemma suB : Su upZ 9 (F1 vB) := ⟨(up_misc F).2.1, le9 F, fun p q x y k => k.elim (fun k => by rw [F1, vB, vc_B (by omega), map_zero]) fun k => vc_in _ _ (by omega)⟩
lemma suC (z) : ∀ X a b, Su a b X → Qf upO upW X (F1 (vC z)) = ∑ p ∈ range a, ∑ q ∈ range b, ∑ r ∈ range upO, ∑ s ∈ range 9, upW p q r s *
    ∑ x ∈ range 2, ∑ y ∈ range 2, dot (2 * upO) (X (2 * p + x) (2 * q + y)) (F1 (vC z) (2 * r + x) (2 * s + y)) := fun X a b h =>
  res h.1 (fun p e => by simp [h.2.2 p _ _ _ (.inl e)]) fun _ => res h.2.1 (fun p e => by simp [h.2.2 _ p _ _ (.inr e)]) fun _ =>
    sum_congr rfl fun _ _ => res (le9 F) (fun p e => by simp [F1, fun r y => vC_in z r (2 * p + y) (by omega)]) fun _ => rfl
lemma e22_eq (u v) : Qf upO upW (D2 (vc u)) (D2 (vc v)) = upE22 u v := by
  have gdb (w : ℝ) (p q r s : ℕ) [Decidable (0 < upWB p q r s)] : (if 0 < upWB p q r s then upWI p q r s * w else 0) = upWI p q r s * w := by
    refine ite_eq_left_iff.2 fun h => ?_
    --> h : ¬0 < upWB p q r s  ⊢ 0 = upWI p q r s * w
    have h0 : upWA p q s r = 0 := le_antisymm (not_lt.1 h) (sum_nonneg fun _ _ => sum_nonneg fun _ _ => abs_nonneg _)
    have h1 : upW p q s r = 0 := sum_eq_zero fun L hL => sum_eq_zero fun M hM => by
      --> L : ℕ;  hL : L ∈ range (min (upL p + upL q) (upL s + upL r) + 1);  M : ℕ;  hM : M ∈ range (2 * L + 1)
      --> ⊢ upW0 (upCG p q L M * upCG s r L M) p q s r L = 0
      unfold upWA at h0
      --> h0 : ∑ L ∈ range (min (upL p + upL q) (upL s + upL r) + 1), ∑ M ∈ range (2 * L + 1), |upCG p q L M * upCG s r L M| = 0
      have := (sum_eq_zero_iff_of_nonneg (fun _ _ => abs_nonneg _)).1 ((sum_eq_zero_iff_of_nonneg (fun _ _ => sum_nonneg fun _ _ => abs_nonneg _)).1 h0 L hL) M hM
      --> this : |upCG p q L M * upCG s r L M| = 0
      simp only [upW0, gdl]; /-> ⊢ upCG p q L M * upCG s r L M * upWr L (upL p) (upL q) (upN p) (upN q) (upL s) (upL r) (upN s) (upN r) = 0 -/ rw [abs_eq_zero.1 this, zero_mul]
    simp only [upWI]; /-> ⊢ 0 = upW p q s r * w -/ rw [h1, zero_mul]
  rw [Qf_res (suD F (vc_in u)) (suD F (vc_in v))]; simp only [upE22, gdb]; /-> ⊢ ∑ p ∈ range 9, ∑ q ∈ range 9, ∑ r ∈ range 9, ∑ s ∈ range 9, upW p q r s * ∑ x ∈ range 2, ∑ y ∈ range 2, ((dot (2 * upO)) (D2 (vc u) (2 * p + x) (2 * q + y))) (D2 (vc v) (2 * r + x) (2 * s + y)) = ∑ x ∈ range 9, ∑ x_1 ∈ range 9, ∑ x_2 ∈ range 9, ∑ x_3 ∈ range 9, upWI x x_1 x_3 x_2 * ∑ x_4 ∈ range 2, ∑ y ∈ range 2, upRd u (2 * x + x_4 + 1) (2 * x_1 + y + 1) v (2 * x_2 + x_4 + 1) (2 * x_3 + y + 1) -/ simp only [upWI, rd_eq F, opA1, D2]
lemma tt_eq : TT upO upW (vc 0) vB = upE22 0 0 + 4 * upT2 + 2 * (upT3 - upT4) := by
  have gda (w : ℝ) (p q r s : ℕ) [Decidable (0 < upWA p q r s)] : (if 0 < upWA p q r s then upG w p q r s else 0) = upG w p q r s := by
    refine ite_eq_left_iff.2 fun h => ?_
    --> h : ¬0 < upWA p q r s  ⊢ 0 = upG w p q r s
    have h0 : upWA p q r s = 0 := le_antisymm (not_lt.1 h) (sum_nonneg fun _ _ => sum_nonneg fun _ _ => abs_nonneg _)
    have h1 : upW p q r s = 0 := sum_eq_zero fun L hL => sum_eq_zero fun M hM => by
      --> L : ℕ;  hL : L ∈ range (min (upL p + upL q) (upL r + upL s) + 1);  M : ℕ;  hM : M ∈ range (2 * L + 1)
      --> ⊢ upW0 (upCG p q L M * upCG r s L M) p q r s L = 0
      unfold upWA at h0
      --> h0 : ∑ L ∈ range (min (upL p + upL q) (upL r + upL s) + 1), ∑ M ∈ range (2 * L + 1), |upCG p q L M * upCG r s L M| = 0
      have := (sum_eq_zero_iff_of_nonneg (fun _ _ => abs_nonneg _)).1 ((sum_eq_zero_iff_of_nonneg (fun _ _ => sum_nonneg fun _ _ => abs_nonneg _)).1 h0 L hL) M hM
      --> this : |upCG p q L M * upCG r s L M| = 0
      simp only [upW0, gdl]; /-> ⊢ upCG p q L M * upCG r s L M * upWr L (upL p) (upL q) (upN p) (upN q) (upL r) (upL s) (upN r) (upN s) = 0 -/ rw [abs_eq_zero.1 this, zero_mul]
    simp only [upG, gdr]; /-> ⊢ 0 = upW p q r s * w -/ rw [h1, zero_mul]
  rw [TT, e22_eq F, Qf_res (suD F (vc_in 0)) (suB F), Qf_res (suB F) (suB F), Qf_res (suB F).tp (suB F), upT4]
  simp only [upT3, gda]; simp only [upT2, upWI, upG, gdr]; simp only [rd_eq F, opA1, opA0, D2, F1, tp, vB, sc (range 9) (range upZ)]
lemma UU (f : ℕ → ℕ → ℕ → ℕ → ℝ) {L M} (h : M ∈ range (2 * L + 1)) {J} (hJ : J ∈ Js) : ∑ p ∈ range upO, ∑ q ∈ range upO, f (upL p) (upL q) (upN p) (upN q) * upCG p q L M * upUm J.1 J.2 p q =
    if L = upKL J.1 ∧ M = J.2 then ∑ l ∈ range cgA, ∑ k ∈ range cgA, ∑ a ∈ range upR, ∑ b ∈ range upR, f l k a b * upU J.1 l k a b else 0 := by
  simp only [sumO F, upUm, upCG]; simp +contextual only [pL F]; simp only [scm (range cgA), scm (range upR), sc (range upR) (range cgA)]
  --> ⊢ ∑ x ∈ range cgA, ∑ b ∈ range cgA, ∑ a ∈ range upR, ∑ b_1 ∈ range upR, ∑ a_1 ∈ range (2 * x + 1), ∑ x_1 ∈ range (2 * b + 1), f x b a b_1 * cgC x b L a_1 x_1 M * (upU J.fst x b a b_1 * cgC x b (upKL J.fst) a_1 x_1 J.snd) = …
  rw [← mul_boole]; simp only [sum_mul]
  --> ⊢ … = ∑ x ∈ range cgA, ∑ x_1 ∈ range cgA, ∑ x_2 ∈ range upR, ∑ i ∈ range upR, f x x_1 x_2 i * upU J.fst x x_1 x_2 i * if L = upKL J.fst ∧ M = J.snd then 1 else 0
  refine sum_congr rfl fun l _ => sum_congr rfl fun k _ => sum_congr rfl fun a _ => sum_congr rfl fun b _ => ?_
  --> l : ℕ;  x✝³ : l ∈ range cgA;  k : ℕ;  x✝² : k ∈ range cgA;  a : ℕ;  x✝¹ : a ∈ range upR;  b : ℕ
  --> x✝ : b ∈ range upR
  --> ⊢ ∑ a_1 ∈ range (2 * l + 1), ∑ x ∈ range (2 * k + 1), f l k a b * cgC l k L a_1 x M * (upU J.fst l k a b * cgC l k (upKL J.fst) a_1 x J.snd) = f l k a b * upU J.fst l k a b * …
  by_cases t : tri l k (upKL J.1) = 1
  --> t : tri l k (upKL J.fst) = 1
  · rw [← cg_orth l k h (Js_M hJ) t]; simp only [mul_sum]; /-> ⊢ … = ∑ x ∈ range (2 * l + 1), ∑ i ∈ range (2 * k + 1), f l k a b * upU J.fst l k a b * (cgC l k L x i M * cgC l k (upKL J.fst) x i J.snd) -/ sring
  --> t : ¬tri l k (upKL J.fst) = 1
  · simp [upU, t]
lemma t10_eq : ∑ z ∈ range (2 * upO), ∑ w ∈ range (2 * upO), Qf upO upW (D2 (vC z w)) (D2 (vC z w)) = upT10 := by
  have b (c : _ → ℝ) (u : _ → ℕ) : Qf upO upW (D2 (∑ J ∈ Js, c J • vc (u J))) (D2 (∑ J ∈ Js, c J • vc (u J))) = ∑ K ∈ Js, ∑ J ∈ Js, c K * c J * upE22 (u K) (u J) := by
    simp only [← e22_eq F, Qf, D2, ann_s, dot_l]; simp +singlePass only [dot_r]; sperm; /-> a✝⁷ a✝⁶ a✝⁵ a✝⁴ a✝³ a✝² : ℕ;  a✝¹ a✝ : (_ : ℕ) × ℕ  ⊢ upW a✝⁷ a✝⁶ a✝⁵ a✝⁴ * (c a✝¹ * (c a✝ * ((dot (2 * upO)) ((ann (2 * a✝⁶ + a✝²)) ((ann (2 * a✝⁷ + a✝³)) (vc (u a✝¹))))) ((ann (2 * a✝⁴ + a✝²)) ((ann (2 * a✝⁵ + a✝³)) (vc (u a✝)))))) = c a✝¹ * c a✝ * (upW a✝⁷ a✝⁶ a✝⁵ a✝⁴ * ((dot (2 * upO)) ((ann (2 * a✝⁶ + a✝²)) ((ann (2 * a✝⁷ + a✝³)) (vc (u a✝¹))))) ((ann (2 * a✝⁴ + a✝²)) ((ann (2 * a✝⁵ + a✝³)) (vc (u a✝))))) -/ ring
  simp only [sum_spin]; simp +contextual only [vC_eq, b]; simp only [sc (range 2) Js, sc (range upO) Js, sc (range 2) (range upO)]
  --> ⊢ ∑ x ∈ Js, ∑ b ∈ Js, ∑ a ∈ range upO, ∑ b_1 ∈ range upO, ∑ a_1 ∈ range 2, ∑ a_2 ∈ range 2, upUm x.fst x.snd a b_1 * upUm b.fst b.snd a b_1 * upE22 (upC x.fst x.snd a_1 a_2) (upC b.fst b.snd a_1 a_2) = upT10
  simp only [← mul_sum]; simp only [← sum_mul]
  --> ⊢ ∑ x ∈ Js, ∑ x_1 ∈ Js, (∑ i ∈ range upO, ∑ i_1 ∈ range upO, upUm x.fst x.snd i i_1 * upUm x_1.fst x_1.snd i i_1) * ∑ i ∈ range 2, ∑ i_1 ∈ range 2, upE22 (upC x.fst x.snd i i_1) (upC x_1.fst x_1.snd i i_1) = upT10
  have u {K J} (h : K ∈ Js) (k : J ∈ Js) : ∑ p ∈ range upO, ∑ q ∈ range upO, upUm K.1 K.2 p q * upUm J.1 J.2 p q = if upKL K.1 = upKL J.1 ∧ K.2 = J.2 then upS K.1 J.1 else 0 := UU F (upU K.1) (Js_M h) k
  rw [sum_congr rfl fun K h => sum_congr rfl fun J k => by rw [u h k]]
  --> ⊢ ∑ K ∈ Js, ∑ J ∈ Js, (if upKL K.fst = upKL J.fst ∧ K.snd = J.snd then upS K.fst J.fst else 0) * ∑ i ∈ range 2, ∑ i_1 ∈ range 2, upE22 (upC K.fst K.snd i i_1) (upC J.fst J.snd i i_1) = upT10
  simp only [Js, sum_sigma, upT10, ite_mul, zero_mul]
lemma t7_eq : ∑ z ∈ range (2 * upO), Qf upO upW (D2 (vB z)) (D2 (vB z)) = upT7 :=
  res (Nat.mul_le_mul_left 2 (up_misc F).2.1) (fun p h => by rw [vB, vc_B (by omega)]; simp [Qf, D2]) fun _ => e22_eq F _ _
lemma t8_eq : ∑ z ∈ range (2 * upO), Qf upO upW (D2 (vB z)) (F1 (vC z)) = upT8 := by
  rw [sum_spin]; refine res (up_misc F).2.1 (fun p h => sum_eq_zero fun _ _ => by rw [vB, vc_B (by omega)]; simp [Qf, D2]) fun z => ?_
  --> z : ℕ
  --> ⊢ ∑ σ ∈ range 2, Qf upO upW (D2 (vB (2 * z + σ))) (F1 (vC (2 * z + σ))) = ∑ K ∈ range upK, ∑ M ∈ range (2 * upKL K + 1), upE8 z K M
  refine Eq.trans (b := ∑ J ∈ Js, upE8 z J.1 J.2) ?_ (sum_sigma _ _ _)
  --> ⊢ ∑ σ ∈ range 2, Qf upO upW (D2 (vB (2 * z + σ))) (F1 (vC (2 * z + σ))) = ∑ J ∈ Js, upE8 z J.fst J.snd
  simp only [vB, suC F _ _ _ _ (suD F (vc_in _)), upE8, gdr]; simp +contextual only [rd_eq F, opA1, opA0, D2, F1, vC_eq, ann_s, dot_r, upWI]
  sperm; /-> a✝ : (_ : ℕ) × ℕ  ⊢ upW a✝⁶ a✝⁵ a✝⁴ a✝³ * (upUm a✝.fst a✝.snd z a✝⁴ * ((dot (2 * upO)) ((ann (2 * a✝⁵ + a✝¹)) ((ann (2 * a✝⁶ + a✝²)) (vc (upB (2 * z + a✝⁷)))))) ((ann (2 * a✝³ + a✝¹)) (vc (upC a✝.fst a✝.snd a✝⁷ a✝²)))) = upW a✝⁶ a✝⁵ a✝⁴ a✝³ * upUm a✝.fst a✝.snd z a✝⁴ * ((dot (2 * upO)) ((ann (2 * a✝⁵ + a✝¹)) ((ann (2 * a✝⁶ + a✝²)) (vc (upB (2 * z + a✝⁷)))))) ((ann (2 * a✝³ + a✝¹)) (vc (upC a✝.fst a✝.snd a✝⁷ a✝²))) -/ ring
lemma t9_in (e) (K J : Σ _ : ℕ, ℕ) (q) {s} (hs : s ∈ range 9) : ∑ z ∈ range upO, ∑ p ∈ range upO, ∑ r ∈ range upO, upUm K.1 K.2 z p * upUm J.1 J.2 z r * (if e = 0 then upW p q r s else upW q p r s) =
    ∑ lp ∈ range cgA, ∑ lr ∈ range cgA, ∑ lz ∈ range cgA, ∑ L ∈ range (cgA + 1), RD e lp lr lz K.1 J.1 q s L * upAg lp lr lz K.1 J.1 q s L K.2 J.2 := by
  have w (p r) (h : r ∈ range upO) : (if e = 0 then upW p q r s else upW q p r s) = ∑ L ∈ range (cgA + 1), ∑ M ∈ range (2 * L + 1), upCG p q L M * upCG r s L M * upWx e (upL p) (upL r) L (upL q) (upN q) (upL s) (upN s) (upN p) (upN r) := by
    have := (up_orb F (mem_range.1 h)).1; have := (up_misc F).2.2.1 s (mem_range.1 hs)
    --> this✝ : upL r < cgA;  this : upL s < 2 ∧ upL s + upN s < 3
    unfold upWx; split_ifs <;> rw [upW_sum (n := cgA + 1) _ _ _ _ (by omega)]
    --> h✝ : ¬e = 0
    --> ⊢ ∑ L ∈ range (cgA + 1), ∑ M ∈ range (2 * L + 1), upCG q p L M * upCG r s L M * upWr L (upL q) (upL p) (upN q) (upN p) (upL r) (upL s) (upN r) (upN s) = ∑ x ∈ range (cgA + 1), ∑ x_1 ∈ range (2 * x + 1), upCG p q x x_1 * upCG r s x x_1 * (sgn (upL p + upL q + x) * upWr x (upL q) (upL p) (upN q) (upN p) (upL r) (upL s) (upN r) (upN s))
    exact sum_congr rfl fun L _ => sum_congr rfl fun M h => by rw [upCG_sw p q h]; /-> L : ℕ;  x✝ : L ∈ range (cgA + 1);  M : ℕ;  h : M ∈ range (2 * L + 1)  ⊢ sgn (upL p + upL q + L) * upCG p q L M * upCG r s L M * … = upCG p q L M * upCG r s L M * (sgn (upL p + upL q + L) * upWr L (upL q) (upL p) (upN q) (upN p) (upL r) (upL s) (upN r) (upN s)) -/ ring
  simp +contextual only [w]; rw [← sum3c]; clear w
  --> ⊢ ∑ a ∈ range upO, ∑ b ∈ range upO, ∑ c ∈ range upO, upUm K.fst K.snd c a * upUm J.fst J.snd c b * ∑ L ∈ range (cgA + 1), ∑ M ∈ range (2 * L + 1), upCG a q L M * upCG b s L M * upWx e (upL a) (upL b) L (upL q) (upN q) (upL s) (upN s) (upN a) (upN b) = …
  simp only [RD, upAg_eq, upUm, upCG]; simp +singlePass only [sumO F]; simp +contextual +singlePass only [pL F]
  sperm; ring
lemma t9_eq0 (e) : upT9 e = ∑ K ∈ Js, ∑ J ∈ Js, ∑ q ∈ range 9, ∑ s ∈ range 9, (∑ z ∈ range upO, ∑ p ∈ range upO, ∑ r ∈ range upO,
    upUm K.1 K.2 z p * upUm J.1 J.2 z r * (if e = 0 then upW p q r s else upW q p r s)) * upGm e K.1 J.1 q s K.2 J.2 := by
  rw [sum_congr rfl fun K _ => sum_congr rfl fun J _ => sum_congr rfl fun q _ => sum_congr rfl fun s h => by rw [t9_in F e K J q h]]
  --> ⊢ upT9 e = ∑ K ∈ Js, ∑ J ∈ Js, ∑ q ∈ range 9, ∑ s ∈ range 9, (∑ lp ∈ range cgA, ∑ lr ∈ range cgA, ∑ lz ∈ range cgA, ∑ L ∈ range (cgA + 1), RD e lp lr lz K.fst J.fst q s L * upAg lp lr lz K.fst J.fst q s L K.snd J.snd) * upGm e K.fst J.fst q s K.snd J.snd
  simp only [upT9, upE9_eq, Js]; simp +singlePass only [sum_sigma]
  sperm; /-> ⊢ RD e a✝⁹ a✝⁸ a✝⁷ a✝⁶ a✝⁵ a✝⁴ a✝³ a✝² * (upGm e a✝⁶ a✝⁵ a✝⁴ a✝³ a✝¹ a✝ * upAg a✝⁹ a✝⁸ a✝⁷ a✝⁶ a✝⁵ a✝⁴ a✝³ a✝² a✝¹ a✝) = RD e a✝⁹ a✝⁸ a✝⁷ ⟨a✝⁶, a✝¹⟩.fst ⟨a✝⁵, a✝⟩.fst a✝⁴ a✝³ a✝² * upAg a✝⁹ a✝⁸ a✝⁷ ⟨a✝⁶, a✝¹⟩.fst ⟨a✝⁵, a✝⟩.fst a✝⁴ a✝³ a✝² ⟨a✝⁶, a✝¹⟩.snd ⟨a✝⁵, a✝⟩.snd * upGm e ⟨a✝⁶, a✝¹⟩.fst ⟨a✝⁵, a✝⟩.fst a✝⁴ a✝³ ⟨a✝⁶, a✝¹⟩.snd ⟨a✝⁵, a✝⟩.snd -/ ring
lemma t9_eq : ∑ z ∈ range (2 * upO), Qf upO upW (F1 (vC z)) (F1 (vC z)) = upT9 0 ∧ ∑ z ∈ range (2 * upO), Qf upO upW (tp (F1 (vC z))) (F1 (vC z)) = upT9 1 := by
  have o {p} (h : 9 ≤ p) (z r y) : F1 (vC z) r (2 * p + y) = 0 := vC_in z r _ (by omega)
  have a (z) : Qf upO upW (F1 (vC z)) (F1 (vC z)) = _ := sum_congr rfl fun _ _ => res (le9 F) (fun p e => by simp [o e]) fun _ => sum_congr rfl fun _ _ => res (le9 F) (fun p e => by simp [o e]) fun _ => rfl
  --> a : ∀ (z : ℕ), Qf upO upW (F1 (vC z)) (F1 (vC z)) = ∑ x ∈ range upO, ∑ p ∈ range 9, ∑ x_1 ∈ range upO, ∑ p_1 ∈ range 9, upW x p x_1 p_1 * ∑ σ ∈ range 2, ∑ τ ∈ range 2, ((dot (2 * upO)) (F1 (vC z) (2 * x + σ) (2 * p + τ))) (F1 (vC z) (2 * x_1 + σ) (2 * p_1 + τ))
  have b (z) : Qf upO upW (tp (F1 (vC z))) (F1 (vC z)) = _ := res (le9 F) (fun p e => by simp [tp, o e]) fun _ => sum_congr rfl fun _ _ => sum_congr rfl fun _ _ => res (le9 F) (fun p e => by simp [o e]) fun _ => rfl
  --> b : ∀ (z : ℕ), Qf upO upW (tp (F1 (vC z))) (F1 (vC z)) = ∑ p ∈ range 9, ∑ x ∈ range upO, ∑ x_1 ∈ range upO, ∑ p_1 ∈ range 9, upW p x x_1 p_1 * ∑ σ ∈ range 2, ∑ τ ∈ range 2, ((dot (2 * upO)) (tp (F1 (vC z)) (2 * p + σ) (2 * x + τ))) (F1 (vC z) (2 * x_1 + σ) (2 * p_1 + τ))
  simp only [a, b, t9_eq0 F, upGm, if_true, one_ne_zero, if_false]; clear o a b; simp only [sum_spin, tp, F1, rd_eq F, opA1, opA0]; simp +contextual +singlePass only [vC_eq, ann_s, dot_l]
  simp +singlePass only [dot_r]
  constructor <;> (sperm; ring)
lemma WU {p q} (hp : p ∈ range upO) (hq : q ∈ range upO) {J} (hJ : J ∈ Js) : ∑ r ∈ range upO, ∑ s ∈ range upO, upW p q r s * upUm J.1 J.2 r s = ZZ J.1 (upL p) (upL q) (upN p) (upN q) * upCG p q (upKL J.1) J.2 := by
  obtain ⟨n, hn⟩ := exists_gt (upL p + upL q + upKL J.1)
  --> n : ℕ;  hn : upL p + upL q + upKL J.fst < n
  refine Eq.trans (b := ∑ L ∈ range n, ∑ M ∈ range (2 * L + 1), (∑ r ∈ range upO, ∑ s ∈ range upO, upWr L (upL p) (upL q) (upN p) (upN q) (upL r) (upL s) (upN r) (upN s) * upCG r s L M * upUm J.1 J.2 r s) * upCG p q L M) ?_ ?_
  --> ⊢ … = ∑ L ∈ range n, ∑ M ∈ range (2 * L + 1), (∑ r ∈ range upO, ∑ s ∈ range upO, upWr L (upL p) (upL q) (upN p) (upN q) (upL r) (upL s) (upN r) (upN s) * upCG r s L M * upUm J.fst J.snd r s) * upCG p q L M
  · simp only [fun r s => upW_sum p q r s (n := n) (by omega), sum_mul]; simp only [sum_sigma' (range n)]; simp only [sc (range upO) ((range n).sigma _)]; sring
  --> ⊢ ∑ L ∈ range n, ∑ M ∈ range (2 * L + 1), (∑ r ∈ range upO, ∑ s ∈ range upO, upWr L (upL p) (upL q) (upN p) (upN q) (upL r) (upL s) (upN r) (upN s) * upCG r s L M * upUm J.fst J.snd r s) * upCG p q L M = …
  rw [sum_congr rfl fun L _ => sum_congr rfl fun M h => by rw [UU F (upWr L (upL p) (upL q) (upN p) (upN q)) h hJ],
    sum_eq_single_of_mem (upKL J.1) (mem_range.2 (by omega)) fun L _ h => by simp [h], sum_eq_single_of_mem J.2 (Js_M hJ) fun L _ h => by simp [h], if_pos ⟨rfl, rfl⟩, ZZ]
lemma t6_eq0 : Qf upO upW ((2 : ℝ) • D2 (vc 0) + (4 : ℝ) • F1 vB + vC) vC = ∑ K ∈ range upK, ∑ l ∈ range cgA, ∑ k ∈ range cgA, ∑ a ∈ range upR, ∑ b ∈ range upR, upY 1 K l k a b * ZZ K l k a b := by
  refine Eq.trans (b := ∑ K ∈ Js, ∑ p ∈ range upO, ∑ q ∈ range upO, (∑ r ∈ range upO, ∑ s ∈ range upO, upW p q r s * upUm K.1 K.2 r s) *
    (upGa K.1 K.2 p q + ∑ J ∈ Js, upUm J.1 J.2 p q * ∑ x ∈ range 2, ∑ y ∈ range 2, upRd (upC J.1 J.2 x y) 0 0 (upC K.1 K.2 x y) 0 0)) ?_ ?_
  --> ⊢ … = ∑ K ∈ Js, ∑ p ∈ range upO, ∑ q ∈ range upO, (∑ r ∈ range upO, ∑ s ∈ range upO, upW p q r s * upUm K.fst K.snd r s) * (upGa K.fst K.snd p q + ∑ J ∈ Js, upUm J.fst J.snd p q * ∑ x ∈ range 2, ∑ y ∈ range 2, upRd (upC J.fst J.snd x y) 0 0 (upC K.fst K.snd x y) 0 0)
  · have e (K M p q) : upGa K M p q + ∑ J ∈ Js, upUm J.1 J.2 p q * ∑ x ∈ range 2, ∑ y ∈ range 2, upRd (upC J.1 J.2 x y) 0 0 (upC K M x y) 0 0 =
        ∑ x ∈ range 2, ∑ y ∈ range 2, dot (2 * upO) (((2 : ℝ) • D2 (vc 0) + (4 : ℝ) • F1 vB + vC) (2 * p + x) (2 * q + y)) (vc (upC K M x y)) := by
      simp only [Pi.add_apply, Pi.smul_apply, map_add, map_smul, LinearMap.add_apply, LinearMap.smul_apply, smul_eq_mul]
      --> ⊢ … = ∑ x ∈ range 2, ∑ x_1 ∈ range 2, (2 * ((dot (2 * upO)) (D2 (vc 0) (2 * p + x) (2 * q + x_1))) (vc (upC K M x x_1)) + 4 * ((dot (2 * upO)) (F1 vB (2 * p + x) (2 * q + x_1))) (vc (upC K M x x_1)) + ((dot (2 * upO)) (vC (2 * p + x) (2 * q + x_1))) (vc (upC K M x x_1)))
      simp +contextual only [upGa, rd_eq F, opA1, opA0, D2, F1, vB, vC_eq, dot_l, sum_add_distrib, mul_sum, sc (range 2) Js]
    simp only [e]; generalize (2 : ℝ) • D2 (vc 0) + (4 : ℝ) • F1 vB + vC = X
    --> X : PV
    --> ⊢ Qf upO upW X vC = ∑ x ∈ Js, ∑ x_1 ∈ range upO, ∑ x_2 ∈ range upO, (∑ r ∈ range upO, ∑ s ∈ range upO, upW x_1 x_2 r s * upUm x.fst x.snd r s) * ∑ x_3 ∈ range 2, ∑ y ∈ range 2, ((dot (2 * upO)) (X (2 * x_1 + x_3) (2 * x_2 + y))) (vc (upC x.fst x.snd x_3 y))
    simp +contextual only [Qf, vC_eq, dot_r]; sperm; /-> a✝⁶ a✝⁵ a✝⁴ a✝³ a✝² a✝¹ : ℕ;  a✝ : (_ : ℕ) × ℕ  ⊢ upW a✝⁶ a✝⁵ a✝⁴ a✝³ * (upUm a✝.fst a✝.snd a✝⁴ a✝³ * ((dot (2 * upO)) (X (2 * a✝⁶ + a✝²) (2 * a✝⁵ + a✝¹))) (vc (upC a✝.fst a✝.snd a✝² a✝¹))) = upW a✝⁶ a✝⁵ a✝⁴ a✝³ * upUm a✝.fst a✝.snd a✝⁴ a✝³ * ((dot (2 * upO)) (X (2 * a✝⁶ + a✝²) (2 * a✝⁵ + a✝¹))) (vc (upC a✝.fst a✝.snd a✝² a✝¹)) -/ ring
  --> ⊢ ∑ K ∈ Js, ∑ p ∈ range upO, ∑ q ∈ range upO, (∑ r ∈ range upO, ∑ s ∈ range upO, upW p q r s * upUm K.fst K.snd r s) * (upGa K.fst K.snd p q + ∑ J ∈ Js, upUm J.fst J.snd p q * ∑ x ∈ range 2, ∑ y ∈ range 2, upRd (upC J.fst J.snd x y) 0 0 (upC K.fst K.snd x y) 0 0) = …
  simp +contextual only [WU F]; refine (sum_sigma _ _ _).trans (sum_congr rfl fun K _ => ?_)
  --> K : ℕ;  x✝ : K ∈ range upK
  --> ⊢ ∑ s ∈ range (2 * upKL K + 1), ∑ x ∈ range upO, ∑ x_1 ∈ range upO, ZZ ⟨K, s⟩.fst (upL x) (upL x_1) (upN x) (upN x_1) * upCG x x_1 (upKL ⟨K, s⟩.fst) ⟨K, s⟩.snd * (upGa ⟨K, s⟩.fst ⟨K, s⟩.snd x x_1 + ∑ J ∈ Js, upUm J.fst J.snd x x_1 * ∑ x ∈ range 2, ∑ y ∈ range 2, upRd (upC J.fst J.snd x y) 0 0 (upC ⟨K, s⟩.fst ⟨K, s⟩.snd x y) 0 0) = …
  simp only [upY, one_ne_zero, if_false, mul_add, add_mul, sum_add_distrib]; refine congrArg₂ (· + ·) ?_ ?_
  --> ⊢ ∑ x ∈ range (2 * upKL K + 1), ∑ x_1 ∈ range upO, ∑ x_2 ∈ range upO, ZZ K (upL x_1) (upL x_2) (upN x_1) (upN x_2) * upCG x_1 x_2 (upKL K) x * upGa K x x_1 x_2 = ∑ x ∈ range cgA, ∑ x_1 ∈ range cgA, ∑ x_2 ∈ range upR, ∑ x_3 ∈ range upR, upYI K x x_1 x_2 x_3 * ZZ K x x_1 x_2 x_3
  · have z {p q} (h : upZ ≤ p ∨ 9 ≤ q) (M) : upGa K M p q = 0 := by
      have := (up_misc F).1
      --> this : 9 ≤ upZ
      have a (x y) := (suD F (vc_in 0)).2.2 p q x y (by omega); have b (x y) := (suB F).2.2 p q x y h
      --> a : ∀ (x y : ℕ), D2 (vc 0) (2 * p + x) (2 * q + y) = 0
      --> b : ∀ (x y : ℕ), F1 vB (2 * p + x) (2 * q + y) = 0
      simp only [D2, F1, vB] at a b; simp only [upGa, rd_eq F, opA1, opA0, a, b]; /-> a : ∀ (x y : ℕ), (ann (2 * q + y)) ((ann (2 * p + x)) (vc 0)) = 0;  b : ∀ (x y : ℕ), (ann (2 * q + y)) (vc (upB (2 * p + x))) = 0  ⊢ ∑ x ∈ range 2, ∑ x_1 ∈ range 2, (2 * ((dot (2 * upO)) 0) (vc (upC K M x x_1)) + 4 * ((dot (2 * upO)) 0) (vc (upC K M x x_1))) = 0 -/ simp
    simp only [upYI, sum_mul]; simp only [scm (range upO), sc (range upR) (range upZ), sc (range cgA) (range upZ)]
    --> ⊢ ∑ x ∈ range upO, ∑ b ∈ range upO, ∑ a ∈ range (2 * upKL K + 1), ZZ K (upL x) (upL b) (upN x) (upN b) * upCG x b (upKL K) a * upGa K a x b = ∑ b ∈ range upZ, ∑ a ∈ range cgA, ∑ a_1 ∈ range cgA, ∑ a_2 ∈ range upR, ∑ a_3 ∈ range upR, (if upL b = a ∧ upN b = a_2 then ∑ q ∈ range 9, if upL q = a_1 ∧ upN q = a_3 then ∑ M ∈ range (2 * upKL K + 1), upCG b q (upKL K) M * upGa K M b q else 0 else 0) * ZZ K a a_1 a_2 a_3
    refine (res (up_misc F).2.1 (fun p h => by simp [z (.inl h)]) fun _ => res (le9 F) (fun p h => by simp [z (.inr h)]) fun _ => rfl).trans (sum_congr rfl fun p hp => ?_)
    --> p : ℕ;  hp : p ∈ range upZ
    --> ⊢ ∑ p_1 ∈ range 9, ∑ a ∈ range (2 * upKL K + 1), ZZ K (upL p) (upL p_1) (upN p) (upN p_1) * upCG p p_1 (upKL K) a * upGa K a p p_1 = ∑ a ∈ range cgA, ∑ a_1 ∈ range cgA, ∑ a_2 ∈ range upR, ∑ a_3 ∈ range upR, (if upL p = a ∧ upN p = a_2 then ∑ q ∈ range 9, if upL q = a_1 ∧ upN q = a_3 then ∑ M ∈ range (2 * upKL K + 1), upCG p q (upKL K) M * upGa K M p q else 0 else 0) * ZZ K a a_1 a_2 a_3
    have a := up_orb F ((mem_range.1 hp).trans_le (up_misc F).2.1)
    --> a : upL p < cgA ∧ upN p < upR ∧ upPos (upL p) (upN p) (upI p) = p
    simp only [ite_and, ite_mul, zero_mul, sum_ite_irrel, sum_const_zero, sum_ite_eq, mem_range, a.1, a.2.1, if_true, sum_mul]
    --> ⊢ … = ∑ x ∈ range cgA, ∑ x_1 ∈ range upR, ∑ x_2 ∈ range 9, if upL x_2 = x then if upN x_2 = x_1 then ∑ i ∈ range (2 * upKL K + 1), upCG p x_2 (upKL K) i * upGa K i p x_2 * ZZ K (upL p) x (upN p) x_1 else 0 else 0
    simp only [sc (range upR) (range 9), sc (range cgA) (range 9)]; refine sum_congr rfl fun q hq => ?_
    --> q : ℕ;  hq : q ∈ range 9
    --> ⊢ ∑ a ∈ range (2 * upKL K + 1), ZZ K (upL p) (upL q) (upN p) (upN q) * upCG p q (upKL K) a * upGa K a p q = ∑ a ∈ range cgA, ∑ a_1 ∈ range upR, if upL q = a then if upN q = a_1 then ∑ i ∈ range (2 * upKL K + 1), upCG p q (upKL K) i * upGa K i p q * ZZ K (upL p) a (upN p) a_1 else 0 else 0
    have a := up_orb F ((mem_range.1 hq).trans_le (le9 F))
    --> a : upL q < cgA ∧ upN q < upR ∧ upPos (upL q) (upN q) (upI q) = q
    simp only [sum_ite_irrel, sum_const_zero, sum_ite_eq, mem_range, a.1, a.2.1, if_true]; /-> ⊢ … = ∑ i ∈ range (2 * upKL K + 1), upCG p q (upKL K) i * upGa K i p q * ZZ K (upL p) (upL q) (upN p) (upN q) -/ sring
  · simp only [mul_sum Js, sc (range upO) Js, ← mul_assoc]; simp only [← sum_mul]
    --> ⊢ ∑ x ∈ range (2 * upKL K + 1), ∑ x_1 ∈ Js, (∑ i ∈ range upO, ∑ i_1 ∈ range upO, ZZ K (upL i) (upL i_1) (upN i) (upN i_1) * upCG i i_1 (upKL K) x * upUm x_1.fst x_1.snd i i_1) * ∑ x_2 ∈ range 2, ∑ x_3 ∈ range 2, upRd (upC x_1.fst x_1.snd x_2 x_3) 0 0 (upC K x x_2 x_3) 0 0 = ∑ x ∈ range cgA, ∑ x_1 ∈ range cgA, ∑ x_2 ∈ range upR, ∑ x_3 ∈ range upR, (∑ J ∈ range upK, upU J x x_1 x_2 x_3 * upNN K J) * ZZ K x x_1 x_2 x_3
    rw [sum_congr rfl fun M h => sum_congr rfl fun J k => by rw [UU F (ZZ K) h k]]
    --> ⊢ ∑ M ∈ range (2 * upKL K + 1), ∑ J ∈ Js, (if upKL K = upKL J.fst ∧ M = J.snd then ∑ l ∈ range cgA, ∑ k ∈ range cgA, ∑ a ∈ range upR, ∑ b ∈ range upR, ZZ K l k a b * upU J.fst l k a b else 0) * ∑ x ∈ range 2, ∑ x_1 ∈ range 2, upRd (upC J.fst J.snd x x_1) 0 0 (upC K M x x_1) 0 0 = …
    refine Eq.trans (b := ∑ J ∈ range upK, (∑ l ∈ range cgA, ∑ k ∈ range cgA, ∑ a ∈ range upR, ∑ b ∈ range upR, ZZ K l k a b * upU J l k a b) * upNN K J) ?_ ?_
    --> ⊢ … = ∑ J ∈ range upK, (∑ l ∈ range cgA, ∑ k ∈ range cgA, ∑ a ∈ range upR, ∑ b ∈ range upR, ZZ K l k a b * upU J l k a b) * upNN K J
    · simp only [Js, sum_sigma, scm (range upK), upNN, mul_sum (range (2 * _ + 1)), ite_mul, mul_ite, zero_mul, mul_zero]
    --> ⊢ ∑ J ∈ range upK, (∑ l ∈ range cgA, ∑ k ∈ range cgA, ∑ a ∈ range upR, ∑ b ∈ range upR, ZZ K l k a b * upU J l k a b) * upNN K J = …
    · simp only [sum_mul]; simp only [sc (range upR) (range upK), sc (range cgA) (range upK)]; /-> ⊢ ∑ x ∈ range upK, ∑ x_1 ∈ range cgA, ∑ x_2 ∈ range cgA, ∑ x_3 ∈ range upR, ∑ i ∈ range upR, ZZ K x_1 x_2 x_3 i * upU x x_1 x_2 x_3 i * upNN K x = ∑ b ∈ range upK, ∑ a ∈ range cgA, ∑ a_1 ∈ range cgA, ∑ a_2 ∈ range upR, ∑ a_3 ∈ range upR, upU b a a_1 a_2 a_3 * upNN K b * ZZ K a a_1 a_2 a_3 -/ sring
lemma upE6_eq (g) : upE6 g = ∑ h ∈ range (gsz 3), ∑ K ∈ range upK, ∑ l1 ∈ range cgA, ∑ l2 ∈ range cgA, ∑ l3 ∈ range cgA, ∑ l4 ∈ range cgA, KK 3 0 l1 l2 l3 l4 (upKL K) g h * (YG g h 1 K l1 l2 * YG g h 0 K l3 l4) := by
  simp only [upE6, ← YG.eq_1, cgAngB, ang0_eq, ← KK0]; refine sum_congr rfl fun h _ => ?_
  --> h : ℕ;  x✝ : h ∈ range (gsz 3)
  --> ⊢ (∑ x ∈ range 3, ∑ x_1 ∈ range cgA, ∑ x_2 ∈ range cgA, if tri x_1 x_2 x = 1 then ∑ x_3 ∈ range cgA, ∑ x_4 ∈ range cgA, if (x_1 + x_2 + x_3 + x_4) % 2 = 0 ∧ tri x_3 x_4 x = 1 then KK 3 0 x_1 x_2 x_3 x_4 x g h * ∑ x_5 ∈ range upK, if upKL x_5 = x then YG g h 1 x_5 x_1 x_2 * YG g h 0 x_5 x_3 x_4 else 0 else 0 else 0) = …
  have z {l1 l2 l3 l4 L} (n : ¬ (tri l1 l2 L = 1 ∧ (l1 + l2 + l3 + l4) % 2 = 0 ∧ tri l3 l4 L = 1)) : KK 3 0 l1 l2 l3 l4 L g h = 0 := by
    rw [KK0]; /-> ⊢ ∑ k ∈ range (l2 + l4 + 1), ang l1 l2 l3 l4 k L * qKM 3 0 k g h = 0 -/ exact sum_eq_zero fun k _ => by rw [ang_zero (by simp only [tri_eq, Ok, Tri] at n ⊢; omega), zero_mul]
  refine Eq.trans (b := ∑ L ∈ range 3, ∑ l1 ∈ range cgA, ∑ l2 ∈ range cgA, ∑ l3 ∈ range cgA, ∑ l4 ∈ range cgA, KK 3 0 l1 l2 l3 l4 L g h * ∑ K ∈ range upK, if upKL K = L then YG g h 1 K l1 l2 * YG g h 0 K l3 l4 else 0)
    (sum_congr rfl fun L _ => sum_congr rfl fun l1 _ => sum_congr rfl fun l2 _ => ite_g (fun _ => sum_congr rfl fun l3 _ => sum_congr rfl fun l4 _ => ite_g (fun _ => rfl) fun n => by rw [z fun k => n k.2, zero_mul])
      fun n => sum_eq_zero fun _ _ => sum_eq_zero fun _ _ => by rw [z fun k => n k.1, zero_mul]) ?_
  --> ⊢ (∑ L ∈ range 3, ∑ l1 ∈ range cgA, ∑ l2 ∈ range cgA, ∑ l3 ∈ range cgA, ∑ l4 ∈ range cgA, KK 3 0 l1 l2 l3 l4 L g h * ∑ K ∈ range upK, if upKL K = L then YG g h 1 K l1 l2 * YG g h 0 K l3 l4 else 0) = …
  simp only [mul_sum]; simp only [sc (range cgA) (range upK), sc (range 3) (range upK)]; refine sum_congr rfl fun K hK => ?_
  --> K : ℕ;  hK : K ∈ range upK
  --> ⊢ (∑ a ∈ range 3, ∑ a_1 ∈ range cgA, ∑ a_2 ∈ range cgA, ∑ a_3 ∈ range cgA, ∑ a_4 ∈ range cgA, KK 3 0 a_1 a_2 a_3 a_4 a g h * if upKL K = a then YG g h 1 K a_1 a_2 * YG g h 0 K a_3 a_4 else 0) = …
  simp only [mul_ite, mul_zero, sum_ite_irrel, sum_const_zero, sum_ite_eq, mem_range, (up_misc F).2.2.2.2 K (mem_range.1 hK), if_true]
lemma t6_eq : Qf upO upW ((2 : ℝ) • D2 (vc 0) + (4 : ℝ) • F1 vB + vC) vC = upT6 / 2 + upT5 / 22 := by
  simp only [t6_eq0 F, ZZ, upWr_eq, add_mul, sum_add_distrib, mul_add]; refine congrArg₂ (· + ·) ?_ ?_
  --> ⊢ ∑ x ∈ range upK, ∑ x_1 ∈ range cgA, ∑ x_2 ∈ range cgA, ∑ x_3 ∈ range upR, ∑ x_4 ∈ range upR, upY 1 x x_1 x_2 x_3 x_4 * ∑ x_5 ∈ range cgA, ∑ x_6 ∈ range cgA, ∑ x_7 ∈ range upR, ∑ x_8 ∈ range upR, W2 (upKL x) x_1 x_2 x_3 x_4 x_5 x_6 x_7 x_8 / 2 * upU x x_5 x_6 x_7 x_8 = upT6 / 2
  · conv_rhs => simp only [upT6, upE6_eq F, YG_eq, upY0]
    --> ⊢ … = (∑ x ∈ range (gsz 3), ∑ x_1 ∈ range (gsz 3), ∑ x_2 ∈ range upK, ∑ x_3 ∈ range cgA, ∑ x_4 ∈ range cgA, ∑ x_5 ∈ range cgA, ∑ x_6 ∈ range cgA, KK 3 0 x_3 x_4 x_5 x_6 (upKL x_2) x x_1 * ((∑ a ∈ range upR, ∑ b ∈ range upR, upY 1 x_2 x_3 x_4 a b * baF 3 1 x_3 a x * baF 3 1 x_4 b x_1) * ∑ x_7 ∈ range upR, ∑ x_8 ∈ range upR, upU x_2 x_5 x_6 x_7 x_8 * baF 3 1 x_5 x_7 x * baF 3 1 x_6 x_8 x_1)) / 2
    delta W2 I2; sperm; simp only [Ff_val]; ring
  --> ⊢ ∑ x ∈ range upK, ∑ x_1 ∈ range cgA, ∑ x_2 ∈ range cgA, ∑ x_3 ∈ range upR, ∑ x_4 ∈ range upR, upY 1 x x_1 x_2 x_3 x_4 * ∑ x_5 ∈ range cgA, ∑ x_6 ∈ range cgA, ∑ x_7 ∈ range upR, ∑ x_8 ∈ range upR, W1 x_1 x_2 x_3 x_4 x_5 x_6 x_7 x_8 * upU x x_5 x_6 x_7 x_8 = upT5 / 22
  · simp only [upT5, sum_div]
    --> ⊢ … = ∑ x ∈ range upK, ∑ x_1 ∈ range cgA, ∑ x_2 ∈ range cgA, ∑ x_3 ∈ range upR, ∑ i ∈ range upR, upY 1 x x_1 x_2 x_3 i * (∑ c ∈ range upR, upH x_1 x_3 c * upU x x_1 x_2 c i + ∑ d ∈ range upR, upH x_2 i d * upU x x_1 x_2 x_3 d) / 22
    refine sum_congr rfl fun K _ => sum_congr rfl fun l hl => sum_congr rfl fun k hk => sum_congr rfl fun a ha => sum_congr rfl fun b hb => ?_
    --> K : ℕ;  x✝ : K ∈ range upK;  l : ℕ;  hl : l ∈ range cgA;  k : ℕ;  hk : k ∈ range cgA;  a : ℕ
    --> ha : a ∈ range upR;  b : ℕ;  hb : b ∈ range upR
    --> ⊢ upY 1 K l k a b * ∑ x ∈ range cgA, ∑ x_1 ∈ range cgA, ∑ x_2 ∈ range upR, ∑ x_3 ∈ range upR, W1 l k a b x x_1 x_2 x_3 * upU K x x_1 x_2 x_3 = upY 1 K l k a b * (∑ c ∈ range upR, upH l a c * upU K l k c b + ∑ d ∈ range upR, upH k b d * upU K l k a d) / 22
    simp only [W1, ite_and, ite_mul, zero_mul, sum_ite_irrel, sum_const_zero, sum_ite_eq, hl, hk, ha, hb, if_true, div_mul_eq_mul_div, ← sum_div, add_mul, sum_add_distrib]; /-> ⊢ upY 1 K l k a b * ((∑ x ∈ range upR, upH l a x * upU K l k x b + ∑ x ∈ range upR, upH k b x * upU K l k a x) / 22) = … -/ ring
theorem upper (G : Bas.Facts) : quantity < upE := by
  refine upper_abs upO upE uF_dm (uF_on F G) (up_mem F) ?_
  --> ⊢ Qf upO (Wf upE uF uHF) (D2 (mk (2 * upO) (vc 0) vB vC)) (D2 (mk (2 * upO) (vc 0) vB vC)) < 0
  have e : Qf upO (Wf upE uF uHF) = Qf upO upW := by
    funext X Y; exact sum_congr rfl fun p hp => sum_congr rfl fun q hq => sum_congr rfl fun r hr => sum_congr rfl fun s hs => by
      --> X Y : PV;  p : ℕ;  hp : p ∈ range upO;  q : ℕ;  hq : q ∈ range upO;  r : ℕ;  hr : r ∈ range upO
      --> s : ℕ;  hs : s ∈ range upO
      --> ⊢ Wf upE uF uHF p q r s * ∑ σ ∈ range 2, ∑ τ ∈ range 2, ((dot (2 * upO)) (X (2 * p + σ) (2 * q + τ))) (Y (2 * r + σ) (2 * s + τ)) = upW p q r s * ∑ σ ∈ range 2, ∑ τ ∈ range 2, ((dot (2 * upO)) (X (2 * p + σ) (2 * q + τ))) (Y (2 * r + σ) (2 * s + τ))
      rw [upW_eq F G (mem_range.1 hp) (mem_range.1 hq) (mem_range.1 hr) (mem_range.1 hs)]
  have t : TT upO (Wf upE uF uHF) = TT upO upW := by unfold TT; /-> ⊢ (fun A B => Qf upO (Wf upE uF uHF) (D2 A) (D2 A) + 4 * Qf upO (Wf upE uF uHF) (D2 A) (F1 B) + 2 * (Qf upO (Wf upE uF uHF) (F1 B) (F1 B) - Qf upO (Wf upE uF uHF) (tp (F1 B)) (F1 B))) = fun A B => Qf upO upW (D2 A) (D2 A) + 4 * Qf upO upW (D2 A) (F1 B) + 2 * (Qf upO upW (F1 B) (F1 B) - Qf upO upW (tp (F1 B)) (F1 B)) -/ rw [e]
  rw [(up_gd F).energy (Wf_sym upE uF_dm), e, t, tt_eq F, t6_eq F, t10_eq F]
  --> ⊢ upE22 0 0 + 4 * upT2 + 2 * (upT3 - upT4) + (upT6 / 2 + upT5 / 22) + ∑ z ∈ range (2 * upO), TT upO upW (vB z) (vC z) + 1 / 2 * upT10 < 0
  simp only [TT, sum_add_distrib, ← mul_sum, sum_sub_distrib, t7_eq F, t8_eq F, t9_eq F]
  --> ⊢ … + (upT7 + 4 * upT8 + 2 * (upT9 0 - upT9 1)) + 1 / 2 * upT10 < 0
  linarith [F.2.2.2.2.2.2.2.2.2.1]
end
end NI.U
end

-- Module Last
def Last.Facts : Prop :=
  ((-(1381.4161 : ℝ)) ≤ (Numerics.«soE»)) ∧
  ((Numerics.«upE») ≤ (-(1381.404522 : ℝ))) ∧
  True
section
theorem NI.final (P : Prs.Facts) (G : Bas.Facts) (R : Rep.Facts) (S : Sos.Facts) (L : Low.Facts) (U : Up.Facts) (F : Last.Facts) : Claim (-1381.4161) ∧ ¬Claim (-1381.404522) := by
  refine ⟨(QM.regular_molecule 12 6 nuclei).le_groundEnergy_iff_states.2 fun ψ h => le_trans ?_ (NI.lower P G R S L h), not_le.2 ((NI.U.upper U G).trans_le ?_)⟩
  --> ψ : (Fin 12 → Space) → ℝ;  h : (molecule 12 6 nuclei).IsState ψ  ⊢ -1381.4161 ≤ Numerics.soE
  · linarith [F.1]
  --> ⊢ Numerics.upE ≤ -1381.404522
  · linarith [F.2.1]
end

-- Module Main
theorem Facts.Prs (h : _root_.Facts) : Prs.Facts :=
  ⟨h.1, h.2.1, h.2.2.1, h.2.2.2.1, h.2.2.2.2.1, trivial⟩
theorem Facts.Bas (h : _root_.Facts) : Bas.Facts := …  -- left out, as it's much like another proof
theorem Facts.Rep (h : _root_.Facts) : Rep.Facts := …  -- left out, as it's much like another proof
theorem Facts.Sos (h : _root_.Facts) : Sos.Facts :=
  ⟨h.2.2.2.2.2.2.2.2.2.2.2.2.2.2.2.1, trivial⟩
theorem Facts.Low (h : _root_.Facts) : Low.Facts := …  -- left out, as it's much like another proof
theorem Facts.Up (h : _root_.Facts) : Up.Facts := …  -- left out, as it's much like another proof
theorem Facts.Last (h : _root_.Facts) : Last.Facts :=
  ⟨h.2.2.2.2.2.2.2.2.2.2.2.2.2.2.2.2.2.2.2.2.2.2.2.2.2.2.2.2.2.2.1, h.2.2.2.2.2.2.2.2.2.2.2.2.2.2.2.2.2.2.2.2.2.2.2.2.2.2.2.2.2.2.2.1, trivial⟩
section
theorem main : Facts → Claim (-1381.4161) ∧ ¬Claim (-1381.404522) :=
  fun h => NI.final h.Prs h.Bas h.Rep h.Sos h.Low h.Up h.Last
end
```
